# HeNH⁺: Rydberg level: bounds proved in Lean

## Problem

I want rigorous lower and upper bounds on the binding energy, in hartree, of a Rydberg level of the cluster HeNH⁺. It is the ground-state energy with one electron fewer, minus the 100th lowest level among states with total spin 1/2. Levels are counted with their spatial degeneracy, and each spin multiplet counts once. The Hamiltonian is the nonrelativistic Coulomb one, with fixed point nuclei, and the energy includes their repulsion. The Lean file below gives their positions in bohr.

## Result

The exact value is between -0.05321 and 0.6863.

## The claim in Lean 4

```lean
import Mathlib

open MeasureTheory

abbrev Space := EuclideanSpace ℝ (Fin 3)

/-- `N` quantum particles: their masses, their potential energy, and a condition on their wave function. -/
structure Particles (N : ℕ) where
  mass : Fin N → ℝ
  potential : (Fin N → Space) → ℝ
  Allowed : ((Fin N → Space) → ℝ) → Prop

def Particles.IsState {N : ℕ} (S : Particles N) (ψ : (Fin N → Space) → ℝ) : Prop :=
  ContDiff ℝ (⊤ : ℕ∞) ψ ∧ HasCompactSupport ψ ∧ S.Allowed ψ ∧ ∫ x, ψ x ^ 2 = 1

noncomputable def kinetic {N : ℕ} (mass : Fin N → ℝ) (ψ : (Fin N → Space) → ℝ)
    (x : Fin N → Space) : ℝ :=
  ∑ i, ∑ k, fderiv ℝ ψ x (Pi.single i (EuclideanSpace.single k 1)) ^ 2 / (2 * mass i)

noncomputable def Particles.energy {N : ℕ} (S : Particles N) (ψ : (Fin N → Space) → ℝ) : ℝ :=
  ∫ x, (kinetic S.mass ψ x + S.potential x * ψ x ^ 2)

noncomputable def Particles.groundEnergy {N : ℕ} (S : Particles N) : ℝ :=
  sInf (S.energy '' {ψ | S.IsState ψ})

/-- The Pauli principle for electrons, of which the first `up` have spin up and the rest spin down. -/
def Pauli {N : ℕ} (up : ℕ) (ψ : (Fin N → Space) → ℝ) : Prop :=
  ∀ i j : Fin N, i ≠ j → (i.val < up ↔ j.val < up) → ∀ x, ψ (x ∘ Equiv.swap i j) = -ψ x

/-- The Coulomb energy of electrons at `x`, among nuclei given as (charge, position). -/
noncomputable def coulomb {N : ℕ} (nuclei : List (ℝ × Space)) (x : Fin N → Space) : ℝ :=
  ∑ i, ((∑ j ∈ Finset.Iio i, 1 / ‖x i - x j‖) - (nuclei.map fun n => n.1 / ‖x i - n.2‖).sum)

/-- The Coulomb repulsion of the nuclei, with each pair counted once. -/
noncomputable def nuclearRepulsion : List (ℝ × Space) → ℝ
  | [] => 0
  | n :: rest => (rest.map fun m => n.1 * m.1 / ‖n.2 - m.2‖).sum + nuclearRepulsion rest

/-- `N` electrons, `up` of them with spin up, among fixed nuclei. -/
noncomputable def molecule (N up : ℕ) (nuclei : List (ℝ × Space)) : Particles N where
  mass _ := 1
  potential x := coulomb nuclei x + nuclearRepulsion nuclei
  Allowed := Pauli up

/-- The same particles, with a further condition on their wave function. -/
def Particles.restrict {N : ℕ} (S : Particles N) (P : ((Fin N → Space) → ℝ) → Prop) : Particles N :=
  { S with Allowed := fun ψ => S.Allowed ψ ∧ P ψ }

/-- The same particles, with `V` added to their potential energy. -/
def Particles.perturb {N : ℕ} (S : Particles N) (V : (Fin N → Space) → ℝ) : Particles N :=
  { S with potential := fun x => S.potential x + V x }

/-- The energy levels, by the min-max principle. They are counted from 0, with multiplicity. -/
noncomputable def Particles.level {N : ℕ} (S : Particles N) (k : ℕ) : ℝ :=
  sInf {E | ∃ ψ : Fin (k + 1) → (Fin N → Space) → ℝ, ∀ c : Fin (k + 1) → ℝ, ∑ a, c a ^ 2 = 1 →
    S.IsState (∑ a, c a • ψ a) ∧ S.energy (∑ a, c a • ψ a) ≤ E}

noncomputable def mean {N : ℕ} (f ψ : (Fin N → Space) → ℝ) : ℝ :=
  ∫ x, f x * ψ x ^ 2

/-- The value of `A` in the ground state, or its least value if there are several: the lower limit of
`A ψ` as the energy of `ψ` tends to the lowest. -/
noncomputable def Particles.groundValue {N : ℕ} (S : Particles N) (A : ((Fin N → Space) → ℝ) → ℝ) : ℝ :=
  sSup {a | ∃ ε > 0, ∀ ψ, S.IsState ψ → S.energy ψ ≤ S.groundEnergy + ε → a ≤ A ψ}

/-- Fock's condition that the spin can't be raised. With `Pauli up`, it makes the total spin exactly `up - N / 2`. -/
def PureSpin {N : ℕ} (up : ℕ) (ψ : (Fin N → Space) → ℝ) : Prop :=
  ∀ j : Fin N, up ≤ j.val → ∀ x, ψ x = ∑ i : Fin N with i.val < up, ψ (x ∘ Equiv.swap i j)

noncomputable def nuclei : List (ℝ × Space) :=
  [(7, !₂[-0.536, -0.272, 0]), (1, !₂[-0.794, 1.746, 0]), (2, !₂[2.274, 0.08, 0])]

noncomputable def states : Particles 9 :=
  (molecule 9 5 nuclei).restrict fun ψ =>
    PureSpin 5 ψ

noncomputable def quantity : ℝ :=
  (molecule 8 4 nuclei).groundEnergy - states.level 99

def Claim (bound : ℝ) : Prop :=
  bound ≤ quantity
```

## Numerical facts

These assertions were checked in ball arithmetic. The proof assumes them, as the proposition `Facts` about exact real numbers, with their definitions in the namespace `Numerics`. A body of `...` stands for an array in the certificate.

```python
# Left out here: 108 repetitive lines, which define qm_choices, qm_swap, qm_perms, qm_perm, qm_perm_sign, qm_gauss_derivative, qm_gauss_coefficient, qm_boys_down, qm_hermite_coulomb, qm_expansion, qm_product, qm_overlap and more.

# Fixed point: the whole number r, between 0 and 2^62, stands for r / 2^61 - 1.
def fx_search(k: Nat, lo: Nat, step: Nat, y: Real) -> Nat:
    return lo if k == 0 else fx_search(k - 1, lo if y < lo + step else lo + step, step // 2, y)

def fx_of(x: Real) -> Nat:
    return 2305843009213693952 if abs(x) < 0.0000000000000000004 else fx_search(62, 0, 2305843009213693952, (x + 1) * 2305843009213693952 + 0.4142)

# This is 0 if r is strictly inside the range.
def fx_bad(r: Nat) -> Nat:
    return 0 if 1 <= r and r <= 4611686018427387902 else 1

def fx_mag(c: Nat) -> Nat:
    return 2305843009213693952 - min(c, 4611686018427387904 - c)

def fx_mul(a: Nat, b: Nat) -> Nat:
    return (a // 1073741824) * (b // 2147483648) + ((a // 1073741824) * (b % 2147483648) + 2 * ((a % 1073741824) * (b // 2147483648))) // 2147483648

def fx_term(c: Nat, x: Nat) -> Nat:
    return fx_mul(fx_mag(c), 4611686018427387904 - x if c < 2305843009213693952 else x)

@table(25, 25)
def hm_c(t: Nat, i: Nat) -> Real:
    return qm_gauss_coefficient(t, i, 1)

# A basis of polynomials times Gaussians. The first v_n0 are even in z, and the rest are odd.
def v_dim(i: Nat) -> Nat: ...
def v_ex(e: Nat) -> Real: ...
def v_cx(e: Nat) -> Real: ...
def v_cy(e: Nat) -> Real: ...
def v_eL(e: Nat) -> Nat: ...
def v_be(a: Nat) -> Nat: ...
def v_bn(a: Nat) -> Nat: ...
def v_bc(a: Nat, m: Nat) -> Real: ...
def v_bl(a: Nat, m: Nat, k: Nat) -> Nat: ...
def v_oc(p: Nat) -> Nat: ...
def v_w(p: Nat) -> Real: ...
v_nE = v_dim(0)
v_n = v_dim(1)
v_n0 = v_dim(2)
v_nO = v_dim(3)
v_nI = v_dim(4)

def v_cl(a: Nat) -> Nat:
    return 0 if a < v_n0 else 1

def v_off(c: Nat) -> Nat:
    return 0 if c == 0 else v_n0

def v_len(c: Nat) -> Nat:
    return v_n0 if c == 0 else v_n - v_n0

assert v_n0 <= v_n and v_n <= 300 and v_nI <= v_nO
assert all(0 < v_ex(e) for e in range(v_nE))
assert all(v_be(a) < v_nE and all(v_bl(a, m, 0) + v_bl(a, m, 1) + v_bl(a, m, 2) <= v_eL(v_be(a)) and v_bl(a, m, 2) % 2 == v_cl(a) for m in range(v_bn(a))) for a in range(v_n))
assert all(v_oc(p) < 2 and 0 < v_w(p) for p in range(v_nO))

@table(v_nE, v_nE, 3, 6, 6, 11)
def v_Ep(e: Nat, f: Nat, k: Nat, i: Nat, j: Nat, t: Nat) -> Real:
    return 0 if v_eL(e) < i or v_eL(f) < j else qm_product(v_ex(e), v_cx(e) if k == 0 else v_cy(e) if k == 1 else 0, i, v_ex(f), v_cx(f) if k == 0 else v_cy(f) if k == 1 else 0, j, t)

def v_Hc(a: Nat, b: Nat, t: Nat, u: Nat, v: Nat) -> Real:
    return sum(sum(v_bc(a, m) * v_bc(b, l) * v_Ep(v_be(a), v_be(b), 0, v_bl(a, m, 0), v_bl(b, l, 0), t) * v_Ep(v_be(a), v_be(b), 1, v_bl(a, m, 1), v_bl(b, l, 1), u) * v_Ep(v_be(a), v_be(b), 2, v_bl(a, m, 2), v_bl(b, l, 2), v) for l in range(v_bn(b))) for m in range(v_bn(a)))

# The three nuclei, and one radial problem about each.
def nu_Z(A: Nat) -> Real:
    return real(7) if A == 0 else real(1) if A == 1 else real(2)

def nu_x(A: Nat) -> Real:
    return -0.536 if A == 0 else -0.794 if A == 1 else 2.274

def nu_y(A: Nat) -> Real:
    return -0.272 if A == 0 else 1.746 if A == 1 else 0.08

def nu_d(A: Nat, B: Nat) -> Real:
    return (nu_x(A) - nu_x(B)) ** 2 + (nu_y(A) - nu_y(B)) ** 2

nu_E = sum(nu_Z(A) * nu_Z(B) / sqrt(nu_d(B, A)) for A in range(3) for B in range(A))

# One-electron integrals and orthonormal orbitals for the trial state of the ion.
def v_C0(p: Nat, a: Nat) -> Real: ...

def v_xy(e: Nat, k: Nat) -> Real:
    return v_cx(e) if k == 0 else v_cy(e) if k == 1 else 0

def v_o(a: Nat, m: Nat, b: Nat, l: Nat, k: Nat) -> Real:
    return qm_overlap(v_ex(v_be(a)), v_xy(v_be(a), k), v_bl(a, m, k), v_ex(v_be(b)), v_xy(v_be(b), k), v_bl(b, l, k))

def v_d(a: Nat, m: Nat, b: Nat, l: Nat, k: Nat) -> Real:
    return qm_slopes(v_ex(v_be(a)), v_xy(v_be(a), k), v_bl(a, m, k), v_ex(v_be(b)), v_xy(v_be(b), k), v_bl(b, l, k))

@table(v_n, v_n)
def v_S(a: Nat, b: Nat) -> Real:
    return sum(v_bc(a, m) * (v_o(a, m, b, l, 0) * v_o(a, m, b, l, 1) * v_o(a, m, b, l, 2)) * v_bc(b, l) for m in range(v_bn(a)) for l in range(v_bn(b)))

def v_T(a: Nat, b: Nat) -> Real:
    return sum(v_bc(a, m) * (v_d(a, m, b, l, 0) * v_o(a, m, b, l, 1) * v_o(a, m, b, l, 2) / 2 + v_o(a, m, b, l, 0) * v_d(a, m, b, l, 1) * v_o(a, m, b, l, 2) / 2
        + v_o(a, m, b, l, 0) * v_o(a, m, b, l, 1) * v_d(a, m, b, l, 2) / 2) * v_bc(b, l) for m in range(v_bn(a)) for l in range(v_bn(b)))

@table(v_nE, v_nE, 9, 9, 9)
def v_V(e: Nat, f: Nat, t: Nat, u: Nat, v: Nat) -> Real:
    return 0 if v_eL(e) + v_eL(f) < max(t, max(u, v)) else sum(-nu_Z(A) * (2 * pi / (v_ex(e) + v_ex(f)) * qm_hermite_coulomb(v_ex(e) + v_ex(f), t, u, v,
        (v_ex(e) * v_cx(e) + v_ex(f) * v_cx(f)) / (v_ex(e) + v_ex(f)) - nu_x(A), (v_ex(e) * v_cy(e) + v_ex(f) * v_cy(f)) / (v_ex(e) + v_ex(f)) - nu_y(A), 0)) for A in range(3))

@table(v_n, v_n)
def v_h0(a: Nat, b: Nat) -> Real:
    return v_T(a, b) + sum(v_Hc(a, b, t, u, v) * v_V(v_be(a), v_be(b), t, u, v)
        for t in range(v_eL(v_be(a)) + v_eL(v_be(b)) + 1) for u in range(v_eL(v_be(a)) + v_eL(v_be(b)) + 1) for v in range(v_eL(v_be(a)) + v_eL(v_be(b)) + 1))

@table(v_n, v_nO)
def v_SC(a: Nat, i: Nat) -> Real:
    return sum(v_S(a, b) * v_C0(i, b) for b in range(v_n))

@table(v_nO, v_nO)
def v_W(i: Nat, j: Nat) -> Real:
    return sum(v_C0(j, a) * v_SC(a, i) for a in range(v_n)) - sum(v_W(k, j) * v_W(k, i) / v_W(k, k) for k in range(i))

@table(v_nO, v_n)
def v_U(i: Nat, a: Nat) -> Real:
    return (v_C0(i, a) - sum(v_W(k, i) / sqrt(v_W(k, k)) * v_U(k, a) for k in range(i))) / sqrt(v_W(i, i))

assert all(0 < v_W(i, i) for i in range(v_nO))

def v_co(p: Nat, a: Nat) -> Real:
    return v_U(p, a) / v_w(p)

@table(v_n, v_nO)
def v_hU(a: Nat, q: Nat) -> Real:
    return sum(v_h0(a, b) * v_U(q, b) for b in range(v_n))

@table(v_nO, v_nO)
def v_h(p: Nat, q: Nat) -> Real:
    return sum(v_U(p, a) * v_hU(a, q) for a in range(v_n))

# Two-electron integrals, by way of Hermite Gaussians, in fixed point.
def v_e1(P: Nat) -> Nat: ...
def v_e2(P: Nat) -> Nat: ...
def v_sg(P: Nat, d: Nat) -> Real: ...
def v_nH(c: Nat) -> Nat: ...
def v_hP(c: Nat, h: Nat) -> Nat: ...
def v_ht(c: Nat, h: Nat) -> Nat: ...
def v_hu(c: Nat, h: Nat) -> Nat: ...
def v_hv(c: Nat, h: Nat) -> Nat: ...
def v_nJ(c: Nat) -> Nat: ...
def v_jP(c: Nat, J: Nat) -> Nat: ...
def v_ja(c: Nat, J: Nat) -> Nat: ...
def v_jb(c: Nat, J: Nat) -> Nat: ...
def v_jn(c: Nat, J: Nat) -> Nat: ...
def v_js(c: Nat, J: Nat) -> Nat: ...
def v_jh(k: Nat) -> Nat: ...
def v_pi(a: Nat, b: Nat) -> Nat: ...
def v_tn(d: Nat) -> Nat: ...
def v_tl(j: Nat, k: Nat) -> Nat: ...
def v_tx(t: Nat, u: Nat, w: Nat) -> Nat: ...
v_nP = v_dim(5)
v_mH = v_nH(0)
v_mJ = v_nJ(0)

@table(v_nP)
def v_pp(P: Nat) -> Real:
    return v_ex(v_e1(P)) + v_ex(v_e2(P))

@table(v_nP)
def v_px(P: Nat) -> Real:
    return (v_ex(v_e1(P)) * v_cx(v_e1(P)) + v_ex(v_e2(P)) * v_cx(v_e2(P))) / v_pp(P)

@table(v_nP)
def v_py(P: Nat) -> Real:
    return (v_ex(v_e1(P)) * v_cy(v_e1(P)) + v_ex(v_e2(P)) * v_cy(v_e2(P))) / v_pp(P)

@table(v_nP)
def v_pL(P: Nat) -> Nat:
    return v_eL(v_e1(P)) + v_eL(v_e2(P))

@table(v_nP, v_nP)
def v_rho(P: Nat, Q: Nat) -> Real:
    return v_pp(P) * v_pp(Q) / (v_pp(P) + v_pp(Q))

@table(v_nP, v_nP)
def v_dist(P: Nat, Q: Nat) -> Real:
    return (v_px(P) - v_px(Q)) ** 2 + (v_py(P) - v_py(Q)) ** 2

def v_mom(P: Nat, Q: Nat, n: Nat) -> Real:
    return 2 * pi / v_rho(P, Q) * ((-2 * v_rho(P, Q)) ** n * boys(n, v_rho(P, Q) * v_dist(P, Q)))

@table(v_nP, v_nP, v_dim(7))
def v_F(P: Nat, Q: Nat, n: Nat) -> Real:
    return 0 if P < Q or v_pL(P) + v_pL(Q) < n else v_mom(P, Q, n)

@table(v_nP, v_nP, v_dim(7))
def v_tau(P: Nat, Q: Nat, d: Nat) -> Real:
    return 1 if P < Q or v_pL(P) + v_pL(Q) < d else 1.01 * sqrt(sum(0 if v_pL(P) < i or v_pL(Q) + i < d else (v_sg(P, i) * v_sg(Q, d - i)) ** 2 for i in range(d + 1))) + 0.00000000000000000000000000000000000000000000000001

@table(v_nP, v_nP, v_dim(8), v_dim(8))
def v_lam(P: Nat, Q: Nat, d: Nat, e: Nat) -> Nat:
    return 0 if P < Q or v_pL(P) < d or v_pL(Q) < e else fx_of((-1) ** e * v_sg(P, d) * v_sg(Q, e) / v_tau(P, Q, d + e))

@table(v_nP * v_nP + 1)
def v_ro(z: Nat) -> Nat:
    return 0 if z == 0 else v_ro(z - 1) + (0 if (z - 1) // v_nP < (z - 1) % v_nP else v_tn(v_pL((z - 1) // v_nP) + v_pL((z - 1) % v_nP)))

def v_find(k: Nat, lo: Nat, step: Nat, i: Nat) -> Nat:
    return lo if k == 0 else v_find(k - 1, lo + step if lo + step < v_nP * v_nP and v_ro(lo + step) <= i else lo, step // 2, i)

@table(v_ro(v_nP * v_nP))
def v_rz(i: Nat) -> Nat:
    return v_find(21, 0, 1048576, i)

def v_val(P: Nat, Q: Nat, t: Nat, u: Nat, w: Nat) -> Real:
    X = v_px(P) - v_px(Q)
    Y = v_py(P) - v_py(Q)
    return hm_c(2 * w, w) * sum(0 if 2 * i < t else hm_c(t, i) * X ** (2 * i - t) * sum(0 if 2 * j < u else hm_c(u, j) * Y ** (2 * j - u) * v_F(P, Q, i + j + w) for j in range(u + 1)) for i in range(t + 1))

@table(v_nP, v_nP)
def v_pre(P: Nat, Q: Nat) -> Real:
    return sqrt(pi / (v_pp(P) + v_pp(Q))) ** 3

def v_scaled(P: Nat, Q: Nat, t: Nat, u: Nat, w: Nat) -> Real:
    return v_tau(P, Q, t + u + 2 * w) * v_pre(P, Q) * v_val(P, Q, t, u, w)

@table(v_ro(v_nP * v_nP))
def v_Rt(i: Nat) -> Nat:
    z = v_rz(i)
    j = i - v_ro(z)
    return fx_of(v_scaled(z // v_nP, z % v_nP, v_tl(j, 0), v_tl(j, 1), v_tl(j, 2)))

@table(2, v_mH)
def v_hd(c: Nat, h: Nat) -> Nat:
    return v_ht(c, h) + v_hu(c, h) + v_hv(c, h)

assert all(v_e1(P) < v_nE and v_e2(P) < v_nE and all(0 < v_sg(P, d) for d in range(v_pL(P) + 1)) and v_pL(P) <= 10 for P in range(v_nP))
assert all(20 < t + u + 2 * w or (v_tl(v_tx(t, u, w), 0) == t and v_tl(v_tx(t, u, w), 1) == u and v_tl(v_tx(t, u, w), 2) == w and all(d < t + u + 2 * w or v_tx(t, u, w) < v_tn(d) for d in range(21))) for t in range(21) for u in range(21) for w in range(11))
assert all(v_rz(v_ro(P * v_nP + Q) + j) == P * v_nP + Q and fx_bad(v_Rt(v_ro(P * v_nP + Q) + j)) == 0 for P in range(v_nP) for Q in range(P + 1) for j in range(v_tn(v_pL(P) + v_pL(Q))))
assert all(fx_bad(v_lam(P, Q, d, e)) == 0 for P in range(v_nP) for Q in range(P + 1) for d in range(v_pL(P) + 1) for e in range(v_pL(Q) + 1))
assert all(v_hP(c, h) < v_nP and v_hd(c, h) <= v_pL(v_hP(c, h)) and v_hv(c, h) % 2 == c for c in range(2) for h in range(v_nH(c)))

@table(2, v_mJ, v_dim(6))
def v_hc(c: Nat, J: Nat, k: Nat) -> Nat:
    return 0 if v_jn(c, J) <= k else fx_of(v_Hc(v_ja(c, J), v_jb(c, J), v_ht(c, v_jh(v_js(c, J) + k)), v_hu(c, v_jh(v_js(c, J) + k)), v_hv(c, v_jh(v_js(c, J) + k))) / v_sg(v_jP(c, J), v_hd(c, v_jh(v_js(c, J) + k))))

@table(2, v_mJ)
def v_hr(c: Nat, J: Nat) -> Nat:
    return 2305843009213693952 - sum(fx_mag(v_hc(c, J, k)) for k in range(v_jn(c, J)))

assert all(v_ja(c, J) < v_n and v_jb(c, J) < v_n and v_e1(v_jP(c, J)) == v_be(v_ja(c, J)) and v_e2(v_jP(c, J)) == v_be(v_jb(c, J)) and v_jn(c, J) <= 300 and 0 < v_hr(c, J)
    and all(v_jh(v_js(c, J) + k) < v_nH(c) and v_hP(c, v_jh(v_js(c, J) + k)) == v_jP(c, J) and fx_bad(v_hc(c, J, k)) == 0 for k in range(v_jn(c, J)))
    and all(sum(1 if v_ht(c, v_jh(v_js(c, J) + k)) == t and v_hu(c, v_jh(v_js(c, J) + k)) == u and v_hv(c, v_jh(v_js(c, J) + k)) == v else 0 for k in range(v_jn(c, J))) == 1 or v_Hc(v_ja(c, J), v_jb(c, J), t, u, v) == 0
        for t in range(v_pL(v_jP(c, J)) + 1) for u in range(v_pL(v_jP(c, J)) + 1) for v in range(v_pL(v_jP(c, J)) + 1))
    for c in range(2) for J in range(v_nJ(c)))

def v_pc(a: Nat, b: Nat) -> Nat:
    return (v_cl(a) + v_cl(b)) % 2

assert all(v_pi(a, b) < v_nJ(v_pc(a, b)) and (v_ja(v_pc(a, b), v_pi(a, b)) == a and v_jb(v_pc(a, b), v_pi(a, b)) == b or v_ja(v_pc(a, b), v_pi(a, b)) == b and v_jb(v_pc(a, b), v_pi(a, b)) == a) for a in range(v_n) for b in range(v_n))

@table(v_nO, v_n0)
def v_C(p: Nat, t: Nat) -> Nat:
    return 0 if v_len(v_oc(p)) <= t else fx_of(v_co(p, v_off(v_oc(p)) + t))

@table(v_nO)
def v_Cr(p: Nat) -> Nat:
    return 2305843009213693952 - sum(fx_mag(v_C(p, t)) for t in range(v_len(v_oc(p))))

assert all(0 < v_Cr(p) and all(fx_bad(v_C(p, t)) == 0 for t in range(v_len(v_oc(p)))) and all(v_cl(a) == v_oc(p) or v_co(p, a) == 0 for a in range(v_n)) for p in range(v_nO))

def v_R1(c: Nat, h: Nat, g: Nat) -> Nat:
    P = v_hP(c, h)
    Q = v_hP(c, g)
    l = v_lam(P, Q, v_hd(c, h), v_hd(c, g))
    return fx_term(l, v_Rt(v_ro(P * v_nP + Q) + v_tx(v_ht(c, h) + v_ht(c, g), v_hu(c, h) + v_hu(c, g), (v_hv(c, h) + v_hv(c, g)) // 2))) + (2305843009213693952 - fx_mag(l))

@table(2, v_mH, v_mH)
def v_R2(c: Nat, g: Nat, h: Nat) -> Nat:
    return 0 if v_nH(c) <= h or v_nH(c) <= g or v_hP(c, h) < v_hP(c, g) else v_R1(c, h, g)

@table(2, v_mJ, v_mH)
def v_X(c: Nat, J: Nat, h: Nat) -> Nat:
    s = v_js(c, J)
    return 0 if v_nH(c) <= h or v_hP(c, h) < v_jP(c, J) else sum(fx_term(v_hc(c, J, k), v_R2(c, v_jh(s + k), h)) for k in range(v_jn(c, J))) + v_hr(c, J)

def v_E1(c: Nat, I: Nat, J: Nat) -> Nat:
    s = v_js(c, I)
    return sum(fx_term(v_hc(c, I, k), v_X(c, J, v_jh(s + k))) for k in range(v_jn(c, I))) + v_hr(c, I)

# Row 2 I + c is the pair I of class c.
@table(2 * v_mJ, v_mJ)
def v_E(r: Nat, J: Nat) -> Nat:
    return 0 if v_nJ(r % 2) <= max(r // 2, J) else v_E1(r % 2, J, r // 2) if v_jP(r % 2, r // 2) < v_jP(r % 2, J) else v_E1(r % 2, r // 2, J)

def v_row(a: Nat, b: Nat) -> Nat:
    return 2 * v_pi(a, b) + v_pc(a, b)

@table(2 * v_mJ, v_n, v_nI)
def v_Q1(r: Nat, b: Nat, i: Nat) -> Nat:
    o = v_off(v_oc(i))
    return 2305843009213693952 if (v_oc(i) + v_cl(b) + r) % 2 != 0 or v_nJ(r % 2) <= r // 2 else sum(fx_term(v_C(i, t), v_E(r, v_pi(b, o + t))) for t in range(v_len(v_oc(i)))) + v_Cr(i)

def v_Q2f(r: Nat, i: Nat, j: Nat) -> Nat:
    o = v_off(v_oc(j))
    return 2305843009213693952 if (v_oc(i) + v_oc(j) + r) % 2 != 0 else sum(fx_term(v_C(j, t), v_Q1(r, o + t, i)) for t in range(v_len(v_oc(j)))) + v_Cr(j)

@table(2 * v_mJ, v_nI, v_nI)
def v_Q2t(r: Nat, i: Nat, j: Nat) -> Nat:
    return 0 if i < j else v_Q2f(r, i, j)

@table(v_nI * v_nI * v_n, v_n)
def v_Q2(z: Nat, a: Nat) -> Nat:
    return v_Q2t(v_row(z % v_n, a), z // v_n // v_nI, z // v_n % v_nI)

def v_Q3f(i: Nat, j: Nat, q: Nat, d: Nat) -> Nat:
    o = v_off(v_oc(q))
    z = (i * v_nI + j) * v_n + d
    return 2305843009213693952 if (v_oc(q) + v_cl(d) + v_oc(i) + v_oc(j)) % 2 != 0 else sum(fx_term(v_C(q, t), v_Q2(z, o + t)) for t in range(v_len(v_oc(q)))) + v_Cr(q)

@table(v_nI, v_nI, v_nO, v_n)
def v_Q3(i: Nat, j: Nat, q: Nat, d: Nat) -> Nat:
    return 0 if i < j or (v_nI <= q and 6 <= i) else v_Q3f(i, j, q, d)

def v_Q4f(i: Nat, j: Nat, q: Nat, s: Nat) -> Nat:
    o = v_off(v_oc(s))
    return 2305843009213693952 if (v_oc(s) + v_oc(q) + v_oc(i) + v_oc(j)) % 2 != 0 else sum(fx_term(v_C(s, t), v_Q3(i, j, q, o + t)) for t in range(v_len(v_oc(s)))) + v_Cr(s)

def v_Q4(i: Nat, j: Nat, q: Nat, s: Nat) -> Nat:
    return v_Q4f(max(i, j), min(i, j), min(q, s), max(q, s))

# A sum of determinants for the ion. Spin orbital p is orbital p // 2 with spin p % 2.
def u_n() -> Nat: ...
def u_ot(t: Nat, I: Nat) -> Nat: ...
def u_c(I: Nat) -> Real: ...
u_E = -56.6774
u_M = 2 * v_nO

@table(8 * u_n())
def u_of(z: Nat) -> Nat:
    return u_ot(z % 8, z // 8)

def u_o(I: Nat, t: Nat) -> Nat:
    return u_of(8 * I + t)

assert v_nI == v_nO
assert all(all(u_o(I, t) < u_M and all(u_o(I, s) < u_o(I, t) for s in range(t)) for t in range(8))
    and all(sum(1 if u_o(I, t) % 2 == s else 0 for t in range(8)) == 4 for s in range(2)) for I in range(u_n()))

@table(v_nO, v_nO, v_nO, v_nO)
def u_Q(i: Nat, j: Nat, q: Nat, s: Nat) -> Nat:
    return 0 if i < j or s < q else v_Q4f(i, j, q, s)

@table(v_nO, v_nO, v_nO, v_nO)
def u_g(p: Nat, q: Nat, r: Nat, s: Nat) -> Real:
    return v_w(p) * v_w(q) * (v_w(r) * v_w(s)) * (u_Q(max(p, q), min(p, q), min(r, s), max(r, s)) / 2305843009213693952 - 1)

def u_G(p: Nat, q: Nat, r: Nat, s: Nat) -> Real:
    return (u_g(p // 2, q // 2, r // 2, s // 2) if p % 2 == q % 2 and r % 2 == s % 2 else 0) + (
        0.0000000000000027 * real(u_M) ** 2 * (v_w(p // 2) * v_w(r // 2)) ** 2 if p == q and r == s else 0)

@table(u_n(), u_M)
def u_occ(J: Nat, p: Nat) -> Nat:
    return sum(1 if u_o(J, t) == p else 0 for t in range(8))

def u_up(i: Nat, t: Nat) -> Nat:
    return t if t < i else t + 1

def u_two(I: Nat, J: Nat, a: Nat, b: Nat) -> Real:
    return sum(0 if a < 6 + u_occ(J, u_o(I, i)) else sum(0 if a < 6 + u_occ(J, u_o(I, i)) + u_occ(J, u_o(I, u_up(i, j))) else sum(
        0 if b < 6 + u_occ(I, u_o(J, k)) else sum(0 if b < 6 + u_occ(I, u_o(J, k)) + u_occ(I, u_o(J, u_up(k, l))) else (
            (1 if (i + j + k + l) % 2 == 0 else -1) * u_G(u_o(I, i), u_o(J, k), u_o(I, u_up(i, j)), u_o(J, u_up(k, l)))
            if sum(0 if u_o(I, u_up(i, u_up(j, t))) == u_o(J, u_up(k, u_up(l, t))) else 1 for t in range(6)) == 0 else 0)
        for l in range(7)) for k in range(8)) for j in range(7)) for i in range(8))

def u_one(I: Nat, J: Nat) -> Real:
    return (nu_E - u_E if sum(0 if u_o(I, t) == u_o(J, t) else 1 for t in range(8)) == 0 else 0) + sum(
        (1 if (i + k) % 2 == 0 else -1) * (v_h(u_o(I, i) // 2, u_o(J, k) // 2) if u_o(I, i) % 2 == u_o(J, k) % 2 else 0)
        if sum(0 if u_o(I, u_up(i, t)) == u_o(J, u_up(k, t)) else 1 for t in range(7)) == 0 else 0 for i in range(8) for k in range(8))

def u_cnt(I: Nat, J: Nat) -> Nat:
    return sum(u_occ(J, u_o(I, t)) for t in range(8))

def u_H(I: Nat, J: Nat) -> Real:
    return (0 if u_cnt(J, I) < 7 else u_one(I, J)) + u_two(I, J, u_cnt(I, J), u_cnt(J, I)) / 2

@table(u_n())
def u_row(I: Nat) -> Real:
    return u_c(I) * (u_H(I, I) * u_c(I) + 2 * sum(0 if u_cnt(J, I) < 6 else u_H(I, J) * u_c(J) for J in range(I)))

assert show(sum(u_row(I) for I in range(u_n()))) < 0

# The determinants are distinct, and one of them, a closed shell, has most of the weight.
def l_i() -> Nat: ...
l_k = 1.097

def l_key(I: Nat) -> Nat:
    return sum(u_o(I, t) * 200 ** t for t in range(8))

assert l_i() < u_n() and all(u_o(l_i(), t) < 8 for t in range(8)) and all(l_key(I) < l_key(I + 1) for I in range(u_n() - 1))
assert sum(u_c(I) ** 2 for I in range(u_n())) <= l_k * u_c(l_i()) ** 2

# A basis of polynomials times Gaussians. The first r_n0 are even in z, and the rest are odd.
def r_dim(i: Nat) -> Nat: ...
def r_ex(e: Nat) -> Real: ...
def r_cx(e: Nat) -> Real: ...
def r_cy(e: Nat) -> Real: ...
def r_eL(e: Nat) -> Nat: ...
def r_be(a: Nat) -> Nat: ...
def r_bn(a: Nat) -> Nat: ...
def r_bc(a: Nat, m: Nat) -> Real: ...
def r_bl(a: Nat, m: Nat, k: Nat) -> Nat: ...
def r_oc(p: Nat) -> Nat: ...
def r_w(p: Nat) -> Real: ...
r_nE = r_dim(0)
r_n = r_dim(1)
r_n0 = r_dim(2)
r_nO = r_dim(3)
r_nI = r_dim(4)

def r_cl(a: Nat) -> Nat:
    return 0 if a < r_n0 else 1

def r_off(c: Nat) -> Nat:
    return 0 if c == 0 else r_n0

def r_len(c: Nat) -> Nat:
    return r_n0 if c == 0 else r_n - r_n0

assert r_n0 <= r_n and r_n <= 300 and r_nI <= r_nO
assert all(0 < r_ex(e) for e in range(r_nE))
assert all(r_be(a) < r_nE and all(r_bl(a, m, 0) + r_bl(a, m, 1) + r_bl(a, m, 2) <= r_eL(r_be(a)) and r_bl(a, m, 2) % 2 == r_cl(a) for m in range(r_bn(a))) for a in range(r_n))
assert all(r_oc(p) < 2 and 0 < r_w(p) for p in range(r_nO))

@table(r_nE, r_nE, 3, 6, 6, 11)
def r_Ep(e: Nat, f: Nat, k: Nat, i: Nat, j: Nat, t: Nat) -> Real:
    return 0 if r_eL(e) < i or r_eL(f) < j else qm_product(r_ex(e), r_cx(e) if k == 0 else r_cy(e) if k == 1 else 0, i, r_ex(f), r_cx(f) if k == 0 else r_cy(f) if k == 1 else 0, j, t)

def r_Hc(a: Nat, b: Nat, t: Nat, u: Nat, v: Nat) -> Real:
    return sum(sum(r_bc(a, m) * r_bc(b, l) * r_Ep(r_be(a), r_be(b), 0, r_bl(a, m, 0), r_bl(b, l, 0), t) * r_Ep(r_be(a), r_be(b), 1, r_bl(a, m, 1), r_bl(b, l, 1), u) * r_Ep(r_be(a), r_be(b), 2, r_bl(a, m, 2), r_bl(b, l, 2), v) for l in range(r_bn(b))) for m in range(r_bn(a)))

def r_co(p: Nat, a: Nat) -> Real: ...

# A sum of Gaussians that lies above the reciprocal of the short-range interaction.
def r_kn() -> Nat: ...
def r_kc(j: Nat) -> Real: ...
def r_kg(j: Nat) -> Real: ...

# Two-electron integrals, by way of Hermite Gaussians, in fixed point.
def r_e1(P: Nat) -> Nat: ...
def r_e2(P: Nat) -> Nat: ...
def r_sg(P: Nat, d: Nat) -> Real: ...
def r_nH(c: Nat) -> Nat: ...
def r_hP(c: Nat, h: Nat) -> Nat: ...
def r_ht(c: Nat, h: Nat) -> Nat: ...
def r_hu(c: Nat, h: Nat) -> Nat: ...
def r_hv(c: Nat, h: Nat) -> Nat: ...
def r_nJ(c: Nat) -> Nat: ...
def r_jP(c: Nat, J: Nat) -> Nat: ...
def r_ja(c: Nat, J: Nat) -> Nat: ...
def r_jb(c: Nat, J: Nat) -> Nat: ...
def r_jn(c: Nat, J: Nat) -> Nat: ...
def r_js(c: Nat, J: Nat) -> Nat: ...
def r_jh(k: Nat) -> Nat: ...
def r_pi(a: Nat, b: Nat) -> Nat: ...
def r_tn(d: Nat) -> Nat: ...
def r_tl(j: Nat, k: Nat) -> Nat: ...
def r_tx(t: Nat, u: Nat, w: Nat) -> Nat: ...
r_nP = r_dim(5)
r_mH = r_nH(0)
r_mJ = r_nJ(0)

@table(r_nP)
def r_pp(P: Nat) -> Real:
    return r_ex(r_e1(P)) + r_ex(r_e2(P))

@table(r_nP)
def r_px(P: Nat) -> Real:
    return (r_ex(r_e1(P)) * r_cx(r_e1(P)) + r_ex(r_e2(P)) * r_cx(r_e2(P))) / r_pp(P)

@table(r_nP)
def r_py(P: Nat) -> Real:
    return (r_ex(r_e1(P)) * r_cy(r_e1(P)) + r_ex(r_e2(P)) * r_cy(r_e2(P))) / r_pp(P)

@table(r_nP)
def r_pL(P: Nat) -> Nat:
    return r_eL(r_e1(P)) + r_eL(r_e2(P))

@table(r_nP, r_nP)
def r_rho(P: Nat, Q: Nat) -> Real:
    return r_pp(P) * r_pp(Q) / (r_pp(P) + r_pp(Q))

@table(r_nP, r_nP)
def r_dist(P: Nat, Q: Nat) -> Real:
    return (r_px(P) - r_px(Q)) ** 2 + (r_py(P) - r_py(Q)) ** 2

@table(r_nP, r_nP, r_kn())
def r_base(P: Nat, Q: Nat, j: Nat) -> Real:
    return 0 if P < Q else r_kc(j) * sqrt(pi / (r_rho(P, Q) + r_kg(j))) ** 3 * exp(-(r_rho(P, Q) * r_kg(j) / (r_rho(P, Q) + r_kg(j))) * r_dist(P, Q))

def r_mom(P: Nat, Q: Nat, n: Nat) -> Real:
    return sum(r_base(P, Q, j) * (-2 * (r_rho(P, Q) * r_kg(j) / (r_rho(P, Q) + r_kg(j)))) ** n for j in range(r_kn()))

@table(r_nP, r_nP, r_dim(7))
def r_F(P: Nat, Q: Nat, n: Nat) -> Real:
    return 0 if P < Q or r_pL(P) + r_pL(Q) < n else r_mom(P, Q, n)

@table(r_nP, r_nP, r_dim(7))
def r_tau(P: Nat, Q: Nat, d: Nat) -> Real:
    return 1 if P < Q or r_pL(P) + r_pL(Q) < d else 1.01 * sqrt(sum(0 if r_pL(P) < i or r_pL(Q) + i < d else (r_sg(P, i) * r_sg(Q, d - i)) ** 2 for i in range(d + 1))) + 0.00000000000000000000000000000000000000000000000001

@table(r_nP, r_nP, r_dim(8), r_dim(8))
def r_lam(P: Nat, Q: Nat, d: Nat, e: Nat) -> Nat:
    return 0 if P < Q or r_pL(P) < d or r_pL(Q) < e else fx_of((-1) ** e * r_sg(P, d) * r_sg(Q, e) / r_tau(P, Q, d + e))

@table(r_nP * r_nP + 1)
def r_ro(z: Nat) -> Nat:
    return 0 if z == 0 else r_ro(z - 1) + (0 if (z - 1) // r_nP < (z - 1) % r_nP else r_tn(r_pL((z - 1) // r_nP) + r_pL((z - 1) % r_nP)))

def r_find(k: Nat, lo: Nat, step: Nat, i: Nat) -> Nat:
    return lo if k == 0 else r_find(k - 1, lo + step if lo + step < r_nP * r_nP and r_ro(lo + step) <= i else lo, step // 2, i)

@table(r_ro(r_nP * r_nP))
def r_rz(i: Nat) -> Nat:
    return r_find(21, 0, 1048576, i)

def r_val(P: Nat, Q: Nat, t: Nat, u: Nat, w: Nat) -> Real:
    X = r_px(P) - r_px(Q)
    Y = r_py(P) - r_py(Q)
    return hm_c(2 * w, w) * sum(0 if 2 * i < t else hm_c(t, i) * X ** (2 * i - t) * sum(0 if 2 * j < u else hm_c(u, j) * Y ** (2 * j - u) * r_F(P, Q, i + j + w) for j in range(u + 1)) for i in range(t + 1))

@table(r_nP, r_nP)
def r_pre(P: Nat, Q: Nat) -> Real:
    return sqrt(pi / (r_pp(P) + r_pp(Q))) ** 3

def r_scaled(P: Nat, Q: Nat, t: Nat, u: Nat, w: Nat) -> Real:
    return r_tau(P, Q, t + u + 2 * w) * r_pre(P, Q) * r_val(P, Q, t, u, w)

@table(r_ro(r_nP * r_nP))
def r_Rt(i: Nat) -> Nat:
    z = r_rz(i)
    j = i - r_ro(z)
    return fx_of(r_scaled(z // r_nP, z % r_nP, r_tl(j, 0), r_tl(j, 1), r_tl(j, 2)))

@table(2, r_mH)
def r_hd(c: Nat, h: Nat) -> Nat:
    return r_ht(c, h) + r_hu(c, h) + r_hv(c, h)

assert all(r_e1(P) < r_nE and r_e2(P) < r_nE and all(0 < r_sg(P, d) for d in range(r_pL(P) + 1)) and r_pL(P) <= 10 for P in range(r_nP))
assert all(20 < t + u + 2 * w or (r_tl(r_tx(t, u, w), 0) == t and r_tl(r_tx(t, u, w), 1) == u and r_tl(r_tx(t, u, w), 2) == w and all(d < t + u + 2 * w or r_tx(t, u, w) < r_tn(d) for d in range(21))) for t in range(21) for u in range(21) for w in range(11))
assert all(r_rz(r_ro(P * r_nP + Q) + j) == P * r_nP + Q and fx_bad(r_Rt(r_ro(P * r_nP + Q) + j)) == 0 for P in range(r_nP) for Q in range(P + 1) for j in range(r_tn(r_pL(P) + r_pL(Q))))
assert all(fx_bad(r_lam(P, Q, d, e)) == 0 for P in range(r_nP) for Q in range(P + 1) for d in range(r_pL(P) + 1) for e in range(r_pL(Q) + 1))
assert all(r_hP(c, h) < r_nP and r_hd(c, h) <= r_pL(r_hP(c, h)) and r_hv(c, h) % 2 == c for c in range(2) for h in range(r_nH(c)))

@table(2, r_mJ, r_dim(6))
def r_hc(c: Nat, J: Nat, k: Nat) -> Nat:
    return 0 if r_jn(c, J) <= k else fx_of(r_Hc(r_ja(c, J), r_jb(c, J), r_ht(c, r_jh(r_js(c, J) + k)), r_hu(c, r_jh(r_js(c, J) + k)), r_hv(c, r_jh(r_js(c, J) + k))) / r_sg(r_jP(c, J), r_hd(c, r_jh(r_js(c, J) + k))))

@table(2, r_mJ)
def r_hr(c: Nat, J: Nat) -> Nat:
    return 2305843009213693952 - sum(fx_mag(r_hc(c, J, k)) for k in range(r_jn(c, J)))

assert all(r_ja(c, J) < r_n and r_jb(c, J) < r_n and r_e1(r_jP(c, J)) == r_be(r_ja(c, J)) and r_e2(r_jP(c, J)) == r_be(r_jb(c, J)) and r_jn(c, J) <= 300 and 0 < r_hr(c, J)
    and all(r_jh(r_js(c, J) + k) < r_nH(c) and r_hP(c, r_jh(r_js(c, J) + k)) == r_jP(c, J) and fx_bad(r_hc(c, J, k)) == 0 for k in range(r_jn(c, J)))
    and all(sum(1 if r_ht(c, r_jh(r_js(c, J) + k)) == t and r_hu(c, r_jh(r_js(c, J) + k)) == u and r_hv(c, r_jh(r_js(c, J) + k)) == v else 0 for k in range(r_jn(c, J))) == 1 or r_Hc(r_ja(c, J), r_jb(c, J), t, u, v) == 0
        for t in range(r_pL(r_jP(c, J)) + 1) for u in range(r_pL(r_jP(c, J)) + 1) for v in range(r_pL(r_jP(c, J)) + 1))
    for c in range(2) for J in range(r_nJ(c)))

def r_pc(a: Nat, b: Nat) -> Nat:
    return (r_cl(a) + r_cl(b)) % 2

assert all(r_pi(a, b) < r_nJ(r_pc(a, b)) and (r_ja(r_pc(a, b), r_pi(a, b)) == a and r_jb(r_pc(a, b), r_pi(a, b)) == b or r_ja(r_pc(a, b), r_pi(a, b)) == b and r_jb(r_pc(a, b), r_pi(a, b)) == a) for a in range(r_n) for b in range(r_n))

@table(r_nO, r_n0)
def r_C(p: Nat, t: Nat) -> Nat:
    return 0 if r_len(r_oc(p)) <= t else fx_of(r_co(p, r_off(r_oc(p)) + t))

@table(r_nO)
def r_Cr(p: Nat) -> Nat:
    return 2305843009213693952 - sum(fx_mag(r_C(p, t)) for t in range(r_len(r_oc(p))))

assert all(0 < r_Cr(p) and all(fx_bad(r_C(p, t)) == 0 for t in range(r_len(r_oc(p)))) and all(r_cl(a) == r_oc(p) or r_co(p, a) == 0 for a in range(r_n)) for p in range(r_nO))

def r_R1(c: Nat, h: Nat, g: Nat) -> Nat:
    P = r_hP(c, h)
    Q = r_hP(c, g)
    l = r_lam(P, Q, r_hd(c, h), r_hd(c, g))
    return fx_term(l, r_Rt(r_ro(P * r_nP + Q) + r_tx(r_ht(c, h) + r_ht(c, g), r_hu(c, h) + r_hu(c, g), (r_hv(c, h) + r_hv(c, g)) // 2))) + (2305843009213693952 - fx_mag(l))

@table(2, r_mH, r_mH)
def r_R2(c: Nat, g: Nat, h: Nat) -> Nat:
    return 0 if r_nH(c) <= h or r_nH(c) <= g or r_hP(c, h) < r_hP(c, g) else r_R1(c, h, g)

@table(2, r_mJ, r_mH)
def r_X(c: Nat, J: Nat, h: Nat) -> Nat:
    s = r_js(c, J)
    return 0 if r_nH(c) <= h or r_hP(c, h) < r_jP(c, J) else sum(fx_term(r_hc(c, J, k), r_R2(c, r_jh(s + k), h)) for k in range(r_jn(c, J))) + r_hr(c, J)

def r_E1(c: Nat, I: Nat, J: Nat) -> Nat:
    s = r_js(c, I)
    return sum(fx_term(r_hc(c, I, k), r_X(c, J, r_jh(s + k))) for k in range(r_jn(c, I))) + r_hr(c, I)

# Row 2 I + c is the pair I of class c.
@table(2 * r_mJ, r_mJ)
def r_E(r: Nat, J: Nat) -> Nat:
    return 0 if r_nJ(r % 2) <= max(r // 2, J) else r_E1(r % 2, J, r // 2) if r_jP(r % 2, r // 2) < r_jP(r % 2, J) else r_E1(r % 2, r // 2, J)

def r_row(a: Nat, b: Nat) -> Nat:
    return 2 * r_pi(a, b) + r_pc(a, b)

@table(2 * r_mJ, r_n, r_nI)
def r_Q1(r: Nat, b: Nat, i: Nat) -> Nat:
    o = r_off(r_oc(i))
    return 2305843009213693952 if (r_oc(i) + r_cl(b) + r) % 2 != 0 or r_nJ(r % 2) <= r // 2 else sum(fx_term(r_C(i, t), r_E(r, r_pi(b, o + t))) for t in range(r_len(r_oc(i)))) + r_Cr(i)

def r_Q2f(r: Nat, i: Nat, j: Nat) -> Nat:
    o = r_off(r_oc(j))
    return 2305843009213693952 if (r_oc(i) + r_oc(j) + r) % 2 != 0 else sum(fx_term(r_C(j, t), r_Q1(r, o + t, i)) for t in range(r_len(r_oc(j)))) + r_Cr(j)

@table(2 * r_mJ, r_nI, r_nI)
def r_Q2t(r: Nat, i: Nat, j: Nat) -> Nat:
    return 0 if i < j else r_Q2f(r, i, j)

@table(r_nI * r_nI * r_n, r_n)
def r_Q2(z: Nat, a: Nat) -> Nat:
    return r_Q2t(r_row(z % r_n, a), z // r_n // r_nI, z // r_n % r_nI)

def r_Q3f(i: Nat, j: Nat, q: Nat, d: Nat) -> Nat:
    o = r_off(r_oc(q))
    z = (i * r_nI + j) * r_n + d
    return 2305843009213693952 if (r_oc(q) + r_cl(d) + r_oc(i) + r_oc(j)) % 2 != 0 else sum(fx_term(r_C(q, t), r_Q2(z, o + t)) for t in range(r_len(r_oc(q)))) + r_Cr(q)

@table(r_nI, r_nI, r_nO, r_n)
def r_Q3(i: Nat, j: Nat, q: Nat, d: Nat) -> Nat:
    return 0 if i < j or (r_nI <= q and 6 <= i) else r_Q3f(i, j, q, d)

def r_Q4f(i: Nat, j: Nat, q: Nat, s: Nat) -> Nat:
    o = r_off(r_oc(s))
    return 2305843009213693952 if (r_oc(s) + r_oc(q) + r_oc(i) + r_oc(j)) % 2 != 0 else sum(fx_term(r_C(s, t), r_Q3(i, j, q, o + t)) for t in range(r_len(r_oc(s)))) + r_Cr(s)

def r_Q4(i: Nat, j: Nat, q: Nat, s: Nat) -> Nat:
    return r_Q4f(max(i, j), min(i, j), min(q, s), max(q, s))

assert all(0 <= r_kg(j) for j in range(r_kn()))

# Pairs of orbitals in four symmetry classes. The first t_ng(c) pairs of class c have geminals, numbered 32 c + i.
def t_np(c: Nat) -> Nat: ...
def t_ng(c: Nat) -> Nat: ...
def t_a(c: Nat, i: Nat) -> Nat: ...
def t_b(c: Nat, i: Nat) -> Nat: ...
def t_nu() -> Nat: ...
def t_u(e: Nat, p: Nat) -> Real: ...
def t_slot(k: Nat) -> Nat: ...
def t_Th(s: Nat, e: Nat, q: Nat) -> Nat: ...
def t_Tl(s: Nat, e: Nat, q: Nat) -> Nat: ...

# A signed whole number, from two parts.
def t_int(h: Nat, l: Nat) -> Real:
    return real((256 * h + l) // 2) if l % 2 == 0 else -real((256 * h + l + 1) // 2)

def t_s(c: Nat) -> Real:
    return 1 if c < 2 else -1

def t_pad(k: Nat) -> Nat:
    return 1 if t_ng(k // 32) <= k % 32 else 0

@table(128, t_nu(), r_n)
def t_T(k: Nat, e: Nat, q: Nat) -> Real:
    return 0 if t_pad(k) == 1 else t_int(t_Th(t_slot(k), e, q), t_Tl(t_slot(k), e, q)) / 131072

@table(r_n, r_n)
def t_co(a: Nat, p: Nat) -> Real:
    return r_w(p) * r_co(p, a)

@table(r_n, t_nu())
def t_uA(b: Nat, e: Nat) -> Real:
    return sum(t_u(e, p) * t_co(b, p) for p in range(r_n))

@table(128, r_n, t_nu())
def t_TA(k: Nat, d: Nat, e: Nat) -> Real:
    return 0 if t_pad(k) == 1 else sum(t_T(k, e, q) * t_co(d, q) for q in range(r_n))

@table(128, r_n, r_n)
def t_A(k: Nat, b: Nat, d: Nat) -> Real:
    return 0 if t_pad(k) == 1 else sum(t_uA(b, e) * t_TA(k, d, e) for e in range(t_nu()))

def t_G(k: Nat, b: Nat, d: Nat) -> Real:
    return t_A(k, b, d) + t_s(k // 32) * t_A(k, d, b)

@table(128, r_n)
def t_ra(k: Nat, b: Nat) -> Real:
    return 1.001 * sum(abs(t_G(k, b, d)) for d in range(r_n)) + 0.000000000001

@table(128)
def t_wG(k: Nat) -> Real:
    return 1.001 * sum(t_ra(k, b) for b in range(r_n)) + 0.000000000001

def t_dc(k: Nat, b: Nat) -> Nat:
    return (r_cl(b) + k // 32) % 2

@table(128 * r_n, r_n0)
def t_Gn(z: Nat, t: Nat) -> Nat:
    return 0 if r_len(t_dc(z // r_n, z % r_n)) <= t else fx_of(t_G(z // r_n, z % r_n, r_off(t_dc(z // r_n, z % r_n)) + t) / t_ra(z // r_n, z % r_n))

@table(128, r_n)
def t_Gr(k: Nat, b: Nat) -> Nat:
    return 2305843009213693952 - sum(fx_mag(t_Gn(k * r_n + b, t)) for t in range(r_len(t_dc(k, b))))

@table(128, r_n)
def t_Hn(k: Nat, b: Nat) -> Nat:
    return fx_of(t_ra(k, b) / t_wG(k))

@table(128)
def t_Hr(k: Nat) -> Nat:
    return 2305843009213693952 - sum(fx_mag(t_Hn(k, b)) for b in range(r_n))

assert all(0 < t_Hr(k) and all(0 < t_Gr(k, b) and fx_bad(t_Hn(k, b)) == 0 and all(fx_bad(t_Gn(k * r_n + b, t)) == 0 for t in range(r_len(t_dc(k, b))))
    and all(r_cl(d) == t_dc(k, b) or t_A(k, b, d) == 0 for d in range(r_n)) for b in range(r_n)) for k in range(128))
assert all(t_ng(c) <= 32 and t_ng(c) <= t_np(c) and t_np(c) <= 1400 and all(t_a(c, i) < r_nI and t_b(c, i) < r_n and (t_b(c, i) < r_nI or t_a(c, i) < 6)
    and (r_oc(t_a(c, i)) + r_oc(t_b(c, i))) % 2 == c % 2 for i in range(t_np(c))) for c in range(4))
assert r_nO == r_n

def t_RG0(a: Nat, c: Nat, k: Nat, b: Nat) -> Nat:
    z = k * r_n + b
    r = r_row(a, b)
    o = r_off(t_dc(k, b))
    return sum(fx_term(t_Gn(z, t), r_E(r, r_pi(c, o + t))) for t in range(r_len(t_dc(k, b)))) + t_Gr(k, b)

def t_RG1(a: Nat, c: Nat, k: Nat) -> Nat:
    return 2305843009213693952 if r_cl(c) != t_dc(k, a) else sum(fx_term(t_Hn(k, b), t_RG0(a, c, k, b)) for b in range(r_n)) + t_Hr(k)

@table(r_n, r_n, 128)
def t_RG2(a: Nat, c: Nat, k: Nat) -> Nat:
    return 0 if a < c or t_pad(k) == 1 else t_RG1(a, c, k)

@table(128, r_n, r_n)
def t_RG(k: Nat, a: Nat, c: Nat) -> Nat:
    return t_RG2(a, c, k) if c <= a else t_RG2(c, a, k) if k // 32 < 2 else 4611686018427387904 - t_RG2(c, a, k)

@table(128, r_n, r_n)
def t_RG3(k: Nat, q: Nat, a: Nat) -> Nat:
    return 0 if t_pad(k) == 1 else sum(fx_term(r_C(q, t), t_RG(k, a, r_off(r_oc(q)) + t)) for t in range(r_len(r_oc(q)))) + r_Cr(q)

def t_RG4(k: Nat, p: Nat, q: Nat) -> Nat:
    return sum(fx_term(r_C(p, t), t_RG3(k, q, r_off(r_oc(p)) + t)) for t in range(r_len(r_oc(p)))) + r_Cr(p)

def t_GG(k: Nat, l: Nat) -> Nat:
    return sum(fx_term(t_Hn(k, b), sum(fx_term(t_Gn(k * r_n + b, t), t_RG(l, b, r_off(t_dc(k, b)) + t)) for t in range(r_len(t_dc(k, b)))) + t_Gr(k, b)) for b in range(r_n)) + t_Hr(k)

@table(r_n, r_n, 6, 6)
def t_K2(d: Nat, b: Nat, i: Nat, j: Nat) -> Nat:
    return sum(fx_term(r_C(j, t), r_Q1(r_row(r_off(r_oc(j)) + t, d), b, i)) for t in range(r_len(r_oc(j)))) + r_Cr(j)

@table(6, 6, r_n, r_n)
def t_K3(i: Nat, j: Nat, s: Nat, d: Nat) -> Nat:
    return sum(fx_term(r_C(s, t), t_K2(d, r_off(r_oc(s)) + t, i, j)) for t in range(r_len(r_oc(s)))) + r_Cr(s)

def t_K4(i: Nat, s: Nat, q: Nat, j: Nat) -> Nat:
    return sum(fx_term(r_C(q, t), t_K3(i, j, s, r_off(r_oc(q)) + t)) for t in range(r_len(r_oc(q)))) + r_Cr(q)

def t_ex(i: Nat, s: Nat, q: Nat, j: Nat) -> Nat:
    return r_Q4(i, s, q, j) if s < r_nI else r_Q4(q, j, i, s) if q < r_nI else t_K4(i, s, q, j)

def t_v(r: Nat) -> Real:
    return r / 2305843009213693952 - 1

def t_nx(c: Nat) -> Nat:
    return t_np(c) + t_ng(c)

t_mx = t_nx(0)

@table(4, t_mx)
def t_w(c: Nat, i: Nat) -> Real:
    return 2 * (r_w(t_a(c, i)) * r_w(t_b(c, i))) if i < t_np(c) else 1 if t_nx(c) <= i else t_wG(c * 32 + (i - t_np(c)))

def t_Rv(c: Nat, i: Nat, j: Nat) -> Real:
    return ((t_v(r_Q4(t_a(c, i), t_a(c, j), t_b(c, i), t_b(c, j))) + t_s(c) * t_v(t_ex(t_a(c, i), t_b(c, j), t_b(c, i), t_a(c, j)))) / 2 if i < t_np(c)
        else t_v(t_RG4(c * 32 + (i - t_np(c)), t_a(c, j), t_b(c, j))) if j < t_np(c) else t_v(t_GG(c * 32 + (i - t_np(c)), c * 32 + (j - t_np(c)))))

# Bazley's bound on the short-range repulsion, with t_Y an approximate inverse of the kernel's matrix.
def t_md(c: Nat, i: Nat) -> Real: ...
def t_sc(c: Nat, i: Nat) -> Real: ...
def t_Yo(c: Nat) -> Nat: ...
def t_Yh(k: Nat) -> Nat: ...
def t_Yl(k: Nat) -> Nat: ...
def t_Ys(c: Nat, i: Nat) -> Real: ...
def t_Yg(c: Nat, j: Nat, i: Nat) -> Real: ...

@table(4, t_mx, t_mx)
def t_Y(c: Nat, j: Nat, i: Nat) -> Real:
    k = t_Yo(c) + max(i, j) * (max(i, j) + 1) // 2 + min(i, j)
    return 0 if t_np(c) <= max(i, j) else t_Yg(c, j, i) if j < t_ng(c) else t_int(t_Yh(k), t_Yl(k)) * t_Ys(c, i) * t_Ys(c, j)

def t_Yx(c: Nat, j: Nat, i: Nat) -> Real:
    return t_Y(c, j, i) if i < t_np(c) else real(1) if j == i - t_np(c) else 0

def t_m(c: Nat, i: Nat) -> Real:
    return abs(t_md(c, i)) + 1

def t_Rh(c: Nat, i: Nat, j: Nat) -> Real:
    return (0.0000000000000027 * t_m(c, i) * t_w(c, i) ** 2 if i == j else 0) + t_w(c, i) * t_w(c, j) * t_Rv(c, i, j)

@table(4, t_mx, t_mx)
def t_R1(c: Nat, i: Nat, j: Nat) -> Nat:
    return 0 if i < j or t_nx(c) <= i else fx_of(t_Rh(c, i, j) / (t_sc(c, i) * t_sc(c, j)))

@table(4 * t_mx, t_mx)
def t_R2(z: Nat, j: Nat) -> Nat:
    return t_R1(z % 4, max(z // 4, j), min(z // 4, j))

@table(4, t_mx)
def t_yb(c: Nat, j: Nat) -> Real:
    return 1.001 * sum(abs(t_Yx(c, j, i) * t_sc(c, i)) for i in range(t_nx(c))) + 0.000001

@table(4 * t_mx, t_mx)
def t_Yn(z: Nat, i: Nat) -> Nat:
    return fx_of(t_Yx(z % 4, z // 4, i) * t_sc(z % 4, i) / t_yb(z % 4, z // 4))

@table(4, t_mx)
def t_Yr(c: Nat, j: Nat) -> Nat:
    return 2305843009213693952 - sum(fx_mag(t_Yn(j * 4 + c, i)) for i in range(t_nx(c)))

@table(4 * t_mx, t_mx)
def t_T1(z: Nat, i: Nat) -> Nat:
    return 0 if t_nx(z % 4) <= max(z // 4, i) else sum(fx_term(t_Yn(z, l), t_R2(i * 4 + z % 4, l)) for l in range(t_nx(z % 4))) + t_Yr(z % 4, z // 4)

@table(4, t_mx, t_mx)
def t_T2(c: Nat, i: Nat, j: Nat) -> Nat:
    return 0 if t_np(c) <= max(i, j) else sum(fx_term(t_Yn(i * 4 + c, l), t_T1(j * 4 + c, l)) for l in range(t_nx(c))) + t_Yr(c, i)

assert all(sum(1 / t_m(c, i) for i in range(t_nx(c))) <= 1 and all(0 < t_sc(c, i) and all(fx_bad(t_R1(c, i, j)) == 0 for j in range(i + 1)) for i in range(t_nx(c)))
    and all(0 < t_Yr(c, j) and all(fx_bad(t_Yn(j * 4 + c, i)) == 0 for i in range(t_nx(c))) for j in range(t_np(c))) for c in range(4))

@table(128, 128)
def t_cost(k: Nat, l: Nat) -> Real:
    return 0 if t_pad(k) == 1 or t_pad(l) == 1 else sum(t_T(k, e, q) * t_T(l, e, q) for e in range(t_nu()) for q in range(r_n))

# The amplitudes for ordered pairs of the six lowest orbitals, as whole numbers with an offset.
@table(128, 6, 6)
def t_em(k: Nat, i: Nat, j: Nat) -> Real:
    return 0 if t_pad(k) == 1 else (real(1) if t_a(k // 32, k % 32) == i and t_b(k // 32, k % 32) == j else 0) + t_s(k // 32) * (real(1) if t_b(k // 32, k % 32) == i and t_a(k // 32, k % 32) == j else 0)

def t_gx(s: Nat, i: Nat, j: Nat) -> Nat: ...

def t_up(k: Nat, e: Nat, q: Nat, s: Nat) -> Nat:
    z = 256 * t_Th(t_slot(k), e, q) + t_Tl(t_slot(k), e, q)
    return 524288 + (z + 1) // 2 if (z + s) % 2 == 0 else 524288 - (z + 1) // 2

def t_tn(e: Nat, q: Nat, i: Nat, j: Nat) -> Nat:
    return t_up(t_gx(0, i, j), e, q, 0) + (t_up(t_gx(0, i, j), e, q, 0) if i == j else t_up(t_gx(1, i, j), e, q, 0 if i < j else 1))

@table(12 * r_n, 6 * t_nu())
def t_V(r: Nat, z: Nat) -> Nat:
    return t_tn(z // 6, r // 12, r % 6, z % 6) if r // 6 % 2 == 0 else t_tn(z // 6, r // 12, z % 6, r % 6)

@table(12 * r_n)
def t_Vs(r: Nat) -> Nat:
    return sum(t_V(r, z) for z in range(t_nu() * 6))

@table(12 * r_n, 12 * r_n)
def t_VV(r: Nat, s: Nat) -> Nat:
    return 0 if r < s else sum(t_V(r, z) * t_V(s, z) for z in range(t_nu() * 6))

@table(12 * r_n, 12 * r_n)
def t_Gm(r: Nat, s: Nat) -> Real:
    return (real(t_VV(max(r, s), min(r, s))) - 1048576 * (real(t_Vs(r)) + t_Vs(s)) + real(t_nu() * 6) * 1099511627776) / 17179869184

def t_g(q: Nat, r: Nat, s: Nat, y: Nat, u: Nat, x: Nat) -> Real:
    return t_Gm(12 * q + 6 * s + y, 12 * r + 6 * u + x)

assert all(k // 32 % 2 == l // 32 % 2 or t_cost(k, l) == 0 for k in range(128) for l in range(128)) and all(t_pad(k) == 1 or t_a(k // 32, k % 32) < 6 and t_b(k // 32, k % 32) < 6 for k in range(128))
assert all(t_gx(0, i, j) < t_gx(1, i, j) and t_gx(1, i, j) < 128 and all(k == t_gx(0, i, j) or k == t_gx(1, i, j) or t_em(k, i, j) == 0 for k in range(128))
    and all((real(t_tn(e, q, i, j)) - 1048576) / 131072 == t_T(t_gx(0, i, j), e, q) * t_em(t_gx(0, i, j), i, j) + t_T(t_gx(1, i, j), e, q) * t_em(t_gx(1, i, j), i, j)
        for e in range(t_nu()) for q in range(r_n)) for i in range(6) for j in range(6))
assert all((r_oc(q) + r_oc(r) + r_oc(x) + r_oc(y)) % 2 == 0 or all(t_g(q, r, s, y, u, x) == 0 for s in range(2) for u in range(2)) for q in range(r_n) for r in range(r_n) for x in range(6) for y in range(6))

@table(r_n, r_n)
def t_F(p: Nat, q: Nat) -> Real:
    return sum(t_u(e, p) * t_u(e, q) for e in range(t_nu())) + sum(2 * t_g(p, q, 0, y, 0, y) - t_g(p, q, 0, y, 1, y) for y in range(6))

def t_U(p: Nat, q: Nat, r: Nat, s: Nat) -> Real:
    return (-t_g(p, r, 0, s, 0, q) if q < 6 and s < 6 else 0) + (2 * t_g(p, s, 1, r, 1, q) - t_g(p, s, 1, r, 0, q) - t_g(p, s, 0, r, 1, q) if q < 6 and r < 6 else 0)

def t_YRY(c: Nat, i: Nat, j: Nat) -> Real:
    return (0.000000000000004 * 1400 * t_yb(c, i) ** 2 if i == j else 0) + t_yb(c, i) * t_yb(c, j) * t_v(t_T2(c, i, j))

@table(4, t_mx, t_mx)
def t_W(c: Nat, i: Nat, j: Nat) -> Real:
    return t_Y(c, i, j) - t_YRY(c, i, j) / 2 - (t_cost(c * 32 + i, c * 32 + j) if i < t_ng(c) and j < t_ng(c) else 0)

# Sums of Gaussians. Numbers 0 to 2 weigh the residuals, number 3 is 1, and numbers 4 to 6 are the potentials.
def o_fn(f: Nat) -> Nat: ...
def o_fc(f: Nat, j: Nat) -> Real: ...
def o_fg(f: Nat, j: Nat) -> Real: ...
def o_th(A: Nat) -> Real: ...
def o_ta(A: Nat) -> Real: ...
def o_ka(A: Nat) -> Real: ...
def o_L() -> Nat: ...
o_nc = 22000

def o_cell(f: Nat, a: Real, b: Real) -> Real:
    return sum(min(o_fc(f, j) * exp(-o_fg(f, j) * a ** 2), o_fc(f, j) * exp(-o_fg(f, j) * b ** 2)) for j in range(o_fn(f)))

def o_tail(f: Nat, a: Real) -> Real:
    return sum(o_fc(f, j) if o_fg(f, j) == 0 else min(0, o_fc(f, j) * exp(-o_fg(f, j) * a ** 2)) for j in range(o_fn(f)))

@table(o_nc + 1)
def o_x(i: Nat) -> Real:
    return exp(i / 1000 - 12)

@table(3, o_nc)
def o_m(A: Nat, i: Nat) -> Real:
    return 1.008 * (o_cell(4 + A, o_x(i), o_x(i + 1)) - 1 / o_tail(A, o_x(i)))

@table(3, o_nc)
def o_lo(A: Nat, i: Nat) -> Real:
    return min(20, 0.001 + min(o_x(i) ** 2 * o_m(A, i), o_x(i + 1) ** 2 * o_m(A, i)))

@table(3, o_L(), o_nc)
def o_A(A: Nat, l: Nat, i: Nat) -> Real:
    return o_x(i) ** 2 / 2 / (o_x(i + 1) - o_x(i)) - 201 * abs(o_lo(A, i) + l * (real(l) + 1) / 2) * (o_x(i + 1) - o_x(i))

@table(3, o_L(), o_nc)
def o_D(A: Nat, l: Nat, i: Nat) -> Real:
    return o_A(A, l, i) + (o_x(i + 1) - o_x(i)) * (o_lo(A, i) + l * (real(l) + 1) / 2 - abs(o_lo(A, i) + l * (real(l) + 1) / 2) / 200)

@table(3, o_L(), o_nc + 1)
def o_g(A: Nat, l: Nat, i: Nat) -> Real:
    return 0 if i == 0 else o_A(A, l, i - 1) - o_A(A, l, i - 1) ** 2 / (o_g(A, l, i - 1) + o_D(A, l, i - 1))

def o_count(A: Nat) -> Nat:
    return sum((2 * l + 1) * sum(1 if o_g(A, l, i) + o_D(A, l, i) < 0 else 0 for i in range(o_nc)) for l in range(o_L()))

assert all(0 <= o_fg(f, j) for f in range(7) for j in range(o_fn(f)))
assert all(0 < o_tail(A, 0) and 0 <= 0.001 + min(0, o_x(0) ** 2 * (1.008 * (o_tail(4 + A, 0) - 1 / o_tail(A, 0))))
    and 0 < o_tail(A, o_x(o_nc)) and 0 <= o_tail(4 + A, o_x(o_nc)) - 1 / o_tail(A, o_x(o_nc))
    and all(0 < o_tail(A, o_x(i)) and 0 <= o_lo(A, i) + o_L() * (real(o_L()) + 1) / 2 for i in range(o_nc))
    and all(0 <= o_g(A, l, o_nc) and all(0 <= o_A(A, l, i) and o_g(A, l, i) + o_D(A, l, i) != 0 for i in range(o_nc)) for l in range(o_L())) for A in range(3))

# The long-range part of the repulsion is a sum of Gaussians, each with its own clouds of charge.
# Case 0 has nine electrons, and case 1 has eight.
def o_nb() -> Nat: ...
def o_kw(k: Nat) -> Real: ...
def o_kb(k: Nat) -> Real: ...
def o_cs(a: Nat) -> Real: ...
def o_cq(c: Nat, k: Nat, a: Nat) -> Real: ...

@table(2, 3, o_nb() * 2)
def o_vc(c: Nat, A: Nat, j: Nat) -> Real:
    return o_kw(j // 2) * (o_cq(c, j // 2, A + 3 * (j % 2)) / sqrt(o_kb(j // 2) + o_cs(A + 3 * (j % 2)) ** 2) ** 3)

@table(3, o_nb() * 2)
def o_vg(A: Nat, j: Nat) -> Real:
    return 1 / (o_kb(j // 2) + o_cs(A + 3 * (j % 2)) ** 2)

def o_self(c: Nat, k: Nat) -> Real:
    return sum(o_cq(c, k, a) * (exp(-nu_d(a % 3, b % 3) / (o_kb(k) + o_cs(a) ** 2 + o_cs(b) ** 2)) / sqrt(o_kb(k) + o_cs(a) ** 2 + o_cs(b) ** 2) ** 3) * o_cq(c, k, b) for a in range(6) for b in range(6)) / 2

def o_each(c: Nat) -> Real:
    return sum(sum(min(0, o_vc(c, A, j) - o_vc(0, A, j)) for j in range(o_nb() * 2)) - o_ka(A) for A in range(3)) - sum(o_kw(k) * (1 / sqrt(o_kb(k)) ** 3 / 2) for k in range(o_nb()))

def o_const(c: Nat, N: Nat) -> Real:
    return nu_E + N * o_each(c) - sum(o_kw(k) * o_self(c, k) for k in range(o_nb()))

o_np = 5000

def o_y(i: Nat) -> Real:
    return 0 if i == 0 or i == o_np else exp(i / 170 - 20)

def o_P(A: Nat, r: Real, R: Real, k: Nat) -> Real:
    return qm_below_poles(o_ta(A), -nu_Z(A), 5, r, R, k) + sum(qm_below_gaussian(o_vc(0, A, j), o_vg(A, j), 5, r, R, k) for j in range(o_nb() * 2)) + sum(qm_below_gaussian(-o_th(A) * o_fc(4 + A, j), o_fg(4 + A, j), 5, r, R, k) for j in range(o_fn(4 + A)))

assert all(0 <= o_kw(k) and 0 < o_kb(k) for k in range(o_nb()))
assert all(0 < o_th(A) and 0 < o_ta(A) and all(-o_ka(A) <= o_P(A, o_y(i), o_y(i + 1), 0) + sum(min(0, o_P(A, o_y(i), o_y(i + 1), k + 1)) for k in range(5)) for i in range(o_np)) for A in range(3))
assert sum(o_th(A) + 8 * o_ta(A) for A in range(3)) <= 1

# The trial functions for the one-electron bound: exponents, Cartesian Gaussians, and sums of those.
def o_dim(i: Nat) -> Nat: ...
def o_ex(e: Nat) -> Real: ...
def o_cx(e: Nat) -> Real: ...
def o_cy(e: Nat) -> Real: ...
def o_eL(e: Nat) -> Nat: ...
def o_e1(P: Nat) -> Nat: ...
def o_e2(P: Nat) -> Nat: ...
def o_pi(e: Nat, f: Nat) -> Nat: ...
def o_ce(m: Nat) -> Nat: ...
def o_cl(m: Nat, k: Nat) -> Nat: ...
def o_cb(m: Nat) -> Nat: ...
def o_se(b: Nat) -> Nat: ...
def o_sp(b: Nat) -> Nat: ...
def o_sn(b: Nat) -> Nat: ...
def o_si(b: Nat, m: Nat) -> Nat: ...
def o_sc(b: Nat, m: Nat) -> Real: ...
def o_qk(i: Nat) -> Nat: ...
def o_qb(i: Nat) -> Nat: ...
def o_ql(i: Nat) -> Nat: ...
def o_xc(j: Nat) -> Nat: ...
def o_Cd(A: Nat, j: Nat, i: Nat) -> Real: ...
def o_W(j: Nat, p: Nat) -> Real: ...
def o_M(p: Nat, q: Nat) -> Real: ...
o_nE = o_dim(0)
o_nP = o_dim(1)
o_nEu = o_dim(2)
o_nPu = o_dim(3)
o_nm = o_dim(4)
o_nm0 = o_dim(5)
o_ns = o_dim(6)
o_nq = o_dim(7)
o_nq0 = o_dim(8)
o_na = o_dim(9)

def o_xy(e: Nat, k: Nat) -> Real:
    return o_cx(e) if k == 0 else o_cy(e) if k == 1 else 0

def o_mc(m: Nat) -> Nat:
    return 0 if m < o_nm0 else 1

assert o_fn(3) == 1 and o_fc(3, 0) == 1 and o_fg(3, 0) == 0 and sum(o_count(A) for A in range(3)) <= o_na and o_nq0 <= o_nq and r_n <= o_ns and r_nO == r_n
assert all(0 < o_ex(e) and o_eL(e) <= 10 and all(o_e1(o_pi(e, f)) == e and o_e2(o_pi(e, f)) == f and (o_nEu <= e or o_pi(e, f) < o_nPu) for f in range(e + 1)) for e in range(o_nE))
assert all(o_ce(m) < o_nE and o_cl(m, 0) + o_cl(m, 1) + o_cl(m, 2) <= o_eL(o_ce(m)) and o_cl(m, 2) % 2 == o_mc(m) and (o_cb(m) == 0 or o_ce(m) < o_nEu) for m in range(o_nm))
assert all(o_se(b) < o_nE and o_sp(b) < 2 and all(o_si(b, m) < o_nm and o_ce(o_si(b, m)) == o_se(b) and o_mc(o_si(b, m)) == o_sp(b) for m in range(o_sn(b))) for b in range(o_ns))
assert all(o_sn(a) == r_bn(a) and o_ex(o_se(a)) == r_ex(r_be(a)) and o_cx(o_se(a)) == r_cx(r_be(a)) and o_cy(o_se(a)) == r_cy(r_be(a))
    and all(o_sc(a, m) == r_bc(a, m) and all(o_cl(o_si(a, m), k) == r_bl(a, m, k) for k in range(3)) for m in range(r_bn(a))) for a in range(r_n))

def o_is(a: Nat, b: Nat, c: Nat, i: Nat, j: Nat, k: Nat) -> Real:
    return real(1) if a == i and b == j and c == k else 0

def o_lap(e: Real, a: Nat, b: Nat, c: Nat, i: Nat, j: Nat, k: Nat) -> Real:
    return (a * (real(a) - 1) * o_is(a - 2, b, c, i, j, k) + b * (real(b) - 1) * o_is(a, b - 2, c, i, j, k) + c * (real(c) - 1) * o_is(a, b, c - 2, i, j, k)
        - 2 * e * (2 * (real(a) + b + c) + 3) * o_is(a, b, c, i, j, k) + 4 * e * e * (o_is(a + 2, b, c, i, j, k) + o_is(a, b + 2, c, i, j, k) + o_is(a, b, c + 2, i, j, k)))

# Function o_ql(i) is the Laplacian of function o_qb(i).
assert all(o_qb(q) < o_ns and o_ql(q) < o_ns and (o_qk(q) != 0 or o_se(o_ql(q)) == o_se(o_qb(q))
    and all(o_cb(o_si(o_qb(q), m)) != 0 and o_cl(o_si(o_qb(q), m), 0) + o_cl(o_si(o_qb(q), m), 1) + o_cl(o_si(o_qb(q), m), 2) + 2 <= o_eL(o_se(o_qb(q))) for m in range(o_sn(o_qb(q))))
    and all(sum(o_sc(o_ql(q), m) * o_is(o_cl(o_si(o_ql(q), m), 0), o_cl(o_si(o_ql(q), m), 1), o_cl(o_si(o_ql(q), m), 2), i, j, k) for m in range(o_sn(o_ql(q))))
        == sum(o_sc(o_qb(q), m) * o_lap(o_ex(o_se(o_qb(q))), o_cl(o_si(o_qb(q), m), 0), o_cl(o_si(o_qb(q), m), 1), o_cl(o_si(o_qb(q), m), 2), i, j, k) for m in range(o_sn(o_qb(q))))
        for i in range(o_eL(o_se(o_qb(q))) + 1) for j in range(o_eL(o_se(o_qb(q))) + 1) for k in range(o_eL(o_se(o_qb(q))) + 1))) for q in range(o_nq))

@table(o_nP)
def o_pp(P: Nat) -> Real:
    return o_ex(o_e1(P)) + o_ex(o_e2(P))

@table(o_nP, 3, 4)
def o_par(P: Nat, k: Nat, s: Nat) -> Real:
    return (1 / (2 * o_pp(P)) if s == 0 else o_ex(o_e2(P)) * (o_xy(o_e2(P), k) - o_xy(o_e1(P), k)) / o_pp(P) if s == 1
        else o_ex(o_e1(P)) * (o_xy(o_e1(P), k) - o_xy(o_e2(P), k)) / o_pp(P) if s == 2
        else exp(-(o_ex(o_e1(P)) * o_ex(o_e2(P)) / o_pp(P)) * (o_xy(o_e1(P), k) - o_xy(o_e2(P), k)) ** 2))

@table(o_nP, 3, o_dim(10), o_dim(10), 2 * o_dim(10))
def o_Ex(P: Nat, k: Nat, i: Nat, j: Nat, t: Nat) -> Real:
    return 0 if i + j < t else (
        (0 if t == 0 else o_par(P, k, 0) * o_Ex(P, k, i - 1, j, t - 1)) + o_par(P, k, 1) * o_Ex(P, k, i - 1, j, t) + (t + 1) * o_Ex(P, k, i - 1, j, t + 1)
    ) if i > 0 else (
        (0 if t == 0 else o_par(P, k, 0) * o_Ex(P, k, i, j - 1, t - 1)) + o_par(P, k, 2) * o_Ex(P, k, i, j - 1, t) + (t + 1) * o_Ex(P, k, i, j - 1, t + 1)
    ) if j > 0 else o_par(P, k, 3)

# Weight 4 A + t is, for t = 0 to 3, the residuals' weight, that times the potential, the potential, and the first times the potential's square.
def o_f1(w: Nat) -> Nat:
    return 3 if w % 4 == 2 else w // 4

def o_f2(w: Nat) -> Nat:
    return 3 if w % 4 == 0 else 4 + w // 4

def o_f3(w: Nat) -> Nat:
    return 4 + w // 4 if w % 4 == 3 else 3

def o_wn(w: Nat) -> Nat:
    return o_fn(o_f1(w)) * o_fn(o_f2(w)) * o_fn(o_f3(w))

def o_wc(w: Nat, j: Nat) -> Real:
    return o_fc(o_f1(w), j // o_fn(o_f3(w)) // o_fn(o_f2(w))) * o_fc(o_f2(w), j // o_fn(o_f3(w)) % o_fn(o_f2(w))) * o_fc(o_f3(w), j % o_fn(o_f3(w)))

@table(13, o_dim(11))
def o_wg(w: Nat, j: Nat) -> Real:
    return 0 if o_wn(w) <= j else o_fg(o_f1(w), j // o_fn(o_f3(w)) // o_fn(o_f2(w))) + o_fg(o_f2(w), j // o_fn(o_f3(w)) % o_fn(o_f2(w))) + o_fg(o_f3(w), j % o_fn(o_f3(w)))

@table(4, o_nP)
def o_X(A: Nat, P: Nat) -> Real:
    return (o_ex(o_e1(P)) * o_cx(o_e1(P)) + o_ex(o_e2(P)) * o_cx(o_e2(P))) / o_pp(P) - nu_x(A)

@table(4, o_nP)
def o_Y(A: Nat, P: Nat) -> Real:
    return (o_ex(o_e1(P)) * o_cy(o_e1(P)) + o_ex(o_e2(P)) * o_cy(o_e2(P))) / o_pp(P) - nu_y(A)

@table(4, o_nP)
def o_R(A: Nat, P: Nat) -> Real:
    return o_X(A, P) ** 2 + o_Y(A, P) ** 2

def o_base(w: Nat, P: Nat, j: Nat) -> Real:
    return 0 if o_wn(w) <= j else o_wc(w, j) * sqrt(pi / (o_pp(P) + o_wg(w, j))) ** 3 * exp(-(o_pp(P) * o_wg(w, j) / (o_pp(P) + o_wg(w, j))) * o_R(w // 4, P))

@table(3, o_nPu, o_dim(11))
def o_b2(A: Nat, P: Nat, j: Nat) -> Real:
    return o_base(4 * A + 3, P, j)

@table(13, o_nP, 2 * o_dim(10))
def o_F(w: Nat, P: Nat, n: Nat) -> Real:
    return 0 if o_eL(o_e1(P)) + o_eL(o_e2(P)) < n or w % 4 == 3 and o_nPu <= P else sum(
        (o_b2(w // 4, P, j) if w % 4 == 3 else o_base(w, P, j)) * (-2 * (o_pp(P) * o_wg(w, j) / (o_pp(P) + o_wg(w, j)))) ** n for j in range(o_wn(w)))

def o_val(w: Nat, P: Nat, t: Nat, u: Nat, v: Nat) -> Real:
    return 0 if o_eL(o_e1(P)) + o_eL(o_e2(P)) < t + u + 2 * v else hm_c(2 * v, v) * sum(0 if 2 * i < t else hm_c(t, i) * o_X(w // 4, P) ** (2 * i - t) * sum(
        0 if 2 * j < u else hm_c(u, j) * o_Y(w // 4, P) ** (2 * j - u) * o_F(w, P, i + j + v) for j in range(u + 1)) for i in range(t + 1))

@table(13, o_nP, r_tn(2 * o_dim(10) - 2))
def o_Pot(w: Nat, P: Nat, j: Nat) -> Real:
    return o_val(w, P, r_tl(j, 0), r_tl(j, 1), r_tl(j, 2))

def o_C1(w: Nat, m: Nat, n: Nat) -> Real:
    P = o_pi(o_ce(m), o_ce(n))
    return sum(o_Ex(P, 0, o_cl(m, 0), o_cl(n, 0), t) * sum(o_Ex(P, 1, o_cl(m, 1), o_cl(n, 1), u) * sum(
        o_Ex(P, 2, o_cl(m, 2), o_cl(n, 2), 2 * v) * o_Pot(w, P, r_tx(t, u, v)) for v in range((o_cl(m, 2) + o_cl(n, 2)) // 2 + 1))
        for u in range(o_cl(m, 1) + o_cl(n, 1) + 1)) for t in range(o_cl(m, 0) + o_cl(n, 0) + 1))

def o_C2(w: Nat, m: Nat, n: Nat) -> Real:
    return 0 if o_nm <= m or 2 <= w % 4 and (o_cb(m) == 0 or o_cb(n) == 0) else o_C1(w, n, m) if o_ce(m) < o_ce(n) else o_C1(w, m, n)

# The even functions fill the lower triangle, and the odd ones the upper.
@table(13, o_nm0, o_nm0)
def o_C3(w: Nat, i: Nat, j: Nat) -> Real:
    return o_C2(w, i, j) if j <= i else o_C2(w, o_nm0 + j - 1, o_nm0 + i)

def o_C4(w: Nat, m: Nat, n: Nat) -> Real:
    return o_C3(w, m, n) if m < o_nm0 else o_C3(w, n - o_nm0, m - o_nm0 + 1)

def o_S(w: Nat, a: Nat, b: Nat) -> Real:
    return 0 if o_sp(a) != o_sp(b) else sum(o_sc(a, m) * sum(o_sc(b, l) * o_C4(w, max(o_si(a, m), o_si(b, l)), min(o_si(a, m), o_si(b, l))) for l in range(o_sn(b))) for m in range(o_sn(a)))

def o_Q(A: Nat, i: Nat, j: Nat) -> Real:
    return ((o_S(4 * A + 2, o_qb(i), o_qb(j)) - o_S(12, o_ql(i), o_qb(j)) / 2 - o_S(4 * A, o_ql(i), o_ql(j)) / 4
        + o_S(4 * A + 1, o_ql(i), o_qb(j)) / 2 + o_S(4 * A + 1, o_qb(i), o_ql(j)) / 2 - o_S(4 * A + 3, o_qb(i), o_qb(j)))
        if o_qk(j) == 0 else o_S(4 * A + 1, o_qb(i), o_qb(j)) - o_S(4 * A, o_ql(i), o_qb(j)) / 2) if o_qk(i) == 0 else (
        o_S(4 * A + 1, o_qb(i), o_qb(j)) - o_S(4 * A, o_qb(i), o_ql(j)) / 2 - 2 * o_S(12, o_qb(i), o_qb(j))
        if o_qk(j) == 0 else -o_S(4 * A, o_qb(i), o_qb(j)))

def o_qc(i: Nat) -> Nat:
    return 0 if i < o_nq0 else 1

def o_qo(c: Nat) -> Nat:
    return 0 if c == 0 else o_nq0

def o_qe(c: Nat) -> Nat:
    return o_nq0 if c == 0 else o_nq

@table(3, o_nq, o_nq)
def o_Ql(A: Nat, i: Nat, j: Nat) -> Real:
    return (o_Q(A, i, j) if j <= i else 0) + (o_Q(A, j, i) if j < i else 0)

@table(r_n + o_na, r_n)
def o_WA(j: Nat, a: Nat) -> Real:
    return sum(o_W(j, p) * r_w(p) * r_co(p, a) for p in range(r_n))

@table(3, r_n + o_na, o_nq)
def o_C(A: Nat, j: Nat, i: Nat) -> Real:
    return ((o_WA(j, o_qb(i)) if o_qb(i) < r_n else 0) - o_th(1) * o_Cd(1, j, i) - o_th(2) * o_Cd(2, j, i)) / o_th(0) if A == 0 and o_qk(i) != 0 else o_Cd(A, j, i)

assert all(sum(1 if o_qk(i) != 0 and o_qb(i) == a else 0 for i in range(o_nq)) == 1 for a in range(r_n))
assert all(all(o_qc(i) == o_qc(j) or o_Ql(A, i, j) == 0 for j in range(o_nq)) and all(o_qc(i) == o_xc(j) or o_C(A, j, i) == 0 for j in range(r_n + o_na)) for A in range(3) for i in range(o_nq))

@table(3, r_n + o_na, o_nq)
def o_T(A: Nat, j: Nat, i: Nat) -> Real:
    o = o_qo(o_qc(i))
    return 0 if o_qc(i) != o_xc(j) else sum(o_Ql(A, i, o + t) * o_C(A, j, o + t) for t in range(i + 1 - o))

def o_G(A: Nat, k: Nat, j: Nat) -> Real:
    o = o_qo(o_xc(j))
    return 0 if o_xc(k) != o_xc(j) else sum(o_C(A, k, o + t) * o_T(A, j, o + t) for t in range(o_qe(o_xc(j)) - o))

assert psd(r_n + o_na, lambda i, j: sum(o_th(A) * o_G(A, i, j) for A in range(3)) + (2 * o_W(i, j) if j < r_n else 0)
    - (o_M(i, j) if i < r_n and j < r_n else 0) - ((0 if i < r_n else 0.000000001) if i == j else 0))

@table(r_n, r_n)
def o_S0(a: Nat, b: Nat) -> Real:
    return o_S(12, a, b)

@table(r_n, r_n)
def o_S1(a: Nat, q: Nat) -> Real:
    return sum(o_S0(a, b) * r_co(q, b) for b in range(r_n))

assert psd(r_n, lambda p, q: (real(1) if p == q else 0) - r_w(p) * r_w(q) * sum(r_co(p, a) * o_S1(a, q) for a in range(r_n)))

# The kernel times the short-range repulsion is at least 1.
e_n = 120000

@table(e_n + 1)
def e_x(i: Nat) -> Real:
    u = (real(i) - 60000) / 60000
    return 0 if i == 0 or i == e_n else exp(3.3 * u + 10.2 * u ** 9 - 0.7)

def e_P(r: Real, R: Real, k: Nat) -> Real:
    return sum(qm_below_gaussian(r_kc(j), r_kg(j), 2, r, R, k) for j in range(r_kn()))

def e_tail(r: Real) -> Real:
    return sum(r_kc(j) if r_kg(j) == 0 else min(0, r_kc(j)) * exp(-r_kg(j) * r ** 2) for j in range(r_kn()))

@table(e_n)
def e_lo(i: Nat) -> Real:
    return e_tail(e_x(i)) if e_x(i + 1) == 0 else e_P(e_x(i), e_x(i + 1), 0) + sum(min(0, e_P(e_x(i), e_x(i + 1), k + 1)) for k in range(2))

def e_long(r: Real) -> Real:
    return sum(o_kw(k) * (1 / sqrt(o_kb(k)) ** 3 * exp(-(1 / o_kb(k)) * r ** 2)) for k in range(o_nb()))

assert all(0.000001 <= e_lo(i) and (e_x(i + 1) == 0 or e_x(i) < e_x(i + 1))
    and 1 <= e_lo(i) * ((0 if e_x(i + 1) == 0 else 1 / e_x(i + 1)) - e_long(e_x(i)) + 0.0001) for i in range(e_n))

# The sums of squares. Case c = 0 has five and four electrons of the two spins, and case 1 has six and two.
# k is the parity of the number of valence electrons. Each of the four (c, k) has ten matrices.
def z_c(b: Nat, i: Nat) -> Nat: ...
def z_r(b: Nat, i: Nat) -> Nat: ...
def z_p(b: Nat, i: Nat) -> Nat: ...
def z_s(b: Nat, i: Nat) -> Real: ...
def z_v(b: Nat, i: Nat) -> Real: ...
def z_d(b: Nat, i: Nat) -> Real: ...
def z_h(k: Nat) -> Nat: ...
def z_l(k: Nat) -> Nat: ...
def z_grp(p: Nat) -> Nat: ...
def z_L0(j: Nat) -> Real: ...
def z_L1(j: Nat, g: Nat) -> Real: ...
def z_L2(j: Nat, g: Nat, h: Nat) -> Real: ...
def z_F0(j: Nat) -> Real: ...
def z_F1(j: Nat, p: Nat, q: Nat) -> Real: ...
def z_F2(j: Nat, p: Nat, q: Nat, r: Nat, s: Nat) -> Real: ...

def z_N(c: Nat) -> Nat:
    return 9 if c == 0 else 8

def z_count(c: Nat, s: Nat) -> Nat:
    return (5 if c == 0 else 6) if s == 0 else (4 if c == 0 else 2) if s == 1 else 0

def z_val(p: Nat) -> Nat:
    return 1 if 0 < p and p < 7 else 0

def z_j(c: Nat, k: Nat) -> Nat:
    return 2 * c + k % 2

def z_a(t: Nat) -> Nat:
    return r_n if t == 2 or t == 3 or t == 7 else 6 if t == 5 or t == 8 else r_nI

def z_b(t: Nat) -> Nat:
    return 6 if t == 2 or t == 3 or t == 7 else r_n if t == 5 or t == 8 else r_nI

def z_A1(b: Nat, i: Nat, j: Nat) -> Real:
    k = z_r(b, i) + z_p(b, j)
    return t_int(z_h(k), z_l(k)) * z_s(b, i) * z_s(b, j)

def z_A(j: Nat, t: Nat, x: Nat, y: Nat) -> Real:
    return 0 if z_c(10 * j + t, x) != z_c(10 * j + t, y) else z_d(10 * j + t, x) if x == y else z_v(10 * j + t, min(x, y)) if max(x, y) == z_a(t) * z_b(t) else z_A1(10 * j + t, max(x, y), min(x, y))

assert 7 <= r_nI and r_nI <= r_n
assert all(psd(z_a(t) * z_b(t) + 1, lambda x, y: z_A(j, t, x, y)) and all(z_c(10 * j + t, p * z_b(t) + q) == (r_oc(p) + r_oc(q)) % 2 for p in range(z_a(t)) for q in range(z_b(t))) for j in range(4) for t in range(5))
assert all(t < 5 or psd(z_a(t), lambda x, y: z_A(j, t, x, y)) and all(z_c(10 * j + t, p) == r_oc(p) for p in range(z_a(t))) for j in range(4) for t in range(10))

def z_Z(j: Nat, t: Nat, p: Nat, q: Nat, u: Nat, v: Nat) -> Real:
    return z_A(j, t, p * z_b(t) + q, u * z_b(t) + v) if p < z_a(t) and q < z_b(t) and u < z_a(t) and v < z_b(t) else 0

def z_z(j: Nat, t: Nat, p: Nat, q: Nat) -> Real:
    return z_A(j, t, p * z_b(t) + q, z_a(t) * z_b(t)) + z_A(j, t, z_a(t) * z_b(t), p * z_b(t) + q) if p < z_a(t) and q < z_b(t) else 0

def z_ZZ(j: Nat, t: Nat, p: Nat, q: Nat, u: Nat, v: Nat) -> Real:
    return z_Z(j, t, p, q, u, v) + z_Z(j, t + 2, p, q, u, v)

def z_f1(j: Nat, p: Nat, q: Nat) -> Real:
    return z_F1(j, p, q) if p < 7 and q < 7 and (z_val(p) + z_val(q)) % 2 == 0 else 0

def z_f2(j: Nat, p: Nat, q: Nat, r: Nat, s: Nat) -> Real:
    return z_F2(j, p, q, r, s) if p < 7 and q < 7 and r < 7 and s < 7 and (z_val(p) + z_val(q) + z_val(r) + z_val(s)) % 2 == 0 and (r_oc(p) + r_oc(q) + r_oc(r) + r_oc(s)) % 2 == 0 else 0

def z_H0(c: Nat, t: Nat, k: Nat) -> Real:
    return sum(2 * real(z_N(c)) * z_A(z_j(c, k + z_val(p)), t, p, p) for p in range(z_a(t)))

def z_C1(c: Nat, t: Nat, k: Nat, p: Nat, q: Nat) -> Real:
    return (real(z_N(c)) - 1) * z_A(z_j(c, k), t, p, q) if p < z_a(t) and q < z_a(t) else 0

def z_H1(c: Nat, t: Nat, k: Nat, p: Nat, q: Nat) -> Real:
    return ((1 - real(z_N(c))) * z_A(z_j(c, k + (z_val(p) + z_val(q))), t, q, p) if p < z_a(t) and q < z_a(t) else 0) + sum(
        -2 * z_A(z_j(c, k + (z_val(r) + z_val(p))), t, r, r) if p == q and p < z_b(t) else 0 for r in range(z_a(t)))

def z_C2(c: Nat, t: Nat, k: Nat, p: Nat, r: Nat, q: Nat, s: Nat) -> Real:
    return -z_A(z_j(c, k + z_val(r)), t, p, q) if r == s and p < z_a(t) and q < z_a(t) and r < z_b(t) else 0

def z_H2(c: Nat, t: Nat, k: Nat, p: Nat, r: Nat, q: Nat, s: Nat) -> Real:
    return z_A(z_j(c, k + (z_val(p) + z_val(q) + z_val(r))), t, q, p) if r == s and p < z_a(t) and q < z_a(t) and r < z_b(t) else 0

def z_c0(c: Nat, k: Nat) -> Real:
    return (z_A(z_j(c, k), 0, z_a(0) * z_b(0), z_a(0) * z_b(0)) + z_A(z_j(c, k), 2, z_a(2) * z_b(2), z_a(2) * z_b(2)) + 0
        + sum(4 * z_Z(z_j(c, k + (z_val(p) + z_val(q))), 4, p, q, p, q) - 2 * z_Z(z_j(c, k + (z_val(p) + z_val(q))), 4, p, q, q, p) for p in range(r_n) for q in range(r_n))
        + 0 + 0 + 0 + z_H0(c, 8, k) + z_H0(c, 9, k) + z_L0(z_j(c, k)) + z_F0(z_j(c, k)))

def z_c1(c: Nat, k: Nat, p: Nat, u: Nat) -> Real:
    return (sum(z_ZZ(z_j(c, k + z_val(q)), 0, p, q, u, q) for q in range(r_n)) + (z_z(z_j(c, k + z_val(u)), 0, p, u) + z_z(z_j(c, k + z_val(u)), 2, p, u))
        + sum(3 * z_ZZ(z_j(c, k + z_val(q)), 1, p, q, u, q) for q in range(r_n))
        + sum(z_Z(z_j(c, k + (z_val(p) + z_val(q) + z_val(u))), 4, u, q, q, p) + z_Z(z_j(c, k + (z_val(p) + z_val(q) + z_val(u))), 4, q, u, p, q)
            - 2 * (z_Z(z_j(c, k + (z_val(p) + z_val(q) + z_val(u))), 4, u, q, p, q) + z_Z(z_j(c, k + (z_val(p) + z_val(q) + z_val(u))), 4, q, u, q, p)) for q in range(r_n))
        + z_C1(c, 5, k, p, u) + z_C1(c, 6, k, p, u) + z_C1(c, 7, k, p, u) + z_H1(c, 8, k, p, u) + z_H1(c, 9, k, p, u)
        + (z_L1(z_j(c, k + z_val(p)), z_grp(p)) + z_L2(z_j(c, k + z_val(p)), z_grp(p), z_grp(p)) if p == u else 0) + z_f1(z_j(c, k + z_val(p)), p, u))

def z_c2(c: Nat, k: Nat, p: Nat, q: Nat, r: Nat, s: Nat) -> Real:
    return (z_ZZ(z_j(c, k + (z_val(r) + z_val(q))), 0, p, r, s, q)
        + (-z_ZZ(z_j(c, k + (z_val(r) + z_val(q))), 1, p, r, s, q) + -2 * z_ZZ(z_j(c, k + (z_val(s) + z_val(q))), 1, p, s, r, q))
        + z_Z(z_j(c, k + (z_val(p) + z_val(q) + z_val(r) + z_val(s))), 4, r, s, p, q)
        + z_C2(c, 5, k, p, q, r, s) + z_C2(c, 6, k, p, q, r, s) + z_C2(c, 7, k, p, q, r, s) + z_H2(c, 8, k, p, q, r, s) + z_H2(c, 9, k, p, q, r, s)
        + (z_L2(z_j(c, k + (z_val(p) + z_val(q))), z_grp(p), z_grp(q)) if p == r and q == s else 0) + z_f2(z_j(c, k + (z_val(p) + z_val(q))), p, q, r, s))

@table(4, t_mx)
def z_w(c: Nat, i: Nat) -> Real:
    return 0 if t_np(c) <= i else 0.25 if t_a(c, i) == t_b(c, i) else 0.5

def z_c3(c: Nat, k: Nat, p: Nat, q: Nat, r: Nat, s: Nat) -> Real:
    return z_c2(c, k, p, q, r, s) + t_U(p, q, r, s)

def z_hat(c: Nat, k: Nat, s: Real, a: Nat, b: Nat, x: Nat, y: Nat) -> Real:
    return z_c3(c, k, a, b, x, y) + s * z_c3(c, k, a, b, y, x) + s * (z_c3(c, k, b, a, x, y) + s * z_c3(c, k, b, a, y, x))

def z_E(c: Nat) -> Real:
    return -57.3637 if c == 0 else -56.7259

assert all(z_grp(p) < 12 and (7 <= p or z_grp(p) == p) and (p < 7 or 7 <= z_grp(p)) for p in range(r_n))
assert all(all(sum(z_w(c, i) * t_s(c) ** e * ((real(1) if t_a(c, i) == p and t_b(c, i) == q else 0) + 1 * (real(1) if t_b(c, i) == p and t_a(c, i) == q else 0))
    for c in range(4) for i in range(t_np(c))) == (0.5 if p == q else real(1) if e == 0 else 0) for e in range(2))
    if p < r_nI and q < r_nI or p < 6 or q < 6 else all(z_L2(j, z_grp(p), z_grp(q)) == 0 for j in range(4)) for p in range(r_n) for q in range(r_n))
assert all(show(z_c0(c, k)) <= show(o_const(c, z_N(c)) - 0.0001 * (36 if c == 0 else 28) - z_E(c))
    and psd(r_n, lambda p, q: o_M(p, q) - t_F(p, q) - z_c1(c, k, p, q))
    and all(psd(t_np(d), lambda i, j: t_W(d, i, j) - z_w(d, i) * z_w(d, j) * z_hat(c, k, t_s(d), t_a(d, i), t_b(d, i), t_a(d, j), t_b(d, j))) for d in range(4)) for c in range(2) for k in range(2))

# The determinants that are absent. The first z_nk(0), and the first z_nk(2) rows of z_Y, are the linear conditions. The rest follow from the spin.
def z_nk(i: Nat) -> Nat: ...
def z_kl(i: Nat) -> Nat: ...
def z_kB(i: Nat) -> Nat: ...
def z_kp(i: Nat) -> Nat: ...
def z_Yd(e: Nat, b: Nat) -> Real: ...
def z_YB(e: Nat) -> Nat: ...
def z_sz(k: Nat, i: Nat, j: Nat) -> Nat: ...
def z_ls(k: Nat, i: Nat, j: Nat, x: Nat) -> Nat: ...
def z_pos(b: Nat) -> Nat: ...

def z_bit(b: Nat, p: Nat) -> Nat:
    return b // 2 ** p % 2

@table(2, 16384)
def z_cnt(s: Nat, b: Nat) -> Nat:
    return sum((1 if p % 2 == s else 0) * z_bit(b, p) for p in range(14))

@table(16384)
def z_vcnt(b: Nat) -> Nat:
    return sum(z_val(p // 2) * z_bit(b, p) for p in range(14))

@table(z_nk(3), 16384)
def z_Y(e: Nat, b: Nat) -> Real:
    return z_Yd(e, b) if e < z_nk(2) else sum(real(1) if z_bit(z_YB(e), 2 * p) == 1 and z_bit(z_YB(e), 2 * p + 1) == 0 and z_YB(e) + 2 ** (2 * p) == b else 0 for p in range(24))

assert z_nk(0) + z_nk(2) <= 99
assert all(i < z_nk(0) or z_kp(i) < 24 and z_bit(z_kB(i), 2 * z_kp(i)) == 1 and z_bit(z_kB(i), 2 * z_kp(i) + 1) == 0 and z_kB(i) + 2 ** (2 * z_kp(i)) == z_kl(i)
    and all(not (z_bit(z_kB(i), 2 * p) == 1 and z_bit(z_kB(i), 2 * p + 1) == 0) or p == z_kp(i) or sum(1 if z_kl(j) == z_kB(i) + 2 ** (2 * p) else 0 for j in range(i)) != 0 for p in range(24)) for i in range(z_nk(1)))
assert all(all(not (z_bit(z_YB(e), 2 * p) == 1 and z_bit(z_YB(e), 2 * p + 1) == 0) or z_YB(e) + 2 ** (2 * p) < 2 ** 14 for p in range(24))
    and all(z_Y(e, b) == 0 or z_cnt(0, b) + z_cnt(1, b) == 9 and z_vcnt(b) % 2 == 1 for b in range(2 ** 14)) for e in range(z_nk(3)))

@table(100000, 5)
def z_dig(t: Nat, g: Nat) -> Nat:
    return t // 10 ** g % 10

@table(100000)
def z_ds(t: Nat) -> Nat:
    return sum(z_dig(t, g) for g in range(5))

@table(5)
def z_cap(g: Nat) -> Nat:
    return sum(1 if z_grp(p // 2) == 7 + g else 0 for p in range(2 * r_n))

@table(16384, 7)
def z_occ(b: Nat, g: Nat) -> Nat:
    return z_bit(b, 2 * g) + z_bit(b, 2 * g + 1)

def z_x(t: Nat, b: Nat, g: Nat) -> Nat:
    return z_occ(b, g) if g < 7 else z_dig(t, g - 7)

def z_poly(j: Nat, t: Nat, b: Nat) -> Real:
    return z_L0(j) + sum(0 if z_x(t, b, g) == 0 else z_x(t, b, g) * (z_L1(j, g) + sum(z_L2(j, g, h) * z_x(t, b, h) for h in range(12))) for g in range(12))

assert all(z_N(c) < z_ds(t) or sum(z_dig(t, g) - z_cap(g) for g in range(5)) != 0 or all(
    z_count(c, 0) < z_cnt(0, b) or z_count(c, 1) < z_cnt(1, b) or z_N(c) < z_cnt(0, b) + z_cnt(1, b) + z_ds(t) or 0 <= z_poly(z_j(c, z_vcnt(b)), t, b)
    or c == 0 and z_cnt(0, b) + z_cnt(1, b) + 1 == z_N(c) and z_ds(t) == 1 and all(p < 14 or z_dig(t, z_grp(p // 2) - 7) == 0
        or p < 48 and (z_count(c, p % 2) <= z_cnt(p % 2, b) or sum(1 if z_kl(j) == b + 2 ** p else 0 for j in range(z_nk(1))) != 0) for p in range(2 * r_n))
    for b in range(2 ** 14)) for c in range(2) for t in range(10 ** 5))

@table(14)
def z_pw(p: Nat) -> Nat:
    return 2 ** p

@table(16385)
def z_two(d: Nat) -> Nat:
    return sum(1 if d == z_pw(p) + z_pw(q) else 0 for p in range(14) for q in range(14))

@table(16384, 14)
def z_bt(b: Nat, p: Nat) -> Nat:
    return z_bit(b, p)

@table(16384, 14)
def z_sg(b: Nat, p: Nat) -> Real:
    return z_bit(b, p) * prod(-1 if p < q and z_bit(b, q) == 1 else 1 for q in range(14))

def z_H(j: Nat, b: Nat, c: Nat) -> Real:
    return ((z_F0(j) if b == c else 0)
        + sum(z_f1(j, P // 2, q) * (z_sg(b, P) * z_sg(c, 2 * q + P % 2)) if b - z_pw(P) == c - z_pw(2 * q + P % 2) else 0 for P in range(14) for q in range(7))
        + sum(0 if z_bt(b, P) == 0 or z_bt(b - z_pw(P), Q) == 0 or z_two(c - (b - z_pw(P) - z_pw(Q))) == 0 else sum(
            z_f2(j, P // 2, Q // 2, r, s) * (z_sg(b, P) * z_sg(b - z_pw(P), Q) * (z_sg(c, 2 * r + P % 2) * z_sg(c - z_pw(2 * r + P % 2), 2 * s + Q % 2)))
            if b - z_pw(P) - z_pw(Q) == c - z_pw(2 * r + P % 2) - z_pw(2 * s + Q % 2) else 0 for r in range(7) for s in range(7)) for P in range(14) for Q in range(14)))

assert all(z_pos(b) < z_sz(z_vcnt(b) % 2, z_cnt(0, b), z_cnt(1, b)) and z_ls(z_vcnt(b) % 2, z_cnt(0, b), z_cnt(1, b), z_pos(b)) == b for b in range(2 ** 14))
assert all(psd(z_sz(k, i, j), lambda x, y: z_H(z_j(c, k), z_ls(k, i, j, x), z_ls(k, i, j, y))
    + sum(z_Y(e, z_ls(k, i, j, x)) * z_Y(e, z_ls(k, i, j, y)) for e in range(z_nk(3) if c == 0 and k == 1 else 0)))
    for c in range(2) for k in range(2) for i in range(z_count(c, 0) + 1) for j in range(z_count(c, 1) + 1))
```

## Proof

Comments that start with `-->` or `/->` are Lean's own output: what is new in the first goal and its hypotheses before the next tactic, apart from very long entries. In them, … is a subterm that hasn't changed since that goal or hypothesis was last shown.

```lean
-- Left out here: 1434 repetitive declarations (Config, unit, unitOf, …, green₁).
section
noncomputable section
namespace Ry
open QM QM.FockSpace Function Finset

abbrev Zs := Label × Space
variable {N up : ℕ}

def Sp (u : (Fin N → Zs) → ℝ) (z : Fin N → Zs) : ℝ :=
  ∑ j, (if (z j).1 = ⟨0, 0⟩ then 1 else 0) * u (update z j (⟨1, 0⟩, (z j).2))

def std (up : ℕ) (x : Config N) : Fin N → Zs := fun i => (labels up i, x i)

def Supp (up : ℕ) (u : (Fin N → Zs) → ℝ) : Prop :=
  ∀ z, u z ≠ 0 → ∃ σ : Equiv.Perm (Fin N), ∀ i, (z (σ i)).1 = labels up i

theorem Sp_perm (u : (Fin N → Zs) → ℝ) (σ : Equiv.Perm (Fin N)) (z) :
    Sp (fun z => u (z ∘ σ)) z = Sp u (z ∘ σ) := by
  unfold Sp
  --> ⊢ ∑ j, (if (z j).1 = { spin := 0, copy := 0 } then 1 else 0) * (fun z => u (z ∘ ⇑σ)) (update z j ({ spin := 1, copy := 0 }, (z j).2)) = ∑ j, (if ((z ∘ ⇑σ) j).1 = { spin := 0, copy := 0 } then 1 else 0) * u (update (z ∘ ⇑σ) j ({ spin := 1, copy := 0 }, ((z ∘ ⇑σ) j).2))
  rw [← Equiv.sum_comp σ]
  --> ⊢ ∑ i, (if (z (σ i)).1 = { spin := 0, copy := 0 } then 1 else 0) * (fun z => u (z ∘ ⇑σ)) (update z (σ i) ({ spin := 1, copy := 0 }, (z (σ i)).2)) = …
  refine sum_congr rfl fun j _ => ?_
  --> j : Fin N;  x✝ : j ∈ univ
  --> ⊢ (if (z (σ j)).1 = { spin := 0, copy := 0 } then 1 else 0) * (fun z => u (z ∘ ⇑σ)) (update z (σ j) ({ spin := 1, copy := 0 }, (z (σ j)).2)) = …
  simp [update_comp_equiv]

theorem Sp_mul (u : (Fin N → Zs) → ℝ) (c : ℝ) (z) : Sp (fun z => c * u z) z = c * Sp u z := by
  simp only [Sp, mul_sum, mul_left_comm]

theorem Sp_sub (u v : (Fin N → Zs) → ℝ) (z) : Sp (fun z => u z - v z) z = Sp u z - Sp v z := by
  simp only [Sp, mul_sub, sum_sub_distrib]

theorem Sp_sum {ι : Type} (s : Finset ι) (u : ι → (Fin N → Zs) → ℝ) (z) :
    Sp (fun z => ∑ i ∈ s, u i z) z = ∑ i ∈ s, Sp (u i) z := by
  simp only [Sp, mul_sum]; /-> ⊢ ∑ x, ∑ i ∈ s, (if (z x).1 = { spin := 0, copy := 0 } then 1 else 0) * u i (update z x ({ spin := 1, copy := 0 }, (z x).2)) = ∑ i ∈ s, ∑ j, (if (z j).1 = { spin := 0, copy := 0 } then 1 else 0) * u i (update z j ({ spin := 1, copy := 0 }, (z j).2)) -/ exact sum_comm

theorem anti_Sp {u : (Fin N → Zs) → ℝ} (h : Anti u) : Anti (Sp u) := fun σ z => by
  --> ⊢ Sp u (z ∘ ⇑σ) = parity σ * Sp u z
  rw [← Sp_perm, ← Sp_mul]; congr 1; ext z; /-> ⊢ u (z ∘ ⇑σ) = parity σ * u z -/ exact h σ z

theorem supp_Sp {u : (Fin N → Zs) → ℝ} (h : Supp up u) : Supp (up + 1) (Sp u) := by
  intro z hz
  --> z : Fin N → Zs;  hz : Sp u z ≠ 0  ⊢ ∃ σ, ∀ (i : Fin N), (z (σ i)).1 = labels (up + 1) i
  obtain ⟨j, -, hj⟩ := exists_ne_zero_of_sum_ne_zero hz
  --> j : Fin N
  --> hj : (if (z j).1 = { spin := 0, copy := 0 } then 1 else 0) * u (update z j ({ spin := 1, copy := 0 }, (z j).2)) ≠ 0
  have h1 : (z j).1 = ⟨0, 0⟩ := by by_contra c; /-> c : ¬(z j).1 = { spin := 0, copy := 0 }  ⊢ False -/ simp [c] at hj
  obtain ⟨σ, hσ⟩ := h _ (right_ne_zero_of_mul hj)
  --> σ : Equiv.Perm (Fin N)
  --> hσ : ∀ (i : Fin N), (update z j ({ spin := 1, copy := 0 }, (z j).2) (σ i)).1 = labels up i
  obtain ⟨k, rfl⟩ := σ.surjective j
  --> k : Fin N
  --> hj : (if (z (σ k)).1 = { spin := 0, copy := 0 } then 1 else 0) * u (update z (σ k) ({ spin := 1, copy := 0 }, (z (σ k)).2)) ≠ 0
  --> h1 : (z (σ k)).1 = { spin := 0, copy := 0 }
  --> hσ : ∀ (i : Fin N), (update z (σ k) ({ spin := 1, copy := 0 }, (z (σ k)).2) (σ i)).1 = labels up i
  have hk : up ≤ k := by
    have := hσ k
    --> this : (update z (σ k) ({ spin := 1, copy := 0 }, (z (σ k)).2) (σ k)).1 = labels up k
    simp [labels, spin] at this
    --> this : up ≤ ↑k
    exact this
  refine ⟨σ * Equiv.swap k ⟨up, by omega⟩, fun i => ?_⟩
  --> i : Fin N  ⊢ (z ((σ * Equiv.swap k ⟨up, ⋯⟩) i)).1 = labels (up + 1) i
  obtain ⟨l, rfl⟩ := (Equiv.swap k ⟨up, by omega⟩).surjective i
  --> l : Fin N
  --> ⊢ (z ((σ * Equiv.swap k ⟨up, ⋯⟩) ((Equiv.swap k ⟨up, ⋯⟩) l))).1 = labels (up + 1) ((Equiv.swap k ⟨up, ⋯⟩) l)
  simp only [Equiv.Perm.mul_apply, Equiv.swap_apply_self]
  --> ⊢ (z (σ l)).1 = labels (up + 1) ((Equiv.swap k ⟨up, ⋯⟩) l)
  by_cases e : l = k
  --> e : l = k
  · subst e; /-> hj : (if (z (σ l)).1 = { spin := 0, copy := 0 } then 1 else 0) * u (update z (σ l) ({ spin := 1, copy := 0 }, (z (σ l)).2)) ≠ 0;  h1 : (z (σ l)).1 = { spin := 0, copy := 0 };  hσ : ∀ (i : Fin N), (update z (σ l) ({ spin := 1, copy := 0 }, (z (σ l)).2) (σ i)).1 = labels up i;  hk : up ≤ ↑l  ⊢ (z (σ l)).1 = labels (up + 1) ((Equiv.swap l ⟨up, ⋯⟩) l) -/ simp [h1, labels, spin]
  --> e : ¬l = k
  · have := hσ l
    --> this : (update z (σ k) ({ spin := 1, copy := 0 }, (z (σ k)).2) (σ l)).1 = labels up l
    rw [update_of_ne (σ.injective.ne e)] at this
    --> this : (z (σ l)).1 = labels up l
    rw [this, Equiv.swap_apply_def, if_neg e]
    --> ⊢ labels up l = labels (up + 1) (if l = ⟨up, ⋯⟩ then k else l)
    have e' : l.val ≠ k.val := fun c => e (Fin.ext c)
    simp only [labels, spin, Fin.ext_iff, Label.mk.injEq, and_true]
    --> ⊢ (if ↑l < up then 0 else 1) = if ↑(if ↑l = up then k else l) < up + 1 then 0 else 1
    split_ifs <;> omega

theorem eq_zero_of_std {u : (Fin N → Zs) → ℝ} (ha : Anti u) (h : Supp up u) (h0 : ∀ x, u (std up x) = 0) (z) :
    u z = 0 := by
  by_contra c
  --> c : ¬u z = 0  ⊢ False
  obtain ⟨σ, hσ⟩ := h z c
  --> σ : Equiv.Perm (Fin N);  hσ : ∀ (i : Fin N), (z (σ i)).1 = labels up i
  have e : z ∘ σ = std up fun i => (z (σ i)).2 := funext fun i => Prod.ext (hσ i) rfl
  have := ha σ z
  --> this : u (z ∘ ⇑σ) = parity σ * u z
  rw [e, h0] at this
  --> this : 0 = parity σ * u z
  apply c
  --> ⊢ u z = 0
  linear_combination -(parity σ) * this - u z * parity_sq σ

theorem pauli_std {u : (Fin N → Zs) → ℝ} (ha : Anti u) (up : ℕ) : Pauli up fun x => u (std up x) := by
  intro i j hij hs x
  --> i j : Fin N;  hij : i ≠ j;  hs : ↑i < up ↔ ↑j < up;  x : Fin N → Space
  --> ⊢ (fun x => u (std up x)) (x ∘ ⇑(Equiv.swap i j)) = -(fun x => u (std up x)) x
  have e : std up (x ∘ Equiv.swap i j) = std up x ∘ Equiv.swap i j := funext fun k =>
    Prod.ext (Equiv.apply_swap_eq_self (v := labels up) (by simp only [labels, spin, hs]) k).symm rfl
  simp only [e, ha _ _, parity_swap, if_neg hij]; /-> ⊢ -1 * u (std up x) = -u (std up x) -/ ring

theorem Sp_std {u : (Fin N → Zs) → ℝ} (ha : Anti u) (j : Fin N) (hj : up ≤ j) (x : Config N) :
    Sp u (update (std up x) j (⟨0, 0⟩, x j)) =
      u (std up x) - ∑ i : Fin N with i.val < up, u (std up (x ∘ Equiv.swap i j)) := by
  have lj : labels up j = ⟨1, 0⟩ := by simp [labels, spin, hj]
  have : u (std up x) = ∑ i, if i = j then u (std up x) else 0 := by simp
  rw [this, sum_filter, ← sum_sub_distrib]
  --> ⊢ … = ∑ x_1, ((if x_1 = j then u (std up x) else 0) - if ↑x_1 < up then u (std up (x ∘ ⇑(Equiv.swap x_1 j))) else 0)
  refine sum_congr rfl fun i _ => ?_
  --> i : Fin N;  x✝ : i ∈ univ
  --> ⊢ (if (update (std up x) j ({ spin := 0, copy := 0 }, x j) i).1 = { spin := 0, copy := 0 } then 1 else 0) * u (update … i ({ spin := 1, copy := 0 }, (update (std up x) j ({ spin := 0, copy := 0 }, x j) i).2)) = (if i = j then u (std up x) else 0) - if ↑i < up then u (std up (x ∘ ⇑(Equiv.swap i j))) else 0
  by_cases e : i = j
  --> e : i = j
  · subst e
    --> hj : up ≤ ↑i;  lj : labels up i = { spin := 1, copy := 0 }
    --> this : u (std up x) = ∑ i_1, if i_1 = i then u (std up x) else 0
    --> ⊢ (if (update (std up x) i ({ spin := 0, copy := 0 }, x i) i).1 = { spin := 0, copy := 0 } then 1 else 0) * u (update (update (std up x) i ({ spin := 0, copy := 0 }, x i)) i ({ spin := 1, copy := 0 }, (update (std up x) i ({ spin := 0, copy := 0 }, x i) i).2)) = (if i = i then u (std up x) else 0) - if ↑i < up then u (std up (x ∘ ⇑(Equiv.swap i i))) else 0
    simp only [update_self, if_true, update_idem, one_mul, not_lt.2 hj, if_false, sub_zero]
    --> ⊢ u (update (std up x) i ({ spin := 1, copy := 0 }, x i)) = u (std up x)
    rw [← lj]; /-> ⊢ u (update (std up x) i (labels up i, x i)) = u (std up x) -/ exact congrArg u (update_eq_self i (std up x))
  --> e : ¬i = j
  · rw [update_of_ne e, if_neg e]
    --> ⊢ (if (std up x i).1 = { spin := 0, copy := 0 } then 1 else 0) * u (update … i ({ spin := 1, copy := 0 }, (std up x i).2)) = 0 - …
    by_cases hi : i.val < up
    --> hi : ↑i < up
    · have li : labels up i = ⟨0, 0⟩ := by simp [labels, spin, hi]
      have := ha (Equiv.swap i j) (std up (x ∘ Equiv.swap i j))
      --> this : u (std up (x ∘ ⇑(Equiv.swap i j)) ∘ ⇑(Equiv.swap i j)) = parity (Equiv.swap i j) * u (std up (x ∘ ⇑(Equiv.swap i j)))
      rw [parity_swap, if_neg e] at this
      --> this : u (std up (x ∘ ⇑(Equiv.swap i j)) ∘ ⇑(Equiv.swap i j)) = -1 * u (std up (x ∘ ⇑(Equiv.swap i j)))
      rw [if_pos hi, if_pos (by exact li), one_mul, zero_sub, ← neg_one_mul, ← this]
      --> ⊢ … = u (std up (x ∘ ⇑(Equiv.swap i j)) ∘ ⇑(Equiv.swap i j))
      congr 1; funext k
      --> k : Fin N  ⊢ update … i … k = … k
      by_cases k1 : k = i
      --> k1 : k = i
      · subst k1; /-> x✝ : k ∈ univ;  e : ¬k = j;  hi : ↑k < up;  li : labels up k = { spin := 0, copy := 0 };  this : u (std up (x ∘ ⇑(Equiv.swap k j)) ∘ ⇑(Equiv.swap k j)) = -1 * u (std up (x ∘ ⇑(Equiv.swap k j)))  ⊢ update … k ({ spin := 1, copy := 0 }, (std up x k).2) k = (std up (x ∘ ⇑(Equiv.swap k j)) ∘ ⇑(Equiv.swap k j)) k -/ simp [std, lj]
      --> k1 : ¬k = i
      by_cases k2 : k = j
      --> k2 : k = j
      · subst k2; /-> hj : up ≤ ↑k;  lj : labels up k = { spin := 1, copy := 0 };  this✝ : u (std up x) = ∑ i, if i = k then u (std up x) else 0;  e : ¬i = k;  this : u (std up (x ∘ ⇑(Equiv.swap i k)) ∘ ⇑(Equiv.swap i k)) = -1 * u (std up (x ∘ ⇑(Equiv.swap i k)))  ⊢ update (update (std up x) k ({ spin := 0, copy := 0 }, x k)) i … k = (std up (x ∘ ⇑(Equiv.swap i k)) ∘ ⇑(Equiv.swap i k)) k -/ simp [std, li, k1]
      --> k2 : ¬k = j
      simp [std, k1, k2, Equiv.swap_apply_def]
    --> hi : ¬↑i < up
    · simp [std, labels, spin, hi]

theorem supp_alt (ψ : Config N → ℝ) : Supp up (alt (withSpin up ψ)) := by
  intro z hz
  --> z : Fin N → Zs;  hz : alt (withSpin up ψ) z ≠ 0  ⊢ ∃ σ, ∀ (i : Fin N), (z (σ i)).1 = labels up i
  obtain ⟨σ, -, h⟩ := exists_ne_zero_of_sum_ne_zero hz
  --> σ : Equiv.Perm (Fin N);  h : parity σ * withSpin up ψ (z ∘ ⇑σ) ≠ 0
  have : Prod.fst ∘ z ∘ σ = labels up := by by_contra c; /-> c : ¬Prod.fst ∘ z ∘ ⇑σ = labels up  ⊢ False -/ simp [withSpin, tag, c] at h
  exact ⟨σ, congrFun this⟩

theorem alt_std {ψ : Config N → ℝ} (hψ : Pauli up ψ) (x) :
    alt (withSpin up ψ) (std up x) = symmetries N up * ψ x := by
  rw [alt, symmetries, sum_mul]
  --> ⊢ ∑ σ, parity σ * withSpin up ψ (std up x ∘ ⇑σ) = ∑ i, (if labels up ∘ ⇑i = labels up then 1 else 0) * ψ x
  refine sum_congr rfl fun σ _ => ?_
  --> σ : Equiv.Perm (Fin N);  x✝ : σ ∈ univ
  --> ⊢ parity σ * withSpin up ψ (std up x ∘ ⇑σ) = (if labels up ∘ ⇑σ = labels up then 1 else 0) * ψ x
  change parity σ * ((if labels up ∘ σ = labels up then 1 else 0) * ψ (x ∘ σ)) = _
  --> ⊢ parity σ * (… * ψ (x ∘ ⇑σ)) = (if labels up ∘ ⇑σ = labels up then 1 else 0) * ψ x
  split_ifs with h
  --> h : labels up ∘ ⇑σ = labels up  ⊢ parity σ * (1 * ψ (x ∘ ⇑σ)) = 1 * ψ x
  · rw [pauli_perm hψ σ fun i => congrArg Label.spin (congrFun h i)]
    --> ⊢ parity σ * (1 * (parity σ * ψ x)) = 1 * ψ x
    linear_combination ψ x * parity_sq σ
  --> h : ¬labels up ∘ ⇑σ = labels up  ⊢ parity σ * (0 * ψ (x ∘ ⇑σ)) = 0 * ψ x
  · simp

theorem Sp_pure {ψ : Config N → ℝ} (hψ : Pauli up ψ) (hs : PureSpin up ψ) (h : up < N) (z) :
    Sp (alt (withSpin up ψ)) z = 0 := by
  refine eq_zero_of_std (anti_Sp (anti_alt _)) (supp_Sp (supp_alt ψ)) (fun x => ?_) z
  --> x : Config N  ⊢ Sp (alt (withSpin up ψ)) (std (up + 1) x) = 0
  have e : std (up + 1) x = update (std up x) ⟨up, h⟩ (⟨0, 0⟩, x ⟨up, h⟩) := by
    funext k
    --> k : Fin N  ⊢ std (up + 1) x k = update (std up x) ⟨up, h⟩ ({ spin := 0, copy := 0 }, x ⟨up, h⟩) k
    by_cases e : k = ⟨up, h⟩
    --> e : k = ⟨up, h⟩
    · subst e; /-> ⊢ std (up + 1) x ⟨up, h⟩ = update (std up x) ⟨up, h⟩ ({ spin := 0, copy := 0 }, x ⟨up, h⟩) ⟨up, h⟩ -/ simp [std, labels, spin]
    --> e : ¬k = ⟨up, h⟩
    · have : k.val ≠ up := fun c => e (Fin.ext c)
      rw [update_of_ne e]
      --> ⊢ std (up + 1) x k = std up x k
      simp only [std, labels, spin, show k.val < up + 1 ↔ k.val < up by omega]
  rw [e, Sp_std (up := up) (anti_alt _) ⟨up, h⟩ le_rfl]
  --> ⊢ alt (withSpin up ψ) (std up x) - ∑ i with ↑i < up, alt (withSpin up ψ) (std up (x ∘ ⇑(Equiv.swap i ⟨up, h⟩))) = 0
  simp only [alt_std hψ, ← mul_sum, ← hs ⟨up, h⟩ le_rfl x, sub_self]

theorem Sp_cons (w : (Fin (N + 1) → Zs) → ℝ) (y : Zs) (z : Fin N → Zs) :
    Sp w (Fin.cons y z) = (if y.1 = ⟨0, 0⟩ then 1 else 0) * w (Fin.cons (⟨1, 0⟩, y.2) z) +
      Sp (fun z => w (Fin.cons y z)) z := by
  simp only [Sp, Fin.sum_univ_succ, Fin.cons_zero, Fin.cons_succ, Fin.update_cons_zero, ← Fin.cons_update]

/-- A space without spin 2 gives doublets when an electron is added. -/
theorem exists_doublet (V : Submodule ℝ (Config 8 → ℝ))
    (perm : ∀ f ∈ V, ∀ σ : Equiv.Perm (Fin 8), (fun x => f (x ∘ σ)) ∈ V)
    (none : ∀ f ∈ V, Pauli 6 f → f = 0) {φ} (hφ : φ ∈ V) (hP : Pauli 4 φ) (ne : φ ≠ 0) (u : Space → ℝ) :
    ∃ χ : Fin 9 → Config 8 → ℝ, (∀ p, χ p ∈ V) ∧ χ 0 ≠ 0 ∧
      Pauli 5 (fun x : Config 9 => ∑ p, u (x p) * χ p (Fin.tail (x ∘ Equiv.swap 0 p))) ∧
      PureSpin 5 (fun x : Config 9 => ∑ p, u (x p) * χ p (Fin.tail (x ∘ Equiv.swap 0 p))) := by
  have comb {ι : Type} [Fintype ι] (c : ι → ℝ) (f : ι → Config 8 → ℝ) (h : ∀ i, f i ∈ V) :
      (fun x => ∑ i, c i * f i x) ∈ V := by
    convert V.sum_mem fun i (_ : i ∈ univ) => V.smul_mem (c i) (h i)
    --> x✝ : Config 8  ⊢ ∑ i, c i * f i x✝ = (∑ i, c i • f i) x✝
    simp
  let In (w : (Fin 8 → Zs) → ℝ) := ∀ s : Fin 8 → Label, (fun x => w fun i => (s i, x i)) ∈ V
  have inSp (w) (h : In w) : In (Sp w) := fun s => by
    --> w : (Fin 8 → Zs) → ℝ;  h : In w;  s : Fin 8 → Label  ⊢ (fun x => Sp w fun i => (s i, x i)) ∈ V
    refine comb (fun j => if s j = ⟨0, 0⟩ then 1 else 0) _ fun j => ?_
    --> j : Fin 8
    --> ⊢ (fun x => w (update (fun i => (s i, x i)) j ({ spin := 1, copy := 0 }, ((fun i => (s i, x i)) j).2))) ∈ V
    convert h (update s j ⟨1, 0⟩) using 3 with x
    --> x : Config 8
    --> ⊢ update (fun i => (s i, x i)) j … = fun i => (update s j { spin := 1, copy := 0 } i, x i)
    funext i; /-> i : Fin 8  ⊢ update (fun i => (s i, x i)) j … i = … -/ by_cases e : i = j <;> simp [e]
  obtain ⟨Φ, i0, a0, s0, v0⟩ : ∃ Φ, In Φ ∧ Anti Φ ∧ Supp 4 Φ ∧ ∀ x, Φ (std 4 x) = symmetries 8 4 * φ x :=
    ⟨alt (withSpin 4 φ), fun s => comb parity _ fun σ =>
      V.smul_mem (if s ∘ σ = labels 4 then 1 else 0) (perm φ hφ σ), anti_alt _, supp_alt _, alt_std hP⟩
  have i1 := inSp _ i0
  --> i1 : In (Sp Φ)
  have z2 : ∀ z, Sp (Sp Φ) z = 0 := eq_zero_of_std (anti_Sp (anti_Sp a0)) (supp_Sp (supp_Sp s0))
    (congrFun (none _ (inSp _ i1 (labels 6)) (pauli_std (anti_Sp (anti_Sp a0)) 6)))
  let F0 (z : Fin 9 → Zs) := tensor (tag ⟨0, 0⟩ u) Φ z - tensor (tag ⟨1, 0⟩ u) (Sp Φ) z
  let F (z : Fin 9 → Zs) := ∑ p : Fin 9, parity (Equiv.swap 0 p) * F0 (z ∘ Equiv.swap 0 p)
  have aF : Anti F := fun σ z => by
    --> σ : Equiv.Perm (Fin 9);  z : Fin 9 → Zs  ⊢ F (z ∘ ⇑σ) = parity σ * F z
    have e (z) : F z = raise (tag ⟨0, 0⟩ u) Φ z - raise (tag ⟨1, 0⟩ u) (Sp Φ) z := by
      simp only [F, F0, raise, mul_sub, sum_sub_distrib]
    rw [e, e, a0.raise _ σ, (anti_Sp a0).raise _ σ]; /-> ⊢ parity σ * raise (tag { spin := 0, copy := 0 } u) Φ z - parity σ * raise (tag { spin := 1, copy := 0 } u) (Sp Φ) z = parity σ * (raise (tag { spin := 0, copy := 0 } u) Φ z - raise (tag { spin := 1, copy := 0 } u) (Sp Φ) z) -/ ring
  have k0 (z) : Sp F0 z = 0 := by
    cases z using Fin.consCases with | _ y z
    --> y : Zs;  z : Fin 8 → Zs  ⊢ Sp F0 (Fin.cons y z) = 0
    have e : Sp (fun z => F0 (Fin.cons y z)) z = tag ⟨0, 0⟩ u y * Sp Φ z - tag ⟨1, 0⟩ u y * Sp (Sp Φ) z := by
      simp only [F0, tensor, Fin.cons_zero, Fin.tail_cons]
      --> ⊢ Sp (fun z => tag { spin := 0, copy := 0 } u y * Φ z - tag { spin := 1, copy := 0 } u y * Sp Φ z) z = …
      rw [Sp_sub, Sp_mul, Sp_mul]
    rw [Sp_cons, e, z2]
    --> ⊢ (if y.1 = { spin := 0, copy := 0 } then 1 else 0) * F0 (Fin.cons ({ spin := 1, copy := 0 }, y.2) z) + (tag { spin := 0, copy := 0 } u y * Sp Φ z - tag { spin := 1, copy := 0 } u y * 0) = 0
    by_cases h : y.1 = ⟨0, 0⟩ <;> simp [F0, tensor, tag, h]
  have kF (z) : Sp F z = 0 := by
    simp only [F, Sp_sum, Sp_mul, Sp_perm, k0, mul_zero, sum_const_zero]
  let χ (p : Fin 9) : Config 8 → ℝ := parity (Equiv.swap 0 p) •
    ((if labels 5 p = ⟨0, 0⟩ then (1 : ℝ) else 0) • (fun x => Φ fun i => (labels 5 (Equiv.swap 0 p i.succ), x i)) -
     (if labels 5 p = ⟨1, 0⟩ then (1 : ℝ) else 0) • fun x => Sp Φ fun i => (labels 5 (Equiv.swap 0 p i.succ), x i))
  have e : (fun x : Config 9 => ∑ p, u (x p) * χ p (Fin.tail (x ∘ Equiv.swap 0 p))) = fun x => F (std 5 x) := by
    funext x
    --> x : Config 9  ⊢ ∑ p, u (x p) * χ p (Fin.tail (x ∘ ⇑(Equiv.swap 0 p))) = F (std 5 x)
    refine sum_congr rfl fun p _ => ?_
    --> p : Fin 9;  x✝ : p ∈ univ
    --> ⊢ u (x p) * χ p (Fin.tail (x ∘ ⇑(Equiv.swap 0 p))) = parity (Equiv.swap 0 p) * F0 (std 5 x ∘ ⇑(Equiv.swap 0 p))
    simp only [χ, F0, tensor, tag, Pi.smul_apply, Pi.sub_apply, smul_eq_mul, comp_apply, Equiv.swap_apply_left,
      std, Fin.tail_def]
    ring
  refine ⟨χ, fun p => V.smul_mem _ (V.sub_mem (V.smul_mem _ (i0 _)) (V.smul_mem _ (i1 _))), ?_,
    e ▸ pauli_std aF 5, e ▸ fun j hj x => sub_eq_zero.1 ((Sp_std aF j hj x).symm.trans (kF _))⟩
  --> ⊢ χ 0 ≠ 0
  intro c
  --> c : χ 0 = 0  ⊢ False
  refine ne (funext fun x => ?_)
  --> x : Config 8  ⊢ φ x = 0 x
  have h := congrFun c x
  --> h : χ 0 x = 0 x
  have l (i : Fin 8) : labels 5 i.succ = labels 4 i := by revert i; /-> ⊢ ∀ (i : Fin 8), labels 5 i.succ = labels 4 i -/ decide
  have l0 : labels 5 (0 : Fin 9) = ⟨0, 0⟩ := rfl
  simp [χ, parity, l, l0] at h
  --> h : (Φ fun i => (labels 4 i, x i)) = 0
  exact (mul_eq_zero.1 ((v0 x).symm.trans h)).resolve_left symmetries_pos.ne'

end Ry
end
end

-- Module Far
section
/-! If the ion's ground state has spin at most 1, every doublet level lies below its energy. -/
noncomputable section
namespace Ry
open QM Function Finset

variable {N : ℕ}

def qE (E : ℝ) (f g : Config N → ℝ) : ℝ := form (molecule N 0 nuclei) f g - E * ∫ x, f x * g x

theorem isForm_qE (E : ℝ) : IsForm Test (qE (N := N) E) :=
  (isL2Form_form (regular_molecule N 0 nuclei).weight).test.shift E

theorem qE_self (up : ℕ) (E : ℝ) (f : Config N → ℝ) :
    qE E f f = (molecule N up nuclei).energy f - E * ∫ x, f x ^ 2 := by
  simp only [qE, form_self, sq]; /-> ⊢ (molecule N 0 nuclei).energy f - E * ∫ (x : Config N), f x * f x = (molecule N up nuclei).energy f - E * ∫ (x : Config N), f x * f x -/ rfl

theorem qE_perm (E : ℝ) (f g : Config N → ℝ) (σ : Equiv.Perm (Fin N)) :
    qE E (fun x => f (x ∘ σ)) (fun x => g (x ∘ σ)) = qE E f g := by
  unfold qE form
  rw [integral_relabel σ fun x => f x * g x]
  congr 1
  --> ⊢ ∫ (x : Config N), ∑ i, ∑ k, pd (unitOf i k) (fun x => f (x ∘ ⇑σ)) x * pd (unitOf i k) (fun x => g (x ∘ ⇑σ)) x / (2 * (molecule N 0 nuclei).mass i) + (molecule N 0 nuclei).potential x * ((fun x => f (x ∘ ⇑σ)) x * (fun x => g (x ∘ ⇑σ)) x) = ∫ (x : Config N), ∑ i, ∑ k, pd (unitOf i k) f x * pd (unitOf i k) g x / (2 * (molecule N 0 nuclei).mass i) + (molecule N 0 nuclei).potential x * (f x * g x)
  conv_rhs => rw [← integral_relabel σ]
  --> ⊢ … = ∫ (x : Config N), ∑ i, ∑ k, pd (unitOf i k) f (x ∘ ⇑σ) * pd (unitOf i k) g (x ∘ ⇑σ) / (2 * (molecule N 0 nuclei).mass i) + (molecule N 0 nuclei).potential (x ∘ ⇑σ) * (f (x ∘ ⇑σ) * g (x ∘ ⇑σ))
  congr 1; ext x
  --> x : Config N
  --> ⊢ ∑ i, ∑ k, pd (unitOf i k) (fun x => f (x ∘ ⇑σ)) x * pd (unitOf i k) (fun x => g (x ∘ ⇑σ)) x / (2 * (molecule N 0 nuclei).mass i) + (molecule N 0 nuclei).potential x * ((fun x => f (x ∘ ⇑σ)) x * (fun x => g (x ∘ ⇑σ)) x) = ∑ i, ∑ k, pd (unitOf i k) f (x ∘ ⇑σ) * pd (unitOf i k) g (x ∘ ⇑σ) / (2 * (molecule N 0 nuclei).mass i) + (molecule N 0 nuclei).potential (x ∘ ⇑σ) * (f (x ∘ ⇑σ) * g (x ∘ ⇑σ))
  rw [molecule_potential_comp, ← Equiv.sum_comp σ]
  --> ⊢ ∑ i, ∑ k, pd (unitOf (σ i) k) (fun x => f (x ∘ ⇑σ)) x * pd (unitOf (σ i) k) (fun x => g (x ∘ ⇑σ)) x / (2 * (molecule N 0 nuclei).mass (σ i)) + … = … + (molecule N 0 nuclei).potential x * (f (x ∘ ⇑σ) * g (x ∘ ⇑σ))
  simp only [pd_relabel]; /-> ⊢ ∑ x_1, ∑ x_2, pd (unitOf x_1 x_2) f (x ∘ ⇑σ) * pd (unitOf x_1 x_2) g (x ∘ ⇑σ) / (2 * (molecule N 0 nuclei).mass (σ x_1)) + … = ∑ i, ∑ k, pd (unitOf i k) f (x ∘ ⇑σ) * pd (unitOf i k) g (x ∘ ⇑σ) / (2 * (molecule N 0 nuclei).mass i) + (molecule N 0 nuclei).potential x * (f (x ∘ ⇑σ) * g (x ∘ ⇑σ)) -/ rfl

theorem test_perm {f : Config N → ℝ} (h : Test f) (σ : Equiv.Perm (Fin N)) : Test fun x : Config N => f (x ∘ σ) :=
  ⟨h.smooth.comp (contDiff_pi.2 fun i => contDiff_apply ℝ Space (σ i)),
    h.compact.comp_homeomorph (⟨⟨fun x => x ∘ σ, fun x => x ∘ σ.symm, fun x => by ext1; simp, fun x => by ext1; simp⟩,
      continuous_pi fun i => continuous_apply _, continuous_pi fun i => continuous_apply _⟩ : Config N ≃ₜ Config N)⟩

theorem sq_pos_of_test {f : Config N → ℝ} (h : Test f) (ne : f ≠ 0) : 0 < ∫ x, f x ^ 2 := by
  obtain ⟨x, hx⟩ := Function.ne_iff.1 ne
  --> x : Config N;  hx : f x ≠ 0 x
  exact integral_pos_of_integrable_nonneg_nonzero (x := x) (h.smooth.continuous.pow 2) (by fun_prop)
    (fun x => sq_nonneg _) (pow_ne_zero 2 hx)

theorem exists_minimiser (T : Submodule ℝ (Config N → ℝ)) [FiniteDimensional ℝ T] (hT : ∀ f ∈ T, Test f)
    {ψ} (hψ : ψ ∈ T) (ne : ψ ≠ 0) : ∃ l, ∃ φ ∈ T, φ ≠ 0 ∧ qE l φ φ = 0 ∧ ∀ f ∈ T, 0 ≤ qE l f f := by
  let b := Module.finBasis ℝ T
  let L := T.subtype ∘ₗ b.equivFun.symm.toLinearMap
  have hL (c) : L c ∈ T := (b.equivFun.symm c).2
  have inj : Injective L := T.injective_subtype.comp b.equivFun.symm.injective
  have sur (f) (h : f ∈ T) : ∃ c, L c = f := ⟨b.equivFun ⟨f, h⟩, by
    --> f : Config N → ℝ;  h : f ∈ T  ⊢ L (b.equivFun ⟨f, h⟩) = f
    simp only [L, LinearMap.comp_apply, LinearEquiv.coe_coe, LinearEquiv.symm_apply_apply]; /-> ⊢ T.subtype ⟨f, h⟩ = f -/ rfl⟩
  have ex (E c) : qE E (L c) (L c) = ∑ i, c i * ∑ j, c j * qE E (b i).1 (b j).1 := by
    have e : L c = ∑ i, c i • (b i).1 := by simp [L]
    have q := isForm_qE (N := N) E
    --> q : IsForm Test (qE E)
    conv_lhs => arg 3; rw [e]
    --> ⊢ qE E (L c) (∑ i, c i • ↑(b i)) = ∑ i, c i * ∑ j, c j * qE E ↑(b i) ↑(b j)
    rw [(q.linear _ (hT _ (hL c))).map_sum q.1 fun i _ => hT _ (b i).2]
    --> ⊢ ∑ a, c a * qE E (L c) ↑(b a) = ∑ i, c i * ∑ j, c j * qE E ↑(b i) ↑(b j)
    refine sum_congr rfl fun i _ => ?_
    --> i : Fin (Module.finrank ℝ ↥T);  x✝ : i ∈ univ
    --> ⊢ c i * qE E (L c) ↑(b i) = c i * ∑ j, c j * qE E ↑(b i) ↑(b j)
    rw [q.symm _ _ (hT _ (hL c)) (hT _ (b i).2), e, (q.linear _ (hT _ (b i).2)).map_sum q.1 fun i _ => hT _ (b i).2]
  let A (c) := qE 0 (L c) (L c)
  let B (c) := qE 0 (L c) (L c) - qE 1 (L c) (L c)
  have eq (l c) : qE l (L c) (L c) = A c - l * B c := by simp only [A, B, qE]; /-> ⊢ form (molecule N 0 nuclei) (L c) (L c) - l * ∫ (x : Config N), L c x * L c x = (form (molecule N 0 nuclei) (L c) (L c) - 0 * ∫ (x : Config N), L c x * L c x) - l * ((form (molecule N 0 nuclei) (L c) (L c) - 0 * ∫ (x : Config N), L c x * L c x) - (form (molecule N 0 nuclei) (L c) (L c) - 1 * ∫ (x : Config N), L c x * L c x)) -/ ring
  have pos (c) (h : c ≠ 0) : 0 < B c := by
    have := sq_pos_of_test (hT _ (hL c)) fun z => h (inj (z.trans L.map_zero.symm))
    --> this : 0 < ∫ (x : Config N), L c x ^ 2
    simp only [B, qE_self 0]; /-> ⊢ 0 < ((molecule N 0 nuclei).energy (L c) - 0 * ∫ (x : Config N), L c x ^ 2) - ((molecule N 0 nuclei).energy (L c) - 1 * ∫ (x : Config N), L c x ^ 2) -/ linarith
  obtain ⟨c0, rfl⟩ := sur ψ hψ
  --> c0 : Fin (Module.finrank ℝ ↥T) → ℝ;  hψ : L c0 ∈ T;  ne : L c0 ≠ 0
  have sph (c : Fin (Module.finrank ℝ T) → ℝ) (h : c ≠ 0) : ‖c‖⁻¹ • c ∈ Metric.sphere 0 1 := by
    simp [norm_smul, h]
  have nz (c : Fin (Module.finrank ℝ T) → ℝ) (h : c ∈ Metric.sphere 0 1) : c ≠ 0 := by rintro rfl; /-> h : 0 ∈ Metric.sphere 0 1  ⊢ False -/ simp at h
  obtain ⟨c, hc, m⟩ := (isCompact_sphere (0 : Fin (Module.finrank ℝ T) → ℝ) 1).exists_isMinOn
    ⟨_, sph c0 (by rintro rfl; simp at ne)⟩ (f := fun c => A c / B c)
    (ContinuousOn.div (by simp only [A, ex]; fun_prop) (by simp only [B, ex]; fun_prop) fun c h => (pos c (nz c h)).ne')
  --> c : Fin (Module.finrank ℝ ↥T) → ℝ;  hc : c ∈ Metric.sphere 0 1
  --> m : IsMinOn (fun c => A c / B c) (Metric.sphere 0 1) c
  refine ⟨A c / B c, L c, hL c, fun z => nz c hc (inj (z.trans L.map_zero.symm)), ?_, fun f hf => ?_⟩
  --> ⊢ qE (A c / B c) (L c) (L c) = 0
  · rw [eq, div_mul_cancel₀ _ (pos c (nz c hc)).ne', sub_self]
  --> f : Config N → ℝ;  hf : f ∈ T  ⊢ 0 ≤ qE (A c / B c) f f
  obtain ⟨d, rfl⟩ := sur f hf
  --> d : Fin (Module.finrank ℝ ↥T) → ℝ;  hf : L d ∈ T  ⊢ 0 ≤ qE (A c / B c) (L d) (L d)
  by_cases h : d = 0
  --> h : d = 0
  · rw [ex]; /-> ⊢ 0 ≤ ∑ i, d i * ∑ j, d j * qE (A c / B c) ↑(b i) ↑(b j) -/ simp [h]
  --> h : ¬d = 0
  have h1 : A c / B c ≤ A (‖d‖⁻¹ • d) / B (‖d‖⁻¹ • d) := m (sph d h)
  rw [le_div_iff₀ (pos _ (nz _ (sph d h))), ← sub_nonneg, ← eq, ex] at h1
  --> h1 : 0 ≤ ∑ i, (‖d‖⁻¹ • d) i * ∑ j, (‖d‖⁻¹ • d) j * qE (A c / B c) ↑(b i) ↑(b j)
  rw [ex]
  --> ⊢ 0 ≤ ∑ i, d i * ∑ j, d j * qE (A c / B c) ↑(b i) ↑(b j)
  have p : 0 < ‖d‖⁻¹ ^ 2 := by have := norm_pos_iff.2 h; /-> this : 0 < ‖d‖ -/ positivity
  refine nonneg_of_mul_nonneg_right (h1.trans_eq ?_) p
  --> ⊢ ∑ i, (‖d‖⁻¹ • d) i * ∑ j, (‖d‖⁻¹ • d) j * qE (A c / B c) ↑(b i) ↑(b j) = ‖d‖⁻¹ ^ 2 * …
  simp only [mul_sum, Pi.smul_apply, smul_eq_mul]
  --> ⊢ ∑ x, ∑ i, ‖d‖⁻¹ * d x * (‖d‖⁻¹ * d i * qE (A c / B c) ↑(b x) ↑(b i)) = ∑ x, ∑ i, ‖d‖⁻¹ ^ 2 * (d x * (d i * qE (A c / B c) ↑(b x) ↑(b i)))
  exact sum_congr rfl fun i _ => sum_congr rfl fun j _ => by ring

theorem exists_eigenspace {up : ℕ} {ψ : Config N → ℝ} (hψ : Test ψ) (hP : Pauli up ψ) (ne : ψ ≠ 0) {E : ℝ}
    (hE : qE E ψ ψ ≤ 0) (hp : Numerics.qm_perms N up ≠ 0) :
    ∃ (V : Submodule ℝ (Config N → ℝ)) (R : ℝ), 0 < R ∧ (∀ f ∈ V, ∀ σ : Equiv.Perm (Fin N), (fun x => f (x ∘ σ)) ∈ V) ∧
      (∀ f ∈ V, Test f ∧ qE E f f ≤ 0 ∧ ∀ x, f x ≠ 0 → ∀ i, ‖x i‖ ≤ R) ∧ ∃ φ ∈ V, Pauli up φ ∧ φ ≠ 0 ∧
      V ≤ Submodule.span ℝ (Set.range fun σ : Equiv.Perm (Fin N) => fun x : Config N => ψ (x ∘ σ)) := by
  obtain ⟨R, R0, hR⟩ := hψ.compact.isCompact.isBounded.exists_pos_norm_le
  --> R : ℝ;  R0 : R > 0;  hR : ∀ x ∈ tsupport ψ, ‖x‖ ≤ R
  let S := Submodule.span ℝ (Set.range fun σ : Equiv.Perm (Fin N) => fun x : Config N => ψ (x ∘ σ))
  have : FiniteDimensional ℝ S := FiniteDimensional.span_of_finite ℝ (Set.finite_range _)
  have hS (f) (h : f ∈ S) : Test f ∧ (∀ x, f x ≠ 0 → ∀ i, ‖x i‖ ≤ R) ∧
      ∀ σ : Equiv.Perm (Fin N), (fun x => f (x ∘ σ)) ∈ S := by
    induction h using Submodule.span_induction with
    | mem f h =>
      --> h : f ∈ Set.range fun σ x => ψ (x ∘ ⇑σ)
      obtain ⟨τ, rfl⟩ := h
      --> τ : Equiv.Perm (Fin N)
      --> ⊢ Test ((fun σ x => ψ (x ∘ ⇑σ)) τ) ∧ (∀ (x : Config N), (fun σ x => ψ (x ∘ ⇑σ)) τ x ≠ 0 → ∀ (i : Fin N), ‖x i‖ ≤ R) ∧ ∀ (σ : Equiv.Perm (Fin N)), (fun x => (fun σ x => ψ (x ∘ ⇑σ)) τ (x ∘ ⇑σ)) ∈ S
      refine ⟨test_perm hψ τ, fun x hx i => ?_, fun σ => Submodule.subset_span ⟨σ * τ, rfl⟩⟩
      --> x : Config N;  hx : (fun σ x => ψ (x ∘ ⇑σ)) τ x ≠ 0;  i : Fin N  ⊢ ‖x i‖ ≤ R
      simpa using (norm_le_pi_norm (x ∘ τ) (τ.symm i)).trans (hR _ (subset_tsupport _ hx))
    --> ⊢ Test 0 ∧ (∀ (x : Config N), 0 x ≠ 0 → ∀ (i : Fin N), ‖x i‖ ≤ R) ∧ ∀ (σ : Equiv.Perm (Fin N)), (fun x => 0 (x ∘ ⇑σ)) ∈ S
    | zero => exact ⟨(isForm_qE 0).zero, by simp, fun σ => S.zero_mem⟩
    | add f g _ _ a b =>
      --> g : Config N → ℝ;  hx✝ : f ∈ Submodule.span ℝ (Set.range fun σ x => ψ (x ∘ ⇑σ))
      --> hy✝ : g ∈ Submodule.span ℝ (Set.range fun σ x => ψ (x ∘ ⇑σ))
      --> a : Test f ∧ (∀ (x : Config N), f x ≠ 0 → ∀ (i : Fin N), ‖x i‖ ≤ R) ∧ ∀ (σ : Equiv.Perm (Fin N)), (fun x => f (x ∘ ⇑σ)) ∈ S
      --> b : Test g ∧ (∀ (x : Config N), g x ≠ 0 → ∀ (i : Fin N), ‖x i‖ ≤ R) ∧ ∀ (σ : Equiv.Perm (Fin N)), (fun x => g (x ∘ ⇑σ)) ∈ S
      --> ⊢ Test (f + g) ∧ (∀ (x : Config N), (f + g) x ≠ 0 → ∀ (i : Fin N), ‖x i‖ ≤ R) ∧ ∀ (σ : Equiv.Perm (Fin N)), (fun x => (f + g) (x ∘ ⇑σ)) ∈ S
      refine ⟨⟨a.1.1.add b.1.1, a.1.2.add b.1.2⟩, fun x hx => ?_, fun σ => S.add_mem (a.2.2 σ) (b.2.2 σ)⟩
      --> x : Config N;  hx : (f + g) x ≠ 0  ⊢ ∀ (i : Fin N), ‖x i‖ ≤ R
      by_cases c : f x = 0
      --> c : f x = 0
      · exact b.2.1 x (by simpa [c] using hx)
      --> c : ¬f x = 0
      · exact a.2.1 x c
    | smul t f _ a =>
      --> t : ℝ;  hx✝ : f ∈ Submodule.span ℝ (Set.range fun σ x => ψ (x ∘ ⇑σ))
      --> a : Test f ∧ (∀ (x : Config N), f x ≠ 0 → ∀ (i : Fin N), ‖x i‖ ≤ R) ∧ ∀ (σ : Equiv.Perm (Fin N)), (fun x => f (x ∘ ⇑σ)) ∈ S
      --> ⊢ Test (t • f) ∧ (∀ (x : Config N), (t • f) x ≠ 0 → ∀ (i : Fin N), ‖x i‖ ≤ R) ∧ ∀ (σ : Equiv.Perm (Fin N)), (fun x => (t • f) (x ∘ ⇑σ)) ∈ S
      exact ⟨by simpa using (isForm_qE 0).closed t f 0 a.1 (isForm_qE 0).zero,
        fun x hx => a.2.1 x (right_ne_zero_of_mul hx), fun σ => S.smul_mem t (a.2.2 σ)⟩
  have ps := isSubspace_pauli (N := N) up
  --> ps : IsSubspace (Pauli up)
  let P : Submodule ℝ (Config N → ℝ) :=
    { carrier := {f | Pauli up f}, zero_mem' := ps.zero, add_mem' := fun a b => by simpa using ps.closed 1 _ _ a b
      smul_mem' := fun t f a => by simpa using ps.closed t _ _ a ps.zero }
  have mem : ψ ∈ S ⊓ P := ⟨Submodule.subset_span ⟨1, rfl⟩, hP⟩
  obtain ⟨l, φ, hφ, n0, z, nn⟩ := exists_minimiser (S ⊓ P) (fun f h => (hS f h.1).1) mem ne
  --> l : ℝ;  φ : Config N → ℝ;  hφ : φ ∈ S ⊓ P;  n0 : φ ≠ 0;  z : qE l φ φ = 0
  --> nn : ∀ f ∈ S ⊓ P, 0 ≤ qE l f f
  have q := isForm_qE (N := N) l
  --> q : IsForm Test (qE l)
  have tφ := (hS φ hφ.1).1
  --> tφ : Test φ
  have le : l ≤ E := by
    have := nn ψ mem
    --> this : 0 ≤ qE l ψ ψ
    rw [qE_self 0] at this hE
    --> hE : (molecule N 0 nuclei).energy ψ - E * ∫ (x : Config N), ψ x ^ 2 ≤ 0
    --> this : 0 ≤ (molecule N 0 nuclei).energy ψ - l * ∫ (x : Config N), ψ x ^ 2
    nlinarith [sq_pos_of_test hψ ne]
  have null (g) (hg : g ∈ S) : qE l φ g = 0 := by
    have e : antisym up g = ∑ p ∈ range (Numerics.qm_perms N up),
        Numerics.qm_perm_sign N up p • fun x : Config N => g (x ∘ (spinPerm N up p).symm) := by
      ext x; /-> x : Config N  ⊢ antisym up g x = (∑ p ∈ range (Numerics.qm_perms N up), …) x -/ simp [antisym]
    have m : antisym up g ∈ S := e ▸ S.sum_mem fun p _ => S.smul_mem _ ((hS g hg).2.2 _)
    have h := (q.restrict (D' := fun f => f ∈ S ⊓ P) ⟨zero_mem _, fun t f g a b => add_mem (Submodule.smul_mem _ t a) b⟩).sq_le
      (fun f h => nn f h.2) (f := φ) (g := antisym up g) ⟨tφ, hφ⟩ ⟨(hS _ m).1, m, pauli_antisym _ _⟩
    --> h : qE l φ (antisym up g) ^ 2 ≤ qE l φ φ * qE l (antisym up g) (antisym up g)
    rw [z, zero_mul, sq_nonpos_iff, e, (q.linear φ tφ).map_sum q.1 fun p _ => test_perm (hS g hg).1 _,
      sum_congr rfl (g := fun _ => qE l φ g)] at h
    --> h : ∑ x ∈ range (Numerics.qm_perms N up), qE l φ g = 0
    · simpa [hp] using h
    --> h : (∑ a ∈ range (Numerics.qm_perms N up), Numerics.qm_perm_sign N up a * qE l φ fun x => g (x ∘ ⇑(Equiv.symm (spinPerm N up a)))) = 0
    --> ⊢ ∀ x ∈ range (Numerics.qm_perms N up), (Numerics.qm_perm_sign N up x * qE l φ fun x_1 => g (x_1 ∘ ⇑(Equiv.symm (spinPerm N up x)))) = qE l φ g
    intro p _
    --> p : ℕ;  a✝ : p ∈ range (Numerics.qm_perms N up)
    --> ⊢ (Numerics.qm_perm_sign N up p * qE l φ fun x => g (x ∘ ⇑(Equiv.symm (spinPerm N up p)))) = qE l φ g
    have := (q.linear (fun x => g (x ∘ (spinPerm N up p).symm)) (test_perm (hS g hg).1 _)).map_sum q.1
      (s := {0}) (v := fun _ : ℕ => φ) (fun _ _ => tφ) fun _ => Numerics.qm_perm_sign N up p
    --> this : qE l (fun x => g (x ∘ ⇑(Equiv.symm (spinPerm N up p)))) (∑ a ∈ {0}, Numerics.qm_perm_sign N up p • φ) = ∑ a ∈ {0}, Numerics.qm_perm_sign N up p * qE l (fun x => g (x ∘ ⇑(Equiv.symm (spinPerm N up p)))) φ
    simp only [sum_singleton] at this
    --> this : qE l … (Numerics.qm_perm_sign N up p • φ) = …
    rw [q.symm _ _ tφ (test_perm (hS g hg).1 _), ← this, q.symm φ g tφ (hS g hg).1, ← qE_perm l g φ (spinPerm N up p).symm]
    --> ⊢ qE l (fun x => …) (Numerics.qm_perm_sign N up p • φ) = qE l (fun x => g (x ∘ ⇑(Equiv.symm (spinPerm N up p)))) fun x => φ (x ∘ ⇑(Equiv.symm (spinPerm N up p)))
    congr 1; ext x
    --> x : Config N  ⊢ (Numerics.qm_perm_sign N up p • φ) x = φ (x ∘ ⇑(Equiv.symm (spinPerm N up p)))
    have := pauli_spinPerm hφ.2 p (x ∘ (spinPerm N up p).symm)
    --> this : φ (… ∘ ⇑(spinPerm N up p)) = Numerics.qm_perm_sign N up p * φ …
    have h2 := pauli_spinPerm hφ.2 p
    --> h2 : ∀ (x : Config N), φ (x ∘ ⇑(spinPerm N up p)) = Numerics.qm_perm_sign N up p * φ x
    simp only [comp_assoc, Equiv.symm_comp_self, comp_id] at this
    --> this : φ x = Numerics.qm_perm_sign N up p * φ (x ∘ ⇑(Equiv.symm (spinPerm N up p)))
    have sq : Numerics.qm_perm_sign N up p ^ 2 = 1 := by
      have h3 := integral_relabel (spinPerm N up p) fun x => φ x ^ 2
      --> h3 : ∫ (x : Config N), φ (x ∘ ⇑(spinPerm N up p)) ^ 2 = ∫ (x : Config N), φ x ^ 2
      simp only [h2, mul_pow, integral_const_mul] at h3
      --> h3 : Numerics.qm_perm_sign N up p ^ 2 * ∫ (a : Config N), φ a ^ 2 = ∫ (x : Config N), φ x ^ 2
      exact (mul_eq_right₀ (sq_pos_of_test tφ n0).ne').1 h3
    simp only [Pi.smul_apply, smul_eq_mul]
    --> ⊢ Numerics.qm_perm_sign N up p * φ x = φ (x ∘ ⇑(Equiv.symm (spinPerm N up p)))
    rw [this, ← mul_assoc, ← pow_two, sq, one_mul]
  have z0 (g) (hg : Test g) : qE l g (0 : Config N → ℝ) = 0 := by
    have := q.linear g hg 1 0 0 q.zero q.zero; /-> this : qE l g (1 • 0 + 0) = 1 * qE l g 0 + qE l g 0 -/ simpa using this
  let V : Submodule ℝ (Config N → ℝ) :=
    { carrier := {f | f ∈ S ∧ ∀ g ∈ S, qE l g f = 0}
      zero_mem' := ⟨zero_mem _, fun g h => z0 g (hS g h).1⟩
      add_mem' := fun {f f'} a b => ⟨add_mem a.1 b.1, fun g h => by
        --> f f' : Config N → ℝ;  a : f ∈ {f | f ∈ S ∧ ∀ g ∈ S, qE l g f = 0}
        --> b : f' ∈ {f | f ∈ S ∧ ∀ g ∈ S, qE l g f = 0};  g : Config N → ℝ;  h : g ∈ S  ⊢ qE l g (f + f') = 0
        simpa [a.2 g h, b.2 g h] using q.linear g (hS g h).1 1 f f' (hS _ a.1).1 (hS _ b.1).1⟩
      smul_mem' := fun t f a => ⟨S.smul_mem t a.1, fun g h => by
        --> t : ℝ;  f : Config N → ℝ;  a : f ∈ {f | f ∈ S ∧ ∀ g ∈ S, qE l g f = 0};  g : Config N → ℝ;  h : g ∈ S
        --> ⊢ qE l g (t • f) = 0
        simpa [a.2 g h, z0 g (hS g h).1] using q.linear g (hS g h).1 t f 0 (hS _ a.1).1 q.zero⟩ }
  refine ⟨V, R, R0, fun f h σ => ⟨(hS f h.1).2.2 σ, fun g hg => ?_⟩, fun f h => ⟨(hS f h.1).1, ?_, (hS f h.1).2.1⟩,
    φ, ⟨hφ.1, fun g h => (q.symm _ _ (hS g h).1 tφ).trans (null g h)⟩, hφ.2, n0, fun f h => h.1⟩
  --> f : Config N → ℝ;  h : f ∈ V;  σ : Equiv.Perm (Fin N);  g : Config N → ℝ;  hg : g ∈ S
  --> ⊢ (qE l g fun x => f (x ∘ ⇑σ)) = 0
  · rw [← h.2 _ ((hS g hg).2.2 σ.symm), ← qE_perm l _ f σ]
    --> ⊢ (qE l g fun x => f (x ∘ ⇑σ)) = qE l (fun x => g ((x ∘ ⇑σ) ∘ ⇑(Equiv.symm σ))) fun x => f (x ∘ ⇑σ)
    simp only [comp_assoc, Equiv.self_comp_symm, comp_id]
  --> f : Config N → ℝ;  h : f ∈ V  ⊢ qE E f f ≤ 0
  · have := h.2 f h.1
    --> this : qE l f f = 0
    rw [qE_self 0] at this ⊢
    --> this : (molecule N 0 nuclei).energy f - l * ∫ (x : Config N), f x ^ 2 = 0
    --> ⊢ (molecule N 0 nuclei).energy f - E * ∫ (x : Config N), f x ^ 2 ≤ 0
    nlinarith [show 0 ≤ ∫ x, f x ^ 2 by positivity]

theorem qE_disjoint {f g : Config N → ℝ} (hg : Test g) (h : ∀ x, f x * g x = 0) (hf : Continuous f) (E : ℝ) :
    qE E f g = 0 := by
  have d (v x) : pd v f x * pd v g x = 0 := by
    by_cases c : x ∈ tsupport f
    --> c : x ∈ tsupport f
    · have : fderiv ℝ g x = 0 := by
        refine closure_minimal (t := {x | fderiv ℝ g x = 0}) (fun y hy => ?_)
          (isClosed_eq (hg.smooth.continuous_fderiv (by simp)) continuous_const) c
        --> y : Config N;  hy : y ∈ support f  ⊢ y ∈ {x | fderiv ℝ g x = 0}
        have : g =ᶠ[nhds y] fun _ => 0 := Filter.eventually_of_mem (hf.isOpen_support.mem_nhds hy) fun z hz =>
          (mul_eq_zero.1 (h z)).resolve_left hz
        --> this : g =ᶠ[nhds y] fun x => 0
        simp [this.fderiv_eq]
      simp [pd, this]
    --> c : x ∉ tsupport f
    · simp [pd, fderiv_of_notMem_tsupport ℝ c]
  simp [qE, form, h, d]

theorem qE_sum_disjoint {ι : Type} [DecidableEq ι] (s : Finset ι) {f : ι → Config N → ℝ} (hf : ∀ i, Test (f i))
    (h : ∀ i j, i ≠ j → ∀ x, f i x * f j x = 0) (E : ℝ) :
    qE E (fun x => ∑ i ∈ s, f i x) (fun x => ∑ i ∈ s, f i x) = ∑ i ∈ s, qE E (f i) (f i) := by
  have q := isForm_qE (N := N) E
  --> q : IsForm Test (qE E)
  have e : (fun x => ∑ i ∈ s, f i x) = ∑ i ∈ s, (1 : ℝ) • f i := by ext; /-> x✝ : Config N  ⊢ ∑ i ∈ s, f i x✝ = (∑ i ∈ s, 1 • f i) x✝ -/ simp
  have t : Test (∑ i ∈ s, (1 : ℝ) • f i) := q.1.sum (fun i _ => hf i) _
  rw [e, (q.linear _ t).map_sum q.1 fun i _ => hf i]
  --> ⊢ ∑ a ∈ s, 1 * qE E (∑ i ∈ s, 1 • f i) (f a) = ∑ i ∈ s, qE E (f i) (f i)
  refine sum_congr rfl fun i hi => ?_
  --> i : ι;  hi : i ∈ s  ⊢ 1 * qE E (∑ i ∈ s, 1 • f i) (f i) = qE E (f i) (f i)
  rw [q.symm _ _ t (hf i), (q.linear _ (hf i)).map_sum q.1 fun i _ => hf i, sum_eq_single_of_mem i hi, one_mul, one_mul]
  --> ⊢ ∀ b ∈ s, b ≠ i → 1 * qE E (f i) (f b) = 0
  intro j _ ne
  --> j : ι;  a✝ : j ∈ s;  ne : j ≠ i  ⊢ 1 * qE E (f i) (f j) = 0
  rw [qE_disjoint (hf j) (h i j ne.symm) (hf i).smooth.continuous, mul_zero]

theorem integral_head {f : Space → ℝ} {g : Config N → ℝ} (hf : Integrable f) (hg : Integrable g) :
    Integrable (fun x : Config (N + 1) => f (x 0) * g (Fin.tail x)) ∧
    ∫ x : Config (N + 1), f (x 0) * g (Fin.tail x) = (∫ y, f y) * ∫ z, g z := by
  have m := volume_preserving_piFinSuccAbove (fun _ : Fin (N + 1) => Space) 0
  --> m : MeasurePreserving (⇑(MeasurableEquiv.piFinSuccAbove (fun x => Space) 0)) volume volume
  exact ⟨m.integrable_comp_of_integrable (hf.mul_prod hg),
    (m.integral_comp' fun p => f p.1 * g p.2).trans (integral_prod_mul f g)⟩

theorem contDiff_tail : ContDiff ℝ (⊤ : ℕ∞) fun x : Config (N + 1) => Fin.tail x :=
  contDiff_pi.2 fun i => contDiff_apply ℝ Space i.succ

theorem test_head {u : Space → ℝ} {φ : Config N → ℝ} (hu : Test u) (hφ : Test φ) :
    Test fun x : Config (N + 1) => u (x 0) * φ (Fin.tail x) := by
  refine ⟨(hu.smooth.comp (contDiff_apply ℝ Space 0)).mul (hφ.smooth.comp contDiff_tail), ?_⟩
  --> ⊢ HasCompactSupport fun x => u (x 0) * φ (Fin.tail x)
  refine HasCompactSupport.of_support_subset_isCompact ((hu.compact.isCompact.prod hφ.compact.isCompact).image
    (f := fun p => (Fin.cons p.1 p.2 : Config (N + 1))) (by fun_prop)) fun x hx => ?_
  --> x : Config (N + 1);  hx : x ∈ support fun x => u (x 0) * φ (Fin.tail x)
  --> ⊢ x ∈ (fun p => Fin.cons p.1 p.2) '' tsupport u ×ˢ tsupport φ
  exact ⟨(x 0, Fin.tail x), ⟨subset_tsupport _ (left_ne_zero_of_mul hx), subset_tsupport _ (right_ne_zero_of_mul hx)⟩,
    Fin.cons_self_tail x⟩

theorem potential_head (x : Config (N + 1)) : (molecule (N + 1) 0 nuclei).potential x ≤
    (molecule N 0 nuclei).potential (Fin.tail x) + ∑ i : Fin N, 1 / ‖x i.succ - x 0‖ := by
  have e {n} (i : Fin n) (f : Fin n → ℝ) : ∑ j ∈ Iio i, f j = ∑ j, if j < i then f j else 0 := by
    rw [← sum_filter]; congr 1; ext; /-> ⊢ a✝ ∈ Iio i ↔ a✝ ∈ {a | a < i} -/ simp
  have p : 0 ≤ (nuclei.map fun n => n.1 / ‖x 0 - n.2‖).sum := by
    simp only [nuclei, List.map, List.sum_cons, List.sum_nil]; /-> ⊢ 0 ≤ 7 / ‖x 0 - !₂[-0.536, -0.272, 0]‖ + (1 / ‖x 0 - !₂[-0.794, 1.746, 0]‖ + (2 / ‖x 0 - !₂[2.274, 8e-2, 0]‖ + 0)) -/ positivity
  simp only [molecule, coulomb, e, Fin.sum_univ_succ (n := N), Fin.not_lt_zero, if_false, sum_const_zero, Fin.succ_pos,
    if_true, Fin.succ_lt_succ_iff, Fin.tail, sum_sub_distrib, sum_add_distrib]
  linarith

theorem qE_head {u : Space → ℝ} {φ : Config N → ℝ} (hu : Test u) (hφ : Test φ) {E c : ℝ} (hE : qE E φ φ ≤ 0)
    (hk : ∫ y, gradSq u y ≤ 2 * c * ∫ y, u y ^ 2) (far : ∀ y z, u y ≠ 0 → φ z ≠ 0 → ∑ i, 1 / ‖z i - y‖ ≤ c) :
    qE (E + 2 * c) (fun x : Config (N + 1) => u (x 0) * φ (Fin.tail x)) (fun x => u (x 0) * φ (Fin.tail x)) ≤ 0 := by
  have t := test_head hu hφ
  --> t : Test fun x => u (x 0) * φ (Fin.tail x)
  have du := hu.smooth.differentiable (by simp)
  --> du : Differentiable ℝ u
  have dφ := hφ.smooth.differentiable (by simp)
  --> dφ : Differentiable ℝ φ
  have d (v x : Config (N + 1)) : pd v (fun x => u (x 0) * φ (Fin.tail x)) x =
      u (x 0) * pd (Fin.tail v) φ (Fin.tail x) + φ (Fin.tail x) * pd (v 0) u (x 0) := by
    have a := (du (x 0)).hasFDerivAt.comp x (ContinuousLinearMap.proj (R := ℝ) (φ := fun _ : Fin (N + 1) => Space) 0).hasFDerivAt
    --> a : HasFDerivAt (u ∘ ⇑(ContinuousLinearMap.proj 0)) (fderiv ℝ u (x 0) ∘SL ContinuousLinearMap.proj 0) x
    have b := (dφ (Fin.tail x)).hasFDerivAt.comp x (ContinuousLinearMap.pi fun i : Fin N =>
      ContinuousLinearMap.proj (R := ℝ) (φ := fun _ : Fin (N + 1) => Space) i.succ).hasFDerivAt
    --> b : HasFDerivAt (φ ∘ Fin.tail) (fderiv ℝ φ (Fin.tail x) ∘SL ContinuousLinearMap.pi fun i => ContinuousLinearMap.proj i.succ) x
    exact congrArg (· v) (a.mul b).fderiv
  have t0 (k) : Fin.tail (unitOf (0 : Fin (N + 1)) k) = 0 := by ext1 i; /-> i : Fin N  ⊢ Fin.tail (unitOf 0 k) i = 0 i -/ simp [Fin.tail, unitOf]
  have t1 (j : Fin N) (k) : Fin.tail (unitOf j.succ k) = unitOf j k := by ext1 i; /-> i : Fin N  ⊢ Fin.tail (unitOf j.succ k) i = unitOf j k i -/ simp [Fin.tail, unitOf, Pi.single_apply]
  have h0 (k) : unitOf (0 : Fin (N + 1)) k 0 = unit k := by simp [unitOf]
  have h1 (j : Fin N) (k) : unitOf j.succ k 0 = 0 := by simp [unitOf, Pi.single_apply, (Fin.succ_ne_zero j).symm]
  have z1 (y) : pd 0 u y = 0 := by simp [pd]
  have z2 (y) : pd 0 φ y = 0 := by simp [pd]
  have kin (x : Config (N + 1)) : kinetic (fun _ => 1) (fun x => u (x 0) * φ (Fin.tail x)) x =
      gradSq u (x 0) / 2 * φ (Fin.tail x) ^ 2 + u (x 0) ^ 2 * kinetic (fun _ => 1) φ (Fin.tail x) := by
    simp only [kinetic_eq, gradSqOf, d, Fin.sum_univ_succ (n := N), t0, t1, h0, h1, z1, z2, mul_zero, zero_add, add_zero,
      mul_pow, ← mul_sum, ← sum_div, gradSq]
    --> ⊢ (φ (Fin.tail x) ^ 2 * ∑ i, pd (unit i) u (x 0) ^ 2) / (2 * 1) + (u (x 0) ^ 2 * ∑ i, ∑ i_1, pd (unitOf i i_1) φ (Fin.tail x) ^ 2) / (2 * 1) = (∑ k, pd (unit k) u (x 0) ^ 2) / 2 * φ (Fin.tail x) ^ 2 + u (x 0) ^ 2 * ((∑ i, ∑ k, pd (unitOf i k) φ (Fin.tail x) ^ 2) / (2 * 1))
    ring
  --> kin : ∀ (x : Config (N + 1)), kinetic (fun x => 1) (fun x => u (x 0) * φ (Fin.tail x)) x = gradSq u (x 0) / 2 * φ (Fin.tail x) ^ 2 + u (x 0) ^ 2 * kinetic (fun x => 1) φ (Fin.tail x)
  have w := (regular_molecule N 0 nuclei).weight
  --> w : Weight (molecule N 0 nuclei).potential
  have w' := (regular_molecule (N + 1) 0 nuclei).weight
  --> w' : Weight (molecule (N + 1) 0 nuclei).potential
  have a := integral_head (f := fun y => gradSq u y / 2 + c * u y ^ 2) (g := fun z => φ z ^ 2) (by fun_prop) (by fun_prop)
  --> a : Integrable (fun x => (gradSq u (x 0) / 2 + c * u (x 0) ^ 2) * φ (Fin.tail x) ^ 2) volume ∧ ∫ (x : Config (N + 1)), (gradSq u (x 0) / 2 + c * u (x 0) ^ 2) * φ (Fin.tail x) ^ 2 = (∫ (y : Space), gradSq u y / 2 + c * u y ^ 2) * ∫ (z : Config N), φ z ^ 2
  have b := integral_head (f := fun y => u y ^ 2)
    (g := fun z => kinetic (fun _ => 1) φ z + (molecule N 0 nuclei).potential z * φ z ^ 2) (by fun_prop) (by fun_prop)
  --> b : Integrable (fun x => u (x 0) ^ 2 * (kinetic (fun x => 1) φ (Fin.tail x) + (molecule N 0 nuclei).potential (Fin.tail x) * φ (Fin.tail x) ^ 2)) volume ∧ ∫ (x : Config (N + 1)), u (x 0) ^ 2 * (kinetic (fun x => 1) φ (Fin.tail x) + (molecule N 0 nuclei).potential (Fin.tail x) * φ (Fin.tail x) ^ 2) = (∫ (y : Space), u y ^ 2) * ∫ (z : Config N), kinetic (fun x => 1) φ z + (molecule N 0 nuclei).potential z * φ z ^ 2
  have n := (integral_head (f := fun y => u y ^ 2) (g := fun z => φ z ^ 2) (by fun_prop) (by fun_prop)).2
  --> n : ∫ (x : Config (N + 1)), u (x 0) ^ 2 * φ (Fin.tail x) ^ 2 = (∫ (y : Space), u y ^ 2) * ∫ (z : Config N), φ z ^ 2
  have int (ψ : Config (N + 1) → ℝ) (h : Test ψ) :
    Integrable fun x => kinetic (fun _ => 1) ψ x + (molecule (N + 1) 0 nuclei).potential x * ψ x ^ 2 := by fun_prop
  --> int : ∀ (ψ : Config (N + 1) → ℝ), Test ψ → Integrable (fun x => kinetic (fun x => 1) ψ x + (molecule (N + 1) 0 nuclei).potential x * ψ x ^ 2) volume
  have le := integral_mono (int _ t) (a.1.add b.1) fun x => by
    --> x : Fin (N + 1) → Space
    --> ⊢ kinetic (fun x => 1) (fun x => u (x 0) * φ (Fin.tail x)) x + (molecule (N + 1) 0 nuclei).potential x * (u (x 0) * φ (Fin.tail x)) ^ 2 ≤ ((fun x => (gradSq u (x 0) / 2 + c * u (x 0) ^ 2) * φ (Fin.tail x) ^ 2) + fun x => u (x 0) ^ 2 * (kinetic (fun x => 1) φ (Fin.tail x) + (molecule N 0 nuclei).potential (Fin.tail x) * φ (Fin.tail x) ^ 2)) x
    simp only [kin, Pi.add_apply]
    --> ⊢ gradSq u (x 0) / 2 * φ (Fin.tail x) ^ 2 + u (x 0) ^ 2 * kinetic (fun x => 1) φ (Fin.tail x) + … ≤ … + …
    by_cases z : u (x 0) * φ (Fin.tail x) = 0
    --> z : u (x 0) * φ (Fin.tail x) = 0
    · rcases mul_eq_zero.1 z with z | z <;> simp [z]
    --> z : ¬u (x 0) * φ (Fin.tail x) = 0
    have := far _ _ (left_ne_zero_of_mul z) (right_ne_zero_of_mul z)
    --> this : ∑ i, 1 / ‖Fin.tail x i - x 0‖ ≤ c
    have h : (molecule (N + 1) 0 nuclei).potential x ≤ (molecule N 0 nuclei).potential (Fin.tail x) + c :=
      (potential_head x).trans (add_le_add le_rfl this)
    nlinarith [mul_le_mul_of_nonneg_right h (sq_nonneg (u (x 0) * φ (Fin.tail x)))]
  --> le : ∫ (x : Fin (N + 1) → Space), kinetic (fun x => 1) (fun x => u (x 0) * φ (Fin.tail x)) x + (molecule (N + 1) 0 nuclei).potential x * (u (x 0) * φ (Fin.tail x)) ^ 2 ≤ ∫ (x : Fin (N + 1) → Space), ((fun x => (gradSq u (x 0) / 2 + c * u (x 0) ^ 2) * φ (Fin.tail x) ^ 2) + fun x => u (x 0) ^ 2 * (kinetic (fun x => 1) φ (Fin.tail x) + (molecule N 0 nuclei).potential (Fin.tail x) * φ (Fin.tail x) ^ 2)) x
  rw [integral_add' a.1 b.1, a.2, b.2, integral_add (f := fun y => gradSq u y / 2) (by fun_prop) (by fun_prop), integral_div,
    integral_const_mul] at le
  --> le : … ≤ (((∫ (a : Space), gradSq u a) / 2 + c * ∫ (a : Space), u a ^ 2) * ∫ (z : Config N), φ z ^ 2) + (∫ (y : Space), u y ^ 2) * ∫ (z : Config N), kinetic (fun x => 1) φ z + (molecule N 0 nuclei).potential z * φ z ^ 2
  rw [qE_self 0] at hE ⊢
  --> hE : (molecule N 0 nuclei).energy φ - E * ∫ (x : Config N), φ x ^ 2 ≤ 0
  --> ⊢ ((molecule (N + 1) 0 nuclei).energy fun x => u (x 0) * φ (Fin.tail x)) - (E + 2 * c) * ∫ (x : Config (N + 1)), (u (x 0) * φ (Fin.tail x)) ^ 2 ≤ 0
  simp only [mul_pow (u _), n]
  --> ⊢ … - (E + 2 * c) * ((∫ (y : Space), u y ^ 2) * ∫ (z : Config N), φ z ^ 2) ≤ 0
  change (molecule (N + 1) 0 nuclei).energy _ ≤ _ + _ * (molecule N 0 nuclei).energy φ at le
  --> le : ((molecule (N + 1) 0 nuclei).energy fun x => u (x 0) * φ (Fin.tail x)) ≤ … + (∫ (y : Space), u y ^ 2) * (molecule N 0 nuclei).energy φ
  nlinarith [mul_le_mul_of_nonneg_right hk (show 0 ≤ ∫ z, φ z ^ 2 by positivity),
    mul_le_mul_of_nonneg_right hE (show 0 ≤ ∫ z, u z ^ 2 by positivity)]

theorem exists_packet {c : ℝ} (hc : 0 < c) : ∃ L > 0, ∀ p : Space, ∃ u : Space → ℝ, Test u ∧ u p ≠ 0 ∧
    (∫ y, gradSq u y ≤ 2 * c * ∫ y, u y ^ 2) ∧ ∀ y, u y ≠ 0 → ‖y - p‖ < L := by
  let b : ContDiffBump (0 : Space) := ⟨1, 2, by norm_num, by norm_num⟩
  obtain ⟨f, tf, f0, sf⟩ : ∃ f : Space → ℝ, Test f ∧ f 0 = 1 ∧ ∀ y, f y ≠ 0 → ‖y‖ < 2 :=
    ⟨b, ⟨b.contDiff, b.hasCompactSupport⟩, b.one_of_mem_closedBall (by simp [b]), fun y h => by
      --> y : Space;  h : ↑b y ≠ 0  ⊢ ‖y‖ < 2
      have : y ∈ support b := h
      rw [b.support_eq] at this; /-> this : y ∈ Metric.ball 0 b.rOut -/ simpa using this⟩
  have pos : 0 < ∫ y, f y ^ 2 := integral_pos_of_integrable_nonneg_nonzero (x := 0) (tf.smooth.continuous.pow 2)
    (by fun_prop) (fun x => sq_nonneg _) (by simp [f0])
  obtain ⟨s, s0, hs⟩ := exists_pos_mul_lt (show 0 < 2 * c * ∫ y, f y ^ 2 by positivity) (∫ y, gradSq f y)
  --> s : ℝ;  s0 : 0 < s;  hs : (∫ (y : Space), gradSq f y) * s < 2 * c * ∫ (y : Space), f y ^ 2
  have t0 := Real.sqrt_pos.2 s0
  --> t0 : 0 < √s
  refine ⟨2 / √s, by positivity, fun p => ?_⟩
  --> p : Space  ⊢ ∃ u, Test u ∧ u p ≠ 0 ∧ … ∧ ∀ (y : Space), u y ≠ 0 → ‖y - p‖ < 2 / √s
  have h := fun g => similarity₁ (LinearIsometryEquiv.refl ℝ Space) (-(√s • p)) t0 g
  --> h : ∀ (g : Space → ℝ), ∫ (y : Space), g (√s • (LinearIsometryEquiv.refl ℝ Space) y + -(√s • p)) = (∫ (y : Space), g y) / √s ^ 3 ∧ (Test g → Test fun y => g (√s • (LinearIsometryEquiv.refl ℝ Space) y + -(√s • p))) ∧ ∀ (y : Space), gradSq (fun y => g (√s • (LinearIsometryEquiv.refl ℝ Space) y + -(√s • p))) y = √s ^ 2 * gradSq g (√s • (LinearIsometryEquiv.refl ℝ Space) y + -(√s • p))
  refine ⟨_, (h f).2.1 tf, by simp [f0], ?_, fun y hy => ?_⟩
  --> ⊢ ∫ (y : Space), gradSq (fun y => f (√s • (LinearIsometryEquiv.refl ℝ Space) y + -(√s • p))) y ≤ 2 * c * ∫ (y : Space), f (√s • (LinearIsometryEquiv.refl ℝ Space) y + -(√s • p)) ^ 2
  · simp only [(h f).2.2, integral_const_mul]
    --> ⊢ √s ^ 2 * ∫ (a : Space), gradSq f (√s • (LinearIsometryEquiv.refl ℝ Space) a + -(√s • p)) ≤ …
    rw [(h (gradSq f)).1, (h fun y => f y ^ 2).1, Real.sq_sqrt s0.le, ← mul_div_assoc, ← mul_div_assoc]
    --> ⊢ (s * ∫ (y : Space), gradSq f y) / √s ^ 3 ≤ (2 * c * ∫ (y : Space), f y ^ 2) / √s ^ 3
    exact div_le_div_of_nonneg_right (by linarith) (by positivity)
  --> y : Space;  hy : f (√s • (LinearIsometryEquiv.refl ℝ Space) y + -(√s • p)) ≠ 0
  · have : ‖√s • y + -(√s • p)‖ < 2 := sf _ hy
    rwa [← sub_eq_add_neg, ← smul_sub, norm_smul, Real.norm_of_nonneg t0.le, ← lt_div_iff₀' t0] at this

theorem isSubspace_states : IsSubspace fun ψ => Test ψ ∧ states.Allowed ψ :=
  (isForm_qE 0).1.and ((isSubspace_pauli 5).and ⟨fun j _ x => by simp, fun t f g a b j hj x => by
    --> ⊢ (t • f + g) x = ∑ i with ↑i < 5, (t • f + g) (x ∘ ⇑(Equiv.swap i j))
    simp only [Pi.add_apply, Pi.smul_apply, smul_eq_mul, sum_add_distrib, ← mul_sum, ← a j hj x, ← b j hj x]⟩)

theorem level_of {E c : ℝ} (hc : 0 < c) {ψ : Config 8 → ℝ} (tψ : Test ψ) (pψ : Pauli 4 ψ) (eψ : qE E ψ ψ < 0)
    (low : ∀ f ∈ Submodule.span ℝ (Set.range fun σ : Equiv.Perm (Fin 8) => fun x : Config 8 => ψ (x ∘ σ)),
      Test f → qE E f f ≤ 0 → Pauli 6 f → f = 0) : states.level 99 < E + 3 * c := by
  obtain ⟨V, R, R0, perm, hV, φ, mφ, pφ, nφ, sub⟩ := exists_eigenspace tψ pψ
    (by rintro rfl; exact eψ.ne (qE_disjoint tψ (by simp) continuous_const E)) eψ.le
    (by simp [Numerics.qm_perms, Numerics.qm_choices])
  --> V : Submodule ℝ (Config 8 → ℝ);  R : ℝ;  R0 : 0 < R
  --> perm : ∀ f ∈ V, ∀ (σ : Equiv.Perm (Fin 8)), (fun x => f (x ∘ ⇑σ)) ∈ V
  --> hV : ∀ f ∈ V, Test f ∧ qE E f f ≤ 0 ∧ ∀ (x : Config 8), f x ≠ 0 → ∀ (i : Fin 8), ‖x i‖ ≤ R
  --> φ : Config 8 → ℝ;  mφ : φ ∈ V;  pφ : Pauli 4 φ;  nφ : φ ≠ 0
  --> sub : V ≤ Submodule.span ℝ (Set.range fun σ x => ψ (x ∘ ⇑σ))
  have none (f) (h : f ∈ V) := low f (sub h) (hV f h).1 (hV f h).2.1
  --> none : ∀ f ∈ V, Pauli 6 f → f = 0
  obtain ⟨L, L0, hL⟩ := exists_packet hc
  --> L : ℝ;  L0 : L > 0
  --> hL : ∀ (p : Space), ∃ u, Test u ∧ u p ≠ 0 ∧ ∫ (y : Space), gradSq u y ≤ 2 * c * ∫ (y : Space), u y ^ 2 ∧ ∀ (y : Space), u y ≠ 0 → ‖y - p‖ < L
  have c8 : 0 < 8 / c := by positivity
  have key (a : ℕ) : ∃ Ψ : Config 9 → ℝ, Test Ψ ∧ states.Allowed Ψ ∧ Ψ ≠ 0 ∧ qE (E + 2 * c) Ψ Ψ ≤ 0 ∧
      ∀ x, Ψ x ≠ 0 → ∃ p, |‖x p‖ - (R + 8 / c + L + 2 * L * a)| < L ∧ ∀ i, i ≠ p → ‖x i‖ ≤ R := by
    have a0 : 0 ≤ 2 * L * a := by positivity
    obtain ⟨y0, hy0⟩ := exists_norm_eq Space (c := R + 8 / c + L + 2 * L * a) (by positivity)
    --> y0 : Space;  hy0 : ‖y0‖ = R + 8 / c + L + 2 * L * ↑a
    obtain ⟨u, tu, u0, ku, su⟩ := hL y0
    --> u : Space → ℝ;  tu : Test u;  u0 : u y0 ≠ 0
    --> ku : ∫ (y : Space), gradSq u y ≤ 2 * c * ∫ (y : Space), u y ^ 2
    --> su : ∀ (y : Space), u y ≠ 0 → ‖y - y0‖ < L
    have su' (y) (h : u y ≠ 0) : |‖y‖ - (R + 8 / c + L + 2 * L * a)| < L :=
      hy0 ▸ (abs_norm_sub_norm_le _ _).trans_lt (su y h)
    have out (y) (h : u y ≠ 0) : R + 8 / c < ‖y‖ := by linarith [(abs_lt.1 (su' y h)).1]
    obtain ⟨χ, mχ, nχ, p5, s5⟩ := exists_doublet V perm none mφ pφ nφ u
    --> χ : Fin 9 → Config 8 → ℝ;  mχ : ∀ (p : Fin 9), χ p ∈ V;  nχ : χ 0 ≠ 0
    --> p5 : Pauli 5 fun x => ∑ p, u (x p) * χ p (Fin.tail (x ∘ ⇑(Equiv.swap 0 p)))
    --> s5 : PureSpin 5 fun x => ∑ p, u (x p) * χ p (Fin.tail (x ∘ ⇑(Equiv.swap 0 p)))
    let f (p : Fin 9) (x : Config 9) := u (x p) * χ p (Fin.tail (x ∘ Equiv.swap 0 p))
    have ef (p) : f p = fun x => (fun x : Config 9 => u (x 0) * χ p (Fin.tail x)) (x ∘ Equiv.swap 0 p) := by
      ext x; /-> x : Config 9  ⊢ f p x = (fun x => u (x 0) * χ p (Fin.tail x)) (x ∘ ⇑(Equiv.swap 0 p)) -/ simp [f]
    have tf (p) : Test (f p) := ef p ▸ test_perm (test_head tu (hV _ (mχ p)).1) _
    have sf (p x) (h : f p x ≠ 0) (i) (hi : i ≠ p) : ‖x i‖ ≤ R := by
      obtain ⟨j, hj⟩ := Fin.exists_succ_eq.2 (show Equiv.swap 0 p i ≠ 0 by
        rwa [Ne, Equiv.swap_apply_eq_iff, Equiv.swap_apply_left])
      --> j : Fin 8;  hj : j.succ = (Equiv.swap 0 p) i
      simpa [Fin.tail, hj] using (hV _ (mχ p)).2.2 _ (right_ne_zero_of_mul h) j
    have dis (p q) (h : p ≠ q) (x) : f p x * f q x = 0 := by
      by_contra z
      --> z : ¬f p x * f q x = 0  ⊢ False
      linarith [sf q x (right_ne_zero_of_mul z) p h, out _ (left_ne_zero_of_mul (left_ne_zero_of_mul z))]
    refine ⟨fun x => ∑ p, f p x, ?_, ⟨p5, s5⟩, ?_, ?_, fun x hx => ?_⟩
    --> ⊢ Test fun x => ∑ p, f p x
    · convert (isForm_qE 0).1.sum (s := univ) (fun p _ => tf p) fun _ => 1
      --> x✝ : Config 9  ⊢ ∑ p, f p x✝ = (∑ a, 1 • f a) x✝
      simp
    --> ⊢ (fun x => ∑ p, f p x) ≠ 0
    · obtain ⟨z, hz⟩ := Function.ne_iff.1 nχ
      --> z : Config 8;  hz : χ 0 z ≠ 0 z
      have n0 : f 0 (Fin.cons y0 z) ≠ 0 := by simpa [f, u0] using hz
      refine Function.ne_iff.2 ⟨Fin.cons y0 z, ?_⟩
      --> ⊢ ∑ p, f p (Fin.cons y0 z) ≠ 0 (Fin.cons y0 z)
      rwa [Fintype.sum_eq_single 0 fun p h => (mul_eq_zero.1 (dis p 0 h _)).resolve_right n0]
    --> ⊢ (qE (E + 2 * c) (fun x => ∑ p, f p x) fun x => ∑ p, f p x) ≤ 0
    · rw [qE_sum_disjoint _ tf dis]
      --> ⊢ ∑ i, qE (E + 2 * c) (f i) (f i) ≤ 0
      refine sum_nonpos fun p _ => ?_
      --> p : Fin 9;  x✝ : p ∈ univ  ⊢ qE (E + 2 * c) (f p) (f p) ≤ 0
      rw [ef, qE_perm _ (fun x : Config 9 => u (x 0) * χ p (Fin.tail x)) (fun x : Config 9 => u (x 0) * χ p (Fin.tail x))]
      --> ⊢ (qE (E + 2 * c) (fun x => u (x 0) * χ p (Fin.tail x)) fun x => u (x 0) * χ p (Fin.tail x)) ≤ 0
      refine qE_head tu (hV _ (mχ p)).1 (hV _ (mχ p)).2.1 ku fun y z hy hz => ?_
      --> y : Space;  z : Config 8;  hy : u y ≠ 0;  hz : χ p z ≠ 0  ⊢ ∑ i, 1 / ‖z i - y‖ ≤ c
      refine (sum_le_sum (g := fun _ => 1 / (8 / c)) fun i _ => one_div_le_one_div_of_le c8 ?_).trans (by simp; /-> ⊢ 8 * (c / 8) ≤ c -/ linarith)
      --> i : Fin 8;  x✝ : i ∈ univ  ⊢ 8 / c ≤ ‖z i - y‖
      linarith [out y hy, (hV _ (mχ p)).2.2 z hz i, norm_sub_norm_le y (z i), norm_sub_rev y (z i)]
    --> x : Config 9;  hx : (fun x => ∑ p, f p x) x ≠ 0
    · obtain ⟨p, -, h⟩ := exists_ne_zero_of_sum_ne_zero hx
      --> p : Fin 9;  h : f p x ≠ 0
      exact ⟨p, su' _ (left_ne_zero_of_mul h), sf p x h⟩
  choose Ψ tΨ aΨ nΨ eΨ sΨ using key
  --> Ψ : ℕ → Config 9 → ℝ;  tΨ : ∀ (a : ℕ), Test (Ψ a);  aΨ : ∀ (a : ℕ), states.Allowed (Ψ a)
  --> nΨ : ∀ (a : ℕ), Ψ a ≠ 0;  eΨ : ∀ (a : ℕ), qE (E + 2 * c) (Ψ a) (Ψ a) ≤ 0
  --> sΨ : ∀ (a : ℕ) (x : Config 9), Ψ a x ≠ 0 → ∃ p, |‖x p‖ - (R + 8 / c + L + 2 * L * ↑a)| < L ∧ ∀ (i : Fin 9), i ≠ p → ‖x i‖ ≤ R
  have reg : Regular states := ⟨(regular_molecule 9 5 nuclei).weight,
    ⟨isSubspace_states, Ψ 0, tΨ 0, aΨ 0, sq_pos_of_test (tΨ 0) (nΨ 0)⟩,
    (regular_molecule 9 5 nuclei).bounded.imp fun E h ψ a b => h ψ a b.1⟩
  obtain ⟨m, -, hm⟩ := (range 100).exists_min_image (fun a => ∫ x, Ψ a x ^ 2) ⟨0, by simp⟩
  --> m : ℕ;  hm : ∀ x' ∈ range 100, ∫ (x : Config 9), Ψ m x ^ 2 ≤ ∫ (x : Config 9), Ψ x' x ^ 2
  refine (reg.level_lt (u := Ψ) (fun i _ => (tΨ i).admits (aΨ i)) (mul_pos hc (sq_pos_of_test (tΨ m) (nΨ m))) fun x => ?_).1
  --> x : ℕ → ℝ
  refine sum_nonneg fun i hi => sum_nonneg fun j _ => ?_
  --> i : ℕ;  hi : i ∈ range (99 + 1);  j : ℕ;  x✝ : j ∈ range (99 + 1)
  --> ⊢ 0 ≤ x i * (fun i j => ((E + 3 * c) * ∫ (x : Config 9), Ψ i x * Ψ j x) - form states (Ψ i) (Ψ j) - if i = j then c * ∫ (x : Config 9), Ψ m x ^ 2 else 0) i j * x j
  have e : (E + 3 * c) * (∫ x, Ψ i x * Ψ j x) - form states (Ψ i) (Ψ j) = -qE (E + 3 * c) (Ψ i) (Ψ j) := (neg_sub _ _).symm
  simp only [e]
  --> ⊢ 0 ≤ x i * (-qE (E + 3 * c) (Ψ i) (Ψ j) - if i = j then c * ∫ (x : Config 9), Ψ m x ^ 2 else 0) * x j
  by_cases h : i = j
  --> h : i = j
  · subst h
    --> e : ((E + 3 * c) * ∫ (x : Config 9), Ψ i x * Ψ i x) - form states (Ψ i) (Ψ i) = -qE (E + 3 * c) (Ψ i) (Ψ i)
    --> ⊢ 0 ≤ x i * (-qE (E + 3 * c) (Ψ i) (Ψ i) - if i = i then c * ∫ (x : Config 9), Ψ m x ^ 2 else 0) * x i
    have := eΨ i
    --> this : qE (E + 2 * c) (Ψ i) (Ψ i) ≤ 0
    rw [if_pos rfl, mul_right_comm]
    --> ⊢ 0 ≤ x i * x i * (-qE (E + 3 * c) (Ψ i) (Ψ i) - c * ∫ (x : Config 9), Ψ m x ^ 2)
    refine mul_nonneg (mul_self_nonneg _) ?_
    --> ⊢ 0 ≤ -qE (E + 3 * c) (Ψ i) (Ψ i) - c * ∫ (x : Config 9), Ψ m x ^ 2
    rw [qE_self 0] at this ⊢
    --> this : (molecule 9 0 nuclei).energy (Ψ i) - (E + 2 * c) * ∫ (x : Config 9), Ψ i x ^ 2 ≤ 0
    --> ⊢ 0 ≤ -((molecule 9 0 nuclei).energy (Ψ i) - (E + 3 * c) * ∫ (x : Config 9), Ψ i x ^ 2) - c * ∫ (x : Config 9), Ψ m x ^ 2
    nlinarith [hm i hi]
  --> h : ¬i = j
  rw [if_neg h, qE_disjoint (tΨ j) (fun x => ?_) (tΨ i).smooth.continuous]; /-> ⊢ 0 ≤ x i * (-0 - 0) * x j -/ simp
  --> x : Config 9  ⊢ Ψ i x * Ψ j x = 0
  by_contra z
  --> z : ¬Ψ i x * Ψ j x = 0  ⊢ False
  obtain ⟨p, a, -⟩ := sΨ i x (left_ne_zero_of_mul z)
  --> p : Fin 9;  a : |‖x p‖ - (R + 8 / c + L + 2 * L * ↑i)| < L
  obtain ⟨q, b, b'⟩ := sΨ j x (right_ne_zero_of_mul z)
  --> q : Fin 9;  b : |‖x q‖ - (R + 8 / c + L + 2 * L * ↑j)| < L;  b' : ∀ (i : Fin 9), i ≠ q → ‖x i‖ ≤ R
  rw [abs_lt] at a b
  --> a : -L < ‖x p‖ - (R + 8 / c + L + 2 * L * ↑i) ∧ ‖x p‖ - (R + 8 / c + L + 2 * L * ↑i) < L
  --> b : -L < ‖x q‖ - (R + 8 / c + L + 2 * L * ↑j) ∧ ‖x q‖ - (R + 8 / c + L + 2 * L * ↑j) < L
  by_cases e : p = q
  --> e : p = q
  · subst e
    --> e : ((E + 3 * c) * ∫ (x : Config 9), Ψ i x * Ψ j x) - form states (Ψ i) (Ψ j) = -qE (E + 3 * c) (Ψ i) (Ψ j)
    --> b : -L < ‖x p‖ - (R + 8 / c + L + 2 * L * ↑j) ∧ ‖x p‖ - (R + 8 / c + L + 2 * L * ↑j) < L
    --> b' : ∀ (i : Fin 9), i ≠ p → ‖x i‖ ≤ R
    rcases Nat.lt_or_gt_of_ne h with h | h
    --> h : i < j
    · have : (i : ℝ) + 1 ≤ j := by exact_mod_cast h
      nlinarith
    --> h : i > j
    · have : (j : ℝ) + 1 ≤ i := by exact_mod_cast h
      nlinarith
  --> e : ¬p = q
  · linarith [b' p e, show 0 ≤ 2 * L * i by positivity]

theorem level_lt {E c Q : ℝ} (hE : (molecule 8 4 nuclei).groundEnergy < E) (hc : 0 < c) (hQ : E < Q)
    (quintet : AtLeast (molecule 8 6 nuclei) Q) : states.level 99 < E + 3 * c := by
  obtain ⟨ψ, tψ, pψ, eψ⟩ : ∃ ψ : Config 8 → ℝ, Test ψ ∧ Pauli 4 ψ ∧ qE E ψ ψ < 0 := by
    by_contra! h
    --> h : ∀ (ψ : Config 8 → ℝ), Test ψ → Pauli 4 ψ → 0 ≤ qE E ψ ψ  ⊢ False
    exact hE.not_ge ((regular_molecule 8 4 nuclei).le_groundEnergy_iff.2 fun ψ a b =>
      sub_nonneg.1 (qE_self 4 E ψ ▸ h ψ a b))
  refine level_of hc tψ pψ eψ fun f _ t a p => ?_
  --> f : Config 8 → ℝ;  x✝ : f ∈ Submodule.span ℝ (Set.range fun σ x => ψ (x ∘ ⇑σ));  t : Test f
  --> a : qE E f f ≤ 0;  p : Pauli 6 f  ⊢ f = 0
  by_contra ne
  --> ne : ¬f = 0  ⊢ False
  rw [qE_self 6] at a
  --> a : (molecule 8 6 nuclei).energy f - E * ∫ (x : Config 8), f x ^ 2 ≤ 0
  nlinarith [quintet f t p, sq_pos_of_test t ne]

theorem quantity_nonneg {Q : ℝ} (hQ : (molecule 8 4 nuclei).groundEnergy < Q)
    (quintet : AtLeast (molecule 8 6 nuclei) Q) : 0 ≤ quantity := by
  refine sub_nonneg.2 (le_of_forall_gt fun E hE => ?_)
  --> E : ℝ;  hE : (molecule 8 4 nuclei).groundEnergy < E  ⊢ states.level 99 < E
  obtain ⟨E', a, b⟩ := exists_between (lt_min hE hQ)
  --> E' : ℝ;  a : (molecule 8 4 nuclei).groundEnergy < E';  b : E' < min E Q
  rw [lt_min_iff] at b
  --> b : E' < E ∧ E' < Q
  linarith [level_lt (c := (E - E') / 3) a (by linarith) b.2 quintet]

end Ry
end
end

-- Module Singlet
section
/-! The part of a trial state with spin at most 1, measured by its overlap with a closed shell. -/
noncomputable section
namespace Ry.Sing
open QM Finset

abbrev W8 := Config 8 → ℝ
abbrev P8 := Equiv.Perm (Fin 8)

def act (c : P8 → ℝ) : W8 →ₗ[ℝ] W8 := ∑ σ, c σ • LinearMap.funLeft ℝ ℝ fun x : Config 8 => x ∘ σ

theorem act_eq (c f) : act c f = ∑ σ : P8, c σ • fun x : Config 8 => f (x ∘ σ) := by
  rw [act, LinearMap.sum_apply]; /-> ⊢ ∑ d, (c d • LinearMap.funLeft ℝ ℝ fun x => x ∘ ⇑d) f = ∑ σ, c σ • fun x => f (x ∘ ⇑σ) -/ rfl

theorem act_apply (c f x) : act c f x = ∑ σ : P8, c σ * f (x ∘ σ) := by rw [act_eq, Finset.sum_apply]; /-> ⊢ ∑ c_1, (c c_1 • fun x => f (x ∘ ⇑c_1)) x = ∑ σ, c σ * f (x ∘ ⇑σ) -/ rfl

theorem test_act (c) {f} (h : Test f) : Test (act c f) := act_eq c f ▸ (isForm_qE 0).1.sum (fun σ _ => test_perm h σ) c

def cA (σ : P8) : ℝ := FockSpace.parity σ * if FockSpace.labels 4 ∘ σ = FockSpace.labels 4 then 1 else 0
def cR (l : Fin 8 → ℕ) (σ : P8) : ℝ := if l ∘ σ = l then 1 else 0

theorem fix_inv {α : Type} (l : Fin 8 → α) (σ : P8) : l ∘ ⇑σ⁻¹ = l ↔ l ∘ σ = l := by
  rw [Equiv.Perm.inv_def, Equiv.comp_symm_eq, eq_comm]

theorem cA_inv (σ) : cA σ⁻¹ = cA σ := by simp only [cA, fix_inv, FockSpace.parity, Equiv.Perm.sign_inv]
theorem cR_inv (l σ) : cR l σ⁻¹ = cR l σ := by simp only [cR, fix_inv]

theorem actA (f) : act cA f = fun x => FockSpace.alt (FockSpace.withSpin 4 f) (std 4 x) :=
  funext fun x => by rw [act_apply, FockSpace.alt]; /-> ⊢ ∑ σ, cA σ * f (x ∘ ⇑σ) = ∑ σ, FockSpace.parity σ * FockSpace.withSpin 4 f (std 4 x ∘ ⇑σ) -/ exact sum_congr rfl fun σ _ => mul_assoc _ _ _

def Sym (l : Fin 8 → ℕ) (f : W8) : Prop := ∀ σ : P8, l ∘ σ = l → ∀ x, f (x ∘ σ) = f x

theorem sym_act (l f) : Sym l (act (cR l) f) := fun σ h x => by
  --> ⊢ (act (cR l)) f (x ∘ ⇑σ) = (act (cR l)) f x
  rw [act_apply, act_apply]
  --> ⊢ ∑ σ_1, cR l σ_1 * f ((x ∘ ⇑σ) ∘ ⇑σ_1) = ∑ σ, cR l σ * f (x ∘ ⇑σ)
  refine Fintype.sum_equiv (Equiv.mulLeft σ) _ _ fun τ => ?_
  --> τ : P8  ⊢ cR l τ * f ((x ∘ ⇑σ) ∘ ⇑τ) = cR l ((Equiv.mulLeft σ) τ) * f (x ∘ ⇑((Equiv.mulLeft σ) τ))
  simp only [cR, Equiv.coe_mulLeft, Equiv.Perm.coe_mul, ← Function.comp_assoc, h]

theorem act_sym {l f} (h : Sym l f) : act (cR l) f = (∑ σ, cR l σ) • f := funext fun x => by
  --> ⊢ (act (cR l)) f x = ((∑ σ, cR l σ) • f) x
  rw [act_apply, Pi.smul_apply, smul_eq_mul, sum_mul]
  --> ⊢ ∑ σ, cR l σ * f (x ∘ ⇑σ) = ∑ i, cR l i * f x
  exact sum_congr rfl fun σ _ => by unfold cR; split_ifs with c; rw [h σ c]; /-> σ : P8;  x✝ : σ ∈ univ;  c : ¬l ∘ ⇑σ = l  ⊢ 0 * f (x ∘ ⇑σ) = 0 * f x -/ rw [zero_mul, zero_mul]

theorem qE_act {c : P8 → ℝ} (hc : ∀ σ, c σ⁻¹ = c σ) (E) {f g} (hf : Test f) (hg : Test g) : qE E f (act c g) = qE E g (act c f) := by
  have q := isForm_qE (N := 8) E
  --> q : IsForm Test (qE E)
  rw [act_eq, act_eq, (q.linear _ hf).map_sum q.1 fun σ _ => test_perm hg σ, (q.linear _ hg).map_sum q.1 fun σ _ => test_perm hf σ]
  --> ⊢ (∑ a, c a * qE E f fun x => g (x ∘ ⇑a)) = ∑ a, c a * qE E g fun x => f (x ∘ ⇑a)
  refine Fintype.sum_equiv (Equiv.inv P8) _ _ fun σ => ?_
  --> σ : P8
  --> ⊢ (c σ * qE E f fun x => g (x ∘ ⇑σ)) = c ((Equiv.inv P8) σ) * qE E g fun x => f (x ∘ ⇑((Equiv.inv P8) σ))
  rw [Equiv.inv_apply, hc, q.symm _ _ hf (test_perm hg σ), ← qE_perm E g _ σ]
  --> ⊢ c σ * qE E (fun x => g (x ∘ ⇑σ)) f = c σ * qE E (fun x => g (x ∘ ⇑σ)) fun x => f ((x ∘ ⇑σ) ∘ ⇑σ⁻¹)
  simp only [Function.comp_assoc, Equiv.Perm.inv_def, Equiv.self_comp_symm, Function.comp_id]

theorem ip_act {c : P8 → ℝ} (hc : ∀ σ, c σ⁻¹ = c σ) {f g} (hf : Test f) (hg : Test g) : ∫ x, f x * act c g x = ∫ x, g x * act c f x := by
  have a := qE_act hc 0 hf hg; have b := qE_act hc 1 hf hg
  --> a : qE 0 f ((act c) g) = qE 0 g ((act c) f);  b : qE 1 f ((act c) g) = qE 1 g ((act c) f)
  unfold qE at a b; /-> a : form (molecule 8 0 nuclei) f ((act c) g) - 0 * ∫ (x : Config 8), f x * (act c) g x = form (molecule 8 0 nuclei) g ((act c) f) - 0 * ∫ (x : Config 8), g x * (act c) f x;  b : form (molecule 8 0 nuclei) f ((act c) g) - 1 * ∫ (x : Config 8), f x * (act c) g x = form (molecule 8 0 nuclei) g ((act c) f) - 1 * ∫ (x : Config 8), g x * (act c) f x -/ linarith

def Good : Submodule ℝ W8 where
  carrier := {f | Test f ∧ ∀ (σ : P8) (F : W8), Test F → Pauli 6 F → ∫ x : Config 8, f (x ∘ σ) * F x = 0}
  zero_mem' := ⟨(isForm_qE 0).zero, by simp⟩
  add_mem' := fun {f g} a b => ⟨⟨a.1.1.add b.1.1, a.1.2.add b.1.2⟩, fun σ F t p => by
    --> ⊢ ∫ (x : Config 8), (f + g) (x ∘ ⇑σ) * F x = 0
    simp only [Pi.add_apply, add_mul]
    --> ⊢ ∫ (x : Config 8), f (x ∘ ⇑σ) * F x + g (x ∘ ⇑σ) * F x = 0
    rw [integral_add ((test_perm a.1 σ).rapid.mul_slow t.slow).integrable ((test_perm b.1 σ).rapid.mul_slow t.slow).integrable, a.2 σ F t p, b.2 σ F t p, add_zero]⟩
  smul_mem' := fun c f a => ⟨by simpa using (isForm_qE 0).closed c f 0 a.1 (isForm_qE 0).zero, fun σ F t p => by
    --> ⊢ ∫ (x : Config 8), (c • f) (x ∘ ⇑σ) * F x = 0
    simp only [Pi.smul_apply, smul_eq_mul, mul_assoc, integral_const_mul, a.2 σ F t p, mul_zero]⟩

theorem good_perm {f} (h : f ∈ Good) (τ : P8) : (fun x : Config 8 => f (x ∘ τ)) ∈ Good := ⟨test_perm h.1 τ, fun σ => h.2 (σ * τ)⟩

theorem good_sym {l f} (hl : ∀ i, l i < 4) (t : Test f) (h : Sym l f) : f ∈ Good := by
  refine ⟨t, fun σ F _ p => ?_⟩
  --> σ : P8;  F : W8;  x✝ : Test F;  p : Pauli 6 F  ⊢ ∫ (x : Config 8), f (x ∘ ⇑σ) * F x = 0
  obtain ⟨i, hi, j, hj, ne, e⟩ := exists_ne_map_eq_of_card_lt_of_maps_to (s := ({i | i.val < 6} : Finset (Fin 8))) (t := range 4)
    (f := fun i => l (σ.symm i)) (by decide) fun i _ => mem_range.2 (hl _)
  --> i : Fin 8;  hi : i ∈ {i | ↑i < 6};  j : Fin 8;  hj : j ∈ {i | ↑i < 6};  ne : i ≠ j
  --> e : l ((Equiv.symm σ) i) = l ((Equiv.symm σ) j)
  have r := integral_relabel (Equiv.swap i j) fun x : Config 8 => f (x ∘ σ) * F x
  --> r : ∫ (x : Config 8), f ((x ∘ ⇑(Equiv.swap i j)) ∘ ⇑σ) * F (x ∘ ⇑(Equiv.swap i j)) = ∫ (x : Config 8), f (x ∘ ⇑σ) * F x
  have a (x : Config 8) : f ((x ∘ Equiv.swap i j) ∘ σ) = f (x ∘ σ) := by
    rw [← h (Equiv.swap (σ.symm i) (σ.symm j)) (funext (Equiv.apply_swap_eq_self e)) (x ∘ σ)]
    --> ⊢ f ((x ∘ ⇑(Equiv.swap i j)) ∘ ⇑σ) = f ((x ∘ ⇑σ) ∘ ⇑(Equiv.swap ((Equiv.symm σ) i) ((Equiv.symm σ) j)))
    congr 1; ext1 k; /-> k : Fin 8  ⊢ ((x ∘ ⇑(Equiv.swap i j)) ∘ ⇑σ) k = ((x ∘ ⇑σ) ∘ ⇑(Equiv.swap ((Equiv.symm σ) i) ((Equiv.symm σ) j))) k -/ simp [← σ.injective.swap_apply]
  simp only [a, p i j ne (iff_of_true (mem_filter.1 hi).2 (mem_filter.1 hj).2), mul_neg, integral_neg] at r
  --> r : -∫ (a : Config 8), f (a ∘ ⇑σ) * F a = ∫ (x : Config 8), f (x ∘ ⇑σ) * F x
  linarith

theorem level_of_overlap {l g} (hl : ∀ i, l i < 4) (rg : Rapid g) (sg : Sym l g) {Φ ψ : W8} (tΦ : Trial Φ) (one : ∫ x, Φ x ^ 2 = 1)
    (orth : ∀ k, Test k → Pauli 4 k → ∫ x, g x * k x = 0 → ∫ x, Φ x * k x = 0) (tψ : Test ψ) (pψ : Pauli 4 ψ) {E d c : ℝ}
    (low : AtLeast (molecule 8 4 nuclei) E) (hd : 0 ≤ d) (hc : 0 < c) (h : qE E ψ ψ < d * (∫ x, Φ x * ψ x) ^ 2) : states.level 99 < E + d + 3 * c := by
  let S := Submodule.span ℝ (Set.range fun σ : P8 => fun x : Config 8 => ψ (x ∘ σ))
  have : FiniteDimensional ℝ S := FiniteDimensional.span_of_finite ℝ (Set.finite_range _)
  have ex (f) (h : f ∈ S) : ∃ c, act c ψ = f := by simpa only [act_eq] using (Submodule.mem_span_range_iff_exists_fun ℝ).1 h
  have tS (f) (h : f ∈ S) : Test f := by obtain ⟨c, rfl⟩ := ex f h; /-> hc : 0 < c✝;  c : P8 → ℝ;  h : (act c) ψ ∈ S  ⊢ Test ((act c) ψ) -/ exact test_act c tψ
  have aS (c f) (h : f ∈ S) : act c f ∈ S := by
    obtain ⟨d, rfl⟩ := ex f h
    --> hd : 0 ≤ d✝;  h✝ : qE E ψ ψ < d✝ * (∫ (x : Config 8), Φ x * ψ x) ^ 2;  d : P8 → ℝ;  h : (act d) ψ ∈ S
    --> ⊢ (act c) ((act d) ψ) ∈ S
    rw [act_eq d, map_sum]
    --> ⊢ ∑ x, (act c) (d x • fun x_1 => ψ (x_1 ∘ ⇑x)) ∈ S
    refine S.sum_mem fun τ _ => ?_
    --> τ : P8;  x✝ : τ ∈ univ  ⊢ (act c) (d τ • fun x => ψ (x ∘ ⇑τ)) ∈ S
    rw [map_smul, act_eq]
    --> ⊢ (d τ • ∑ σ, c σ • fun x => ψ ((x ∘ ⇑σ) ∘ ⇑τ)) ∈ S
    exact S.smul_mem _ (S.sum_mem fun σ _ => S.smul_mem _ (Submodule.subset_span ⟨σ * τ, rfl⟩))
  have mψ : ψ ∈ S := Submodule.subset_span ⟨1, rfl⟩
  clear_value S
  let U := S.map (act cA ∘ₗ act (cR l))
  have US (f : U) : f.1 ∈ S := by obtain ⟨χ, h, e⟩ := f.2; /-> χ : W8;  h : χ ∈ ↑S;  e : (act cA ∘ₗ act (cR l)) χ = ↑f -/ exact e ▸ aS _ _ (aS _ _ h)
  have int {f g : W8} (a : f ∈ S) (b : g ∈ S) : Integrable fun x => f x * g x := ((tS f a).rapid.mul_slow (tS g b).slow).integrable
  let B : S →ₗ[ℝ] U →ₗ[ℝ] ℝ := .mk₂ ℝ (fun f g => ∫ x, f.1 x * g.1 x)
    (fun f f' g => by simp only [Submodule.coe_add, Pi.add_apply, add_mul, integral_add (int f.2 (US g)) (int f'.2 (US g))])
    (fun c f g => by simp only [Submodule.coe_smul, Pi.smul_apply, smul_eq_mul, mul_assoc, integral_const_mul])
    (fun f g g' => by simp only [Submodule.coe_add, Pi.add_apply, mul_add, integral_add (int f.2 (US g)) (int f.2 (US g'))])
    (fun c f g => by simp only [Submodule.coe_smul, Pi.smul_apply, smul_eq_mul, mul_left_comm _ c, integral_const_mul])
  obtain ⟨u, hu⟩ := (LinearMap.injective_iff_surjective_of_finrank_eq_finrank (f := B ∘ₗ Submodule.inclusion fun f h => US ⟨f, h⟩)
    Subspace.dual_finrank_eq.symm).1 ((injective_iff_map_eq_zero _).2 fun f z => Subtype.ext (by
      --> f : ↥U;  z : (B ∘ₗ Submodule.inclusion ⋯) f = 0  ⊢ ↑f = ↑0
      by_contra ne
      --> ne : ¬↑f = ↑0  ⊢ False
      have : ∫ x, f.1 x * f.1 x = 0 := LinearMap.congr_fun z f
      exact (sq_pos_of_test (tS _ (US f)) ne).ne' (by simpa only [sq] using this))) (B ⟨ψ, mψ⟩)
  --> u : ↥U;  hu : (B ∘ₗ Submodule.inclusion ⋯) u = B ⟨ψ, mψ⟩
  have mu := US u
  --> mu : ↑u ∈ S
  have perp (f : U) : ∫ x, u.1 x * f.1 x = ∫ x, ψ x * f.1 x := LinearMap.congr_fun hu f
  obtain ⟨χ, mχ, eu⟩ : ∃ χ ∈ S, act cA (act (cR l) χ) = u.1 := u.2
  generalize u.1 = v at mu perp eu
  --> v : Config 8 → ℝ;  mu : v ∈ S
  --> perp : ∀ (f : ↥U), ∫ (x : Config 8), v x * ↑f x = ∫ (x : Config 8), ψ x * ↑f x
  --> eu : (act cA) ((act (cR l)) χ) = v
  obtain ⟨k, ek⟩ : ∃ k, k = (-1 : ℝ) • v + ψ := ⟨_, rfl⟩
  have mk : k ∈ S := ek ▸ S.add_mem (S.smul_mem _ mu) mψ
  have tk := tS k mk; have tv := tS v mu; have tχ := tS χ mχ
  --> tk : Test k;  tv : Test v;  tχ : Test χ
  have pv : Pauli 4 v := by rw [← eu, actA]; /-> ⊢ Pauli 4 fun x => FockSpace.alt (FockSpace.withSpin 4 ((act (cR l)) χ)) (std 4 x) -/ exact pauli_std (FockSpace.anti_alt _) 4
  have pk : Pauli 4 k := ek ▸ (isSubspace_pauli 4).closed _ _ _ pv pψ
  have Ak : act cA k = FockSpace.symmetries 8 4 • k := (actA k).trans (funext (alt_std pk))
  have eψ : ψ = (1 : ℝ) • v + k := by rw [ek]; /-> ⊢ ψ = 1 • v + (-1 • v + ψ) -/ module
  have Rk : act (cR l) k = 0 := by
    have z : ∫ x, v x * act cA (act (cR l) k) x = ∫ x, ψ x * act cA (act (cR l) k) x := perp ⟨_, k, mk, rfl⟩
    conv_rhs at z => rw [eψ]
    --> z : … = ∫ (x : Config 8), (1 • v + k) x * (act cA) ((act (cR l)) k) x
    simp only [one_smul, Pi.add_apply, add_mul] at z
    --> z : … = ∫ (x : Config 8), v x * (act cA) ((act (cR l)) k) x + k x * (act cA) ((act (cR l)) k) x
    rw [integral_add (int mu (aS _ _ (aS _ _ mk))) (int mk (aS _ _ (aS _ _ mk))), left_eq_add, ip_act cA_inv tk (test_act _ tk), Ak] at z
    --> z : ∫ (x : Config 8), (act (cR l)) k x * (FockSpace.symmetries 8 4 • k) x = 0
    simp only [Pi.smul_apply, smul_eq_mul, mul_left_comm _ (FockSpace.symmetries 8 4), integral_const_mul] at z
    --> z : FockSpace.symmetries 8 4 * ∫ (a : Config 8), (act (cR l)) k a * k a = 0
    simp only [mul_comm (act (cR l) k _) (k _)] at z
    --> z : FockSpace.symmetries 8 4 * ∫ (a : Config 8), k a * (act (cR l)) k a = 0
    by_contra ne
    --> ne : ¬(act (cR l)) k = 0  ⊢ False
    refine (sq_pos_of_test (test_act _ tk) ne).ne' ?_
    --> ⊢ ∫ (x : Config 8), (act (cR l)) k x ^ 2 = 0
    simp only [sq]
    --> ⊢ ∫ (x : Config 8), (act (cR l)) k x * (act (cR l)) k x = 0
    rw [ip_act (cR_inv l) (test_act _ tk) tk, act_sym (sym_act l k)]
    --> ⊢ ∫ (x : Config 8), k x * ((∑ σ, cR l σ) • (act (cR l)) k) x = 0
    generalize ∑ σ, cR l σ = t
    --> t : ℝ  ⊢ ∫ (x : Config 8), k x * (t • (act (cR l)) k) x = 0
    simp only [Pi.smul_apply, smul_eq_mul, mul_left_comm _ t, integral_const_mul]
    --> ⊢ t * ∫ (a : Config 8), k a * (act (cR l)) k a = 0
    exact mul_eq_zero_of_right _ ((mul_eq_zero.1 z).resolve_left FockSpace.symmetries_pos.ne')
  have q := isForm_qE (N := 8) E
  --> q : IsForm Test (qE E)
  have cross : qE E k v = 0 := by
    rw [← eu, qE_act cA_inv E tk (test_act _ tχ), q.symm _ _ (test_act _ tχ) (test_act _ tk), qE_act (cR_inv l) E (test_act _ tk) tχ, Ak, map_smul, Rk, smul_zero]
    --> ⊢ qE E χ 0 = 0
    exact qE_disjoint q.zero (by simp) tχ.smooth.continuous E
  have gk : ∫ x, g x * k x = 0 := by
    have e : ∫ x, g x * act (cR l) k x = (∑ σ, cR l σ) * ∫ x, g x * k x := by
      simp only [act_apply, mul_sum, mul_left_comm (g _)]
      --> ⊢ ∫ (x : Config 8), ∑ x_1, cR l x_1 * (g x * k (x ∘ ⇑x_1)) = (∑ σ, cR l σ) * ∫ (x : Config 8), g x * k x
      rw [integral_finsetSum _ fun σ _ => (rg.mul_slow (test_perm tk σ).slow).integrable.const_mul _, sum_mul]
      --> ⊢ ∑ i, ∫ (a : Config 8), cR l i * (g a * k (a ∘ ⇑i)) = ∑ i, cR l i * ∫ (x : Config 8), g x * k x
      refine sum_congr rfl fun σ _ => ?_
      --> σ : Equiv.Perm (Fin 8);  x✝ : σ ∈ univ
      --> ⊢ ∫ (a : Config 8), cR l σ * (g a * k (a ∘ ⇑σ)) = cR l σ * ∫ (x : Config 8), g x * k x
      rw [integral_const_mul, cR]; split_ifs with c
      --> hc : 0 < c✝;  c : l ∘ ⇑σ = l
      --> ⊢ 1 * ∫ (a : Config 8), g a * k (a ∘ ⇑σ) = 1 * ∫ (x : Config 8), g x * k x
      · rw [← integral_relabel σ fun x => g x * k x]; /-> ⊢ 1 * ∫ (a : Config 8), g a * k (a ∘ ⇑σ) = 1 * ∫ (x : Config 8), g (x ∘ ⇑σ) * k (x ∘ ⇑σ) -/ simp only [sg σ c]
      --> hc : 0 < c✝;  c : ¬l ∘ ⇑σ = l
      --> ⊢ 0 * ∫ (a : Config 8), g a * k (a ∘ ⇑σ) = 0 * ∫ (x : Config 8), g x * k x
      · rw [zero_mul, zero_mul]
    have pos : 0 < ∑ σ, cR l σ := sum_pos' (fun σ _ => by unfold cR; positivity) ⟨1, mem_univ _, by simp [cR]⟩
    rw [Rk] at e
    --> e : ∫ (x : Config 8), g x * 0 x = (∑ σ, cR l σ) * ∫ (x : Config 8), g x * k x
    exact (mul_eq_zero.1 (e.symm.trans (by simp))).resolve_left pos.ne'
  have ov : ∫ x, Φ x * ψ x = ∫ x, Φ x * v x := by
    rw [eψ]; simp only [one_smul, Pi.add_apply, mul_add]
    --> ⊢ ∫ (x : Config 8), Φ x * v x + Φ x * k x = ∫ (x : Config 8), Φ x * v x
    rw [integral_add (tΦ.rapid.mul_slow tv.slow).integrable (tΦ.rapid.mul_slow tk.slow).integrable, orth k tk pk gk, add_zero]
  have en : qE E ψ ψ = qE E v v + qE E k k := by
    conv_lhs => arg 3; rw [eψ]
    --> ⊢ qE E ψ (1 • v + k) = qE E v v + qE E k k
    rw [q.linear _ tψ _ _ _ tv tk, q.symm _ _ tψ tv, q.symm _ _ tψ tk, eψ, q.linear _ tv _ _ _ tv tk, q.linear _ tk _ _ _ tv tk, q.symm v k tv tk, cross]; /-> ⊢ 1 * (1 * qE E v v + 0) + (1 * 0 + qE E k k) = qE E v v + qE E k k -/ ring
  have cs := mul_le_mul_of_nonneg_left (cauchy_schwarz (μ := volume) tΦ.memLp tv.trial.memLp) hd
  --> cs : d * (∫ (x : Config 8), Φ x * v x) ^ 2 ≤ d * ((∫ (x : Config 8), Φ x ^ 2) * ∫ (x : Config 8), v x ^ 2)
  refine level_of hc tv pv ?_ fun f m t _ p => ?_
  --> ⊢ qE (E + d) v v < 0
  · rw [en, ov] at h
    --> h : qE E v v + qE E k k < d * (∫ (x : Config 8), Φ x * v x) ^ 2
    simp only [qE_self 4, one] at h cs ⊢
    --> h : ((molecule 8 4 nuclei).energy v - E * ∫ (x : Config 8), v x ^ 2) + ((molecule 8 4 nuclei).energy k - E * ∫ (x : Config 8), k x ^ 2) < …
    --> cs : d * (∫ (x : Config 8), Φ x * v x) ^ 2 ≤ d * (1 * ∫ (x : Config 8), v x ^ 2)
    --> ⊢ (molecule 8 4 nuclei).energy v - (E + d) * ∫ (x : Config 8), v x ^ 2 < 0
    linarith [low k tk pk]
  --> f : Config 8 → ℝ;  m : f ∈ Submodule.span ℝ (Set.range fun σ x => v (x ∘ ⇑σ));  t : Test f
  --> x✝ : qE (E + d) f f ≤ 0;  p : Pauli 6 f  ⊢ f = 0
  have gv : v ∈ Good := by
    rw [← eu, act_eq cA]
    --> ⊢ (∑ σ, cA σ • fun x => (act (cR l)) χ (x ∘ ⇑σ)) ∈ Good
    exact Good.sum_mem fun σ _ => Good.smul_mem _ (good_perm (good_sym hl (test_act _ tχ) (sym_act l χ)) σ)
  have gf : f ∈ Good := Submodule.span_le.2 (Set.range_subset_iff.2 (good_perm gv)) m
  by_contra ne
  --> ne : ¬f = 0  ⊢ False
  exact (sq_pos_of_test t ne).ne' (by simpa [sq] using gf.2 1 f t p)

theorem slater_orth {φ : Fin 8 → Space → ℝ} (hφ : ∀ i, Trial (φ i)) {k : W8} (tk : Test k) (pk : Pauli 4 k) (h : ∫ x : Config 8, (∏ i, φ i (x i)) * k x = 0) :
    ∫ x, slater 4 φ x * k x = 0 := by
  have r : Rapid fun x : Config 8 => ∏ i, φ i (x i) := (Trial.prod hφ).rapid
  simp only [slater, div_mul_eq_mul_div, integral_div, Matrix.det_apply', Matrix.of_apply, prod_mul_distrib, sum_mul, ← mul_assoc]
  --> ⊢ (∫ (a : Config 8), ∑ i, ((↑↑(Equiv.Perm.sign i) * ∏ x, sameSpin 4 (i x) x) * ∏ x, φ x (a (i x))) * k a) / √(Slater.count 8 4) = 0
  simp only [mul_assoc _ _ (k _)]
  --> ⊢ (∫ (a : Config 8), ∑ x, (↑↑(Equiv.Perm.sign x) * ∏ x_1, sameSpin 4 (x x_1) x_1) * ((∏ x_1, φ x_1 (a (x x_1))) * k a)) / √(Slater.count 8 4) = 0
  have int (σ : P8) : Integrable fun x : Config 8 => (∏ i, φ i (x (σ i))) * k x := ((r.comp (.perm σ)).mul_slow tk.slow).integrable
  rw [integral_finsetSum _ fun σ _ => (int σ).const_mul _, sum_eq_zero fun σ _ => ?_, zero_div]
  --> σ : P8;  x✝ : σ ∈ univ
  --> ⊢ ∫ (a : Config 8), (↑↑(Equiv.Perm.sign σ) * ∏ x, sameSpin 4 (σ x) x) * ((∏ i, φ i (a (σ i))) * k a) = 0
  rw [integral_const_mul]
  --> ⊢ (↑↑(Equiv.Perm.sign σ) * ∏ x, sameSpin 4 (σ x) x) * ∫ (a : Config 8), (∏ i, φ i (a (σ i))) * k a = 0
  by_cases! c : ∀ i, spin 4 (σ i) = spin 4 i
  --> c : ∀ (i : Fin 8), spin 4 (σ i) = spin 4 i
  · rw [← integral_relabel σ] at h
    --> h : ∫ (x : Config 8), (∏ i, φ i ((x ∘ ⇑σ) i)) * k (x ∘ ⇑σ) = 0
    simp only [FockSpace.pauli_perm pk σ c, mul_left_comm _ (FockSpace.parity σ), integral_const_mul] at h
    --> h : FockSpace.parity σ * ∫ (a : Config 8), (∏ i, φ i ((a ∘ ⇑σ) i)) * k a = 0
    exact mul_eq_zero_of_right _ ((mul_eq_zero.1 h).resolve_left (left_ne_zero_of_mul_eq_one (FockSpace.parity_sq σ)))
  --> c : ∃ i, spin 4 (σ i) ≠ spin 4 i
  · obtain ⟨i, hi⟩ := c
    --> i : Fin 8;  hi : spin 4 (σ i) ≠ spin 4 i
    rw [prod_eq_zero (mem_univ i) (if_neg fun e => hi (by simp only [spin, e])), mul_zero, zero_mul]

end Ry.Sing
end
end

-- Module Fx
section
/-! Fixed-point arithmetic with error bounds, and integrals of sums of Gaussians. -/
noncomputable section
namespace Ry
open QM Finset Numerics

notation "FB" => 2305843009213693952

theorem sum_lt' {M : Type} [AddCommMonoid M] {n} {f g : ℕ → M} (h : ∀ p < n, f p = g p) : ∑ p ∈ range n, f p = ∑ p ∈ range n, g p :=
  sum_congr rfl fun p hp => h p (mem_range.1 hp)

/-- `r` stands for `x`, to within `d` units in the last place. -/
def Ap (r : ℕ) (x d : ℝ) : Prop := r ≤ 4611686018427387904 ∧ |(r : ℝ) - FB - FB * x| ≤ d

theorem Ap.mono {r x d e} (h : Ap r x d) (l : d ≤ e := by norm_num) : Ap r x e := ⟨h.1, h.2.trans l⟩

theorem Ap.eq {r x y d} (h : Ap r x d) (e : x = y) : Ap r y d := e ▸ h

theorem ap_zero {x d : ℝ} (h : x = 0) (hd : 0 ≤ d := by norm_num) : Ap FB x d := ⟨by norm_num, by simpa [h] using hd⟩

theorem search_spec (k lo : ℕ) (y : ℝ) : lo ≤ fx_search k lo (2 ^ k / 2) y ∧
    (lo < fx_search k lo (2 ^ k / 2) y → fx_search k lo (2 ^ k / 2) y ≤ y) ∧
    (fx_search k lo (2 ^ k / 2) y + 1 < lo + 2 ^ k → y < fx_search k lo (2 ^ k / 2) y + 1) := by
  induction k generalizing lo with
  --> ⊢ lo ≤ fx_search 0 lo (2 ^ 0 / 2) y ∧ (lo < fx_search 0 lo (2 ^ 0 / 2) y → ↑(fx_search 0 lo (2 ^ 0 / 2) y) ≤ y) ∧ (fx_search 0 lo (2 ^ 0 / 2) y + 1 < lo + 2 ^ 0 → y < ↑(fx_search 0 lo (2 ^ 0 / 2) y) + 1)
  | zero => rw [fx_search]; simp
  | succ k ih =>
    --> ih : ∀ (lo : ℕ), lo ≤ fx_search k lo (2 ^ k / 2) y ∧ (lo < fx_search k lo (2 ^ k / 2) y → ↑(fx_search k lo (2 ^ k / 2) y) ≤ y) ∧ (fx_search k lo (2 ^ k / 2) y + 1 < lo + 2 ^ k → y < ↑(fx_search k lo (2 ^ k / 2) y) + 1)
    --> ⊢ lo ≤ fx_search (k + 1) lo (2 ^ (k + 1) / 2) y ∧ (lo < fx_search (k + 1) lo (2 ^ (k + 1) / 2) y → ↑(fx_search (k + 1) lo (2 ^ (k + 1) / 2) y) ≤ y) ∧ (fx_search (k + 1) lo (2 ^ (k + 1) / 2) y + 1 < lo + 2 ^ (k + 1) → y < ↑(fx_search (k + 1) lo (2 ^ (k + 1) / 2) y) + 1)
    rw [fx_search, if_neg (by omega), show 2 ^ (k + 1) / 2 = 2 ^ k by omega, Nat.add_sub_cancel]
    split_ifs with h
    --> h : y < ↑(lo + 2 ^ k)
    --> ⊢ lo ≤ fx_search k lo (2 ^ k / 2) y ∧ (lo < fx_search k lo (2 ^ k / 2) y → ↑(fx_search k lo (2 ^ k / 2) y) ≤ y) ∧ (fx_search k lo (2 ^ k / 2) y + 1 < lo + 2 ^ (k + 1) → y < ↑(fx_search k lo (2 ^ k / 2) y) + 1)
    · obtain ⟨a, b, c⟩ := ih lo
      --> a : lo ≤ fx_search k lo (2 ^ k / 2) y
      --> b : lo < fx_search k lo (2 ^ k / 2) y → ↑(fx_search k lo (2 ^ k / 2) y) ≤ y
      --> c : fx_search k lo (2 ^ k / 2) y + 1 < lo + 2 ^ k → y < ↑(fx_search k lo (2 ^ k / 2) y) + 1
      generalize fx_search k lo (2 ^ k / 2) y = r at *
      --> r : ℕ;  a : lo ≤ r;  b : lo < r → ↑r ≤ y;  c : r + 1 < lo + 2 ^ k → y < ↑r + 1
      --> ⊢ lo ≤ r ∧ (lo < r → ↑r ≤ y) ∧ (r + 1 < lo + 2 ^ (k + 1) → y < ↑r + 1)
      refine ⟨a, b, fun _ => ?_⟩
      --> x✝ : r + 1 < lo + 2 ^ (k + 1)  ⊢ y < ↑r + 1
      by_cases l : r + 1 < lo + 2 ^ k
      --> l : r + 1 < lo + 2 ^ k
      · exact c l
      --> l : ¬r + 1 < lo + 2 ^ k
      · exact h.trans_le (by exact_mod_cast not_lt.1 l)
    --> h : ¬y < ↑(lo + 2 ^ k)
    --> ⊢ lo ≤ fx_search k (lo + 2 ^ k) (2 ^ k / 2) y ∧ (lo < fx_search k (lo + 2 ^ k) (2 ^ k / 2) y → ↑(fx_search k (lo + 2 ^ k) (2 ^ k / 2) y) ≤ y) ∧ (fx_search k (lo + 2 ^ k) (2 ^ k / 2) y + 1 < lo + 2 ^ (k + 1) → y < ↑(fx_search k (lo + 2 ^ k) (2 ^ k / 2) y) + 1)
    · obtain ⟨a, b, c⟩ := ih (lo + 2 ^ k)
      --> a : lo + 2 ^ k ≤ fx_search k (lo + 2 ^ k) (2 ^ k / 2) y
      --> b : lo + 2 ^ k < fx_search k (lo + 2 ^ k) (2 ^ k / 2) y → ↑(fx_search k (lo + 2 ^ k) (2 ^ k / 2) y) ≤ y
      --> c : fx_search k (lo + 2 ^ k) (2 ^ k / 2) y + 1 < lo + 2 ^ k + 2 ^ k → y < ↑(fx_search k (lo + 2 ^ k) (2 ^ k / 2) y) + 1
      generalize fx_search k (lo + 2 ^ k) (2 ^ k / 2) y = r at *
      --> r : ℕ;  a : lo + 2 ^ k ≤ r;  b : lo + 2 ^ k < r → ↑r ≤ y;  c : r + 1 < lo + 2 ^ k + 2 ^ k → y < ↑r + 1
      --> ⊢ lo ≤ r ∧ (lo < r → ↑r ≤ y) ∧ (r + 1 < lo + 2 ^ (k + 1) → y < ↑r + 1)
      refine ⟨(Nat.le_add_right _ _).trans a, fun _ => ?_, fun l => c (by omega)⟩
      --> x✝ : lo < r  ⊢ ↑r ≤ y
      rcases a.lt_or_eq with l | rfl
      --> l : lo + 2 ^ k < r
      · exact b l
      --> a : lo + 2 ^ k ≤ lo + 2 ^ k;  b : lo + 2 ^ k < lo + 2 ^ k → ↑(lo + 2 ^ k) ≤ y
      --> c : lo + 2 ^ k + 1 < lo + 2 ^ k + 2 ^ k → y < ↑(lo + 2 ^ k) + 1;  x✝ : lo < lo + 2 ^ k
      --> ⊢ ↑(lo + 2 ^ k) ≤ y
      · exact not_lt.1 h

theorem bad_spec {r : ℕ} (h : fx_bad r = 0) : 1 ≤ r ∧ r ≤ 4611686018427387902 := by
  by_contra c; rw [fx_bad, if_neg c] at h; /-> h : 1 = 0;  c : ¬(1 ≤ r ∧ r ≤ 4611686018427387902)  ⊢ False -/ exact one_ne_zero h

theorem mag_spec {c : ℕ} (hc : c ≤ 4611686018427387904) : (c < FB → c + fx_mag c = FB) ∧ (¬c < FB → FB + fx_mag c = c) := by
  have key (B D : ℕ) (h : D = 2 * B) (hc : c ≤ D) : (c < B → c + (B - min c (D - c)) = B) ∧ (¬c < B → B + (B - min c (D - c)) = c) := by omega
  rw [fx_mag]
  --> ⊢ (c < 2305843009213693952 → c + (2305843009213693952 - min c (4611686018427387904 - c)) = 2305843009213693952) ∧ (¬c < 2305843009213693952 → 2305843009213693952 + (2305843009213693952 - min c (4611686018427387904 - c)) = c)
  exact key _ _ (by norm_num) hc

theorem ap_of {x : ℝ} (h : fx_bad (fx_of x) = 0) : Ap (fx_of x) x 1 := by
  unfold fx_of at *
  --> h : fx_bad (if |x| < 4e-19 then 2305843009213693952 else fx_search 62 0 2305843009213693952 ((x + 1) * 2305843009213693952 + 0.4142)) = 0
  --> ⊢ Ap (if |x| < 4e-19 then 2305843009213693952 else fx_search 62 0 2305843009213693952 ((x + 1) * 2305843009213693952 + 0.4142)) x 1
  split_ifs at * with c
  --> c : |x| < 4e-19;  h : fx_bad 2305843009213693952 = 0  ⊢ Ap 2305843009213693952 x 1
  · rw [abs_lt] at c
    --> c : -4e-19 < x ∧ x < 4e-19
    exact ⟨by norm_num, abs_le.2 ⟨by push_cast; linarith, by push_cast; /-> ⊢ 2305843009213693952 - 2305843009213693952 - 2305843009213693952 * x ≤ 1 -/ linarith⟩⟩
  --> c : ¬|x| < 4e-19
  --> h : fx_bad (fx_search 62 0 2305843009213693952 ((x + 1) * 2305843009213693952 + 0.4142)) = 0
  --> ⊢ Ap (fx_search 62 0 2305843009213693952 ((x + 1) * 2305843009213693952 + 0.4142)) x 1
  obtain ⟨-, a, b⟩ := search_spec 62 0 ((x + 1) * 2305843009213693952 + 0.4142)
  --> a : 0 < fx_search 62 0 (2 ^ 62 / 2) ((x + 1) * 2305843009213693952 + 0.4142) → ↑(fx_search 62 0 (2 ^ 62 / 2) ((x + 1) * 2305843009213693952 + 0.4142)) ≤ (x + 1) * 2305843009213693952 + 0.4142
  --> b : fx_search 62 0 (2 ^ 62 / 2) ((x + 1) * 2305843009213693952 + 0.4142) + 1 < 0 + 2 ^ 62 → (x + 1) * 2305843009213693952 + 0.4142 < ↑(fx_search 62 0 (2 ^ 62 / 2) ((x + 1) * 2305843009213693952 + 0.4142)) + 1
  rw [show 2 ^ 62 / 2 = FB by norm_num] at a b
  --> a : 0 < fx_search 62 0 2305843009213693952 … → ↑(fx_search 62 0 2305843009213693952 …) ≤ …
  --> b : fx_search 62 0 2305843009213693952 … + 1 < 0 + 2 ^ 62 → … < ↑(fx_search 62 0 2305843009213693952 …) + 1
  generalize fx_search _ _ _ _ = r at *
  --> r : ℕ;  h : fx_bad r = 0;  a : 0 < r → ↑r ≤ (x + 1) * 2305843009213693952 + 0.4142
  --> b : r + 1 < 0 + 2 ^ 62 → (x + 1) * 2305843009213693952 + 0.4142 < ↑r + 1  ⊢ Ap r x 1
  replace h := bad_spec h
  --> h : 1 ≤ r ∧ r ≤ 4611686018427387902
  exact ⟨by omega, abs_le.2 ⟨by linarith [b (by omega)], by linarith [a (by omega)]⟩⟩

theorem ap_skip {x : ℝ} {p : Prop} [Decidable p] (h : fx_bad (if p then 0 else fx_of x) = 0) :
    Ap (if p then 0 else fx_of x) x 1 := by
  split_ifs at *
  --> h✝ : p;  h : fx_bad 0 = 0  ⊢ Ap 0 x 1
  · exact absurd (bad_spec h).1 (by decide)
  --> h✝ : ¬p;  h : fx_bad (fx_of x) = 0  ⊢ Ap (fx_of x) x 1
  · exact ap_of h

theorem mul_spec (a b : ℕ) : FB * fx_mul a b ≤ a * b ∧ a * b ≤ FB * (fx_mul a b + 2) := by
  have e : a * b = FB * (a / 1073741824 * (b / 2147483648)) + 1073741824 * (a / 1073741824 * (b % 2147483648) +
      2 * (a % 1073741824 * (b / 2147483648))) + a % 1073741824 * (b % 2147483648) := by
    conv_lhs => rw [← Nat.div_add_mod a 1073741824, ← Nat.div_add_mod b 2147483648]
    --> ⊢ (1073741824 * (a / 1073741824) + a % 1073741824) * (2147483648 * (b / 2147483648) + b % 2147483648) = …
    ring
  have l : a % 1073741824 * (b % 2147483648) ≤ 1073741824 * 2147483648 := Nat.mul_le_mul (by omega) (by omega)
  unfold fx_mul
  --> ⊢ 2305843009213693952 * (a / 1073741824 * (b / 2147483648) + (a / 1073741824 * (b % 2147483648) + 2 * (a % 1073741824 * (b / 2147483648))) / 2147483648) ≤ a * b ∧ a * b ≤ 2305843009213693952 * (a / 1073741824 * (b / 2147483648) + (a / 1073741824 * (b % 2147483648) + 2 * (a % 1073741824 * (b / 2147483648))) / 2147483648 + 2)
  generalize a / 1073741824 * (b % 2147483648) + 2 * (a % 1073741824 * (b / 2147483648)) = u at *
  --> u : ℕ;  e : a * b = … + 1073741824 * u + a % 1073741824 * (b % 2147483648)
  --> ⊢ 2305843009213693952 * (a / 1073741824 * (b / 2147483648) + u / 2147483648) ≤ a * b ∧ a * b ≤ 2305843009213693952 * (a / 1073741824 * (b / 2147483648) + u / 2147483648 + 2)
  generalize a / 1073741824 * (b / 2147483648) = v at *
  --> v : ℕ;  e : a * b = 2305843009213693952 * v + 1073741824 * u + a % 1073741824 * (b % 2147483648)
  --> ⊢ 2305843009213693952 * (v + u / 2147483648) ≤ a * b ∧ a * b ≤ 2305843009213693952 * (v + u / 2147483648 + 2)
  generalize a % 1073741824 * (b % 2147483648) = w at *
  --> w : ℕ;  l : w ≤ 1073741824 * 2147483648;  e : a * b = 2305843009213693952 * v + 1073741824 * u + w
  omega

theorem term_spec {c x : ℕ} {γ ξ d : ℝ} (hc : Ap c γ 1) (hx : Ap x ξ d) (hd : d ≤ 1000000000) :
    fx_term c x ≤ 2 * fx_mag c ∧ |(fx_term c x : ℝ) - fx_mag c - FB * (γ * ξ)| ≤ fx_mag c * (d / FB) + 3.01 := by
  obtain ⟨y, s, hy, e1, e2, e3, hs⟩ : ∃ (y : ℕ) (s : ℝ), y ≤ 4611686018427387904 ∧ fx_term c x = fx_mul (fx_mag c) y ∧
      (y : ℝ) - FB = s * (x - FB) ∧ (c : ℝ) - FB = s * fx_mag c ∧ (s = 1 ∨ s = -1) := by
    have := hc.1
    --> this : c ≤ 4611686018427387904
    by_cases l : c < FB
    --> l : c < 2305843009213693952
    · refine ⟨4611686018427387904 - x, -1, by omega, by rw [fx_term, if_pos l], by rw [Nat.cast_sub hx.1]; push_cast; ring, ?_, .inr rfl⟩
      --> ⊢ ↑c - 2305843009213693952 = -1 * ↑(fx_mag c)
      have : ((c + fx_mag c : ℕ) : ℝ) = (FB : ℕ) := congrArg _ ((mag_spec hc.1).1 l)
      push_cast at this; /-> this : ↑c + ↑(fx_mag c) = 2305843009213693952 -/ linarith
    --> l : ¬c < 2305843009213693952
    · refine ⟨x, 1, hx.1, by rw [fx_term, if_neg l], by ring, ?_, .inl rfl⟩
      --> ⊢ ↑c - 2305843009213693952 = 1 * ↑(fx_mag c)
      have : ((FB + fx_mag c : ℕ) : ℝ) = c := congrArg _ ((mag_spec hc.1).2 l)
      push_cast at this; /-> this : 2305843009213693952 + ↑(fx_mag c) = ↑c -/ linarith
  rw [e1]
  --> ⊢ fx_mul (fx_mag c) y ≤ 2 * fx_mag c ∧ |↑(fx_mul (fx_mag c) y) - ↑(fx_mag c) - 2305843009213693952 * (γ * ξ)| ≤ …
  generalize fx_mag c = a at *
  --> a : ℕ;  e1 : fx_term c x = fx_mul a y;  e3 : ↑c - 2305843009213693952 = s * ↑a
  --> ⊢ fx_mul a y ≤ 2 * a ∧ |↑(fx_mul a y) - ↑a - 2305843009213693952 * (γ * ξ)| ≤ ↑a * (d / 2305843009213693952) + 3.01
  obtain ⟨m1, m2⟩ := mul_spec a y
  --> m1 : 2305843009213693952 * fx_mul a y ≤ a * y;  m2 : a * y ≤ 2305843009213693952 * (fx_mul a y + 2)
  generalize fx_mul a y = r at *
  --> r : ℕ;  e1 : fx_term c x = r;  m1 : 2305843009213693952 * r ≤ a * y
  --> m2 : a * y ≤ 2305843009213693952 * (r + 2)
  --> ⊢ r ≤ 2 * a ∧ |↑r - ↑a - 2305843009213693952 * (γ * ξ)| ≤ ↑a * (d / 2305843009213693952) + 3.01
  refine ⟨by have := Nat.mul_le_mul_left a hy; omega, ?_⟩
  --> ⊢ |↑r - ↑a - 2305843009213693952 * (γ * ξ)| ≤ ↑a * (d / 2305843009213693952) + 3.01
  have m1 : (FB : ℝ) * r ≤ a * y := by exact_mod_cast m1
  have m2 : (a : ℝ) * y ≤ FB * (r + 2) := by exact_mod_cast m2
  have x1 : (x : ℝ) ≤ 4611686018427387904 := by exact_mod_cast hx.1
  have x0 : (0 : ℝ) ≤ x := x.cast_nonneg
  have a0 : (0 : ℝ) ≤ a := a.cast_nonneg
  have b := abs_le.1 hx.2
  --> b : -d ≤ ↑x - 2305843009213693952 - 2305843009213693952 * ξ ∧ ↑x - 2305843009213693952 - 2305843009213693952 * ξ ≤ d
  have hξ : |ξ| ≤ 1.01 := abs_le.2 ⟨by linarith, by linarith⟩
  have p := abs_le.1 ((abs_mul _ _).le.trans (mul_le_mul hc.2 hξ (abs_nonneg _) zero_le_one))
  --> p : -(1 * 1.01) ≤ (↑c - 2305843009213693952 - 2305843009213693952 * γ) * ξ ∧ (↑c - 2305843009213693952 - 2305843009213693952 * γ) * ξ ≤ 1 * 1.01
  have q1 := mul_le_mul_of_nonneg_left b.1 a0
  --> q1 : ↑a * -d ≤ ↑a * (↑x - 2305843009213693952 - 2305843009213693952 * ξ)
  have q2 := mul_le_mul_of_nonneg_left b.2 a0
  --> q2 : ↑a * (↑x - 2305843009213693952 - 2305843009213693952 * ξ) ≤ ↑a * d
  rw [e3] at p
  --> p : -(1 * 1.01) ≤ (s * ↑a - 2305843009213693952 * γ) * ξ ∧ (s * ↑a - 2305843009213693952 * γ) * ξ ≤ 1 * 1.01
  rw [sub_eq_iff_eq_add.1 e2] at m1 m2
  --> m1 : 2305843009213693952 * ↑r ≤ ↑a * (s * (↑x - 2305843009213693952) + 2305843009213693952)
  --> m2 : ↑a * (s * (↑x - 2305843009213693952) + 2305843009213693952) ≤ 2305843009213693952 * (↑r + 2)
  rcases hs with rfl | rfl <;> exact abs_le.2 ⟨by linarith, by linarith⟩

theorem ap_dot {n : ℕ} {c x : ℕ → ℕ} {γ ξ : ℕ → ℝ} {d : ℝ} (hc : ∀ i < n, Ap (c i) (γ i) 1) (hx : ∀ i < n, Ap (x i) (ξ i) d)
    (hs : 0 < FB - ∑ i ∈ range n, fx_mag (c i)) (K : ℕ) (hK : n ≤ K) (e : ℝ) (hd : 0 ≤ d ∧ d ≤ 1000000000 ∧ d + 3.01 * K ≤ e := by norm_num) :
    Ap (∑ i ∈ range n, fx_term (c i) (x i) + (FB - ∑ i ∈ range n, fx_mag (c i))) (∑ i ∈ range n, γ i * ξ i) e := by
  have t (i) (h : i ∈ range n) := term_spec (hc i (mem_range.1 h)) (hx i (mem_range.1 h)) hd.2.1
  --> t : ∀ i ∈ range n, fx_term (c i) (x i) ≤ 2 * fx_mag (c i) ∧ |↑(fx_term (c i) (x i)) - ↑(fx_mag (c i)) - 2305843009213693952 * (γ i * ξ i)| ≤ ↑(fx_mag (c i)) * (d / 2305843009213693952) + 3.01
  have a := sum_le_sum fun i h => (t i h).1
  --> a : ∑ i ∈ range n, fx_term (c i) (x i) ≤ ∑ i ∈ range n, 2 * fx_mag (c i)
  have b := (abs_sum_le_sum_abs _ _).trans (sum_le_sum fun i h => (t i h).2)
  --> b : |∑ i ∈ range n, (↑(fx_term (c i) (x i)) - ↑(fx_mag (c i)) - 2305843009213693952 * (γ i * ξ i))| ≤ ∑ i ∈ range n, (↑(fx_mag (c i)) * (d / 2305843009213693952) + 3.01)
  rw [← mul_sum] at a
  --> a : ∑ i ∈ range n, fx_term (c i) (x i) ≤ 2 * ∑ i ∈ range n, fx_mag (c i)
  simp only [sum_sub_distrib, sum_add_distrib, ← mul_sum, ← sum_mul, sum_const, card_range, nsmul_eq_mul, ← Nat.cast_sum] at b
  --> b : |↑(∑ x_1 ∈ range n, fx_term (c x_1) (x x_1)) - ↑(∑ x ∈ range n, fx_mag (c x)) - 2305843009213693952 * ∑ i ∈ range n, γ i * ξ i| ≤ ↑(∑ x ∈ range n, fx_mag (c x)) * (d / 2305843009213693952) + ↑n * 3.01
  generalize ∑ i ∈ range n, fx_mag (c i) = M at *
  --> M : ℕ;  hs : 0 < 2305843009213693952 - M;  a : ∑ i ∈ range n, fx_term (c i) (x i) ≤ 2 * M
  --> b : |… - ↑M - …| ≤ ↑M * (d / 2305843009213693952) + ↑n * 3.01
  --> ⊢ Ap (∑ i ∈ range n, fx_term (c i) (x i) + (2305843009213693952 - M)) (∑ i ∈ range n, γ i * ξ i) e
  refine ⟨by omega, ?_⟩
  --> ⊢ |↑… - 2305843009213693952 - 2305843009213693952 * ∑ i ∈ range n, γ i * ξ i| ≤ e
  have l : (M : ℝ) ≤ FB := by exact_mod_cast (show M ≤ FB by omega)
  have k : (n : ℝ) ≤ K := by exact_mod_cast hK
  rw [Nat.cast_add, Nat.cast_sub (by omega), Nat.cast_ofNat]
  --> ⊢ |↑(∑ i ∈ range n, fx_term (c i) (x i)) + (2305843009213693952 - ↑M) - 2305843009213693952 - …| ≤ e
  have := mul_le_mul_of_nonneg_right l hd.1
  --> this : ↑M * d ≤ 2305843009213693952 * d
  rw [abs_le] at b ⊢
  --> b : -(↑M * (d / 2305843009213693952) + ↑n * 3.01) ≤ … ∧ ↑(∑ x_1 ∈ range n, fx_term (c x_1) (x x_1)) - ↑M - 2305843009213693952 * ∑ i ∈ range n, γ i * ξ i ≤ …
  --> ⊢ -e ≤ … ∧ ↑(∑ i ∈ range n, fx_term (c i) (x i)) + (2305843009213693952 - ↑M) - 2305843009213693952 - 2305843009213693952 * ∑ i ∈ range n, γ i * ξ i ≤ e
  constructor <;> linarith [hd.2.2]

theorem ap_mul {c x : ℕ} {γ ξ : ℝ} (hc : Ap c γ 1) (hx : Ap x ξ 1) (h : fx_bad c = 0) :
    Ap (fx_term c x + (FB - fx_mag c)) (γ * ξ) 5 := by
  simpa using ap_dot (n := 1) (fun _ _ => hc) (fun _ _ => hx) (Nat.sub_pos_of_lt (by
    --> ⊢ ∑ i ∈ range 1, fx_mag c < 2305843009213693952
    rw [sum_range_one]; have a := bad_spec h; have b := mag_spec hc.1; clear h; generalize fx_mag c = k at *; omega)) 1 le_rfl 5

/-! ## Sums of Gaussians -/

def gsum (J : ℕ) (c g : ℕ → ℝ) (r : ℝ) : ℝ := ∑ j ∈ range J, c j * Real.exp (-g j * r ^ 2)

theorem slow_gsum {J c g} (h : ∀ j < J, 0 ≤ g j) : Slow (gsum J c g) :=
  Slow.of_bounded (by unfold gsum; fun_prop) (∑ j ∈ range J, |c j|) fun r => (abs_sum_le_sum_abs _ _).trans
    (sum_le_sum fun j hj => by
      --> ⊢ |c j * Real.exp (-g j * r ^ 2)| ≤ |c j|
      rw [abs_mul, Real.abs_exp]
      --> ⊢ |c j| * Real.exp (-g j * r ^ 2) ≤ |c j|
      exact mul_le_of_le_one_right (abs_nonneg _) (Real.exp_le_one_iff.2 (by nlinarith [h j (mem_range.1 hj), sq_nonneg r])))

def flat (x y : ℝ) : Space := !₂[x, y, 0]

def hsum (t u w : ℕ) (X Y : ℝ) (F : ℕ → ℝ) : ℝ :=
  hm_c (2 * w) w * ∑ i ∈ range (t + 1), if 2 * i < t then 0 else hm_c t i * X ^ (2 * i - t) *
    ∑ j ∈ range (u + 1), if 2 * j < u then 0 else hm_c u j * Y ^ (2 * j - u) * F (i + j + w)

theorem hsum_congr {t u w X Y} {F G : ℕ → ℝ} (h : ∀ n ≤ t + u + w, F n = G n) : hsum t u w X Y F = hsum t u w X Y G := by
  unfold hsum
  --> ⊢ (hm_c (2 * w) w * ∑ i ∈ range (t + 1), if 2 * i < t then 0 else hm_c t i * X ^ (2 * i - t) * ∑ j ∈ range (u + 1), if 2 * j < u then 0 else hm_c u j * Y ^ (2 * j - u) * F (i + j + w)) = hm_c (2 * w) w * ∑ i ∈ range (t + 1), if 2 * i < t then 0 else hm_c t i * X ^ (2 * i - t) * ∑ j ∈ range (u + 1), if 2 * j < u then 0 else hm_c u j * Y ^ (2 * j - u) * G (i + j + w)
  refine congrArg _ (sum_lt' fun i hi => ?_)
  --> i : ℕ;  hi : i < t + 1  ⊢ (if 2 * i < t then 0 else …) = …
  rw [sum_lt' fun j hj => by rw [h _ (by omega)]]

def gbase (p R c g : ℝ) : ℝ := c * √(Real.pi / (p + g)) ^ 3 * Real.exp (-(p * g / (p + g)) * R)

theorem coefficient_pow (t i : ℕ) (x : ℝ) : qm_gauss_coefficient t i x = hm_c t i * x ^ (2 * i - t) := …  -- left out, as it's proved elsewhere

theorem gsum_hermite {J c g} (h : ∀ j < J, 0 ≤ g j) {p : ℝ} (hp : 0 < p) (t u v : ℕ) (x y x' y' : ℝ) :
    ∫ z, gsum J c g ‖z - flat x' y'‖ * hermiteGauss p ![t, u, v] (flat x y - z) =
      if v % 2 = 0 then hsum t u (v / 2) (x - x') (y - y') fun n =>
        ∑ j ∈ range J, gbase p ((x - x') ^ 2 + (y - y') ^ 2) (c j) (g j) * (-2 * (p * g j / (p + g j))) ^ n else 0 := by
  have hs (w X Y F) : hsum t u w X Y F = ∑ i ∈ range (t + 1), ∑ j ∈ range (u + 1),
      hm_c (2 * w) w * qm_gauss_coefficient t i X * qm_gauss_coefficient u j Y * F (i + j + w) := by
    have e (t i X a) : (if 2 * i < t then 0 else hm_c t i * X ^ (2 * i - t) * a) = qm_gauss_coefficient t i X * a := by
      split_ifs with h
      --> h : 2 * i < t  ⊢ 0 = qm_gauss_coefficient t i X * a
      · simp [HermiteGaussian.coefficient_eq_zero (.inr h)]
      --> h : ¬2 * i < t  ⊢ hm_c t i * X ^ (2 * i - t) * a = qm_gauss_coefficient t i X * a
      · rw [coefficient_pow]
    simp only [hsum, e]; /-> ⊢ hm_c (2 * w) w * ∑ x ∈ range (t + 1), qm_gauss_coefficient t x X * ∑ x_1 ∈ range (u + 1), qm_gauss_coefficient u x_1 Y * F (x + x_1 + w) = … -/ simp only [mul_sum, mul_assoc]
  have dz (q) : HermiteGaussian.D v q 0 = if v % 2 = 0 then hm_c (2 * (v / 2)) (v / 2) * (-2 * q) ^ (v / 2) else 0 := by
    have z (i) (h : 2 * i ≠ v) : qm_gauss_coefficient v i 0 = 0 := by
      by_cases c : 2 * i < v
      --> c : 2 * i < v
      · exact HermiteGaussian.coefficient_eq_zero (.inr c) _
      --> c : ¬2 * i < v
      · rw [coefficient_pow, zero_pow (by omega), mul_zero]
    rw [HermiteGaussian.D_eq_sum (Nat.lt_add_one v), sum_eq_single_of_mem (v / 2) (mem_range.2 (by omega))
      fun i _ h => by rw [z i (by omega), zero_mul]]
    --> ⊢ qm_gauss_coefficient v (v / 2) 0 * ((-2 * q) ^ (v / 2) * Real.exp (-q * 0 ^ 2)) = …
    split_ifs with c
    --> c : v % 2 = 0
    --> ⊢ qm_gauss_coefficient v (v / 2) 0 * ((-2 * q) ^ (v / 2) * Real.exp (-q * 0 ^ 2)) = hm_c (2 * (v / 2)) (v / 2) * (-2 * q) ^ (v / 2)
    · rw [coefficient_pow, show 2 * (v / 2) = v by omega]; /-> ⊢ hm_c v (v / 2) * 0 ^ (v - v) * … = hm_c v (v / 2) * (-2 * q) ^ (v / 2) -/ simp
    --> c : ¬v % 2 = 0  ⊢ qm_gauss_coefficient v (v / 2) 0 * ((-2 * q) ^ (v / 2) * Real.exp (-q * 0 ^ 2)) = 0
    · rw [z _ (by omega), zero_mul]
  simp only [gsum, sum_mul, mul_assoc (c _)]
  --> ⊢ ∫ (z : Space), ∑ x_1 ∈ range J, c x_1 * (Real.exp (-g x_1 * ‖z - flat x' y'‖ ^ 2) * …) = …
  rw [integral_finsetSum _ fun j hj => (((HermiteGaussian.rapid hp).integrable.bdd_mul (c := 1) (by fun_prop)
    (.of_forall fun z => by simpa using mul_nonneg (h j (mem_range.1 hj)) (sq_nonneg _)))).const_mul _]
  --> ⊢ ∑ i ∈ range J, ∫ (a : Space), c i * (Real.exp (-g i * ‖a - flat x' y'‖ ^ 2) * hermiteGauss p ![t, u, v] (flat x y - a)) = …
  rw [sum_lt' fun j hj => by rw [integral_const_mul, hermiteGauss_gaussian hp (h j hj)]]
  --> ⊢ ∑ p_1 ∈ range J, c p_1 * (√(Real.pi / (p + g p_1)) ^ 3 * hermiteGauss (p * g p_1 / (p + g p_1)) ![t, u, v] (flat x y - flat x' y')) = …
  have e (q) : hermiteGauss q ![t, u, v] (flat x y - flat x' y') =
      HermiteGaussian.D t q (x - x') * HermiteGaussian.D u q (y - y') * HermiteGaussian.D v q 0 := by
    simp [hermiteGauss_eq_prod, Fin.prod_univ_three, flat]
  simp only [e, dz]
  --> ⊢ ∑ x_1 ∈ range J, c x_1 * (√(Real.pi / (p + g x_1)) ^ 3 * (HermiteGaussian.D t (p * g x_1 / (p + g x_1)) (x - x') * HermiteGaussian.D u (p * g x_1 / (p + g x_1)) (y - y') * if v % 2 = 0 then hm_c (2 * (v / 2)) (v / 2) * (-2 * (p * g x_1 / (p + g x_1))) ^ (v / 2) else 0)) = …
  split_ifs; swap; /-> h✝ : ¬v % 2 = 0  ⊢ ∑ x_1 ∈ range J, c x_1 * (√(Real.pi / (p + g x_1)) ^ 3 * (… * 0)) = 0 -/ simp
  --> h✝ : v % 2 = 0
  --> ⊢ ∑ x_1 ∈ range J, c x_1 * (√(Real.pi / (p + g x_1)) ^ 3 * (… * (hm_c (2 * (v / 2)) (v / 2) * …))) = …
  simp only [hs, mul_sum]
  --> ⊢ … = ∑ x_1 ∈ range (t + 1), ∑ x_2 ∈ range (u + 1), ∑ i ∈ range J, hm_c (2 * (v / 2)) (v / 2) * qm_gauss_coefficient t x_1 (x - x') * qm_gauss_coefficient u x_2 (y - y') * (gbase p ((x - x') ^ 2 + (y - y') ^ 2) (c i) (g i) * (-2 * (p * g i / (p + g i))) ^ (x_1 + x_2 + v / 2))
  rw [sum_comm_cycle]
  --> ⊢ … = ∑ z ∈ range J, ∑ x_1 ∈ range (t + 1), ∑ y_1 ∈ range (u + 1), … * qm_gauss_coefficient u y_1 (y - y') * (gbase p ((x - x') ^ 2 + (y - y') ^ 2) (c z) (g z) * (-2 * (p * g z / (p + g z))) ^ (x_1 + y_1 + v / 2))
  refine sum_lt' fun j _ => ?_
  --> j : ℕ;  x✝ : j < J
  --> ⊢ c j * (√(Real.pi / (p + g j)) ^ 3 * (HermiteGaussian.D t (p * g j / (p + g j)) (x - x') * HermiteGaussian.D u (p * g j / (p + g j)) (y - y') * (hm_c (2 * (v / 2)) (v / 2) * (-2 * (p * g j / (p + g j))) ^ (v / 2)))) = ∑ x_1 ∈ range (t + 1), ∑ y_1 ∈ range (u + 1), … * (gbase p ((x - x') ^ 2 + (y - y') ^ 2) (c j) (g j) * (-2 * (p * g j / (p + g j))) ^ (x_1 + y_1 + v / 2))
  simp only [HermiteGaussian.D_eq_sum (Nat.lt_add_one _), sum_mul_sum]
  --> ⊢ c j * (√(Real.pi / (p + g j)) ^ 3 * ((∑ i ∈ range (t + 1), ∑ j_1 ∈ range (u + 1), qm_gauss_coefficient t i (x - x') * ((-2 * (p * g j / (p + g j))) ^ i * Real.exp (-(p * g j / (p + g j)) * (x - x') ^ 2)) * (qm_gauss_coefficient u j_1 (y - y') * ((-2 * (p * g j / (p + g j))) ^ j_1 * Real.exp (-(p * g j / (p + g j)) * (y - y') ^ 2)))) * …)) = …
  simp only [sum_mul, mul_sum]
  --> ⊢ ∑ x_1 ∈ range (t + 1), ∑ i ∈ range (u + 1), c j * (√(Real.pi / (p + g j)) ^ 3 * (qm_gauss_coefficient t x_1 (x - x') * ((-2 * (p * g j / (p + g j))) ^ x_1 * …) * (qm_gauss_coefficient u i (y - y') * ((-2 * (p * g j / (p + g j))) ^ i * …)) * …)) = …
  exact sum_lt' fun _ _ => sum_lt' fun _ _ => by rw [gbase, mul_add (-_), Real.exp_add, pow_add, pow_add]; /-> x✝² : x✝³ < t + 1;  x✝ : x✝¹ < u + 1  ⊢ (long) -/ ring

/-! ## Two-electron integrals -/

def refl : Space ≃ₗᵢ[ℝ] Space :=
  LinearIsometryEquiv.piLpCongrRight 2 fun k => if k = 2 then LinearIsometryEquiv.neg ℝ else .refl ℝ ℝ

theorem refl_apply (x : Space) : refl x 0 = x 0 ∧ refl x 1 = x 1 ∧ refl x 2 = -x 2 := by
  simp [refl, LinearIsometryEquiv.piLpCongrRight_apply]

def Par (s : ℕ) (f : Space → ℝ) : Prop := ∀ x, f (refl x) = (-1) ^ s * f x

theorem Par.congr {s t f} (h : Par s f) (e : s % 2 = t % 2) : Par t f := fun x => by
  --> ⊢ f (refl x) = (-1) ^ t * f x
  rw [h, neg_one_pow_eq_pow_mod_two, e, ← neg_one_pow_eq_pow_mod_two]

theorem Par.sum {s n} {f : ℕ → Space → ℝ} (c : ℕ → ℝ) (h : ∀ i < n, Par s (f i)) : Par s fun x => ∑ i ∈ range n, c i * f i x :=
  fun x => by rw [mul_sum]; /-> ⊢ (fun x => ∑ i ∈ range n, c i * f i x) (refl x) = ∑ i ∈ range n, (-1) ^ s * (c i * f i x) -/ exact sum_lt' fun i hi => by rw [h i hi]; /-> i : ℕ;  hi : i < n  ⊢ c i * ((-1) ^ s * f i x) = (-1) ^ s * (c i * f i x) -/ ring

theorem par_gto (a x y : ℝ) (i j k : ℕ) : Par k (gto a (flat x y) ![i, j, k]) := fun z => by
  --> ⊢ gto a (flat x y) ![i, j, k] (refl z) = (-1) ^ k * gto a (flat x y) ![i, j, k] z
  simp only [gto, Fin.prod_univ_three, EuclideanSpace.real_norm_sq_eq, Fin.sum_univ_three, PiLp.sub_apply, refl_apply]
  simp [flat]; rw [neg_pow (z 2)]; /-> ⊢ (z.ofLp 0 - x) ^ i * (z.ofLp 1 - y) ^ j * ((-1) ^ k * z.ofLp 2 ^ k) * Real.exp (-(a * ((z.ofLp 0 - x) ^ 2 + (z.ofLp 1 - y) ^ 2 + z.ofLp 2 ^ 2))) = (-1) ^ k * ((z.ofLp 0 - x) ^ i * (z.ofLp 1 - y) ^ j * z.ofLp 2 ^ k * Real.exp (-(a * ((z.ofLp 0 - x) ^ 2 + (z.ofLp 1 - y) ^ 2 + z.ofLp 2 ^ 2)))) -/ ring

def J2 (K : ℝ → ℝ) (f g : Space → ℝ) : ℝ := ∫ x, ∫ y, f x * g y * K ‖x - y‖

def E4 (K : ℝ → ℝ) (f g h k : Space → ℝ) : ℝ := J2 K (fun x => f x * g x) fun x => h x * k x

variable {K : ℝ → ℝ} {f g h k : Space → ℝ}

theorem J2_comm (hK : Weight fun x : Space => K ‖x‖) (hf : Rapid f) (hg : Rapid g) : J2 K f g = J2 K g f := by
  unfold J2
  rw [integral_integral_swap ((HermiteGaussian.integrable_pair hK hf hg).congr (.of_forall fun _ => mul_comm _ _))]
  congr 1; ext x; congr 1; ext y; rw [norm_sub_rev]; ring

theorem J2_sum (hK : Weight fun x : Space => K ‖x‖) {n} {f : ℕ → Space → ℝ} (c : ℕ → ℝ) (hf : ∀ i < n, Rapid (f i)) (hg : Rapid g) :
    J2 K (fun x => ∑ i ∈ range n, c i * f i x) g = ∑ i ∈ range n, c i * J2 K (f i) g := by
  simpa only [sum_range_one, one_mul, J2] using
    interaction_sum_sum hK (range n) (range 1) c (fun _ => 1) (fun i hi => hf i (mem_range.1 hi)) fun _ _ => hg

theorem E4_a : E4 K f g h k = E4 K g f h k := by simp only [E4, mul_comm]
theorem E4_b : E4 K f g h k = E4 K f g k h := by simp only [E4, mul_comm]
theorem E4_c (hK : Weight fun x : Space => K ‖x‖) (hf : Trial f) (hg : Trial g) (hh : Trial h) (hk : Trial k) :
    E4 K f g h k = E4 K h k f g := J2_comm hK (by fun_prop) (by fun_prop)

theorem E4_sum (hK : Weight fun x : Space => K ‖x‖) {n} {f : ℕ → Space → ℝ} (c : ℕ → ℝ) (hf : ∀ i < n, Trial (f i))
    (hg : Trial g) (hh : Trial h) (hk : Trial k) :
    E4 K (fun x => ∑ i ∈ range n, c i * f i x) g h k = ∑ i ∈ range n, c i * E4 K (f i) g h k := by
  simp only [E4, sum_mul, mul_assoc]
  --> ⊢ (J2 K (fun x => ∑ x_1 ∈ range n, c x_1 * (f x_1 x * g x)) fun x => h x * k x) = ∑ i ∈ range n, c i * J2 K (fun x => f i x * g x) fun x => h x * k x
  exact J2_sum hK c (fun i hi => (hf i hi).rapid.mul_slow hg.slow) (by fun_prop)

theorem J2_scale (a b : ℝ) : J2 K (fun x => a * f x) (fun x => b * g x) = a * b * J2 K f g := by
  simp only [J2, ← integral_const_mul]; congr 1; ext x; congr 1; ext y; /-> x y : Space  ⊢ a * f x * (b * g y) * K ‖x - y‖ = a * b * (f x * g y * K ‖x - y‖) -/ ring

theorem E4_scale (a b c d : ℝ) : E4 K (fun x => a * f x) (fun x => b * g x) (fun x => c * h x) (fun x => d * k x) =
    a * b * (c * d) * E4 K f g h k := by
  rw [E4, E4, ← J2_scale]; /-> ⊢ (J2 K (fun x => a * f x * (b * g x)) fun x => c * h x * (d * k x)) = J2 K (fun x => a * b * (f x * g x)) fun x => c * d * (h x * k x) -/ congr 1 <;> ext x <;> ring

theorem E4_odd {a b c d} (hf : Par a f) (hg : Par b g) (hh : Par c h) (hk : Par d k) (o : (a + b + c + d) % 2 ≠ 0) :
    E4 K f g h k = 0 := by
  have r (F : Space → ℝ) : ∫ x, F (refl x) = ∫ x, F x := integral_comp refl F
  have e : E4 K f g h k = (-1) ^ (a + b + c + d) * E4 K f g h k := by
    simp only [E4, J2, ← integral_const_mul]
    --> ⊢ ∫ (x : Space) (y : Space), f x * g x * (h y * k y) * K ‖x - y‖ = ∫ (a_1 : Space) (a_2 : Space), (-1) ^ (a + b + c + d) * (f a_1 * g a_1 * (h a_2 * k a_2) * K ‖a_1 - a_2‖)
    rw [← r]; congr 1; ext x; rw [← r]; congr 1; ext y
    --> x y : Space
    --> ⊢ f (refl x) * g (refl x) * (h (refl y) * k (refl y)) * K ‖refl x - refl y‖ = (-1) ^ (a + b + c + d) * (f x * g x * (h y * k y) * K ‖x - y‖)
    rw [hf, hg, hh, hk, ← map_sub, LinearIsometryEquiv.norm_map]; /-> ⊢ (-1) ^ a * f x * ((-1) ^ b * g x) * ((-1) ^ c * h y * ((-1) ^ d * k y)) * K ‖x - y‖ = … -/ ring
  rw [Odd.neg_one_pow (Nat.odd_iff.2 (by omega))] at e; /-> e : E4 K f g h k = -1 * E4 K f g h k -/ linarith

/-- The moments `F` give all the integrals of the kernel `K` against Hermite Gaussians. -/
structure Kernel (K : ℝ → ℝ) (F : ℝ → ℝ → ℕ → ℝ) : Prop where
  weight : Weight fun x : Space => K ‖x‖
  eq : ∀ p > 0, ∀ t u w x y x' y', ∫ z, K ‖z - flat x' y'‖ * hermiteGauss p ![t, u, 2 * w] (flat x y - z) =
    hsum t u w (x - x') (y - y') (F p ((x - x') ^ 2 + (y - y') ^ 2))

theorem kernel_gsum {J c} {g : ℕ → ℝ} (h : ∀ j < J, 0 ≤ g j) :
    Kernel (gsum J c g) fun p R n => ∑ j ∈ range J, gbase p R (c j) (g j) * (-2 * (p * g j / (p + g j))) ^ n :=
  ⟨((slow_gsum h).comp_real (by fun_prop)).weight, fun p hp t u w x y x' y' => by simp [gsum_hermite h hp]⟩

theorem kernel_coulomb : Kernel (fun r => 1 / r) fun p R n => 2 * Real.pi / p * ((-2 * p) ^ n * boys n (p * R)) := by
  refine ⟨HermiteGaussian.weight_coulomb, fun p hp t u w x y x' y' => ?_⟩
  --> p : ℝ;  hp : p > 0;  t u w : ℕ;  x y x' y' : ℝ
  --> ⊢ ∫ (z : Space), 1 / ‖z - flat x' y'‖ * hermiteGauss p ![t, u, 2 * w] (flat x y - z) = hsum t u w (x - x') (y - y') fun n => 2 * Real.pi / p * ((-2 * p) ^ n * boys n (p * ((x - x') ^ 2 + (y - y') ^ 2)))
  have e (t i X a) : (if 2 * i < t then 0 else hm_c t i * X ^ (2 * i - t) * a) = qm_gauss_coefficient t i X * a := by
    split_ifs with h
    --> h : 2 * i < t  ⊢ 0 = qm_gauss_coefficient t i X * a
    · simp [HermiteGaussian.coefficient_eq_zero (.inr h)]
    --> h : ¬2 * i < t  ⊢ hm_c t i * X ^ (2 * i - t) * a = qm_gauss_coefficient t i X * a
    · rw [coefficient_pow]
  have z (F : ℕ → ℝ) : ∑ k ∈ range (2 * w + 1), qm_gauss_coefficient (2 * w) k 0 * F k = hm_c (2 * w) w * F w := by
    rw [sum_eq_single_of_mem w (mem_range.2 (by omega)) fun i _ h => ?_, coefficient_pow]; /-> ⊢ hm_c (2 * w) w * 0 ^ (2 * w - 2 * w) * F w = hm_c (2 * w) w * F w -/ simp
    --> i : ℕ;  x✝ : i ∈ range (2 * w + 1);  h : i ≠ w  ⊢ qm_gauss_coefficient (2 * w) i 0 * F i = 0
    rw [← e]; split_ifs; rfl; rw [zero_pow (by omega)]; /-> h✝ : ¬2 * i < 2 * w  ⊢ hm_c (2 * w) i * 0 * F i = 0 -/ ring
  have c : (flat x y - flat x' y') 0 = x - x' ∧ (flat x y - flat x' y') 1 = y - y' ∧ (flat x y - flat x' y') 2 = 0 := by simp [flat]
  have l : ![t, u, 2 * w] 0 = t ∧ ![t, u, 2 * w] 1 = u ∧ ![t, u, 2 * w] 2 = 2 * w := ⟨rfl, rfl, rfl⟩
  rw [hermiteGauss_coulomb hp, hermiteCoulomb_eq_sum]
  simp only [hsum, e, c, l, z, zero_add]
  simp only [mul_sum]
  exact sum_lt' fun _ _ => sum_lt' fun _ _ => by ring

theorem Kernel.hermite {F} (hK : Kernel K F) {p q : ℝ} (hp : 0 < p) (hq : 0 < q) (t u v t' u' v' w : ℕ) (e : v + v' = 2 * w) (x y x' y' : ℝ) :
    J2 K (fun z => hermiteGauss p ![t, u, v] (flat x y - z)) (fun z => hermiteGauss q ![t', u', v'] (flat x' y' - z)) =
      (-1) ^ (t' + u' + v') * √(Real.pi / (p + q)) ^ 3 *
        hsum (t + t') (u + u') w (x - x') (y - y') (F (p * q / (p + q)) ((x - x') ^ 2 + (y - y') ^ 2)) := by
  have l : ![t, u, v] + ![t', u', v'] = ![t + t', u + u', 2 * w] := by simp [e]
  refine (hermiteGauss_interaction hp hq hK.weight).trans ?_
  --> ⊢ (-1) ^ (![t', u', v'] 0 + ![t', u', v'] 1 + ![t', u', v'] 2) * √(Real.pi / (p + q)) ^ 3 * ∫ (x_1 : Space), K ‖x_1 - flat x' y'‖ * hermiteGauss (p * q / (p + q)) (![t, u, v] + ![t', u', v']) (flat x y - x_1) = …
  rw [l, hK.eq _ (by positivity)]; /-> ⊢ … * … = (-1) ^ (t' + u' + v') * √(Real.pi / (p + q)) ^ 3 * hsum (t + t') (u + u') w (x - x') (y - y') (F (p * q / (p + q)) ((x - x') ^ 2 + (y - y') ^ 2)) -/ rfl

theorem gto_mul_flat {a b : ℝ} (h : 0 < a + b) (x y x' y' : ℝ) (i j k i' j' k' : ℕ) (z) :
    gto a (flat x y) ![i, j, k] z * gto b (flat x' y') ![i', j', k'] z =
      ∑ t ∈ range (i + i' + 1), qm_product a x i b x' i' t * ∑ u ∈ range (j + j' + 1), qm_product a y j b y' j' u *
        ∑ v ∈ range (k + k' + 1), qm_product a 0 k b 0 k' v *
          hermiteGauss (a + b) ![t, u, v] (flat ((a * x + b * x') / (a + b)) ((a * y + b * y') / (a + b)) - z) := by
  have c : productCentre a (flat x y) b (flat x' y') = flat ((a * x + b * x') / (a + b)) ((a * y + b * y') / (a + b)) := by
    ext k; /-> k : Fin 3  ⊢ (productCentre a (flat x y) b (flat x' y')).ofLp k = (flat ((a * x + b * x') / (a + b)) ((a * y + b * y') / (a + b))).ofLp k -/ fin_cases k <;> simp [productCentre, flat]
  rw [gto_mul h, c]; /-> ⊢ (hermiteSum a (flat x y) ![i, j, k] b (flat x' y') ![i', j', k'] fun t => hermiteGauss (a + b) t …) = ∑ t ∈ range (i + i' + 1), qm_product a x i b x' i' t * ∑ u ∈ range (j + j' + 1), qm_product a y j b y' j' u * ∑ v ∈ range (k + k' + 1), qm_product a 0 k b 0 k' v * hermiteGauss (a + b) ![t, u, v] (flat ((a * x + b * x') / (a + b)) ((a * y + b * y') / (a + b)) - z) -/ rfl

theorem product_more {a x b y : ℝ} {i j L : ℕ} (h : i + j < L) (F : ℕ → ℝ) :
    ∑ t ∈ range (i + j + 1), qm_product a x i b y j t * F t = ∑ t ∈ range L, qm_product a x i b y j t * F t :=
  sum_subset (range_subset_range.2 h) fun t _ ht => by rw [qm_product_eq_zero (by simpa using ht), zero_mul]

theorem sum_listed {L n : ℕ} {t u v : ℕ → ℕ} (F : ℕ → ℕ → ℕ → ℝ) (hl : ∀ k < n, t k < L ∧ u k < L ∧ v k < L)
    (h : ∀ a < L, ∀ b < L, ∀ c < L, (∑ k ∈ range n, if t k = a ∧ u k = b ∧ v k = c then 1 else 0) = 1 ∨ F a b c = 0) :
    ∑ a ∈ range L, ∑ b ∈ range L, ∑ c ∈ range L, F a b c = ∑ k ∈ range n, F (t k) (u k) (v k) := by
  trans ∑ a ∈ range L, ∑ b ∈ range L, ∑ c ∈ range L, ∑ k ∈ range n, if t k = a ∧ u k = b ∧ v k = c then F a b c else 0
  --> ⊢ … = ∑ a ∈ range L, ∑ b ∈ range L, ∑ c ∈ range L, ∑ k ∈ range n, if t k = a ∧ u k = b ∧ v k = c then F a b c else 0
  · refine sum_lt' fun a ha => sum_lt' fun b hb => sum_lt' fun c hc => ?_
    --> a : ℕ;  ha : a < L;  b : ℕ;  hb : b < L;  c : ℕ;  hc : c < L
    --> ⊢ F a b c = ∑ k ∈ range n, if t k = a ∧ u k = b ∧ v k = c then F a b c else 0
    rcases h a ha b hb c hc with h | h
    --> h : (∑ k ∈ range n, if t k = a ∧ u k = b ∧ v k = c then 1 else 0) = 1
    · rw [← card_filter] at h; /-> h : #({i ∈ range n | t i = a ∧ u i = b ∧ v i = c}) = 1 -/ rw [← sum_filter, sum_const, h, one_smul]
    --> h : F a b c = 0
    · simp [h]
  --> ⊢ (∑ a ∈ range L, ∑ b ∈ range L, ∑ c ∈ range L, ∑ k ∈ range n, if t k = a ∧ u k = b ∧ v k = c then F a b c else 0) = ∑ k ∈ range n, F (t k) (u k) (v k)
  simp only [sum_comm (t := range n) (s := range L)]
  --> ⊢ (∑ y ∈ range n, ∑ x ∈ range L, ∑ x_1 ∈ range L, ∑ x_2 ∈ range L, if t y = x ∧ u y = x_1 ∧ v y = x_2 then F x x_1 x_2 else 0) = ∑ k ∈ range n, F (t k) (u k) (v k)
  exact sum_lt' fun k hk => by simp [ite_and, hl k hk]

/-- An error of rank one lies below a diagonal matrix. -/
theorem psd_error {n : ℕ} {A : ℕ → ℕ → ℝ} {w m : ℕ → ℝ} {d : ℝ} (hd : 0 ≤ d) (hm : ∀ i < n, 0 < m i)
    (h1 : ∑ i ∈ range n, 1 / m i ≤ 1) (h : ∀ i < n, ∀ j < n, |A i j| ≤ d * (w i * w j)) :
    psd n fun i j => (if i = j then d * m i * w i ^ 2 else 0) + A i j := by
  intro x
  change 0 ≤ quad n _ x
  --> ⊢ 0 ≤ quad n (fun i j => (if i = j then d * m i * w i ^ 2 else 0) + A i j) x
  rw [quad_add, quad_diagonal]
  --> ⊢ 0 ≤ ∑ i ∈ range n, d * m i * w i ^ 2 * x i ^ 2 + quad n A x
  have a : |quad n A x| ≤ d * (∑ i ∈ range n, w i * |x i|) ^ 2 := by
    rw [sq, sum_mul_sum, mul_sum]
    --> ⊢ |quad n A x| ≤ ∑ i ∈ range n, d * ∑ j ∈ range n, w i * |x i| * (w j * |x j|)
    refine (abs_sum_le_sum_abs _ _).trans (sum_le_sum fun i hi => ?_)
    --> i : ℕ;  hi : i ∈ range n
    --> ⊢ |∑ j ∈ range n, x i * A i j * x j| ≤ d * ∑ j ∈ range n, w i * |x i| * (w j * |x j|)
    rw [mul_sum]
    --> ⊢ |∑ j ∈ range n, x i * A i j * x j| ≤ ∑ i_1 ∈ range n, d * (w i * |x i| * (w i_1 * |x i_1|))
    refine (abs_sum_le_sum_abs _ _).trans (sum_le_sum fun j hj => ?_)
    --> j : ℕ;  hj : j ∈ range n  ⊢ |x i * A i j * x j| ≤ d * (w i * |x i| * (w j * |x j|))
    rw [abs_mul, abs_mul]
    --> ⊢ |x i| * |A i j| * |x j| ≤ d * (w i * |x i| * (w j * |x j|))
    nlinarith [mul_le_mul_of_nonneg_left (h i (mem_range.1 hi) j (mem_range.1 hj)) (mul_nonneg (abs_nonneg (x i)) (abs_nonneg (x j)))]
  have p (i) (hi : i ∈ range n) := hm i (mem_range.1 hi)
  --> p : ∀ i ∈ range n, 0 < m i
  have b := sum_sq_le_sum_mul_sum_of_sq_le_mul (range n) (r := fun i => w i * |x i|) (f := fun i => 1 / m i)
    (g := fun i => m i * (w i ^ 2 * x i ^ 2)) (fun i hi => by have := p i hi; positivity) (fun i hi => by have := p i hi; /-> i : ℕ;  hi : i ∈ range n;  this : 0 < m i  ⊢ 0 ≤ m i * (w i ^ 2 * x i ^ 2) -/ positivity)
    fun i hi => by have := p i hi; rw [mul_pow, sq_abs]; apply le_of_eq; /-> i : ℕ;  hi : i ∈ range n;  this : 0 < m i  ⊢ w i ^ 2 * x i ^ 2 = 1 / m i * (m i * (w i ^ 2 * x i ^ 2)) -/ field_simp
  --> b : (∑ i ∈ range n, w i * |x i|) ^ 2 ≤ (∑ i ∈ range n, 1 / m i) * ∑ i ∈ range n, m i * (w i ^ 2 * x i ^ 2)
  have c := mul_le_mul_of_nonneg_left (b.trans (mul_le_of_le_one_left (sum_nonneg fun i hi => by have := p i hi; positivity) h1)) hd
  --> c : d * (∑ i ∈ range n, w i * |x i|) ^ 2 ≤ d * ∑ i ∈ range n, m i * (w i ^ 2 * x i ^ 2)
  simp only [mul_assoc, ← mul_sum]
  --> ⊢ 0 ≤ d * ∑ i ∈ range n, m i * (w i ^ 2 * x i ^ 2) + quad n A x
  linarith [neg_abs_le (quad n A x)]

end Ry
end
end

-- Module VA
def VA.Facts : Prop :=
  ((Numerics.«v_n0» ≤ Numerics.«v_n») ∧ ((Numerics.«v_n» ≤ (300 : ℕ)) ∧ (Numerics.«v_nI» ≤ Numerics.«v_nO»))) ∧
  (∀ «e» : ℕ, «e» < Numerics.«v_nE» → ((0 : ℝ) < (Numerics.«v_ex» «e»))) ∧
  (∀ «a» : ℕ, «a» < Numerics.«v_n» → (((Numerics.«v_be» «a») < Numerics.«v_nE») ∧ (∀ «m» : ℕ, «m» < (Numerics.«v_bn» «a») → (((((Numerics.«v_bl» «a» «m» (0 : ℕ)) + (Numerics.«v_bl» «a» «m» (1 : ℕ))) + (Numerics.«v_bl» «a» «m» (2 : ℕ))) ≤ (Numerics.«v_eL» (Numerics.«v_be» «a»))) ∧ (((Numerics.«v_bl» «a» «m» (2 : ℕ)) % (2 : ℕ)) = (Numerics.«v_cl» «a»)))))) ∧
  (∀ «p» : ℕ, «p» < Numerics.«v_nO» → (((Numerics.«v_oc» «p») < (2 : ℕ)) ∧ ((0 : ℝ) < (Numerics.«v_w» «p»)))) ∧
  True
section
noncomputable section
namespace Ry.V
open QM Finset Numerics

def bf (a : ℕ) (x : Space) : ℝ := ∑ m ∈ range (v_bn a),
  v_bc a m * gto (v_ex (v_be a)) (flat (v_cx (v_be a)) (v_cy (v_be a))) ![v_bl a m 0, v_bl a m 1, v_bl a m 2] x

def herm (e f t u v : ℕ) (x : Space) : ℝ := hermiteGauss (v_ex e + v_ex f) ![t, u, v]
  (flat ((v_ex e * v_cx e + v_ex f * v_cx f) / (v_ex e + v_ex f)) ((v_ex e * v_cy e + v_ex f * v_cy f) / (v_ex e + v_ex f)) - x)

theorem cl_lt (a) : v_cl a < 2 := by unfold v_cl; /-> ⊢ (if a < v_n0 then 0 else 1) < 2 -/ split_ifs <;> omega

variable (hA : VA.Facts)
include hA

theorem ex_pos {a} (h : a < v_n) : 0 < v_ex (v_be a) := hA.2.1 _ (hA.2.2.1 a h).1

theorem trial_bf {a} (h : a < v_n) : Trial (bf a) := by
  have := ex_pos hA h
  --> this : 0 < v_ex (v_be a)
  unfold bf; /-> ⊢ Trial fun x => ∑ m ∈ range (v_bn a), v_bc a m * gto (v_ex (v_be a)) (flat (v_cx (v_be a)) (v_cy (v_be a))) ![v_bl a m 0, v_bl a m 1, v_bl a m 2] x -/ fun_prop (disch := assumption)

theorem par_bf {a} (h : a < v_n) : Par (v_cl a) (bf a) :=
  Par.sum _ fun m hm => (par_gto _ _ _ _ _ _).congr (by have := ((hA.2.2.1 a h).2 m hm).2; /-> this : v_bl a m 2 % 2 = v_cl a  ⊢ v_bl a m 2 % 2 = v_cl a % 2 -/ omega)

theorem block {c t} (hc : c < 2) (h : t < v_len c) : v_off c + t < v_n ∧ v_cl (v_off c + t) = c := by
  have := hA.1.1
  --> this : v_n0 ≤ v_n
  simp only [v_len, v_off, v_cl] at *
  --> h : t < if c = 0 then v_n0 else v_n - v_n0
  --> ⊢ (if c = 0 then 0 else v_n0) + t < v_n ∧ (if (if c = 0 then 0 else v_n0) + t < v_n0 then 0 else 1) = c
  split_ifs at * <;> omega

theorem len_le (c) : v_len c ≤ 300 := by
  have := hA.1
  --> this : v_n0 ≤ v_n ∧ v_n ≤ 300 ∧ v_nI ≤ v_nO
  unfold v_len; /-> ⊢ (if c = 0 then v_n0 else v_n - v_n0) ≤ 300 -/ split_ifs <;> omega

theorem sum_block {c} (hc : c < 2) {f : ℕ → ℝ} (h : ∀ a < v_n, v_cl a ≠ c → f a = 0) :
    ∑ t ∈ range (v_len c), f (v_off c + t) = ∑ a ∈ range v_n, f a := by
  refine sum_of_injOn (v_off c + ·) (fun _ _ _ _ e => by simpa using e)
    (fun t ht => mem_range.2 (block hA hc (mem_range.1 ht)).1) (fun a ha no => h a (mem_range.1 ha) fun e => no ?_) fun _ _ => rfl
  --> a : ℕ;  ha : a ∈ range v_n;  no : a ∉ (fun x => v_off c + x) '' ↑(range (v_len c));  e : v_cl a = c
  --> ⊢ a ∈ (fun x => v_off c + x) '' ↑(range (v_len c))
  rw [mem_range] at ha
  --> ha : a < v_n
  refine ⟨a - v_off c, mem_range.2 ?_, ?_⟩ <;> simp only [v_len, v_off, v_cl] at * <;> split_ifs at * <;> omega

theorem bf_mul {a b} (ha : a < v_n) (hb : b < v_n) (x) : bf a x * bf b x =
    ∑ t ∈ range (v_eL (v_be a) + v_eL (v_be b) + 1), ∑ u ∈ range (v_eL (v_be a) + v_eL (v_be b) + 1),
      ∑ v ∈ range (v_eL (v_be a) + v_eL (v_be b) + 1), v_Hc a b t u v * herm (v_be a) (v_be b) t u v x := by
  simp only [v_Hc, sum_mul]
  --> ⊢ bf a x * bf b x = ∑ x_1 ∈ …, ∑ x_2 ∈ …, ∑ v ∈ …, ∑ x_3 ∈ range (v_bn a), ∑ i ∈ range (v_bn b), v_bc a x_3 * v_bc b i * v_Ep (v_be a) (v_be b) 0 (v_bl a x_3 0) (v_bl b i 0) x_1 * v_Ep (v_be a) (v_be b) 1 (v_bl a x_3 1) (v_bl b i 1) x_2 * v_Ep (v_be a) (v_be b) 2 (v_bl a x_3 2) (v_bl b i 2) v * herm (v_be a) (v_be b) x_1 x_2 v x
  simp only [sum_comm (s := range (v_eL (v_be a) + v_eL (v_be b) + 1)) (t := range (v_bn _))]
  --> ⊢ bf a x * bf b x = ∑ x_1 ∈ range (v_bn a), ∑ y ∈ range (v_bn b), ∑ x_2 ∈ …, ∑ x_3 ∈ …, ∑ x_4 ∈ …, v_bc a x_1 * v_bc b y * v_Ep (v_be a) (v_be b) 0 (v_bl a x_1 0) (v_bl b y 0) x_2 * v_Ep (v_be a) (v_be b) 1 (v_bl a x_1 1) (v_bl b y 1) x_3 * v_Ep (v_be a) (v_be b) 2 (v_bl a x_1 2) (v_bl b y 2) x_4 * herm (v_be a) (v_be b) x_2 x_3 x_4 x
  rw [bf, bf, sum_mul_sum]
  --> ⊢ ∑ i ∈ range (v_bn a), ∑ j ∈ range (v_bn b), v_bc a i * gto (v_ex (v_be a)) (flat (v_cx (v_be a)) (v_cy (v_be a))) ![v_bl a i 0, v_bl a i 1, v_bl a i 2] x * (v_bc b j * gto (v_ex (v_be b)) (flat (v_cx (v_be b)) (v_cy (v_be b))) ![v_bl b j 0, v_bl b j 1, v_bl b j 2] x) = …
  refine sum_lt' fun m hm => sum_lt' fun l hl => ?_
  --> m : ℕ;  hm : m < v_bn a;  l : ℕ;  hl : l < v_bn b
  --> ⊢ v_bc a m * gto (v_ex (v_be a)) … ![v_bl a m 0, v_bl a m 1, v_bl a m 2] x * (v_bc b l * gto (v_ex (v_be b)) … ![v_bl b l 0, v_bl b l 1, v_bl b l 2] x) = ∑ x_1 ∈ …, ∑ x_2 ∈ …, ∑ x_3 ∈ …, v_bc a m * v_bc b l * v_Ep (v_be a) (v_be b) 0 (v_bl a m 0) (v_bl b l 0) x_1 * v_Ep (v_be a) (v_be b) 1 (v_bl a m 1) (v_bl b l 1) x_2 * v_Ep (v_be a) (v_be b) 2 (v_bl a m 2) (v_bl b l 2) x_3 * herm (v_be a) (v_be b) x_1 x_2 x_3 x
  have h1 := ((hA.2.2.1 a ha).2 m hm).1
  --> h1 : v_bl a m 0 + v_bl a m 1 + v_bl a m 2 ≤ v_eL (v_be a)
  have h2 := ((hA.2.2.1 b hb).2 l hl).1
  --> h2 : v_bl b l 0 + v_bl b l 1 + v_bl b l 2 ≤ v_eL (v_be b)
  rw [mul_mul_mul_comm, gto_mul_flat (add_pos (ex_pos hA ha) (ex_pos hA hb)),
    product_more (L := v_eL (v_be a) + v_eL (v_be b) + 1) (by omega), mul_sum]
  refine sum_lt' fun t _ => ?_
  --> t : ℕ;  x✝ : t < v_eL (v_be a) + v_eL (v_be b) + 1  ⊢ (long)
  rw [product_more (L := v_eL (v_be a) + v_eL (v_be b) + 1) (by omega), mul_sum, mul_sum]
  refine sum_lt' fun u _ => ?_
  --> u : ℕ;  x✝ : u < v_eL (v_be a) + v_eL (v_be b) + 1  ⊢ (long)
  rw [product_more (L := v_eL (v_be a) + v_eL (v_be b) + 1) (by omega), mul_sum, mul_sum, mul_sum]
  refine sum_lt' fun v _ => ?_
  --> v : ℕ;  x✝ : v < v_eL (v_be a) + v_eL (v_be b) + 1  ⊢ (long)
  rw [v_Ep, if_neg (by omega), v_Ep, if_neg (c := _ ∨ _) (by omega), v_Ep, if_neg (c := _ ∨ _) (by omega)]
  simp only [herm, if_true, one_ne_zero, if_false, OfNat.ofNat_ne_zero, OfNat.ofNat_ne_one]; ring

end Ry.V
end
end

-- Module Nuc
section
noncomputable section
namespace Ry
open QM Finset Numerics

def nuc (A : ℕ) : Space := flat (nu_x A) (nu_y A)

theorem nuclei_eq : nuclei = [(nu_Z 0, nuc 0), (nu_Z 1, nuc 1), (nu_Z 2, nuc 2)] := rfl

theorem nuc_dist (A B) : ‖nuc A - nuc B‖ ^ 2 = nu_d A B := by
  simp [EuclideanSpace.real_norm_sq_eq, Fin.sum_univ_three, nuc, flat, nu_d]

theorem repulsion_eq : nuclearRepulsion nuclei = nu_E := by
  simp only [nuclei_eq, nuclearRepulsion, nu_E, ← nuc_dist, Real.sqrt_sq (norm_nonneg _), sum_range_succ, sum_range_zero,
    List.map, List.sum_cons, List.sum_nil]; /-> ⊢ nu_Z 0 * nu_Z 1 / ‖nuc 0 - nuc 1‖ + (nu_Z 0 * nu_Z 2 / ‖nuc 0 - nuc 2‖ + 0) + (nu_Z 1 * nu_Z 2 / ‖nuc 1 - nuc 2‖ + 0 + (0 + 0)) = 0 + 0 + (0 + nu_Z 1 * nu_Z 0 / ‖nuc 0 - nuc 1‖) + (0 + nu_Z 2 * nu_Z 0 / ‖nuc 0 - nuc 2‖ + nu_Z 2 * nu_Z 1 / ‖nuc 1 - nuc 2‖) -/ ring

theorem attraction_eq (y : Space) : (nuclei.map fun n => n.1 / ‖y - n.2‖).sum = ∑ A ∈ range 3, nu_Z A / ‖y - nuc A‖ := by
  simp only [nuclei_eq, sum_range_succ, sum_range_zero, List.map, List.sum_cons, List.sum_nil]; /-> ⊢ nu_Z 0 / ‖y - nuc 0‖ + (nu_Z 1 / ‖y - nuc 1‖ + (nu_Z 2 / ‖y - nuc 2‖ + 0)) = 0 + nu_Z 0 / ‖y - nuc 0‖ + nu_Z 1 / ‖y - nuc 1‖ + nu_Z 2 / ‖y - nuc 2‖ -/ ring

end Ry
end
end

-- Module VOne
def VOne.Facts : Prop :=
  (∀ «i» : ℕ, «i» < Numerics.«v_nO» → ((0 : ℝ) < (Numerics.«v_W» «i» «i»))) ∧
  True
section
noncomputable section
namespace Ry.V
open QM Finset Numerics

def attr (y : Space) : ℝ := -(nuclei.map fun n => n.1 / ‖y - n.2‖).sum

theorem attr_eq : attr = fun y => ∑ A ∈ range 3, -nu_Z A * (1 / ‖y - nuc A‖) := by
  ext y; rw [attr, attraction_eq, ← sum_neg_distrib]; /-> y : Space  ⊢ ∑ x ∈ range 3, -(nu_Z x / ‖y - nuc x‖) = ∑ A ∈ range 3, -nu_Z A * (1 / ‖y - nuc A‖) -/ exact sum_lt' fun _ _ => by ring

theorem weight_attr : Weight attr := by rw [attr_eq]; /-> ⊢ Weight fun y => ∑ A ∈ range 3, -nu_Z A * (1 / ‖y - nuc A‖) -/ fun_prop

variable (hA : VA.Facts)
include hA

theorem overlap_eq {a b} (ha : a < v_n) (hb : b < v_n) : ∫ y, bf a y * bf b y = v_S a b := by
  have p := ex_pos hA ha; have q := ex_pos hA hb
  --> p : 0 < v_ex (v_be a);  q : 0 < v_ex (v_be b)
  unfold bf
  --> ⊢ ∫ (y : Space), (∑ m ∈ range (v_bn a), v_bc a m * gto (v_ex (v_be a)) (flat (v_cx (v_be a)) (v_cy (v_be a))) ![v_bl a m 0, v_bl a m 1, v_bl a m 2] y) * ∑ m ∈ range (v_bn b), v_bc b m * gto (v_ex (v_be b)) (flat (v_cx (v_be b)) (v_cy (v_be b))) ![v_bl b m 0, v_bl b m 1, v_bl b m 2] y = v_S a b
  rw [integral_sum_mul_sum _ _ _ _ fun _ _ _ _ => by fun_prop (disch := assumption)]
  --> ⊢ ∑ i ∈ range (v_bn a), ∑ j ∈ range (v_bn b), (v_bc a i * ∫ (x : Space), gto (v_ex (v_be a)) … ![v_bl a i 0, v_bl a i 1, v_bl a i 2] x * gto (v_ex (v_be b)) … ![v_bl b j 0, v_bl b j 1, v_bl b j 2] x) * v_bc b j = v_S a b
  simp only [gto_overlap (add_pos p q), Fin.prod_univ_three]; rfl

theorem core_eq {a b} (ha : a < v_n) (hb : b < v_n) : form₁ attr (bf a) (bf b) = v_h0 a b := by
  have p := ex_pos hA ha; have q := ex_pos hA hb
  --> p : 0 < v_ex (v_be a);  q : 0 < v_ex (v_be b)
  have k : form₁ (fun _ => 0) (bf a) (bf b) = v_T a b := by
    unfold bf
    --> ⊢ (form₁ (fun x => 0) (fun x => ∑ m ∈ range (v_bn a), v_bc a m * gto (v_ex (v_be a)) (flat (v_cx (v_be a)) (v_cy (v_be a))) ![v_bl a m 0, v_bl a m 1, v_bl a m 2] x) fun x => ∑ m ∈ range (v_bn b), v_bc b m * gto (v_ex (v_be b)) (flat (v_cx (v_be b)) (v_cy (v_be b))) ![v_bl b m 0, v_bl b m 1, v_bl b m 2] x) = v_T a b
    rw [form₁_sum_sum (.const 0) _ _ _ _ (fun _ _ => by fun_prop (disch := assumption)) fun _ _ => by fun_prop (disch := assumption)]
    --> ⊢ ∑ i ∈ range (v_bn a), ∑ j ∈ range (v_bn b), v_bc a i * form₁ (fun x => 0) (gto (v_ex (v_be a)) … ![v_bl a i 0, v_bl a i 1, v_bl a i 2]) (gto (v_ex (v_be b)) … ![v_bl b j 0, v_bl b j 1, v_bl b j 2]) * v_bc b j = v_T a b
    refine sum_lt' fun m _ => sum_lt' fun l _ => ?_
    --> m : ℕ;  x✝¹ : m < v_bn a;  l : ℕ;  x✝ : l < v_bn b
    --> ⊢ v_bc a m * form₁ (fun x => 0) (gto (v_ex (v_be a)) … ![v_bl a m 0, v_bl a m 1, v_bl a m 2]) (gto (v_ex (v_be b)) … ![v_bl b l 0, v_bl b l 1, v_bl b l 2]) * v_bc b l = v_bc a m * (v_d a m b l 0 * v_o a m b l 1 * v_o a m b l 2 / 2 + v_o a m b l 0 * v_d a m b l 1 * v_o a m b l 2 / 2 + v_o a m b l 0 * v_o a m b l 1 * v_d a m b l 2 / 2) * v_bc b l
    rw [form₁_eq (.const 0) (by fun_prop (disch := assumption)) (by fun_prop (disch := assumption))]
    --> ⊢ v_bc a m * (∑ k, (∫ (x : Space), pd (unit k) … x * pd (unit k) … x) / 2 + ∫ (x : Space), 0 * (gto (v_ex (v_be a)) (flat (v_cx (v_be a)) (v_cy (v_be a))) ![v_bl a m 0, v_bl a m 1, v_bl a m 2] x * gto (v_ex (v_be b)) (flat (v_cx (v_be b)) (v_cy (v_be b))) ![v_bl b l 0, v_bl b l 1, v_bl b l 2] x)) * v_bc b l = …
    simp only [zero_mul, integral_zero, add_zero, gto_slopes (add_pos p q), Fin.prod_univ_three, Fin.sum_univ_three]; rfl
  --> k : form₁ (fun x => 0) (bf a) (bf b) = v_T a b
  rw [form₁_eq (.const 0) (trial_bf hA ha) (trial_bf hA hb)] at k
  --> k : ∑ k, (∫ (x : Space), pd (unit k) (bf a) x * pd (unit k) (bf b) x) / 2 + ∫ (x : Space), 0 * (bf a x * bf b x) = v_T a b
  simp only [zero_mul, integral_zero, add_zero] at k
  --> k : ∑ k, (∫ (x : Space), pd (unit k) (bf a) x * pd (unit k) (bf b) x) / 2 = v_T a b
  rw [form₁_eq weight_attr (trial_bf hA ha) (trial_bf hA hb), k]
  --> ⊢ v_T a b + ∫ (x : Space), attr x * (bf a x * bf b x) = v_h0 a b
  refine congrArg _ ?_
  --> ⊢ … = ∑ t ∈ range (v_eL (v_be a) + v_eL (v_be b) + 1), ∑ u ∈ range (v_eL (v_be a) + v_eL (v_be b) + 1), ∑ v ∈ range (v_eL (v_be a) + v_eL (v_be b) + 1), v_Hc a b t u v * v_V (v_be a) (v_be b) t u v
  have r (t u v) : Rapid (herm (v_be a) (v_be b) t u v) := HermiteGaussian.rapid (add_pos p q)
  have i (t u v) := ((weight_attr.mul_rapid (r t u v)).integrable).const_mul (v_Hc a b t u v)
  --> i : ∀ (t u v : ℕ), Integrable (fun x => v_Hc a b t u v * (attr x * herm (v_be a) (v_be b) t u v x)) volume
  simp only [bf_mul hA ha hb, mul_sum, mul_left_comm (attr _)]
  --> ⊢ ∫ (x : Space), ∑ x_1 ∈ …, ∑ x_2 ∈ …, ∑ x_3 ∈ …, v_Hc a b x_1 x_2 x_3 * (attr x * herm (v_be a) (v_be b) x_1 x_2 x_3 x) = ∑ t ∈ range (v_eL (v_be a) + v_eL (v_be b) + 1), ∑ u ∈ range (v_eL (v_be a) + v_eL (v_be b) + 1), ∑ v ∈ range (v_eL (v_be a) + v_eL (v_be b) + 1), …
  rw [integral_finsetSum _ fun t _ => integrable_finsetSum _ fun u _ => integrable_finsetSum _ fun v _ => i t u v]
  --> ⊢ ∑ i ∈ …, ∫ (a_1 : Space), ∑ i_1 ∈ …, ∑ i_2 ∈ …, v_Hc a b i i_1 i_2 * (attr a_1 * herm (v_be a) (v_be b) i i_1 i_2 a_1) = …
  refine sum_lt' fun t ht => ?_
  --> t : ℕ;  ht : t < v_eL (v_be a) + v_eL (v_be b) + 1
  --> ⊢ ∫ (a_1 : Space), ∑ i ∈ …, ∑ i_1 ∈ …, v_Hc a b t i i_1 * (attr a_1 * herm (v_be a) (v_be b) t i i_1 a_1) = …
  rw [integral_finsetSum _ fun u _ => integrable_finsetSum _ fun v _ => i t u v]
  --> ⊢ ∑ i ∈ …, ∫ (a_1 : Space), … = …
  refine sum_lt' fun u hu => ?_
  --> u : ℕ;  hu : u < v_eL (v_be a) + v_eL (v_be b) + 1
  --> ⊢ ∫ (a_1 : Space), ∑ i ∈ …, v_Hc a b t u i * (attr a_1 * herm (v_be a) (v_be b) t u i a_1) = …
  rw [integral_finsetSum _ fun v _ => i t u v]
  --> ⊢ ∑ i ∈ …, ∫ (a_1 : Space), … = …
  refine sum_lt' fun v hv => ?_
  --> v : ℕ;  hv : v < v_eL (v_be a) + v_eL (v_be b) + 1
  --> ⊢ ∫ (a_1 : Space), v_Hc a b t u v * (attr a_1 * herm (v_be a) (v_be b) t u v a_1) = …
  rw [integral_const_mul, v_V, if_neg (by omega), attr_eq]
  simp only [sum_mul, mul_assoc (-nu_Z _)]
  rw [integral_finsetSum _ fun A _ => by have := r t u v; /-> A : ℕ;  x✝ : A ∈ range 3;  this : Rapid (herm (v_be a) (v_be b) t u v)  ⊢ Integrable (fun a_1 => -nu_Z A * (1 / ‖a_1 - nuc A‖ * herm (v_be a) (v_be b) t u v a_1)) volume -/ fun_prop]
  refine congrArg _ (sum_lt' fun A _ => ?_)
  --> A : ℕ;  x✝ : A < 3
  --> ⊢ ∫ (a_1 : Space), -nu_Z A * (1 / ‖a_1 - nuc A‖ * herm (v_be a) (v_be b) t u v a_1) = -nu_Z A * (2 * Real.pi / (v_ex (v_be a) + v_ex (v_be b)) * qm_hermite_coulomb (v_ex (v_be a) + v_ex (v_be b)) t u v ((v_ex (v_be a) * v_cx (v_be a) + v_ex (v_be b) * v_cx (v_be b)) / (v_ex (v_be a) + v_ex (v_be b)) - nu_x A) ((v_ex (v_be a) * v_cy (v_be a) + v_ex (v_be b) * v_cy (v_be b)) / (v_ex (v_be a) + v_ex (v_be b)) - nu_y A) 0)
  simp only [integral_const_mul, herm, hermiteGauss_coulomb (add_pos p q), hermiteCoulomb_eq]
  simp [nuc, flat]

theorem orbitals (h : VOne.Facts) : Orbitals v_nO (combine v_n bf v_U) :=
  orbitals_of_gramSchmidt (fun _ => trial_bf hA) v_S v_C0 v_W (fun _ a _ b => overlap_eq hA a b)
    (fun j _ i _ => by rw [v_W]; rfl) (fun i p => by rw [v_U]) h.1

theorem h_eq (p q) : form₁ attr (combine v_n bf v_U p) (combine v_n bf v_U q) = v_h p q := by
  refine ((elements_molecule 8 4 nuclei).one_combine (fun _ => trial_bf hA) p q).trans (sum_lt' fun a ha => ?_)
  --> a : ℕ;  ha : a < v_n
  --> ⊢ ∑ q_1 ∈ range v_n, v_U p a * form₁ (fun y => -(List.map (fun n => n.1 / ‖y - n.2‖) nuclei).sum) (bf a) (bf q_1) * v_U q q_1 = v_U p a * v_hU a q
  rw [v_hU, mul_sum]
  --> ⊢ … = ∑ i ∈ range v_n, v_U p a * (v_h0 a i * v_U q i)
  exact sum_lt' fun b hb => by rw [← core_eq hA ha hb, mul_assoc]; /-> b : ℕ;  hb : b < v_n  ⊢ v_U p a * (form₁ … (bf a) (bf b) * v_U q b) = v_U p a * (form₁ attr (bf a) (bf b) * v_U q b) -/ rfl

end Ry.V
end
end

-- Module VB
def VB.Facts : Prop :=
  (∀ «P» : ℕ, «P» < Numerics.«v_nP» → (((Numerics.«v_e1» «P») < Numerics.«v_nE») ∧ (((Numerics.«v_e2» «P») < Numerics.«v_nE») ∧ ((∀ «d» : ℕ, «d» < ((Numerics.«v_pL» «P») + (1 : ℕ)) → ((0 : ℝ) < (Numerics.«v_sg» «P» «d»))) ∧ ((Numerics.«v_pL» «P») ≤ (10 : ℕ)))))) ∧
  (∀ «t» : … (the rest restates the numerics in Lean)
section
noncomputable section
namespace Ry.V
open QM Finset Numerics

def chi (p : ℕ) (x : Space) : ℝ := ∑ a ∈ range v_n, v_co p a * bf a x

def lamb (c h : ℕ) (x : Space) : ℝ :=
  v_sg (v_hP c h) (v_hd c h) * herm (v_e1 (v_hP c h)) (v_e2 (v_hP c h)) (v_ht c h) (v_hu c h) (v_hv c h) x

def dens (c J : ℕ) (x : Space) : ℝ := bf (v_ja c J) x * bf (v_jb c J) x

theorem divmod {n j : ℕ} (h : j < n) (i : ℕ) : (i * n + j) / n = i ∧ (i * n + j) % n = j := by
  rw [add_comm, Nat.add_mul_div_right _ _ (by omega), Nat.add_mul_mod_self_right, Nat.div_eq_of_lt h, Nat.mod_eq_of_lt h]; simp

variable (hA : VA.Facts) (hB : VB.Facts)

def ker (r : ℝ) : ℝ := 1 / r

def mom (p R : ℝ) (n : ℕ) : ℝ := 2 * Real.pi / p * ((-2 * p) ^ n * boys n (p * R))

include hB in
theorem kernel : Kernel ker mom := (fun _ => kernel_coulomb) hB

theorem mom_eq {P Q} (_ : Q ≤ P) (n) : v_mom P Q n = mom (v_rho P Q) (v_dist P Q) n := rfl

include hA in
theorem trial_chi (p) : Trial (chi p) := Trial.sum _ fun a ha => (trial_bf hA (mem_range.1 ha)).const_mul _

include hA hB

theorem chi_block {p} (hp : p < v_nO) :
    chi p = fun x => ∑ t ∈ range (v_len (v_oc p)), v_co p (v_off (v_oc p) + t) * bf (v_off (v_oc p) + t) x :=
  funext fun x => (sum_block hA (hA.2.2.2.1 p hp).1 (f := fun a => v_co p a * bf a x) fun a ha ne => by
    --> ⊢ v_co p a * bf a x = 0
    rw [((hB.2.2.2.2.2.2.2.1 p hp).2.2 a ha).resolve_left ne, zero_mul]).symm

theorem par_chi {p} (hp : p < v_nO) : Par (v_oc p) (chi p) := by
  rw [chi_block hA hB hp]
  --> ⊢ Par (v_oc p) fun x => ∑ t ∈ range (v_len (v_oc p)), v_co p (v_off (v_oc p) + t) * bf (v_off (v_oc p) + t) x
  refine Par.sum _ fun t ht => ?_
  --> t : ℕ;  ht : t < v_len (v_oc p)  ⊢ Par (v_oc p) (bf (v_off (v_oc p) + t))
  have b := block hA (hA.2.2.2.1 p hp).1 ht
  --> b : v_off (v_oc p) + t < v_n ∧ v_cl (v_off (v_oc p) + t) = v_oc p
  exact (par_bf hA b.1).congr (by rw [b.2])

theorem pp_pos {P} (h : P < v_nP) : 0 < v_pp P := add_pos (hA.2.1 _ (hB.1 P h).1) (hA.2.1 _ (hB.1 P h).2.1)

theorem rapid_lamb {c h} (hc : c < 2) (hh : h < v_nH c) : Rapid (lamb c h) :=
  (HermiteGaussian.rapid (pp_pos hA hB (hB.2.2.2.2.1 c hc h hh).1)).const_mul _

theorem ap_R1 {c h g} (hc : c < 2) (hh : h < v_nH c) (hg : g < v_nH c) (le : v_hP c g ≤ v_hP c h) :
    Ap (v_R1 c h g) (J2 ker (lamb c h) (lamb c g)) 5 := by
  obtain ⟨hP, dP, vP⟩ := hB.2.2.2.2.1 c hc h hh
  --> hP : v_hP c h < v_nP;  dP : v_hd c h ≤ v_pL (v_hP c h);  vP : v_hv c h % 2 = c
  obtain ⟨hQ, dQ, vQ⟩ := hB.2.2.2.2.1 c hc g hg
  --> hQ : v_hP c g < v_nP;  dQ : v_hd c g ≤ v_pL (v_hP c g);  vQ : v_hv c g % 2 = c
  have LP := (hB.1 _ hP).2.2.2
  --> LP : v_pL (v_hP c h) ≤ 10
  have LQ := (hB.1 _ hQ).2.2.2
  --> LQ : v_pL (v_hP c g) ≤ 10
  have bl := hB.2.2.2.1 _ hP _ (Nat.lt_succ_of_le le) _ (Nat.lt_succ_of_le dP) _ (Nat.lt_succ_of_le dQ)
  --> bl : fx_bad (v_lam (v_hP c h) (v_hP c g) (v_hd c h) (v_hd c g)) = 0
  unfold lamb
  --> ⊢ Ap (v_R1 c h g) (J2 ker (fun x => v_sg (v_hP c h) (v_hd c h) * herm (v_e1 (v_hP c h)) (v_e2 (v_hP c h)) (v_ht c h) (v_hu c h) (v_hv c h) x) fun x => v_sg (v_hP c g) (v_hd c g) * herm (v_e1 (v_hP c g)) (v_e2 (v_hP c g)) (v_ht c g) (v_hu c g) (v_hv c g) x) 5
  rw [J2_scale]
  --> ⊢ Ap (v_R1 c h g) (v_sg (v_hP c h) (v_hd c h) * v_sg (v_hP c g) (v_hd c g) * J2 ker (herm (v_e1 (v_hP c h)) (v_e2 (v_hP c h)) (v_ht c h) (v_hu c h) (v_hv c h)) (herm (v_e1 (v_hP c g)) (v_e2 (v_hP c g)) (v_ht c g) (v_hu c g) (v_hv c g))) 5
  simp only [v_R1]
  --> ⊢ Ap (fx_term (v_lam (v_hP c h) (v_hP c g) (v_hd c h) (v_hd c g)) (v_Rt (v_ro (v_hP c h * v_nP + v_hP c g) + v_tx (v_ht c h + v_ht c g) (v_hu c h + v_hu c g) ((v_hv c h + v_hv c g) / 2))) + (2305843009213693952 - fx_mag (v_lam (v_hP c h) (v_hP c g) (v_hd c h) (v_hd c g)))) … 5
  simp only [v_hd] at *
  --> dP : v_ht c h + v_hu c h + v_hv c h ≤ v_pL (v_hP c h)
  --> dQ : v_ht c g + v_hu c g + v_hv c g ≤ v_pL (v_hP c g)
  --> bl : fx_bad (v_lam (v_hP c h) (v_hP c g) (v_ht c h + v_hu c h + v_hv c h) (v_ht c g + v_hu c g + v_hv c g)) = 0
  --> ⊢ Ap (fx_term (v_lam (v_hP c h) (v_hP c g) (v_ht c h + v_hu c h + v_hv c h) (v_ht c g + v_hu c g + v_hv c g)) … + (2305843009213693952 - fx_mag (v_lam (v_hP c h) (v_hP c g) (v_ht c h + v_hu c h + v_hv c h) (v_ht c g + v_hu c g + v_hv c g)))) (v_sg (v_hP c h) (v_ht c h + v_hu c h + v_hv c h) * v_sg (v_hP c g) (v_ht c g + v_hu c g + v_hv c g) * …) 5
  generalize v_hP c h = P, v_hP c g = Q, v_ht c h = t, v_ht c g = t', v_hu c h = u, v_hu c g = u', v_hv c h = v, v_hv c g = v' at *
  --> P Q t t' u u' v v' : ℕ;  le : Q ≤ P;  hP : P < v_nP;  dP : t + u + v ≤ v_pL P;  vP : v % 2 = c
  --> hQ : Q < v_nP;  dQ : t' + u' + v' ≤ v_pL Q;  vQ : v' % 2 = c;  LP : v_pL P ≤ 10;  LQ : v_pL Q ≤ 10
  --> bl : fx_bad (v_lam P Q (t + u + v) (t' + u' + v')) = 0
  --> ⊢ Ap (fx_term (v_lam P Q (t + u + v) (t' + u' + v')) (v_Rt (v_ro (P * v_nP + Q) + v_tx (t + t') (u + u') ((v + v') / 2))) + (2305843009213693952 - fx_mag (v_lam P Q (t + u + v) (t' + u' + v')))) (v_sg P (t + u + v) * v_sg Q (t' + u' + v') * J2 ker (herm (v_e1 P) (v_e2 P) t u v) (herm (v_e1 Q) (v_e2 Q) t' u' v')) 5
  obtain ⟨w, hw⟩ : ∃ w, v + v' = 2 * w := ⟨(v + v') / 2, by omega⟩
  rw [show (v + v') / 2 = w by omega]
  --> ⊢ Ap (fx_term … (v_Rt (v_ro (P * v_nP + Q) + v_tx (t + t') (u + u') w)) + …) … 5
  obtain ⟨e0, e1, e2, lt⟩ := (hB.2.1 (t + t') (by omega) (u + u') (by omega) w (by omega)).resolve_left (by omega)
  --> e0 : v_tl (v_tx (t + t') (u + u') w) 0 = t + t';  e1 : v_tl (v_tx (t + t') (u + u') w) 1 = u + u'
  --> e2 : v_tl (v_tx (t + t') (u + u') w) 2 = w
  --> lt : ∀ d < 21, d < t + t' + (u + u') + 2 * w ∨ v_tx (t + t') (u + u') w < v_tn d
  obtain ⟨z, br⟩ := hB.2.2.1 P hP Q (by omega) _ ((lt (v_pL P + v_pL Q) (by omega)).resolve_left (by omega))
  --> z : v_rz (v_ro (P * v_nP + Q) + v_tx (t + t') (u + u') w) = P * v_nP + Q
  --> br : fx_bad (v_Rt (v_ro (P * v_nP + Q) + v_tx (t + t') (u + u') w)) = 0
  simp only [v_Rt, z, Nat.add_sub_cancel_left, e0, e1, e2, divmod hQ] at br ⊢
  --> br : fx_bad (fx_of (v_scaled P Q (t + t') (u + u') w)) = 0
  --> ⊢ Ap (fx_term … (fx_of (v_scaled P Q (t + t') (u + u') w)) + …) … 5
  refine (ap_mul (ap_skip bl) (ap_of br) bl).eq ?_
  --> ⊢ (-1) ^ (t' + u' + v') * v_sg P (t + u + v) * v_sg Q (t' + u' + v') / v_tau P Q (t + u + v + (t' + u' + v')) * v_scaled P Q (t + t') (u + u') w = … * …
  have k : J2 ker (herm (v_e1 P) (v_e2 P) t u v) (herm (v_e1 Q) (v_e2 Q) t' u' v') =
      (-1) ^ (t' + u' + v') * v_pre P Q * v_val P Q (t + t') (u + u') w := by
    refine ((kernel hB).hermite (pp_pos hA hB hP) (pp_pos hA hB hQ) t u v t' u' v' w hw (v_px P) (v_py P) (v_px Q) (v_py Q)).trans
      (congrArg _ (hsum_congr (G := v_F P Q) fun n hn => ?_))
    --> n : ℕ;  hn : n ≤ t + t' + (u + u') + w
    --> ⊢ mom (v_pp P * v_pp Q / (v_pp P + v_pp Q)) ((v_px P - v_px Q) ^ 2 + (v_py P - v_py Q) ^ 2) n = v_F P Q n
    rw [v_F, if_neg (by omega), mom_eq le]; /-> ⊢ … = mom (v_rho P Q) (v_dist P Q) n -/ rfl
  have pos : 0 < v_tau P Q (t + u + v + (t' + u' + v')) := by unfold v_tau; /-> ⊢ 0 < if P < Q ∨ v_pL P + v_pL Q < t + u + v + (t' + u' + v') then 1 else 1.01 * √(∑ i ∈ range (t + u + v + (t' + u' + v') + 1), if v_pL P < i ∨ v_pL Q + i < t + u + v + (t' + u' + v') then 0 else (v_sg P i * v_sg Q (t + u + v + (t' + u' + v') - i)) ^ 2) + 1e-50 -/ split_ifs <;> positivity
  rw [k, v_scaled, show t + t' + (u + u') + 2 * w = t + u + v + (t' + u' + v') by omega]
  --> ⊢ … * (v_tau P Q (t + u + v + (t' + u' + v')) * v_pre P Q * v_val P Q (t + t') (u + u') w) = … * ((-1) ^ (t' + u' + v') * v_pre P Q * v_val P Q (t + t') (u + u') w)
  field_simp

theorem contract {c J} (hc : c < 2) (hJ : J < v_nJ c) {f} (hf : Rapid f) (x : ℕ → ℕ) {d : ℝ}
    (hx : ∀ h < v_nH c, v_hP c h = v_jP c J → Ap (x h) (J2 ker (lamb c h) f) d) (e : ℝ)
    (hd : 0 ≤ d ∧ d ≤ 1000000000 ∧ d + 3.01 * (300 : ℕ) ≤ e := by norm_num) :
    Ap (∑ k ∈ range (v_jn c J), fx_term (v_hc c J k) (x (v_jh (v_js c J + k))) + v_hr c J) (J2 ker (dens c J) f) e := by
  obtain ⟨ha, hb, e1, e2, ln, hr, hk, all⟩ := hB.2.2.2.2.2.1 c hc J hJ
  --> ha : v_ja c J < v_n;  hb : v_jb c J < v_n;  e1 : v_e1 (v_jP c J) = v_be (v_ja c J)
  --> e2 : v_e2 (v_jP c J) = v_be (v_jb c J);  ln : v_jn c J ≤ 300;  hr : 0 < v_hr c J
  --> hk : ∀ k < v_jn c J, v_jh (v_js c J + k) < v_nH c ∧ v_hP c (v_jh (v_js c J + k)) = v_jP c J ∧ fx_bad (v_hc c J k) = 0
  --> all : ∀ t < v_pL (v_jP c J) + 1, ∀ u < v_pL (v_jP c J) + 1, ∀ v < v_pL (v_jP c J) + 1, (∑ k ∈ range (v_jn c J), if v_ht c (v_jh (v_js c J + k)) = t ∧ v_hu c (v_jh (v_js c J + k)) = u ∧ v_hv c (v_jh (v_js c J + k)) = v then 1 else 0) = 1 ∨ v_Hc (v_ja c J) (v_jb c J) t u v = 0
  have H := fun k h => hB.2.2.2.2.1 c hc _ (hk k h).1
  --> H : ∀ k < v_jn c J, v_hP c (v_jh (v_js c J + k)) < v_nP ∧ v_hd c (v_jh (v_js c J + k)) ≤ v_pL (v_hP c (v_jh (v_js c J + k))) ∧ v_hv c (v_jh (v_js c J + k)) % 2 = c
  refine (ap_dot (fun k h => ap_skip (hk k h).2.2) (fun k h => hx _ (hk k h).1 (hk k h).2.1) hr 300 ln e hd).eq ?_
  --> ⊢ ∑ i ∈ range (v_jn c J), v_Hc (v_ja c J) (v_jb c J) (v_ht c (v_jh (v_js c J + i))) (v_hu c (v_jh (v_js c J + i))) (v_hv c (v_jh (v_js c J + i))) / v_sg (v_jP c J) (v_hd c (v_jh (v_js c J + i))) * J2 ker (lamb c (v_jh (v_js c J + i))) f = J2 ker (dens c J) f
  rw [← J2_sum (kernel hB).weight _ (fun k h => rapid_lamb hA hB hc (hk k h).1) hf]
  --> ⊢ J2 ker (fun x => ∑ i ∈ range (v_jn c J), … * lamb c (v_jh (v_js c J + i)) x) f = J2 ker (dens c J) f
  congr 1; ext y
  --> y : Space  ⊢ ∑ i ∈ range (v_jn c J), … * lamb c (v_jh (v_js c J + i)) y = dens c J y
  have L : v_pL (v_jP c J) = v_eL (v_be (v_ja c J)) + v_eL (v_be (v_jb c J)) := by rw [v_pL, e1, e2]
  rw [dens, bf_mul hA ha hb, ← L, sum_listed _ ?_ fun t ht u hu v hv => (all t ht u hu v hv).imp_right fun z => by rw [z, zero_mul]]
  --> ⊢ … = ∑ k ∈ range (v_jn c J), v_Hc (v_ja c J) (v_jb c J) (v_ht c (v_jh (v_js c J + k))) (v_hu c (v_jh (v_js c J + k))) (v_hv c (v_jh (v_js c J + k))) * herm (v_be (v_ja c J)) (v_be (v_jb c J)) (v_ht c (v_jh (v_js c J + k))) (v_hu c (v_jh (v_js c J + k))) (v_hv c (v_jh (v_js c J + k))) y
  · refine sum_lt' fun k h => ?_
    --> k : ℕ;  h : k < v_jn c J
    --> ⊢ … / v_sg (v_jP c J) (v_hd c (v_jh (v_js c J + k))) * lamb c (v_jh (v_js c J + k)) y = v_Hc (v_ja c J) (v_jb c J) (v_ht c (v_jh (v_js c J + k))) (v_hu c (v_jh (v_js c J + k))) (v_hv c (v_jh (v_js c J + k))) * …
    have a := H k h
    --> a : v_hP c (v_jh (v_js c J + k)) < v_nP ∧ v_hd c (v_jh (v_js c J + k)) ≤ v_pL (v_hP c (v_jh (v_js c J + k))) ∧ v_hv c (v_jh (v_js c J + k)) % 2 = c
    have p := (hB.1 _ a.1).2.2.1 _ (Nat.lt_succ_of_le a.2.1)
    --> p : 0 < v_sg (v_hP c (v_jh (v_js c J + k))) (v_hd c (v_jh (v_js c J + k)))
    rw [(hk k h).2.1] at p
    --> p : 0 < v_sg (v_jP c J) (v_hd c (v_jh (v_js c J + k)))
    rw [lamb, (hk k h).2.1, e1, e2]; /-> ⊢ … * (v_sg (v_jP c J) (v_hd c (v_jh (v_js c J + k))) * …) = v_Hc (v_ja c J) (v_jb c J) (v_ht c (v_jh (v_js c J + k))) (v_hu c (v_jh (v_js c J + k))) (v_hv c (v_jh (v_js c J + k))) * herm (v_be (v_ja c J)) (v_be (v_jb c J)) (v_ht c (v_jh (v_js c J + k))) (v_hu c (v_jh (v_js c J + k))) (v_hv c (v_jh (v_js c J + k))) y -/ field_simp
  --> ⊢ ∀ k < v_jn c J, v_ht c (v_jh (v_js c J + k)) < v_pL (v_jP c J) + 1 ∧ v_hu c (v_jh (v_js c J + k)) < v_pL (v_jP c J) + 1 ∧ v_hv c (v_jh (v_js c J + k)) < v_pL (v_jP c J) + 1
  · intro k h
    --> k : ℕ;  h : k < v_jn c J
    have a := (H k h).2.1
    --> a : v_hd c (v_jh (v_js c J + k)) ≤ v_pL (v_hP c (v_jh (v_js c J + k)))
    rw [(hk k h).2.1, v_hd] at a; /-> a : v_ht c (v_jh (v_js c J + k)) + v_hu c (v_jh (v_js c J + k)) + v_hv c (v_jh (v_js c J + k)) ≤ v_pL (v_jP c J) -/ omega

theorem rapid_dens {c J} (hc : c < 2) (hJ : J < v_nJ c) : Rapid (dens c J) :=
  (trial_bf hA (hB.2.2.2.2.2.1 c hc J hJ).1).rapid.mul_slow (trial_bf hA (hB.2.2.2.2.2.1 c hc J hJ).2.1).slow

theorem ap_E1 {c I J} (hc : c < 2) (hI : I < v_nJ c) (hJ : J < v_nJ c) (le : v_jP c J ≤ v_jP c I) :
    Ap (v_E1 c I J) (J2 ker (dens c I) (dens c J)) 2000 := by
  refine contract hA hB hc hI (rapid_dens hA hB hc hJ) (v_X c J) (d := 1000) (fun h hh e => ?_) _
  --> h : ℕ;  hh : h < v_nH c;  e : v_hP c h = v_jP c I
  --> ⊢ Ap (v_X c J h) (J2 ker (lamb c h) (dens c J)) 1000
  simp only [v_X]
  --> ⊢ Ap (if v_nH c ≤ h ∨ v_hP c h < v_jP c J then 0 else ∑ k ∈ range (v_jn c J), fx_term (v_hc c J k) (v_R2 c (v_jh (v_js c J + k)) h) + v_hr c J) (J2 ker (lamb c h) (dens c J)) 1000
  rw [if_neg (by omega), J2_comm (kernel hB).weight (rapid_lamb hA hB hc hh) (rapid_dens hA hB hc hJ)]
  --> ⊢ Ap (… + v_hr c J) (J2 ker (dens c J) (lamb c h)) 1000
  refine contract hA hB hc hJ (rapid_lamb hA hB hc hh) (v_R2 c · h) (d := 5) (fun g hg e' => ?_) _
  --> g : ℕ;  hg : g < v_nH c;  e' : v_hP c g = v_jP c J
  --> ⊢ Ap (v_R2 c g h) (J2 ker (lamb c g) (lamb c h)) 5
  rw [v_R2, if_neg (by omega), J2_comm (kernel hB).weight (rapid_lamb hA hB hc hg) (rapid_lamb hA hB hc hh)]
  --> ⊢ Ap (v_R1 c h g) (J2 ker (lamb c h) (lamb c g)) 5
  exact ap_R1 hA hB hc hh hg (by omega)

theorem row_spec {a b} (ha : a < v_n) (hb : b < v_n) : v_row a b % 2 = (v_cl a + v_cl b) % 2 ∧ v_row a b / 2 = v_pi a b ∧
    v_pi a b < v_nJ ((v_cl a + v_cl b) % 2) ∧ dens ((v_cl a + v_cl b) % 2) (v_pi a b) = fun x => bf a x * bf b x := by
  obtain ⟨l, e⟩ := hB.2.2.2.2.2.2.1 a ha b hb
  --> l : v_pi a b < v_nJ (v_pc a b)
  --> e : v_ja (v_pc a b) (v_pi a b) = a ∧ v_jb (v_pc a b) (v_pi a b) = b ∨ v_ja (v_pc a b) (v_pi a b) = b ∧ v_jb (v_pc a b) (v_pi a b) = a
  simp only [v_row, v_pc] at *
  --> l : v_pi a b < v_nJ ((v_cl a + v_cl b) % 2)
  --> e : v_ja ((v_cl a + v_cl b) % 2) (v_pi a b) = a ∧ v_jb ((v_cl a + v_cl b) % 2) (v_pi a b) = b ∨ v_ja ((v_cl a + v_cl b) % 2) (v_pi a b) = b ∧ v_jb ((v_cl a + v_cl b) % 2) (v_pi a b) = a
  --> ⊢ (2 * v_pi a b + (v_cl a + v_cl b) % 2) % 2 = (v_cl a + v_cl b) % 2 ∧ (2 * v_pi a b + (v_cl a + v_cl b) % 2) / 2 = v_pi a b ∧ …
  refine ⟨by omega, by omega, l, funext fun x => ?_⟩
  --> x : Space  ⊢ dens ((v_cl a + v_cl b) % 2) (v_pi a b) x = bf a x * bf b x
  rcases e with e | e <;> rw [dens, e.1, e.2]
  --> e : v_ja ((v_cl a + v_cl b) % 2) (v_pi a b) = b ∧ v_jb ((v_cl a + v_cl b) % 2) (v_pi a b) = a
  --> ⊢ bf b x * bf a x = bf a x * bf b x
  ring

theorem ap_E {a b c d} (ha : a < v_n) (hb : b < v_n) (hc : c < v_n) (hd : d < v_n) (p : (v_cl a + v_cl b + v_cl c + v_cl d) % 2 = 0) :
    Ap (v_E (v_row a b) (v_pi c d)) (E4 ker (bf d) (bf c) (bf a) (bf b)) 2000 := by
  obtain ⟨r1, r2, l, e⟩ := row_spec hA hB ha hb
  --> r1 : v_row a b % 2 = (v_cl a + v_cl b) % 2;  r2 : v_row a b / 2 = v_pi a b
  --> l : v_pi a b < v_nJ ((v_cl a + v_cl b) % 2)
  --> e : dens ((v_cl a + v_cl b) % 2) (v_pi a b) = fun x => bf a x * bf b x
  obtain ⟨-, -, l', e'⟩ := row_spec hA hB hc hd
  --> l' : v_pi c d < v_nJ ((v_cl c + v_cl d) % 2)
  --> e' : dens ((v_cl c + v_cl d) % 2) (v_pi c d) = fun x => bf c x * bf d x
  rw [show (v_cl c + v_cl d) % 2 = (v_cl a + v_cl b) % 2 by omega] at l' e'
  --> l' : v_pi c d < v_nJ ((v_cl a + v_cl b) % 2)
  --> e' : dens ((v_cl a + v_cl b) % 2) (v_pi c d) = fun x => bf c x * bf d x
  have c2 : (v_cl a + v_cl b) % 2 < 2 := by omega
  rw [v_E, r1, r2, if_neg (by omega), E4_a, E4, ← e, ← e']
  --> ⊢ Ap (if v_jP ((v_cl a + v_cl b) % 2) (v_pi a b) < v_jP ((v_cl a + v_cl b) % 2) (v_pi c d) then v_E1 ((v_cl a + v_cl b) % 2) (v_pi c d) (v_pi a b) else v_E1 ((v_cl a + v_cl b) % 2) (v_pi a b) (v_pi c d)) (J2 ker (dens ((v_cl a + v_cl b) % 2) (v_pi c d)) (dens ((v_cl a + v_cl b) % 2) (v_pi a b))) 2000
  split_ifs with h
  --> h : v_jP ((v_cl a + v_cl b) % 2) (v_pi a b) < v_jP ((v_cl a + v_cl b) % 2) (v_pi c d)
  --> ⊢ Ap (v_E1 ((v_cl a + v_cl b) % 2) (v_pi c d) (v_pi a b)) … 2000
  · exact ap_E1 hA hB c2 l' l h.le
  --> h : ¬v_jP ((v_cl a + v_cl b) % 2) (v_pi a b) < v_jP ((v_cl a + v_cl b) % 2) (v_pi c d)
  --> ⊢ Ap (v_E1 ((v_cl a + v_cl b) % 2) (v_pi a b) (v_pi c d)) … 2000
  · exact (ap_E1 hA hB c2 l l' (not_lt.1 h)).eq (J2_comm (kernel hB).weight (rapid_dens hA hB c2 l) (rapid_dens hA hB c2 l'))

theorem step {i} (hi : i < v_nO) {g h k} (hg : Trial g) (hh : Trial h) (hk : Trial k) (x : ℕ → ℕ) {d : ℝ}
    (hx : ∀ a < v_n, v_cl a = v_oc i → Ap (x a) (E4 ker (bf a) g h k) d) (e : ℝ)
    (hd : 0 ≤ d ∧ d ≤ 1000000000 ∧ d + 3.01 * (300 : ℕ) ≤ e := by norm_num) :
    Ap (∑ t ∈ range (v_len (v_oc i)), fx_term (v_C i t) (x (v_off (v_oc i) + t)) + v_Cr i) (E4 ker (chi i) g h k) e := by
  obtain ⟨r, c, -⟩ := hB.2.2.2.2.2.2.2.1 i hi
  --> r : 0 < v_Cr i;  c : ∀ t < v_len (v_oc i), fx_bad (v_C i t) = 0
  have b := fun t => block hA (hA.2.2.2.1 i hi).1 (t := t)
  --> b : ∀ t < v_len (v_oc i), v_off (v_oc i) + t < v_n ∧ v_cl (v_off (v_oc i) + t) = v_oc i
  rw [chi_block hA hB hi, E4_sum (kernel hB).weight _ (fun t ht => trial_bf hA (b t ht).1) hg hh hk]
  --> ⊢ Ap … (∑ i_1 ∈ range (v_len (v_oc i)), v_co i (v_off (v_oc i) + i_1) * E4 ker (bf (v_off (v_oc i) + i_1)) g h k) e
  exact ap_dot (fun t ht => ap_skip (c t ht)) (fun t ht => hx _ (b t ht).1 (b t ht).2) r 300 (len_le hA _) e hd

theorem ap_Q1 {i b c d} (hi : i < v_nO) (hb : b < v_n) (hc : c < v_n) (hd : d < v_n) :
    Ap (v_Q1 (v_row c d) b i) (E4 ker (chi i) (bf b) (bf c) (bf d)) 3000 := by
  obtain ⟨r1, r2, l, -⟩ := row_spec hA hB hc hd
  --> r1 : v_row c d % 2 = (v_cl c + v_cl d) % 2;  r2 : v_row c d / 2 = v_pi c d
  --> l : v_pi c d < v_nJ ((v_cl c + v_cl d) % 2)
  simp only [v_Q1, r1, r2]
  --> ⊢ Ap (if (v_oc i + v_cl b + v_row c d) % 2 ≠ 0 ∨ v_nJ ((v_cl c + v_cl d) % 2) ≤ v_pi c d then 2305843009213693952 else ∑ t ∈ range (v_len (v_oc i)), fx_term (v_C i t) (v_E (v_row c d) (v_pi b (v_off (v_oc i) + t))) + v_Cr i) … 3000
  split_ifs with h
  --> h : (v_oc i + v_cl b + v_row c d) % 2 ≠ 0 ∨ v_nJ ((v_cl c + v_cl d) % 2) ≤ v_pi c d
  --> ⊢ Ap 2305843009213693952 (E4 ker (chi i) (bf b) (bf c) (bf d)) 3000
  · exact ap_zero (E4_odd (par_chi hA hB hi) (par_bf hA hb) (par_bf hA hc) (par_bf hA hd) (by omega))
  --> h : ¬((v_oc i + v_cl b + v_row c d) % 2 ≠ 0 ∨ v_nJ ((v_cl c + v_cl d) % 2) ≤ v_pi c d)
  --> ⊢ Ap (… + v_Cr i) … 3000
  · exact step hA hB hi (trial_bf hA hb) (trial_bf hA hc) (trial_bf hA hd) (fun a => v_E (v_row c d) (v_pi b a))
      (fun a ha e => ap_E hA hB hc hd hb ha (by omega)) _

theorem ap_Q2 {i j c d} (hi : i < v_nO) (hj : j < v_nO) (hc : c < v_n) (hd : d < v_n) :
    Ap (v_Q2f (v_row c d) i j) (E4 ker (chi j) (chi i) (bf c) (bf d)) 4000 := by
  obtain ⟨r1, -⟩ := row_spec hA hB hc hd
  --> r1 : v_row c d % 2 = (v_cl c + v_cl d) % 2
  simp only [v_Q2f]
  --> ⊢ Ap (if (v_oc i + v_oc j + v_row c d) % 2 ≠ 0 then 2305843009213693952 else ∑ t ∈ range (v_len (v_oc j)), fx_term (v_C j t) (v_Q1 (v_row c d) (v_off (v_oc j) + t) i) + v_Cr j) … 4000
  split_ifs with h
  --> h : (v_oc i + v_oc j + v_row c d) % 2 ≠ 0
  --> ⊢ Ap 2305843009213693952 (E4 ker (chi j) (chi i) (bf c) (bf d)) 4000
  · exact ap_zero (E4_odd (par_chi hA hB hj) (par_chi hA hB hi) (par_bf hA hc) (par_bf hA hd) (by omega))
  --> h : ¬(v_oc i + v_oc j + v_row c d) % 2 ≠ 0  ⊢ Ap (… + v_Cr j) … 4000
  · exact step hA hB hj (trial_chi hA i) (trial_bf hA hc) (trial_bf hA hd) (fun a => v_Q1 (v_row c d) a i)
      (fun a ha _ => (ap_Q1 hA hB hi ha hc hd).eq E4_a) _

theorem ap_Q3 {i j q d} (hi : i < v_nI) (hj : j ≤ i) (hq : q < v_nO) (hd : d < v_n) :
    Ap (v_Q3f i j q d) (E4 ker (chi q) (bf d) (chi i) (chi j)) 5000 := by
  have := hA.1.2.2
  --> this : v_nI ≤ v_nO
  simp only [v_Q3f]
  --> ⊢ Ap (if (v_oc q + v_cl d + v_oc i + v_oc j) % 2 ≠ 0 then 2305843009213693952 else ∑ t ∈ range (v_len (v_oc q)), fx_term (v_C q t) (v_Q2 ((i * v_nI + j) * v_n + d) (v_off (v_oc q) + t)) + v_Cr q) … 5000
  split_ifs with h
  --> h : (v_oc q + v_cl d + v_oc i + v_oc j) % 2 ≠ 0
  --> ⊢ Ap 2305843009213693952 (E4 ker (chi q) (bf d) (chi i) (chi j)) 5000
  · exact ap_zero (E4_odd (par_chi hA hB hq) (par_bf hA hd) (par_chi hA hB (by omega)) (par_chi hA hB (by omega)) h)
  --> h : ¬(v_oc q + v_cl d + v_oc i + v_oc j) % 2 ≠ 0  ⊢ Ap (… + v_Cr q) … 5000
  refine step hA hB hq (trial_bf hA hd) (trial_chi hA i) (trial_chi hA j) (v_Q2 _) (d := 4000) (fun a ha _ => ?_) _
  --> a : ℕ;  ha : a < v_n;  x✝ : v_cl a = v_oc q
  --> ⊢ Ap (v_Q2 ((i * v_nI + j) * v_n + d) a) (E4 ker (bf a) (bf d) (chi i) (chi j)) 4000
  simp only [v_Q2, divmod hd, divmod (hj.trans_lt hi), v_Q2t, if_neg hj.not_gt]
  --> ⊢ Ap (v_Q2f (v_row d a) i j) (E4 ker (bf a) (bf d) (chi i) (chi j)) 4000
  rw [E4_c (kernel hB).weight (trial_bf hA ha) (trial_bf hA hd) (trial_chi hA i) (trial_chi hA j), E4_a, E4_b]
  --> ⊢ Ap (v_Q2f (v_row d a) i j) (E4 ker (chi j) (chi i) (bf d) (bf a)) 4000
  exact ap_Q2 hA hB (by omega) (by omega) hd ha

theorem ap_Q4 {i j q s} (hi : i < v_nI) (hj : j < v_nI) (hq : q < v_nO) (hs : s < v_nO) (ok : q < v_nI ∨ s < v_nI ∨ i < 6 ∧ j < 6) :
    Ap (v_Q4 i j q s) (E4 ker (chi i) (chi j) (chi q) (chi s)) 6000 := by
  have nI := hA.1.2.2
  --> nI : v_nI ≤ v_nO
  wlog l : j ≤ i generalizing i j
  --> this : ∀ {i j : ℕ}, i < v_nI → j < v_nI → q < v_nI ∨ s < v_nI ∨ i < 6 ∧ j < 6 → j ≤ i → Ap (v_Q4 i j q s) (E4 ker (chi i) (chi j) (chi q) (chi s)) 6000
  --> l : ¬j ≤ i
  · rw [v_Q4, max_comm, min_comm, E4_a]; /-> ⊢ Ap (v_Q4f (max j i) (min j i) (min q s) (max q s)) (E4 ker (chi j) (chi i) (chi q) (chi s)) 6000 -/ exact this hj hi (by omega) (by omega)
  --> l : j ≤ i
  wlog l' : q ≤ s generalizing q s
  --> this : ∀ {q s : ℕ}, q < v_nO → s < v_nO → q < v_nI ∨ s < v_nI ∨ i < 6 ∧ j < 6 → q ≤ s → Ap (v_Q4 i j q s) (E4 ker (chi i) (chi j) (chi q) (chi s)) 6000
  --> l' : ¬q ≤ s
  · rw [v_Q4, max_comm q, min_comm q, E4_b]; /-> ⊢ Ap (v_Q4f (max i j) (min i j) (min s q) (max s q)) (E4 ker (chi i) (chi j) (chi s) (chi q)) 6000 -/ exact this hs hq (by omega) (by omega)
  --> l' : q ≤ s
  rw [v_Q4, max_eq_left l, min_eq_right l, min_eq_left l', max_eq_right l',
    E4_c (kernel hB).weight (trial_chi hA _) (trial_chi hA _) (trial_chi hA _) (trial_chi hA _), E4_a]
  --> ⊢ Ap (v_Q4f i j q s) (E4 ker (chi s) (chi q) (chi i) (chi j)) 6000
  simp only [v_Q4f]
  --> ⊢ Ap (if (v_oc s + v_oc q + v_oc i + v_oc j) % 2 ≠ 0 then 2305843009213693952 else ∑ t ∈ range (v_len (v_oc s)), fx_term (v_C s t) (v_Q3 i j q (v_off (v_oc s) + t)) + v_Cr s) … 6000
  split_ifs with h
  --> h : (v_oc s + v_oc q + v_oc i + v_oc j) % 2 ≠ 0
  --> ⊢ Ap 2305843009213693952 (E4 ker (chi s) (chi q) (chi i) (chi j)) 6000
  · exact ap_zero (E4_odd (par_chi hA hB hs) (par_chi hA hB hq) (par_chi hA hB (by omega)) (par_chi hA hB (by omega)) h)
  --> h : ¬(v_oc s + v_oc q + v_oc i + v_oc j) % 2 ≠ 0  ⊢ Ap (… + v_Cr s) … 6000
  refine step hA hB hs (trial_chi hA q) (trial_chi hA i) (trial_chi hA j) (v_Q3 i j q) (d := 5000) (fun a ha _ => ?_) _
  --> a : ℕ;  ha : a < v_n;  x✝ : v_cl a = v_oc s
  --> ⊢ Ap (v_Q3 i j q a) (E4 ker (bf a) (chi q) (chi i) (chi j)) 5000
  rw [v_Q3, if_neg (by omega), E4_a]
  --> ⊢ Ap (v_Q3f i j q a) (E4 ker (chi q) (bf a) (chi i) (chi j)) 5000
  exact ap_Q3 hA hB hi l hq ha

end Ry.V
end
end

-- Module Upper
def Upper.Facts : Prop :=
  (Numerics.«v_nI» = Numerics.«v_nO») ∧
  (∀ «I» : ℕ, «I» < (Numerics.«u_n») → ((∀ «t» : ℕ, «t» < (8 : ℕ) → (((Numerics.«u_o» «I» «t») < Numerics.«u_M») ∧ (∀ «s» : ℕ, «s» < «t» → ((Numerics.«u_o» «I» «s») < (Numerics.«u_o» «I» «t»))))) ∧ (∀ «s» : ℕ, «s» < (2 : ℕ) → ((∑ «t» ∈ Finset.range (8 : ℕ), (if (((Numerics.«u_o» «I» «t») % (2 : ℕ)) = «s») then (1 : ℕ) else (0 : ℕ))) = (4 : ℕ))))) ∧
  (((∑ «I» ∈ Finset.range (Numerics.«u_n»), (Numerics.«u_row» «I»))) < (0 : ℝ)) ∧
  True
section
/-! The upper bound on the energy of the ion. -/
noncomputable section
namespace Ry.V
open QM Finset Numerics CI

def det (n : ℕ) (a : ℕ → ℕ) : Vec := ket fun i : Fin n => a i

def state (v : Vec) : Config 8 → ℝ := wave 8 4 u_M (· % 2) (fun p => combine v_n bf v_U (p / 2)) v

def Sorted (n : ℕ) (a : ℕ → ℕ) : Prop := ∀ t < n, a t < u_M ∧ ∀ s < t, a s < a t

theorem Sorted.up {n a} (h : Sorted (n + 1) a) (i) : Sorted n fun t => a (u_up i t) := fun t ht =>
  have l : u_up i t < n + 1 := by unfold u_up; /-> ⊢ (if t < i then t else t + 1) < n + 1 -/ split_ifs <;> omega
  ⟨(h _ l).1, fun s hs => (h _ l).2 _ (by unfold u_up; /-> ⊢ (if s < i then s else s + 1) < if t < i then t else t + 1 -/ split_ifs <;> omega)⟩

theorem Sorted.mono {n a} (h : Sorted n a) : StrictMono fun i : Fin n => a i := fun i j l => (h j j.2).2 i l

theorem Sorted.sub {n a} (h : Sorted n a) : (univ.image fun i : Fin n => a i) ⊆ range u_M := by
  intro p hp; obtain ⟨i, -, rfl⟩ := mem_image.1 hp; /-> i : Fin n;  hp : a ↑i ∈ image (fun i => a ↑i) univ  ⊢ a ↑i ∈ range u_M -/ exact mem_range.2 (h i i.2).1

theorem ann_det (p n a) : ann p (det (n + 1) a) = ∑ i ∈ range (n + 1), if p = a i then (-1 : ℝ) ^ i • det n fun t => a (u_up i t) else 0 := by
  rw [det, ann_ket, sum_range]
  --> ⊢ (∑ i, if p = a ↑i then (-1) ^ ↑i • ket ((fun i => a ↑i) ∘ i.succAbove) else 0) = ∑ i, if p = a ↑i then (-1) ^ ↑i • det n fun t => a (u_up (↑i) t) else 0
  refine sum_congr rfl fun i _ => ?_
  --> i : Fin (n + 1);  x✝ : i ∈ univ  ⊢ (if p = a ↑i then … else 0) = …
  congr 3; ext t
  --> t : Fin n  ⊢ ((fun i => a ↑i) ∘ i.succAbove) t = (fun t => a (u_up (↑i) t)) ↑t
  simp only [Function.comp, Fin.succAbove, u_up, Fin.lt_def, Fin.val_castSucc]
  --> ⊢ a ↑(if ↑t < ↑i then t.castSucc else t.succ) = a (if ↑t < ↑i then ↑t else ↑t + 1)
  split_ifs <;> rfl

theorem dot_det {n a e} (ha : Sorted n a) (he : Sorted n e) :
    dot u_M (det n a) (det n e) = if (∑ t ∈ range n, if a t = e t then 0 else 1) = 0 then 1 else 0 := by
  obtain ⟨s, s1, es⟩ := ket_eq ha.mono.injective
  --> s : ℝ;  s1 : s * s = 1;  es : (ket fun i => a ↑i) = s • basis (image (fun i => a ↑i) univ)
  obtain ⟨t, -, et⟩ := ket_eq he.mono.injective
  --> t : ℝ;  et : (ket fun i => e ↑i) = t • basis (image (fun i => e ↑i) univ)
  have iff : (∑ t ∈ range n, if a t = e t then 0 else 1) = 0 ↔ (fun i : Fin n => a i) = fun i : Fin n => e i := by
    rw [sum_range, sum_eq_zero_iff, funext_iff]; /-> ⊢ (∀ i ∈ univ, (if a ↑i = e ↑i then 0 else 1) = 0) ↔ ∀ (x : Fin n), a ↑x = e ↑x -/ simp
  split_ifs with c
  --> c : (∑ t ∈ range n, if a t = e t then 0 else 1) = 0  ⊢ ((dot u_M) (det n a)) (det n e) = 1
  · rw [det, det, ← iff.1 c, es]; simp [dot_basis ha.sub]; /-> ⊢ s * (s * basis (image (fun i => a ↑i) univ) (image (fun i => a ↑i) univ)) = 1 -/ simpa [basis] using s1
  --> c : ¬(∑ t ∈ range n, if a t = e t then 0 else 1) = 0  ⊢ ((dot u_M) (det n a)) (det n e) = 0
  · have ne : (univ.image fun i : Fin n => a i) ≠ univ.image fun i : Fin n => e i := fun q =>
      c (iff.2 ((ha.mono.range_inj he.mono).1 (by simpa using congrArg (fun s : Finset ℕ => (s : Set ℕ)) q)))
    rw [det, det, es, et]; simp [dot_basis ha.sub]; /-> ⊢ t = 0 ∨ s = 0 ∨ basis (image (fun i => e ↑i) univ) (image (fun i => a ↑i) univ) = 0 -/ simp [basis, ne]

theorem peel {n a e} (ha : Sorted (n + 1) a) (he : Sorted (n + 1) e) (B : ℕ → ℕ → LinearMap.BilinForm ℝ Vec) :
    ∑ p ∈ range u_M, ∑ q ∈ range u_M, B p q (ann p (det (n + 1) a)) (ann q (det (n + 1) e)) =
    ∑ i ∈ range (n + 1), ∑ k ∈ range (n + 1), (-1) ^ (i + k) * B (a i) (e k) (det n fun t => a (u_up i t)) (det n fun t => e (u_up k t)) := by
  simp only [ann_det _ n a, map_sum, LinearMap.sum_apply]
  --> ⊢ ∑ x ∈ range u_M, ∑ x_1 ∈ range u_M, ∑ d ∈ range (n + 1), ((B x x_1) (if x = a d then (-1) ^ d • det n fun t => a (u_up d t) else 0)) ((ann x_1) (det (n + 1) e)) = …
  rw [sum_comm_cycle]
  --> ⊢ ∑ z ∈ range (n + 1), ∑ x ∈ range u_M, ∑ y ∈ range u_M, ((B x y) (if x = a z then (-1) ^ z • det n fun t => a (u_up z t) else 0)) ((ann y) (det (n + 1) e)) = …
  refine sum_lt' fun i hi => ?_
  --> i : ℕ;  hi : i < n + 1
  --> ⊢ ∑ x ∈ range u_M, ∑ y ∈ range u_M, ((B x y) (if x = a i then (-1) ^ i • det n fun t => a (u_up i t) else 0)) ((ann y) (det (n + 1) e)) = …
  rw [sum_eq_single_of_mem (a i) (mem_range.2 (ha i hi).1) fun p _ ne => by simp [ne]]
  --> ⊢ ∑ y ∈ range u_M, ((B (a i) y) (if a i = a i then … else 0)) ((ann y) (det (n + 1) e)) = …
  simp only [ann_det, map_sum]
  --> ⊢ ∑ x ∈ range u_M, ∑ x_1 ∈ range (n + 1), ((B (a i) x) (if True then … else 0)) (if x = e x_1 then (-1) ^ x_1 • det n fun t => e (u_up x_1 t) else 0) = …
  rw [sum_comm]
  --> ⊢ ∑ y ∈ range (n + 1), ∑ x ∈ range u_M, … (if x = e y then (-1) ^ y • det n fun t => e (u_up y t) else 0) = …
  refine sum_lt' fun k hk => ?_
  --> k : ℕ;  hk : k < n + 1
  --> ⊢ ∑ x ∈ range u_M, … (if x = e k then (-1) ^ k • det n fun t => e (u_up k t) else 0) = …
  rw [sum_eq_single_of_mem (e k) (mem_range.2 (he k hk).1) fun p _ ne => by simp [ne]]
  --> ⊢ ((B (a i) (e k)) …) (if e k = e k then … else 0) = …
  simp only [if_true, map_smul, LinearMap.smul_apply, smul_eq_mul]; /-> ⊢ (-1) ^ k * ((-1) ^ i * …) = (-1) ^ (i + k) * ((B (a i) (e k)) (det n fun t => a (u_up i t))) (det n fun t => e (u_up k t)) -/ ring

def hs (p q : ℕ) : ℝ := if p % 2 = q % 2 then v_h (p / 2) (q / 2) else 0

def inner₂ (p q : ℕ) : LinearMap.BilinForm ℝ Vec := ∑ r ∈ range u_M, ∑ s ∈ range u_M, u_G p q r s • (dot u_M).compl₁₂ (ann r) (ann s)

def ham : LinearMap.BilinForm ℝ Vec := (nu_E - u_E) • dot u_M + ∑ p ∈ range u_M, ∑ q ∈ range u_M, (hs p q • dot u_M).compl₁₂ (ann p) (ann q) +
  (2⁻¹ : ℝ) • ∑ p ∈ range u_M, ∑ q ∈ range u_M, (inner₂ p q).compl₁₂ (ann p) (ann q)

theorem inner₂_apply (p q x y) : inner₂ p q x y = ∑ r ∈ range u_M, ∑ s ∈ range u_M, u_G p q r s * dot u_M (ann r x) (ann s y) := by
  simp [inner₂]

theorem ham_apply (x y) : ham x y = (nu_E - u_E) * dot u_M x y + ∑ p ∈ range u_M, ∑ q ∈ range u_M, hs p q * dot u_M (ann p x) (ann q y) +
    (∑ p ∈ range u_M, ∑ q ∈ range u_M, inner₂ p q (ann p x) (ann q y)) / 2 := by
  simp only [ham, LinearMap.add_apply, LinearMap.smul_apply, LinearMap.sum_apply, LinearMap.compl₁₂_apply, smul_eq_mul]; /-> ⊢ (nu_E - u_E) * ((dot u_M) x) y + ∑ d ∈ range u_M, ∑ d_1 ∈ range u_M, hs d d_1 * ((dot u_M) ((ann d) x)) ((ann d_1) y) + 2⁻¹ * ∑ d ∈ range u_M, ∑ d_1 ∈ range u_M, ((inner₂ d d_1) ((ann d) x)) ((ann d_1) y) = … -/ ring

theorem sum_up (f : ℕ → ℕ) {n i} (h : i < n + 1) : ∑ t ∈ range (n + 1), f t = ∑ t ∈ range n, f (u_up i t) + f i := by
  rw [sum_range, Fin.sum_univ_succAbove _ ⟨i, h⟩, add_comm, sum_range]
  --> ⊢ ∑ i_1, f ↑(⟨i, h⟩.succAbove i_1) + f ↑⟨i, h⟩ = ∑ i_1, f (u_up i ↑i_1) + f i
  congr 2; ext t
  --> t : Fin n  ⊢ f ↑(⟨i, h⟩.succAbove t) = f (u_up i ↑t)
  simp only [Fin.succAbove, u_up, Fin.lt_def, Fin.val_castSucc]
  --> ⊢ f ↑(if ↑t < i then t.castSucc else t.succ) = f (if ↑t < i then ↑t else ↑t + 1)
  split_ifs <;> rfl

theorem common {n} {a x : ℕ → ℕ} {J} (hx : ∀ t < n, x t < 8) (h : ∀ t < n, a t = u_o J (x t)) : n ≤ ∑ t ∈ range n, u_occ J (a t) :=
  le_of_eq_of_le (by simp) (sum_le_sum (f := fun _ => 1) fun t ht => le_of_eq_of_le (if_pos (h t (mem_range.1 ht)).symm).symm
    (single_le_sum (f := fun s => if u_o J s = a t then 1 else 0) (fun _ _ => Nat.zero_le _) (mem_range.2 (hx t (mem_range.1 ht)))))

theorem ham_det {I J} (ha : Sorted 8 (u_o I)) (he : Sorted 8 (u_o J)) :
    ham (det 8 (u_o I)) (det 8 (u_o J)) = u_H I J ∧ (u_cnt J I < 6 → u_H I J = 0) := by
  have sg (n : ℕ) : (if n % 2 = 0 then 1 else -1 : ℝ) = (-1) ^ n := by
    rw [neg_one_pow_eq_pow_mod_two]; /-> ⊢ (if n % 2 = 0 then 1 else -1) = (-1) ^ (n % 2) -/ rcases Nat.mod_two_eq_zero_or_one n with h | h <;> simp [h]
  have eqs {n} {a e : ℕ → ℕ} (h : (∑ t ∈ range n, if a t = e t then 0 else 1) = 0) (t) (ht : t < n) : a t = e t := by
    simpa using sum_eq_zero_iff.1 h t (mem_range.2 ht)
  have ul {n} (i t) (h : t < n) : u_up i t < n + 1 := by unfold u_up; split_ifs <;> omega
  refine ⟨?_, fun c => by rw [u_H, if_pos (by omega), u_two]; simp only [show ∀ x, u_cnt J I < 6 + x by omega, if_true, sum_const_zero, ite_self]; /-> c : u_cnt J I < 6  ⊢ 0 + 0 / 2 = 0 -/ simp⟩
  --> ⊢ (ham (det 8 (u_o I))) (det 8 (u_o J)) = u_H I J
  rw [ham_apply, u_H]
  --> ⊢ (nu_E - u_E) * ((dot u_M) (det 8 (u_o I))) (det 8 (u_o J)) + ∑ p ∈ range u_M, ∑ q ∈ range u_M, hs p q * ((dot u_M) ((ann p) (det 8 (u_o I)))) ((ann q) (det 8 (u_o J))) + (∑ p ∈ range u_M, ∑ q ∈ range u_M, ((inner₂ p q) ((ann p) (det 8 (u_o I)))) ((ann q) (det 8 (u_o J)))) / 2 = (if u_cnt J I < 7 then 0 else u_one I J) + u_two I J (u_cnt I J) (u_cnt J I) / 2
  refine congrArg₂ _ ?_ (congrArg (· / 2) ?_)
  --> ⊢ … = if u_cnt J I < 7 then 0 else u_one I J
  · trans u_one I J
    --> ⊢ … = u_one I J
    · refine congrArg₂ _ (by rw [dot_det ha he]; simp) ((peel ha he fun p q => hs p q • dot u_M).trans (sum_lt' fun i _ => sum_lt' fun k _ => ?_))
      --> i : ℕ;  x✝¹ : i < 7 + 1;  k : ℕ;  x✝ : k < 7 + 1
      --> ⊢ (-1) ^ (i + k) * ((hs (u_o I i) (u_o J k) • dot u_M) (det 7 fun t => u_o I (u_up i t))) (det 7 fun t => u_o J (u_up k t)) = if (∑ t ∈ range 7, if u_o I (u_up i t) = u_o J (u_up k t) then 0 else 1) = 0 then (if (i + k) % 2 = 0 then 1 else -1) * if u_o I i % 2 = u_o J k % 2 then v_h (u_o I i / 2) (u_o J k / 2) else 0 else 0
      simp only [LinearMap.smul_apply, smul_eq_mul, dot_det (ha.up i) (he.up k), sg]
      --> ⊢ (-1) ^ (i + k) * (hs (u_o I i) (u_o J k) * if … then 1 else 0) = if (∑ t ∈ range 7, if u_o I (u_up i t) = u_o J (u_up k t) then 0 else 1) = 0 then (-1) ^ (i + k) * … else 0
      rw [mul_boole, mul_ite, mul_zero]; /-> ⊢ (if … then (-1) ^ (i + k) * hs (u_o I i) (u_o J k) else 0) = … -/ rfl
    --> ⊢ u_one I J = if u_cnt J I < 7 then 0 else u_one I J
    split_ifs with c; swap; /-> c : ¬u_cnt J I < 7  ⊢ u_one I J = u_one I J -/ rfl
    --> c : u_cnt J I < 7  ⊢ u_one I J = 0
    rw [u_one, if_neg fun z => ?_, sum_eq_zero fun i _ => sum_eq_zero fun k hk => if_neg fun z => ?_, add_zero]
    --> i : ℕ;  x✝ : i ∈ range 8;  k : ℕ;  hk : k ∈ range 8
    --> z : (∑ t ∈ range 7, if u_o I (u_up i t) = u_o J (u_up k t) then 0 else 1) = 0  ⊢ False
    · have := common (ul i) fun t ht => (eqs z t ht).symm
      --> this : 7 ≤ ∑ t ∈ range 7, u_occ I (u_o J (u_up k t))
      rw [u_cnt, sum_up _ (mem_range.1 hk)] at c; /-> c : ∑ t ∈ range 7, u_occ I (u_o J (u_up k t)) + u_occ I (u_o J k) < 7 -/ omega
    --> z : (∑ t ∈ range 8, if u_o I t = u_o J t then 0 else 1) = 0  ⊢ False
    · have := common (x := fun t => t) (fun _ h => h) fun t ht => (eqs z t ht).symm
      --> this : 8 ≤ ∑ t ∈ range 8, u_occ I (u_o J t)
      unfold u_cnt at c; /-> c : ∑ t ∈ range 8, u_occ I (u_o J t) < 7 -/ omega
  --> ⊢ ∑ p ∈ range u_M, … = u_two I J (u_cnt I J) (u_cnt J I)
  rw [peel ha he, u_two]
  refine sum_lt' fun i hi => ?_
  --> i : ℕ;  hi : i < 7 + 1  ⊢ (long)
  have e (k) := (inner₂_apply (u_o I i) (u_o J k) _ _).trans (peel (ha.up i) (he.up k) fun r s => u_G (u_o I i) (u_o J k) r s • dot u_M)
  --> e : ∀ (k : ℕ), ((inner₂ (u_o I i) (u_o J k)) (det (6 + 1) fun t => u_o I (u_up i t))) (det (6 + 1) fun t => u_o J (u_up k t)) = ∑ i_1 ∈ range (6 + 1), ∑ k_1 ∈ range (6 + 1), (-1) ^ (i_1 + k_1) * ((u_G (u_o I i) (u_o J k) (u_o I (u_up i i_1)) (u_o J (u_up k k_1)) • dot u_M) (det 6 fun t => u_o I (u_up i (u_up i_1 t)))) (det 6 fun t => u_o J (u_up k (u_up k_1 t)))
  --> ⊢ (long)
  have push (c : Prop) [Decidable c] (n) (f : ℕ → ℝ) : (if c then 0 else ∑ i ∈ range n, f i) = ∑ i ∈ range n, if c then 0 else f i := by
    split_ifs <;> simp
  simp only [e, mul_sum, push]
  rw [sum_comm]
  refine sum_lt' fun j hj => sum_lt' fun k hk => sum_lt' fun l hl => ?_
  --> j : ℕ;  hj : j < 6 + 1;  k : ℕ;  hk : k < 7 + 1;  l : ℕ;  hl : l < 6 + 1  ⊢ (long)
  simp only [LinearMap.smul_apply, smul_eq_mul, dot_det ((ha.up i).up j) ((he.up k).up l), sg]
  by_cases z : (∑ t ∈ range 6, if u_o I (u_up i (u_up j t)) = u_o J (u_up k (u_up l t)) then 0 else 1) = 0
  --> z : (∑ t ∈ range 6, if u_o I (u_up i (u_up j t)) = u_o J (u_up k (u_up l t)) then 0 else 1) = 0
  --> ⊢ (long)
  · have a := common (fun t ht => ul i _ (ul j t ht)) fun t ht => (eqs z t ht).symm
    --> a : 6 ≤ ∑ t ∈ range 6, u_occ I (u_o J (u_up k (u_up l t)))  ⊢ (long)
    have b := common (fun t ht => ul k _ (ul l t ht)) (eqs z)
    --> b : 6 ≤ ∑ t ∈ range 6, u_occ J (u_o I (u_up i (u_up j t)))  ⊢ (long)
    have c : u_cnt I J = _ := (sum_up _ hi).trans (congrArg (· + _) (sum_up _ hj))
    --> c : u_cnt I J = ∑ t ∈ range 6, u_occ J (u_o I (u_up i (u_up j t))) + u_occ J (u_o I (u_up i j)) + u_occ J (u_o I i)
    --> ⊢ (long)
    have d : u_cnt J I = _ := (sum_up _ hk).trans (congrArg (· + _) (sum_up _ hl))
    --> d : u_cnt J I = ∑ t ∈ range 6, u_occ I (u_o J (u_up k (u_up l t))) + u_occ I (u_o J (u_up k l)) + u_occ I (u_o J k)
    --> ⊢ (long)
    rw [if_pos z, if_pos z, if_neg (by omega), if_neg (by omega), if_neg (by omega), if_neg (by omega)]; /-> ⊢ (-1) ^ (i + k) * ((-1) ^ (j + l) * (u_G (u_o I i) (u_o J k) (u_o I (u_up i j)) (u_o J (u_up k l)) * 1)) = (-1) ^ (i + j + k + l) * u_G (u_o I i) (u_o J k) (u_o I (u_up i j)) (u_o J (u_up k l)) -/ ring
  --> z : ¬(∑ t ∈ range 6, if u_o I (u_up i (u_up j t)) = u_o J (u_up k (u_up l t)) then 0 else 1) = 0
  --> ⊢ (long)
  · simp only [if_neg z, mul_zero, ite_self]

variable (hA : VA.Facts) (hO : VOne.Facts) (hB : VB.Facts) (h : Upper.Facts)

include hA in
theorem ham_comm (x y) : ham x y = ham y x := by
  have a (p q) : hs p q = hs q p := by simp only [hs, ← h_eq hA, eq_comm (a := p % 2), form₁_comm (φ := combine _ _ _ (p / 2))]
  have b (p q r s) : u_G p q r s = u_G q p s r := by
    refine congrArg₂ _ (if_congr (by omega) ?_ rfl) (ite_congr (propext (by omega)) (by rintro ⟨rfl, rfl⟩; rfl) fun _ => rfl)
    --> ⊢ u_g (p / 2) (q / 2) (r / 2) (s / 2) = u_g (q / 2) (p / 2) (s / 2) (r / 2)
    rw [u_g, u_g, max_comm (p / 2), min_comm (p / 2), max_comm (r / 2), min_comm (r / 2)]; /-> ⊢ v_w (p / 2) * v_w (q / 2) * (v_w (r / 2) * v_w (s / 2)) * (↑(u_Q (max (q / 2) (p / 2)) (min (q / 2) (p / 2)) (min (s / 2) (r / 2)) (max (s / 2) (r / 2))) / 2305843009213693952 - 1) = v_w (q / 2) * v_w (p / 2) * (v_w (s / 2) * v_w (r / 2)) * (↑(u_Q (max (q / 2) (p / 2)) (min (q / 2) (p / 2)) (min (s / 2) (r / 2)) (max (s / 2) (r / 2))) / 2305843009213693952 - 1) -/ ring
  simp only [ham_apply, inner₂_apply]
  exact congrArg₂ _ (congrArg₂ _ (by rw [dot_comm]) (sum_comm.trans (sum_lt' fun _ _ => sum_lt' fun _ _ => by rw [a, dot_comm])))
    (congrArg (· / 2) (sum_comm.trans (sum_lt' fun _ _ => sum_lt' fun _ _ => sum_comm.trans (sum_lt' fun _ _ => sum_lt' fun _ _ => by rw [b, dot_comm]))))

include hA hO hB h in
theorem trial_lt {v} (hv : v = ∑ I ∈ range u_n, u_c I • det 8 (u_o I)) :
    v ∈ sector u_M (· % 2) 4 4 ∧ (molecule 8 4 nuclei).energy (state v) < u_E * ∫ x, state v x ^ 2 := by
  have so (I) (hI : I < u_n) : Sorted 8 (u_o I) := (h.2.1 I hI).1
  have neg : ham v v < 0 := by
    refine lt_of_eq_of_lt ?_ h.2.2.1
    --> ⊢ (ham v) v = ∑ I ∈ range u_n, u_row I
    rw [hv]; clear hv
    --> ⊢ (ham (∑ I ∈ range u_n, u_c I • det 8 (u_o I))) (∑ I ∈ range u_n, u_c I • det 8 (u_o I)) = ∑ I ∈ range u_n, u_row I
    generalize u_n = n at so
    --> n : ℕ;  so : ∀ I < n, Sorted 8 (u_o I)
    --> ⊢ (ham (∑ I ∈ range n, u_c I • det 8 (u_o I))) (∑ I ∈ range n, u_c I • det 8 (u_o I)) = ∑ I ∈ range n, u_row I
    induction n with
    --> so : ∀ I < 0, Sorted 8 (u_o I)
    --> ⊢ (ham (∑ I ∈ range 0, u_c I • det 8 (u_o I))) (∑ I ∈ range 0, u_c I • det 8 (u_o I)) = ∑ I ∈ range 0, u_row I
    | zero => simp
    | succ n ih =>
      --> ih : (∀ I < n, Sorted 8 (u_o I)) → (ham (∑ I ∈ range n, u_c I • det 8 (u_o I))) (∑ I ∈ range n, u_c I • det 8 (u_o I)) = ∑ I ∈ range n, u_row I
      --> so : ∀ I < n + 1, Sorted 8 (u_o I)
      --> ⊢ (ham (∑ I ∈ range (n + 1), u_c I • det 8 (u_o I))) (∑ I ∈ range (n + 1), u_c I • det 8 (u_o I)) = ∑ I ∈ range (n + 1), u_row I
      simp only [sum_range_succ, map_add, LinearMap.add_apply]
      --> ⊢ (ham (∑ I ∈ range n, u_c I • det 8 (u_o I))) (∑ I ∈ range n, u_c I • det 8 (u_o I)) + (ham (u_c n • det 8 (u_o n))) (∑ I ∈ range n, u_c I • det 8 (u_o I)) + ((ham (∑ I ∈ range n, u_c I • det 8 (u_o I))) (u_c n • det 8 (u_o n)) + (ham (u_c n • det 8 (u_o n))) (u_c n • det 8 (u_o n))) = ∑ I ∈ range n, u_row I + u_row n
      rw [ih fun I hI => so I (by omega), ham_comm hA (∑ _ ∈ _, _), u_row,
        sum_lt' (f := fun J => ite _ _ _) (g := fun J => u_c J * ham (det 8 (u_o n)) (det 8 (u_o J))) fun J hJ => by
          --> J : ℕ;  hJ : J < n
          --> ⊢ (if u_cnt J n < 6 then 0 else u_H n J * u_c J) = u_c J * (ham (det 8 (u_o n))) (det 8 (u_o J))
          obtain ⟨a, b⟩ := ham_det (so n (by omega)) (so J (by omega))
          --> a : (ham (det 8 (u_o n))) (det 8 (u_o J)) = u_H n J;  b : u_cnt J n < 6 → u_H n J = 0
          rw [a]; split_ifs with c; rw [b c, mul_zero]; /-> c : ¬u_cnt J n < 6  ⊢ u_H n J * u_c J = u_c J * u_H n J -/ ring]
      --> ⊢ ∑ I ∈ range n, u_row I + … + ((ham (u_c n • det 8 (u_o n))) (∑ x ∈ range n, u_c x • det 8 (u_o x)) + …) = ∑ I ∈ range n, u_row I + u_c n * (u_H n n * u_c n + 2 * ∑ p ∈ range n, u_c p * (ham (det 8 (u_o n))) (det 8 (u_o p)))
      simp only [map_smul, LinearMap.smul_apply, map_sum, smul_eq_mul, (ham_det (so n (by omega)) (so n (by omega))).1, mul_left_comm _ (u_c n), ← mul_sum]
      --> ⊢ ∑ I ∈ range n, u_row I + u_c n * ∑ i ∈ range n, u_c i * (ham (det 8 (u_o n))) (det 8 (u_o i)) + (u_c n * ∑ i ∈ range n, u_c i * (ham (det 8 (u_o n))) (det 8 (u_o i)) + u_c n * (u_c n * u_H n n)) = …
      ring
  have sec : v ∈ sector u_M (· % 2) 4 4 := hv ▸ Submodule.sum_mem _ fun I hI => Submodule.smul_mem _ _ <| by
    --> I : ℕ;  hI : I ∈ range u_n  ⊢ det 8 (u_o I) ∈ sector u_M (fun x => x % 2) 4 4
    rw [mem_range] at hI
    --> hI : I < u_n
    have inj := (so I hI).mono.injective
    --> inj : Function.Injective fun i => u_o I ↑i
    obtain ⟨s, -, e⟩ := ket_eq inj
    --> s : ℝ;  e : (ket fun i => u_o I ↑i) = s • basis (image (fun i => u_o I ↑i) univ)
    have c (s) (hs : s < 2) : #{p ∈ univ.image fun i : Fin 8 => u_o I i | p % 2 = s} = 4 := by
      rw [card_filter, sum_image fun _ _ _ _ e => inj e, ← (h.2.1 I hI).2 s hs, sum_range]
    rw [det, e]
    --> ⊢ s • basis (image (fun i => u_o I ↑i) univ) ∈ sector u_M (fun x => x % 2) 4 4
    exact Submodule.smul_mem _ _ (basis_mem ⟨(so I hI).sub, by rw [card_image_of_injective _ inj]; rfl, c 0 (by omega), c 1 (by omega)⟩)
  have sb : CI.SpinOrbitals u_M (· % 2) fun p => combine v_n bf v_U (p / 2) := .interleave (φ := fun _ => combine v_n bf v_U) fun _ _ => orbitals hA hO
  refine ⟨sec, ?_⟩
  --> ⊢ (molecule 8 4 nuclei).energy (state v) < u_E * ∫ (x : Config 8), state v x ^ 2
  unfold state
  --> ⊢ (molecule 8 4 nuclei).energy (wave 8 4 u_M (fun x => x % 2) (fun p => combine v_n bf v_U (p / 2)) v) < u_E * ∫ (x : Config 8), wave 8 4 u_M (fun x => x % 2) (fun p => combine v_n bf v_U (p / 2)) v x ^ 2
  simp only [← form_self, sq]
  --> ⊢ form (molecule 8 4 nuclei) … (wave 8 4 u_M (fun x => x % 2) … v) < u_E * ∫ (x : Config 8), wave 8 4 u_M (fun x => x % 2) (fun p => combine v_n bf v_U (p / 2)) v x * wave 8 4 u_M (fun x => x % 2) (fun p => combine v_n bf v_U (p / 2)) v x
  rw [overlap_wave sb rfl sec sec, element_wave (elements_molecule 8 4 nuclei) sb rfl sec sec, element]
  have e1 (p q) : form₁ (fun y => -(nuclei.map fun n => n.1 / ‖y - n.2‖).sum) (combine v_n bf v_U p) (combine v_n bf v_U q) = v_h p q := h_eq hA p q
  obtain ⟨g, hg⟩ : ∃ g : ℕ → ℕ → ℕ → ℕ → ℝ, ∀ p q r s, ∫ y, ∫ z, (combine v_n bf v_U p * combine v_n bf v_U q) y *
    (combine v_n bf v_U r * combine v_n bf v_U s) z / ‖y - z‖ = g p q r s := ⟨_, fun _ _ _ _ => rfl⟩
  have wp := fun p hp => (hA.2.2.2.1 p hp).2
  --> wp : ∀ p < v_nO, 0 < v_w p  ⊢ (long)
  have err {p q r s} (hp : p < v_nO) (hq : q < v_nO) (hr : r < v_nO) (hs : s < v_nO) :
      |g p q r s - u_g p q r s| ≤ 0.0000000000000027 * (v_w p * v_w q * (v_w r * v_w s)) := by
    have c {p} (hp : p < v_nO) : combine v_n bf v_U p = fun x => v_w p * chi p x := by
      ext x; /-> x : Space  ⊢ combine v_n bf v_U p x = v_w p * chi p x -/ simp only [combine, chi, v_co, mul_sum, ← mul_assoc, mul_div_cancel₀ _ (wp p hp).ne']
    have a := abs_le.1 (ap_Q4 hA hB (h.1 ▸ hp) (h.1 ▸ hq) hr hs (.inl (h.1 ▸ hr))).2
    --> a : -6000 ≤ ↑(v_Q4 p q r s) - 2305843009213693952 - 2305843009213693952 * E4 ker (chi p) (chi q) (chi r) (chi s) ∧ ↑(v_Q4 p q r s) - 2305843009213693952 - 2305843009213693952 * E4 ker (chi p) (chi q) (chi r) (chi s) ≤ 6000
    have e : g p q r s = v_w p * v_w q * (v_w r * v_w s) * E4 ker (chi p) (chi q) (chi r) (chi s) := by
      rw [← E4_scale, ← c hp, ← c hq, ← c hr, ← c hs, ← hg]; /-> ⊢ ∫ (y : Space) (z : Space), (combine v_n bf v_U p * combine v_n bf v_U q) y * (combine v_n bf v_U r * combine v_n bf v_U s) z / ‖y - z‖ = E4 ker (combine v_n bf v_U p) (combine v_n bf v_U q) (combine v_n bf v_U r) (combine v_n bf v_U s) -/ simp only [E4, J2, ker, mul_one_div, Pi.mul_apply]
    have pos := mul_pos (mul_pos (wp p hp) (wp q hq)) (mul_pos (wp r hr) (wp s hs))
    --> pos : 0 < v_w p * v_w q * (v_w r * v_w s)
    rw [e, u_g, u_Q, if_neg (by omega), ← mul_sub, abs_mul, abs_of_pos pos, mul_comm]
    --> ⊢ |E4 ker (chi p) (chi q) (chi r) (chi s) - (↑(v_Q4f (max p q) (min p q) (min r s) (max r s)) / 2305843009213693952 - 1)| * (v_w p * v_w q * (v_w r * v_w s)) ≤ …
    unfold v_Q4 at a
    --> a : -6000 ≤ ↑(v_Q4f (max p q) (min p q) (min r s) (max r s)) - 2305843009213693952 - … ∧ ↑(v_Q4f (max p q) (min p q) (min r s) (max r s)) - 2305843009213693952 - … ≤ 6000
    exact mul_le_mul_of_nonneg_right (abs_le.2 ⟨by linarith, by linarith⟩) pos.le
  simp only [e1, hg, repulsion_eq]
  --> ⊢ nu_E * ((dot u_M) v) v + ∑ x ∈ range u_M, ∑ x_1 ∈ range u_M, (if x % 2 = x_1 % 2 then v_h (x / 2) (x_1 / 2) else 0) * ((dot u_M) ((ann x) v)) ((ann x_1) v) + (∑ x ∈ range u_M, ∑ x_1 ∈ range u_M, ∑ x_2 ∈ range u_M, ∑ x_3 ∈ range u_M, (if x % 2 = x_1 % 2 ∧ x_2 % 2 = x_3 % 2 then g (x / 2) (x_1 / 2) (x_2 / 2) (x_3 / 2) else 0) * ((dot u_M) ((ann x_2) ((ann x) v))) ((ann x_3) ((ann x_1) v))) / 2 < u_E * ((dot u_M) v) v
  simp only [ham_apply, inner₂_apply, hs] at neg
  --> neg : (nu_E - u_E) * ((dot u_M) v) v + ∑ p ∈ range u_M, ∑ q ∈ range u_M, (if p % 2 = q % 2 then v_h (p / 2) (q / 2) else 0) * ((dot u_M) ((ann p) v)) ((ann q) v) + (∑ x ∈ range u_M, ∑ x_1 ∈ range u_M, ∑ r ∈ range u_M, ∑ s ∈ range u_M, u_G x x_1 r s * ((dot u_M) ((ann r) ((ann x) v))) ((ann s) ((ann x_1) v))) / 2 < 0
  let d (p r : ℕ) := 0.0000000000000027 * (v_w (p / 2) * v_w (r / 2)) ^ 2 * dot u_M (ann r (ann p v)) (ann r (ann p v))
  have lt {p} (hp : p ∈ range u_M) : p / 2 < v_nO := by have : p < 2 * v_nO := mem_range.1 hp; omega
  have le := sum_le_sum fun p (hp : p ∈ range u_M) => sum_le_sum fun q (hq : q ∈ range u_M) => sum_le_sum fun r (hr : r ∈ range u_M) =>
    sum_le_sum fun s (hs : s ∈ range u_M) => show (if p % 2 = q % 2 ∧ r % 2 = s % 2 then g (p / 2) (q / 2) (r / 2) (s / 2) else 0) *
      dot u_M (ann r (ann p v)) (ann s (ann q v)) + (if p = q then if r = s then (u_M : ℝ) ^ 2 * d p r else 0 else 0) ≤
        u_G p q r s * dot u_M (ann r (ann p v)) (ann s (ann q v)) + (d p r + d q s) / 2 by
    have key (x y : Vec) (a b t : ℝ) (ht : |t| ≤ 0.0000000000000027 * (a * b)) :
        t * dot u_M x y ≤ (0.0000000000000027 * a ^ 2 * dot u_M x x + 0.0000000000000027 * b ^ 2 * dot u_M y y) / 2 := by
      simp only [dot_apply, mul_sum, ← sum_add_distrib, sum_div]
      --> ⊢ ∑ i ∈ (range u_M).powerset, t * (x i * y i) ≤ ∑ i ∈ (range u_M).powerset, (27e-16 * a ^ 2 * (x i * x i) + 27e-16 * b ^ 2 * (y i * y i)) / 2
      refine sum_le_sum fun A _ => (le_abs_self _).trans ?_
      --> A : Finset ℕ;  x✝ : A ∈ (range u_M).powerset
      --> ⊢ |t * (x A * y A)| ≤ (27e-16 * a ^ 2 * (x A * x A) + 27e-16 * b ^ 2 * (y A * y A)) / 2
      rw [abs_mul, abs_mul, ← abs_mul_abs_self (x A), ← abs_mul_abs_self (y A)]
      --> ⊢ |t| * (|x A| * |y A|) ≤ (27e-16 * a ^ 2 * (|x A| * |x A|) + 27e-16 * b ^ 2 * (|y A| * |y A|)) / 2
      linarith [mul_le_mul_of_nonneg_right ht (mul_nonneg (abs_nonneg (x A)) (abs_nonneg (y A))), sq_nonneg (a * |x A| - b * |y A|)]
    have er := (err (lt hp) (lt hq) (lt hr) (lt hs)).trans_eq (congrArg _ (mul_mul_mul_comm _ _ _ _))
    --> er : |g (p / 2) (q / 2) (r / 2) (s / 2) - u_g (p / 2) (q / 2) (r / 2) (s / 2)| ≤ 27e-16 * (v_w (p / 2) * v_w (r / 2) * (v_w (q / 2) * v_w (s / 2)))
    have k := key (ann r (ann p v)) (ann s (ann q v)) (v_w (p / 2) * v_w (r / 2)) (v_w (q / 2) * v_w (s / 2))
      ((if p % 2 = q % 2 ∧ r % 2 = s % 2 then g (p / 2) (q / 2) (r / 2) (s / 2) else 0) - if p % 2 = q % 2 ∧ r % 2 = s % 2 then u_g (p / 2) (q / 2) (r / 2) (s / 2) else 0)
      (by split_ifs; /-> h✝ : p % 2 = q % 2 ∧ r % 2 = s % 2  ⊢ |g (p / 2) (q / 2) (r / 2) (s / 2) - u_g (p / 2) (q / 2) (r / 2) (s / 2)| ≤ 27e-16 * (v_w (p / 2) * v_w (r / 2) * (v_w (q / 2) * v_w (s / 2))) -/ exacts [er, le_trans (by simp) er])
    have e : (if p = q then if r = s then (u_M : ℝ) ^ 2 * d p r else 0 else 0) = (if p = q ∧ r = s then
        0.0000000000000027 * (u_M : ℝ) ^ 2 * (v_w (p / 2) * v_w (r / 2)) ^ 2 else 0) * dot u_M (ann r (ann p v)) (ann s (ann q v)) := by
      by_cases a : p = q <;> by_cases b : r = s <;> simp [a, b, d]; /-> a : p = q;  b : r = s  ⊢ ↑u_M ^ 2 * (27e-16 * (v_w (q / 2) * v_w (s / 2)) ^ 2 * ((dot u_M) ((ann s) ((ann q) v))) ((ann s) ((ann q) v))) = 27e-16 * ↑u_M ^ 2 * (v_w (q / 2) * v_w (s / 2)) ^ 2 * ((dot u_M) ((ann s) ((ann q) v))) ((ann s) ((ann q) v)) -/ ring
    rw [e, u_G]; simp only [d]; linarith
  have z : ∑ p ∈ range u_M, ∑ q ∈ range u_M, ∑ r ∈ range u_M, ∑ s ∈ range u_M, (if p = q then if r = s then (u_M : ℝ) ^ 2 * d p r else 0 else 0) =
      ∑ p ∈ range u_M, ∑ q ∈ range u_M, ∑ r ∈ range u_M, ∑ s ∈ range u_M, (d p r + d q s) / 2 := by
    clear_value d
    simp +contextual only [sum_ite_irrel, sum_const_zero, sum_ite_eq, if_true]
    --> ⊢ ∑ x ∈ range u_M, ∑ x_1 ∈ range u_M, ↑u_M ^ 2 * d x x_1 = …
    simp only [← sum_div, sum_add_distrib, sum_const, card_range, nsmul_eq_mul, ← mul_sum]; /-> ⊢ ↑u_M ^ 2 * ∑ i ∈ range u_M, ∑ i_1 ∈ range u_M, d i i_1 = (↑u_M * (↑u_M * ∑ i ∈ range u_M, ∑ i_1 ∈ range u_M, d i i_1) + ↑u_M * (↑u_M * ∑ i ∈ range u_M, ∑ x ∈ range u_M, d i x)) / 2 -/ ring
  simp only [sum_add_distrib] at le
  linarith

end Ry.V
end
end

-- Module Low
def Low.Facts : Prop :=
  (((Numerics.«l_i») < (Numerics.«u_n»)) ∧ ((∀ «t» : ℕ, «t» < (8 : ℕ) → ((Numerics.«u_o» (Numerics.«l_i») «t») < (8 : ℕ))) ∧ (∀ «I» : ℕ, «I» < ((Numerics.«u_n») - (1 : ℕ)) → ((Numerics.«l_key» «I») < (Numerics.«l_key» («I» + (1 : ℕ))))))) ∧
  ((∑ «I» ∈ Finset.range (Numerics.«u_n»), ((Numerics.«u_c» «I») ^ (2 : ℕ))) ≤ (Numerics.«l_k» * ((Numerics.«u_c» (Numerics.«l_i»)) ^ (2 : ℕ)))) ∧
  True
section
/-! The lower bound on the binding energy. -/
noncomputable section
namespace Ry.V
open QM Finset Numerics CI

variable (hA : VA.Facts) (hO : VOne.Facts) (hB : VB.Facts) (hU : Upper.Facts) (h : Low.Facts)
include hA hO

theorem spinOrbs : CI.SpinOrbitals u_M (· % 2) fun p => combine v_n bf v_U (p / 2) :=
  .interleave (φ := fun _ => combine v_n bf v_U) fun _ _ => orbitals hA hO

include hB hU

theorem ground_lt : (molecule 8 4 nuclei).groundEnergy < u_E :=
  (regular_molecule 8 4 nuclei).groundEnergy_lt ((smoothable_pauli 4).admits (trial_wave (spinOrbs hA hO)) pauli_wave) (trial_lt hA hO hB hU rfl).2

include h

theorem quantity_ge {Q : ℝ} (hQ : Q ≤ u_E) (quintet : AtLeast (molecule 8 6 nuclei) Q) : -((u_E - Q) * l_k) ≤ quantity := by
  have d0 : 0 ≤ (u_E - Q) * l_k := mul_nonneg (sub_nonneg.2 hQ) (by unfold l_k; /-> ⊢ 0 ≤ 1.097 -/ norm_num)
  rcases lt_or_ge (molecule 8 4 nuclei).groundEnergy Q with lt | ge
  --> lt : (molecule 8 4 nuclei).groundEnergy < Q
  · linarith [quantity_nonneg lt quintet]
  --> ge : Q ≤ (molecule 8 4 nuclei).groundEnergy
  have sb := spinOrbs hA hO
  --> sb : CI.SpinOrbitals u_M (fun x => x % 2) fun p => combine v_n bf v_U (p / 2)
  have so (I) (hI : I < u_n) : Sorted 8 (u_o I) := (hU.2.1 I hI).1
  obtain ⟨i0, small, keys⟩ := h.1
  --> i0 : l_i < u_n;  small : ∀ t < 8, u_o l_i t < 8;  keys : ∀ I < u_n - 1, l_key I < l_key (I + 1)
  have mono (I J) (l : I < J) (hJ : J < u_n) : l_key I < l_key J := by
    induction J, l using Nat.le_induction with
    --> hJ : I.succ < u_n  ⊢ l_key I < l_key I.succ
    | base => exact keys I (by omega)
    --> hmn✝ : I.succ ≤ J;  ih : J < u_n → l_key I < l_key J;  hJ : J + 1 < u_n  ⊢ l_key I < l_key (J + 1)
    | succ J _ ih => exact (ih (by omega)).trans (keys J (by omega))
  have dd {I J} (hI : I < u_n) (hJ : J < u_n) : dot u_M (det 8 (u_o I)) (det 8 (u_o J)) = if I = J then 1 else 0 := by
    rw [dot_det (so I hI) (so J hJ)]
    --> ⊢ (if (∑ t ∈ range 8, if u_o I t = u_o J t then 0 else 1) = 0 then 1 else 0) = if I = J then 1 else 0
    refine if_congr ⟨fun z => ?_, by rintro rfl; simp⟩ rfl rfl
    --> z : (∑ t ∈ range 8, if u_o I t = u_o J t then 0 else 1) = 0  ⊢ I = J
    have e : l_key I = l_key J := by
      unfold l_key
      --> ⊢ ∑ t ∈ range 8, u_o I t * 200 ^ t = ∑ t ∈ range 8, u_o J t * 200 ^ t
      exact sum_congr rfl fun t ht => congrArg (· * _) (by simpa using sum_eq_zero_iff.1 z t ht)
    have a := mono I J; have b := mono J I; /-> a : I < J → J < u_n → l_key I < l_key J;  b : J < I → I < u_n → l_key J < l_key I -/ omega
  obtain ⟨v, hv⟩ : ∃ v, v = ∑ I ∈ range u_n, u_c I • det 8 (u_o I) := ⟨_, rfl⟩
  obtain ⟨sec, en⟩ := trial_lt hA hO hB hU hv
  --> sec : v ∈ sector u_M (fun x => x % 2) 4 4
  --> en : (molecule 8 4 nuclei).energy (state v) < u_E * ∫ (x : Config 8), state v x ^ 2
  have dv {I} (hI : I < u_n) : dot u_M (det 8 (u_o I)) v = u_c I := by
    rw [hv, map_sum, sum_lt' fun J hJ => by rw [map_smul, dd hI hJ]]; /-> ⊢ (∑ p ∈ range u_n, u_c p • if I = p then 1 else 0) = u_c I -/ simp [hI]
  have norm : ∫ x, state v x ^ 2 ≤ l_k * u_c l_i ^ 2 := by
    refine le_of_eq_of_le ?_ h.2.1
    --> ⊢ ∫ (x : Config 8), state v x ^ 2 = ∑ I ∈ range u_n, u_c I ^ 2
    simp only [sq]; rw [state, overlap_wave sb rfl sec sec]
    --> ⊢ ((dot u_M) v) v = ∑ x ∈ range u_n, u_c x * u_c x
    conv_lhs => arg 2; rw [hv]
    --> ⊢ ((dot u_M) v) (∑ I ∈ range u_n, u_c I • det 8 (u_o I)) = ∑ x ∈ range u_n, u_c x * u_c x
    rw [map_sum]; /-> ⊢ ∑ x ∈ range u_n, ((dot u_M) v) (u_c x • det 8 (u_o x)) = ∑ x ∈ range u_n, u_c x * u_c x -/ exact sum_lt' fun I hI => by rw [map_smul, dot_comm, dv hI, smul_eq_mul]
  have inj := (so _ i0).mono.injective
  --> inj : Function.Injective fun i => u_o l_i ↑i
  obtain ⟨s, s1, es⟩ := ket_eq inj
  --> s : ℝ;  s1 : s * s = 1;  es : (ket fun i => u_o l_i ↑i) = s • basis (image (fun i => u_o l_i ↑i) univ)
  have sec0 : det 8 (u_o l_i) ∈ sector u_M (· % 2) 4 4 := by
    have c (s) (hs : s < 2) : #{p ∈ univ.image fun i : Fin 8 => u_o l_i i | p % 2 = s} = 4 := by
      rw [card_filter, sum_image fun _ _ _ _ e => inj e, ← (hU.2.1 _ i0).2 s hs, sum_range]
    rw [det, es]
    --> ⊢ s • basis (image (fun i => u_o l_i ↑i) univ) ∈ sector u_M (fun x => x % 2) 4 4
    exact Submodule.smul_mem _ _ (basis_mem ⟨(so _ i0).sub, by rw [card_image_of_injective _ inj]; rfl, c 0 (by omega), c 1 (by omega)⟩)
  obtain ⟨t, a, ha, la, ea⟩ : ∃ (t : ℝ) (a : Fin 8 → ℕ), (∀ i, a i < u_M) ∧ (∀ i, a i < 8) ∧
      ∀ x, state (det 8 (u_o l_i)) x = t * slater 4 (fun i => combine v_n bf v_U (a i / 2)) x := by
    have sm : ∀ p ∈ univ.image fun i : Fin 8 => u_o l_i i, p < 8 := fun p hp => by
      --> p : ℕ;  hp : p ∈ image (fun i => u_o l_i ↑i) univ  ⊢ p < 8
      obtain ⟨i, -, rfl⟩ := mem_image.1 hp; /-> i : Fin 8;  hp : u_o l_i ↑i ∈ image (fun i => u_o l_i ↑i) univ  ⊢ u_o l_i ↑i < 8 -/ exact small i i.2
    generalize (univ.image fun i : Fin 8 => u_o l_i i) = A0 at es sm
    --> A0 : Finset ℕ;  es : (ket fun i => u_o l_i ↑i) = s • basis A0;  sm : ∀ p ∈ A0, p < 8
    obtain ⟨A, rfl⟩ : ∃ A : Listed 8 4 u_M (· % 2), A.1 = A0 :=
      ⟨⟨A0, exists_list sec0 rfl (by rw [det, es]; simpa [basis] using left_ne_zero_of_mul_eq_one s1)⟩, rfl⟩
    refine ⟨det 8 (u_o l_i) A.1 * ket A.2.choose A.1, A.2.choose, A.2.choose_spec.1.1,
      fun i => sm _ (A.2.choose_spec.2.2.subset (mem_image_of_mem _ (mem_univ i))), fun x => ?_⟩
    --> x : Config 8
    --> ⊢ state (det 8 (u_o l_i)) x = det 8 (u_o l_i) ↑A * ket ⋯.choose ↑A * slater 4 (fun i => combine v_n bf v_U (⋯.choose i / 2)) x
    unfold state wave
    --> ⊢ ∑ A, … * slater 4 (fun i => (fun p => combine v_n bf v_U (p / 2)) (⋯.choose i)) x = det 8 (u_o l_i) ↑A * ket ⋯.choose ↑A * …
    refine Fintype.sum_eq_single A fun B ne => ?_
    --> B : Listed 8 4 u_M fun x => x % 2;  ne : B ≠ A  ⊢ det 8 (u_o l_i) ↑B * ket ⋯.choose ↑B * … = 0
    have : B.1 ≠ A.1 := fun e => ne (Subtype.ext e)
    rw [det, es, Pi.smul_apply, basis, Pi.single_eq_of_ne this, smul_zero, zero_mul, zero_mul]
  have tΦ : Trial (state (det 8 (u_o l_i))) := trial_wave sb
  have one : ∫ x, state (det 8 (u_o l_i)) x ^ 2 = 1 := by
    simp only [sq]; /-> ⊢ ∫ (x : Config 8), state (det 8 (u_o l_i)) x * state (det 8 (u_o l_i)) x = 1 -/ rw [state, overlap_wave sb rfl sec0 sec0, dd i0 i0, if_pos rfl]
  have ov : ∫ x, state (det 8 (u_o l_i)) x * state v x = u_c l_i := (overlap_wave sb rfl sec0 sec).trans (dv i0)
  obtain ⟨F, hF, pF⟩ : Admits (Pauli 4) (state v) := (smoothable_pauli 4).admits (trial_wave sb) pauli_wave
  generalize state (det 8 (u_o l_i)) = Φ at tΦ one ov ea
  --> Φ : Config 8 → ℝ;  tΦ : Trial Φ;  one : ∫ (x : Config 8), Φ x ^ 2 = 1
  --> ov : ∫ (x : Config 8), Φ x * state v x = u_c l_i
  --> ea : ∀ (x : Config 8), Φ x = t * slater 4 (fun i => combine v_n bf v_U (a i / 2)) x
  generalize state v = Ψ at en norm ov hF
  --> Ψ : Config 8 → ℝ;  en : (molecule 8 4 nuclei).energy Ψ < u_E * ∫ (x : Config 8), Ψ x ^ 2
  --> norm : ∫ (x : Config 8), Ψ x ^ 2 ≤ l_k * u_c l_i ^ 2;  ov : ∫ (x : Config 8), Φ x * Ψ x = u_c l_i
  --> hF : Approximates F Ψ
  have low := (regular_molecule 8 4 nuclei).le_groundEnergy_iff.1 le_rfl
  --> low : AtLeast (molecule 8 4 nuclei) (molecule 8 4 nuclei).groundEnergy
  unfold quantity
  --> ⊢ -((u_E - Q) * l_k) ≤ (molecule 8 4 nuclei).groundEnergy - states.level 99
  generalize (molecule 8 4 nuclei).groundEnergy = E at ge low
  --> E : ℝ;  ge : Q ≤ E;  low : AtLeast (molecule 8 4 nuclei) E
  --> ⊢ -((u_E - Q) * l_k) ≤ E - states.level 99
  have lt : qE E Ψ Ψ < (u_E - Q) * l_k * (∫ x, Φ x * Ψ x) ^ 2 := by
    rw [qE_self 4, ov]
    --> ⊢ (molecule 8 4 nuclei).energy Ψ - E * ∫ (x : Config 8), Ψ x ^ 2 < (u_E - Q) * l_k * u_c l_i ^ 2
    linarith [mul_le_mul_of_nonneg_left norm (sub_nonneg.2 hQ), mul_le_mul_of_nonneg_right ge (show 0 ≤ ∫ x, Ψ x ^ 2 by positivity)]
  obtain ⟨n, hn⟩ := (((hF.tendsto_form hF (regular_molecule 8 0 nuclei).weight).sub ((hF.value.mul hF.value).integral.const_mul E)).eventually_lt
    (((hF.value.integral_mul tΦ.slow.weight).pow 2).const_mul ((u_E - Q) * l_k)) lt).exists
  --> n : ℕ
  --> hn : form (molecule 8 0 nuclei) (F n) (F n) - E * ∫ (x : Config 8), F n x * F n x < (u_E - Q) * l_k * (∫ (x : Config 8), Φ x * F n x) ^ 2
  have tφ (i : Fin 8) := sb.trial _ (ha i)
  --> tφ : ∀ (i : Fin 8), Trial (combine v_n bf v_U (a i / 2))
  refine le_of_forall_pos_le_add fun ε hε => ?_
  --> ε : ℝ;  hε : 0 < ε  ⊢ -((u_E - Q) * l_k) ≤ E - states.level 99 + ε
  have := Sing.level_of_overlap (l := fun i => a i / 2) (c := ε / 3) (fun i => by have := la i; omega) (Trial.prod tφ).rapid
    (fun σ e x => Fintype.prod_equiv σ _ _ fun i => congrArg (fun p => combine v_n bf v_U p (x (σ i))) (congrFun e i).symm) tΦ one
    (fun k tk pk z => by simp only [ea, mul_assoc, integral_const_mul, Sing.slater_orth tφ tk pk z, mul_zero]) (hF.test n) (pF n) low d0 (by positivity) hn
  --> this : states.level 99 < E + (u_E - Q) * l_k + 3 * (ε / 3)
  linarith

end Ry.V
end
end

-- Module Pat
section
/-! Occupation patterns of a family of modes, and the two parity parts of a state. -/
noncomputable section
namespace Ry
open QM Finset SpinOrbitals

abbrev Modes (count : ℕ → ℕ) := SpinOrbitals (· % 2) count
variable {count : ℕ → ℕ} (m : Modes count)

def bit (b p : ℕ) : ℕ := b / 2 ^ p % 2

theorem bit_cases (b p : ℕ) : bit b p = 0 ∨ bit b p = 1 := by unfold bit; omega

theorem bit_eq (b p : ℕ) : bit b p = (b.testBit p).toNat := (Nat.toNat_testBit b p).symm

theorem bit_of_lt {b M p : ℕ} (h : b < 2 ^ M) (hp : M ≤ p) : bit b p = 0 := by
  rw [bit, Nat.div_eq_of_lt (h.trans_le (Nat.pow_le_pow_right (by norm_num) hp))]

theorem bit_ext {b c : ℕ} (h : ∀ p, bit b p = bit c p) : b = c :=
  Nat.eq_of_testBit_eq fun p => by
    --> ⊢ b.testBit p = c.testBit p
    have := h p; rw [bit_eq, bit_eq] at this
    --> this : (b.testBit p).toNat = (c.testBit p).toNat
    revert this; /-> ⊢ (b.testBit p).toNat = (c.testBit p).toNat → b.testBit p = c.testBit p -/ cases b.testBit p <;> cases c.testBit p <;> simp

theorem lt_of_bit {b M : ℕ} (h : ∀ p, M ≤ p → bit b p = 0) : b < 2 ^ M :=
  Nat.lt_pow_two_of_testBit _ fun p hp => by simpa [bit_eq] using h p hp

theorem bit_succ (b p : ℕ) : bit b (p + 1) = bit (b / 2) p := by
  rw [bit, bit, Nat.div_div_eq_div_mul, pow_succ']

theorem bit_add {b p : ℕ} (h : bit b p = 0) (q : ℕ) : bit (b + 2 ^ p) q = if q = p then 1 else bit b q := …  -- left out, as it's proved elsewhere

theorem bit_sub {b p : ℕ} (h : bit b p = 1) : 2 ^ p ≤ b ∧ bit (b - 2 ^ p) p = 0 := by
  have le : 2 ^ p ≤ b := by by_contra c; rw [bit_of_lt (not_le.1 c) le_rfl] at h; /-> h : 0 = 1;  c : ¬2 ^ p ≤ b  ⊢ False -/ omega
  obtain ⟨c, rfl⟩ := Nat.exists_eq_add_of_le' le
  --> c : ℕ;  h : bit (c + 2 ^ p) p = 1;  le : 2 ^ p ≤ c + 2 ^ p
  --> ⊢ 2 ^ p ≤ c + 2 ^ p ∧ bit (c + 2 ^ p - 2 ^ p) p = 0
  rw [bit, Nat.add_div_right _ (by positivity)] at h
  --> h : (c / 2 ^ p + 1) % 2 = 1
  refine ⟨le, ?_⟩
  --> ⊢ bit (c + 2 ^ p - 2 ^ p) p = 0
  rw [Nat.add_sub_cancel, bit]; /-> ⊢ c / 2 ^ p % 2 = 0 -/ omega

theorem bit_mod (b M p : ℕ) : bit (b % 2 ^ M) p = if p < M then bit b p else 0 := by
  by_cases h : p < M <;> simp [bit_eq, h]

def cnt (d : ℕ → ℕ) (M b : ℕ) : ℕ := ∑ p ∈ range M, d p * bit b p

def loc (b p : ℕ) : Module.End ℝ Fock := if bit b p = 1 then m.a p else m.a p * m.c p

def pat (b : ℕ) : ℕ → Module.End ℝ Fock
  | 0 => 1
  | M + 1 => pat b M * loc m b M

theorem pat_succ (b M u) : pat m b (M + 1) u = pat m b M (loc m b M u) := rfl

theorem pat_congr {b b' M : ℕ} (h : ∀ p < M, bit b p = bit b' p) : pat m b M = pat m b' M := by
  induction M with
  --> h : ∀ p < 0, bit b p = bit b' p  ⊢ pat m b 0 = pat m b' 0
  | zero => rfl
  --> ih : (∀ p < M, bit b p = bit b' p) → pat m b M = pat m b' M;  h : ∀ p < M + 1, bit b p = bit b' p
  --> ⊢ pat m b (M + 1) = pat m b' (M + 1)
  | succ M ih => rw [pat, pat, ih fun p hp => h p (by omega), loc, loc, h M (by omega)]

theorem aa0 (p u) : m.a p (m.a p u) = 0 := by
  have := m.aa p p u
  --> this : (m.a p) ((m.a p) u) = -(m.a p) ((m.a p) u)
  linear_combination (norm := module) (1 / 2 : ℝ) • this

theorem cc0 (p u) : m.c p (m.c p u) = 0 := by
  have := m.cc p p u
  --> this : (m.c p) ((m.c p) u) = -(m.c p) ((m.c p) u)
  linear_combination (norm := module) (1 / 2 : ℝ) • this

theorem ac1 (p u) : m.a p (m.c p u) = u - m.c p (m.a p u) := by simp [m.ac, δ]

theorem ac0 {p q} (h : p ≠ q) (u) : m.a p (m.c q u) = -m.c q (m.a p u) := by simp [m.ac, δ, h]

theorem adj' (p u v) : inner ℝ u (m.c p v) = inner ℝ (m.a p u) v := by
  rw [real_inner_comm, m.adjoint, real_inner_comm]

theorem complete (M : ℕ) (u v : Fock) :
    inner ℝ u v = ∑ b ∈ range (2 ^ M), inner ℝ (pat m b M u) (pat m b M v) := by
  induction M generalizing u v with
  --> ⊢ inner ℝ u v = ∑ b ∈ range (2 ^ 0), inner ℝ ((pat m b 0) u) ((pat m b 0) v)
  | zero => simp [pat]
  | succ M ih =>
    --> ih : ∀ (u v : Fock), inner ℝ u v = ∑ b ∈ range (2 ^ M), inner ℝ ((pat m b M) u) ((pat m b M) v)
    --> ⊢ inner ℝ u v = ∑ b ∈ range (2 ^ (M + 1)), inner ℝ ((pat m b (M + 1)) u) ((pat m b (M + 1)) v)
    have e : inner ℝ u v = inner ℝ (m.a M (m.c M u)) (m.a M (m.c M v)) + inner ℝ (m.a M u) (m.a M v) := by
      conv_rhs => rw [ac1 m M u, inner_sub_left, m.adjoint, aa0, ac1, inner_sub_right, adj']
      --> ⊢ inner ℝ u v = inner ℝ u v - inner ℝ ((m.a M) u) ((m.a M) v) - inner ℝ ((m.a M) u) 0 + inner ℝ ((m.a M) u) ((m.a M) v)
      simp
    rw [e, ih, ih (m.a M u), pow_succ, mul_two, sum_range_add]
    --> ⊢ ∑ b ∈ range (2 ^ M), inner ℝ ((pat m b M) ((m.a M) ((m.c M) u))) ((pat m b M) ((m.a M) ((m.c M) v))) + ∑ b ∈ range (2 ^ M), inner ℝ ((pat m b M) ((m.a M) u)) ((pat m b M) ((m.a M) v)) = ∑ x ∈ range (2 ^ M), inner ℝ ((pat m x (M + 1)) u) ((pat m x (M + 1)) v) + ∑ x ∈ range (2 ^ M), inner ℝ ((pat m (2 ^ M + x) (M + 1)) u) ((pat m (2 ^ M + x) (M + 1)) v)
    congr 1 <;> refine sum_congr rfl fun b hb => ?_ <;> have z := bit_of_lt (mem_range.1 hb) le_rfl
    --> b : ℕ;  hb : b ∈ range (2 ^ M);  z : bit b M = 0
    --> ⊢ … = inner ℝ ((pat m b (M + 1)) u) ((pat m b (M + 1)) v)
    · simp [pat_succ, loc, z]
    --> b : ℕ;  hb : b ∈ range (2 ^ M);  z : bit b M = 0
    --> ⊢ … = inner ℝ ((pat m (2 ^ M + b) (M + 1)) u) ((pat m (2 ^ M + b) (M + 1)) v)
    · rw [add_comm (2 ^ M)]
      --> ⊢ … = inner ℝ ((pat m (b + 2 ^ M) (M + 1)) u) ((pat m (b + 2 ^ M) (M + 1)) v)
      simp [pat_succ, loc, bit_add z, pat_congr m (b := b + 2 ^ M) (b' := b) (M := M) fun p hp => by
        --> p : ℕ;  hp : p < M  ⊢ bit (b + 2 ^ M) p = bit b p
        rw [bit_add z, if_neg hp.ne]]

theorem loc_a {p q} (h : q ≠ p) (b u) :
    loc m b q (m.a p u) = (if bit b q = 1 then (-1 : ℝ) else 1) • m.a p (loc m b q u) := by
  unfold loc
  --> ⊢ (if bit b q = 1 then m.a q else m.a q * m.c q) ((m.a p) u) = (if bit b q = 1 then -1 else 1) • (m.a p) ((if bit b q = 1 then m.a q else m.a q * m.c q) u)
  split_ifs
  --> h✝ : bit b q = 1  ⊢ (m.a q) ((m.a p) u) = -1 • (m.a p) ((m.a q) u)
  · simp [m.aa q p]
  --> h✝ : ¬bit b q = 1  ⊢ (m.a q * m.c q) ((m.a p) u) = 1 • (m.a p) ((m.a q * m.c q) u)
  · simp [m.aa p q, ac0 m h.symm]

theorem loc_c {p q} (h : q ≠ p) (b u) :
    loc m b q (m.c p u) = (if bit b q = 1 then (-1 : ℝ) else 1) • m.c p (loc m b q u) := by
  unfold loc
  --> ⊢ (if bit b q = 1 then m.a q else m.a q * m.c q) ((m.c p) u) = (if bit b q = 1 then -1 else 1) • (m.c p) ((if bit b q = 1 then m.a q else m.a q * m.c q) u)
  split_ifs
  --> h✝ : bit b q = 1  ⊢ (m.a q) ((m.c p) u) = -1 • (m.c p) ((m.a q) u)
  · simp [ac0 m h]
  --> h✝ : ¬bit b q = 1  ⊢ (m.a q * m.c q) ((m.c p) u) = 1 • (m.c p) ((m.a q * m.c q) u)
  · simp [m.cc q p, ac0 m h]

def sgn (M b p : ℕ) : ℝ := ∏ q ∈ range M, if p < q ∧ bit b q = 1 then -1 else 1

theorem pat_a {M p : ℕ} (h : p < M) (b u) :
    pat m b M (m.a p u) = if bit b p = 1 then 0 else sgn M (b + 2 ^ p) p • pat m (b + 2 ^ p) M u := by
  induction M generalizing u with
  --> h : p < 0
  --> ⊢ (pat m b 0) ((m.a p) u) = if bit b p = 1 then 0 else sgn 0 (b + 2 ^ p) p • (pat m (b + 2 ^ p) 0) u
  | zero => omega
  | succ M ih =>
    --> ih : p < M → ∀ (u : Fock), (pat m b M) ((m.a p) u) = if bit b p = 1 then 0 else sgn M (b + 2 ^ p) p • (pat m (b + 2 ^ p) M) u
    --> h : p < M + 1
    --> ⊢ (pat m b (M + 1)) ((m.a p) u) = if bit b p = 1 then 0 else sgn (M + 1) (b + 2 ^ p) p • (pat m (b + 2 ^ p) (M + 1)) u
    rcases eq_or_ne M p with rfl | ne
    --> ih : M < M → ∀ (u : Fock), (pat m b M) ((m.a M) u) = if bit b M = 1 then 0 else sgn M (b + 2 ^ M) M • (pat m (b + 2 ^ M) M) u
    --> h : M < M + 1
    --> ⊢ (pat m b (M + 1)) ((m.a M) u) = if bit b M = 1 then 0 else sgn (M + 1) (b + 2 ^ M) M • (pat m (b + 2 ^ M) (M + 1)) u
    · rcases bit_cases b M with z | z
      --> z : bit b M = 0
      · rw [sgn, prod_eq_one fun q hq => if_neg (by have := mem_range.1 hq; /-> q : ℕ;  hq : q ∈ range (M + 1);  this : q < M + 1  ⊢ ¬(M < q ∧ bit (b + 2 ^ M) q = 1) -/ omega)]
        --> ⊢ (pat m b (M + 1)) ((m.a M) u) = if bit b M = 1 then 0 else 1 • (pat m (b + 2 ^ M) (M + 1)) u
        simp [pat_succ, loc, z, bit_add z, ac1, aa0, pat_congr m (b := b + 2 ^ M) (b' := b) (M := M) fun p hp => by
          --> hp : p < M  ⊢ bit (b + 2 ^ M) p = bit b p
          rw [bit_add z, if_neg hp.ne]]
      --> z : bit b M = 1
      · simp [pat_succ, loc, z, aa0]
    --> ne : M ≠ p
    · have lt : p < M := by omega
      rw [pat_succ, loc_a m ne, map_smul, ih lt]
      --> ⊢ ((if bit b M = 1 then -1 else 1) • if bit b p = 1 then 0 else sgn M (b + 2 ^ p) p • (pat m (b + 2 ^ p) M) ((loc m b M) u)) = …
      rcases bit_cases b p with z | z
      --> z : bit b p = 0
      · have e : bit (b + 2 ^ p) M = bit b M := by rw [bit_add z, if_neg ne]
        simp only [z, zero_ne_one, if_false, sgn, prod_range_succ, pat_succ, loc, e, lt, true_and, smul_smul, mul_comm]
      --> z : bit b p = 1
      · simp [z]

theorem pat_n {M p : ℕ} (h : p < M) (b u) : pat m b M (m.c p (m.a p u)) = (bit b p : ℝ) • pat m b M u := by
  induction M generalizing u with
  --> h : p < 0  ⊢ (pat m b 0) ((m.c p) ((m.a p) u)) = ↑(bit b p) • (pat m b 0) u
  | zero => omega
  | succ M ih =>
    --> ih : p < M → ∀ (u : Fock), (pat m b M) ((m.c p) ((m.a p) u)) = ↑(bit b p) • (pat m b M) u
    --> h : p < M + 1  ⊢ (pat m b (M + 1)) ((m.c p) ((m.a p) u)) = ↑(bit b p) • (pat m b (M + 1)) u
    rcases eq_or_ne M p with rfl | ne
    --> ih : M < M → ∀ (u : Fock), (pat m b M) ((m.c M) ((m.a M) u)) = ↑(bit b M) • (pat m b M) u
    --> h : M < M + 1  ⊢ (pat m b (M + 1)) ((m.c M) ((m.a M) u)) = ↑(bit b M) • (pat m b (M + 1)) u
    · rcases bit_cases b M with z | z
      --> z : bit b M = 0
      · simp [pat_succ, loc, z, cc0]
      --> z : bit b M = 1
      · simp [pat_succ, loc, z, ac1, aa0]
    --> ne : M ≠ p
    · rw [pat_succ, loc_c m ne, loc_a m ne]
      --> ⊢ (pat m b M) ((if bit b M = 1 then -1 else 1) • (m.c p) ((if bit b M = 1 then -1 else 1) • (m.a p) ((loc m b M) u))) = ↑(bit b p) • (pat m b (M + 1)) u
      split_ifs <;> simp [ih (by omega), pat_succ]

theorem pat_total (T : Module.End ℝ Fock) (d : ℕ → ℕ) (ha : ∀ p u, T (m.a p u) = m.a p (T u) - (d p : ℝ) • m.a p u)
    (hc : ∀ p u, T (m.c p u) = m.c p (T u) + (d p : ℝ) • m.c p u) (b M) {u} {t : ℝ} (h : T u = t • u) :
    T (pat m b M u) = (t - cnt d M b) • pat m b M u := by
  induction M generalizing u t with
  --> ⊢ T ((pat m b 0) u) = (t - ↑(cnt d 0 b)) • (pat m b 0) u
  | zero => simpa [pat, cnt] using h
  | succ M ih =>
    --> ih : ∀ {u : Fock} {t : ℝ}, T u = t • u → T ((pat m b M) u) = (t - ↑(cnt d M b)) • (pat m b M) u
    --> ⊢ T ((pat m b (M + 1)) u) = (t - ↑(cnt d (M + 1) b)) • (pat m b (M + 1)) u
    rw [pat_succ, ih (t := t - d M * bit b M)]
    --> ⊢ (t - ↑(d M) * ↑(bit b M) - ↑(cnt d M b)) • (pat m b M) ((loc m b M) u) = (t - ↑(cnt d (M + 1) b)) • (pat m b M) ((loc m b M) u)
    · congr 1; simp only [cnt, sum_range_succ]; push_cast; /-> ⊢ t - ↑(d M) * ↑(bit b M) - ∑ x ∈ range M, ↑(d x) * ↑(bit b x) = t - (∑ x ∈ range M, ↑(d x) * ↑(bit b x) + ↑(d M) * ↑(bit b M)) -/ ring
    --> ⊢ T ((loc m b M) u) = (t - ↑(d M) * ↑(bit b M)) • (loc m b M) u
    · rcases bit_cases b M with z | z <;> simp [loc, z, ha, hc, h, sub_smul]

def spn (s p : ℕ) : ℕ := if p % 2 = s then 1 else 0

theorem pat_spin (s b M) {u} (h : m.total s u = (count s : ℝ) • u) :
    m.total s (pat m b M u) = ((count s : ℝ) - cnt (spn s) M b) • pat m b M u :=
  pat_total m _ _ (fun p u => by simp [m.total_a, δ, spn]) (fun p u => by simp [m.total_c, δ, spn]) b M h

theorem pat_over {s b M u} (h : m.total s u = (count s : ℝ) • u) (hb : count s < cnt (spn s) M b) (v) :
    inner ℝ (pat m b M u) v = 0 := by
  have := m.le_total s ∅ (pat m b M u) (by simp)
  --> this : ∑ p ∈ ∅, inner ℝ ((m.a p) ((pat m b M) u)) ((m.a p) ((pat m b M) u)) ≤ inner ℝ ((pat m b M) u) ((m.total s) ((pat m b M) u))
  rw [pat_spin m s b M h, real_inner_smul_right, sum_empty, real_inner_self_eq_norm_sq] at this
  --> this : 0 ≤ (↑(count s) - ↑(cnt (spn s) M b)) * ‖(pat m b M) u‖ ^ 2
  have lt : (count s : ℝ) < cnt (spn s) M b := by exact_mod_cast hb
  have z : ‖pat m b M u‖ = 0 := (sq_nonpos_iff _).1 (by nlinarith)
  simpa [z] using abs_real_inner_le_norm (pat m b M u) v

theorem pat_orth {s b b' M u} (h : m.total s u = (count s : ℝ) • u) (hb : cnt (spn s) M b ≠ cnt (spn s) M b') :
    inner ℝ (pat m b M u) (pat m b' M u) = 0 := by
  have := m.total_symm s (pat m b M u) (pat m b' M u)
  --> this : inner ℝ ((m.total s) ((pat m b M) u)) ((pat m b' M) u) = inner ℝ ((pat m b M) u) ((m.total s) ((pat m b' M) u))
  rw [pat_spin m s _ M h, pat_spin m s _ M h, real_inner_smul_right, real_inner_smul_left] at this
  --> this : (↑(count s) - ↑(cnt (spn s) M b)) * inner ℝ ((pat m b M) u) ((pat m b' M) u) = (↑(count s) - ↑(cnt (spn s) M b')) * inner ℝ ((pat m b M) u) ((pat m b' M) u)
  by_contra c
  --> c : ¬inner ℝ ((pat m b M) u) ((pat m b' M) u) = 0  ⊢ False
  exact hb (by have := mul_right_cancel₀ c this; /-> this : ↑(count s) - ↑(cnt (spn s) M b) = ↑(count s) - ↑(cnt (spn s) M b')  ⊢ cnt (spn s) M b = cnt (spn s) M b' -/ exact_mod_cast sub_right_injective this)

theorem exists_sign (d : ℕ → ℕ) (K : ℕ) : ∃ Θ : Module.End ℝ Fock,
    (∀ p u, Θ (m.a p u) = (if p < K then (-1 : ℝ) ^ d p else 1) • m.a p (Θ u)) ∧
    (∀ s u, m.total s (Θ u) = Θ (m.total s u)) ∧
    ∀ M b u, K ≤ M → pat m b M (Θ u) = (-1 : ℝ) ^ cnt d K b • pat m b M u := by
  induction K with
  --> ⊢ ∃ Θ, (∀ (p : ℕ) (u : Fock), Θ ((m.a p) u) = (if p < 0 then (-1) ^ d p else 1) • (m.a p) (Θ u)) ∧ … ∧ ∀ (M b : ℕ) (u : Fock), 0 ≤ M → (pat m b M) (Θ u) = (-1) ^ cnt d 0 b • (pat m b M) u
  | zero => exact ⟨1, by simp, by simp, by simp [cnt]⟩
  | succ K ih =>
    --> ih : ∃ Θ, (∀ (p : ℕ) (u : Fock), Θ ((m.a p) u) = (if p < K then (-1) ^ d p else 1) • (m.a p) (Θ u)) ∧ (∀ (s : ℕ) (u : Fock), (m.total s) (Θ u) = Θ ((m.total s) u)) ∧ ∀ (M b : ℕ) (u : Fock), K ≤ M → (pat m b M) (Θ u) = (-1) ^ cnt d K b • (pat m b M) u
    --> ⊢ ∃ Θ, (∀ (p : ℕ) (u : Fock), Θ ((m.a p) u) = (if p < K + 1 then (-1) ^ d p else 1) • (m.a p) (Θ u)) ∧ … ∧ ∀ (M b : ℕ) (u : Fock), K + 1 ≤ M → (pat m b M) (Θ u) = (-1) ^ cnt d (K + 1) b • (pat m b M) u
    obtain ⟨Θ, h1, h2, h3⟩ := ih
    --> Θ : Module.End ℝ Fock
    --> h1 : ∀ (p : ℕ) (u : Fock), Θ ((m.a p) u) = (if p < K then (-1) ^ d p else 1) • (m.a p) (Θ u)
    --> h2 : ∀ (s : ℕ) (u : Fock), (m.total s) (Θ u) = Θ ((m.total s) u)
    --> h3 : ∀ (M b : ℕ) (u : Fock), K ≤ M → (pat m b M) (Θ u) = (-1) ^ cnt d K b • (pat m b M) u
    refine ⟨Θ * (1 + ((-1 : ℝ) ^ d K - 1) • (m.c K * m.a K)), fun p u => ?_, fun s u => ?_, fun M b u h => ?_⟩
    --> p : ℕ;  u : Fock
    --> ⊢ (Θ * (1 + ((-1) ^ d K - 1) • (m.c K * m.a K))) ((m.a p) u) = … • (m.a p) ((Θ * (1 + ((-1) ^ d K - 1) • (m.c K * m.a K))) u)
    · have e : (1 + ((-1 : ℝ) ^ d K - 1) • (m.c K * m.a K)) (m.a p u) = (if p = K then (-1 : ℝ) ^ d p else 1) •
          m.a p ((1 + ((-1 : ℝ) ^ d K - 1) • (m.c K * m.a K)) u) := by
        split_ifs with h
        --> h : p = K  ⊢ … = (-1) ^ d p • …
        · subst h
          --> h1 : ∀ (p_1 : ℕ) (u : Fock), Θ ((m.a p_1) u) = (if p_1 < p then (-1) ^ d p_1 else 1) • (m.a p_1) (Θ u)
          --> h3 : ∀ (M b : ℕ) (u : Fock), p ≤ M → (pat m b M) (Θ u) = (-1) ^ cnt d p b • (pat m b M) u
          --> ⊢ (1 + ((-1) ^ d p - 1) • (m.c p * m.a p)) ((m.a p) u) = (-1) ^ d p • (m.a p) ((1 + ((-1) ^ d p - 1) • (m.c p * m.a p)) u)
          simp only [LinearMap.add_apply, LinearMap.smul_apply, Module.End.mul_apply, Module.End.one_apply,
            map_add, map_smul, ac1, aa0, map_zero]
          --> ⊢ (m.a p) u + ((-1) ^ d p - 1) • 0 = (-1) ^ d p • ((m.a p) u + ((-1) ^ d p - 1) • ((m.a p) u - 0))
          rcases neg_one_pow_eq_or ℝ (d p) with h | h <;> rw [h] <;> module
        --> h : ¬p = K
        --> ⊢ (1 + ((-1) ^ d K - 1) • (m.c K * m.a K)) ((m.a p) u) = 1 • (m.a p) ((1 + ((-1) ^ d K - 1) • (m.c K * m.a K)) u)
        · simp [ac0 m h, m.aa K p]
      rw [Module.End.mul_apply, e, map_smul, h1, smul_smul, Module.End.mul_apply]
      --> ⊢ ((if p = K then (-1) ^ d p else 1) * if p < K then (-1) ^ d p else 1) • (m.a p) (Θ (… u)) = … • (m.a p) (Θ (… u))
      congr 1
      --> ⊢ ((if p = K then (-1) ^ d p else 1) * if p < K then (-1) ^ d p else 1) = if p < K + 1 then (-1) ^ d p else 1
      split_ifs <;> first | omega | simp
    --> s : ℕ;  u : Fock
    --> ⊢ (m.total s) ((Θ * (1 + ((-1) ^ d K - 1) • (m.c K * m.a K))) u) = (Θ * (1 + ((-1) ^ d K - 1) • (m.c K * m.a K))) ((m.total s) u)
    · simp [h2, m.total_a, m.total_c]
    --> M b : ℕ;  u : Fock;  h : K + 1 ≤ M
    --> ⊢ (pat m b M) ((Θ * (1 + ((-1) ^ d K - 1) • (m.c K * m.a K))) u) = (-1) ^ cnt d (K + 1) b • (pat m b M) u
    · rw [Module.End.mul_apply, h3 M b _ (by omega)]
      --> ⊢ (-1) ^ cnt d K b • (pat m b M) (… u) = …
      simp only [LinearMap.add_apply, LinearMap.smul_apply, Module.End.mul_apply, Module.End.one_apply,
        map_add, map_smul, pat_n m (show K < M by omega), cnt, sum_range_succ, pow_add]
      --> ⊢ ((-1) ^ ∑ p ∈ range K, d p * bit b p) • ((pat m b M) u + ((-1) ^ d K - 1) • ↑(bit b K) • (pat m b M) u) = (((-1) ^ ∑ p ∈ range K, d p * bit b p) * (-1) ^ (d K * bit b K)) • (pat m b M) u
      rcases bit_cases b K with z | z <;> simp only [z, mul_zero, mul_one, pow_zero, Nat.cast_zero, Nat.cast_one] <;> module

def g1 (u v : Fock) (p q : ℕ) : ℝ := ∑ σ ∈ range 2, inner ℝ (m.a (2 * p + σ) u) (m.a (2 * q + σ) v)

def g2 (u v : Fock) (p q r s : ℕ) : ℝ := ∑ σ ∈ range 2, ∑ τ ∈ range 2,
  inner ℝ (m.a (2 * q + τ) (m.a (2 * p + σ) u)) (m.a (2 * s + τ) (m.a (2 * r + σ) v))

/-- 1 for the six valence orbitals. -/
def val (p : ℕ) : ℕ := if 0 < p ∧ p < 7 then 1 else 0

def vcnt (b : ℕ) : ℕ := cnt (fun p => val (p / 2)) 14 b

/-- The parts of the state with an even and an odd number of valence electrons. -/
structure Parts where
  ψ : ℕ → Fock
  per : ∀ k k', k % 2 = k' % 2 → ψ k = ψ k'
  total : ∀ s k, m.total s (ψ k) = (count s : ℝ) • ψ k
  patt : ∀ M b k, 14 ≤ M → pat m b M (ψ k) = if vcnt b % 2 = k % 2 then pat m b M m.Ψ else 0
  sum0 : ∑ k ∈ range 2, inner ℝ (ψ k) (ψ k) = 1
  sum1 : ∀ p q, ∑ k ∈ range 2, g1 m (ψ (k + val p)) (ψ (k + val q)) p q = g1 m m.Ψ m.Ψ p q
  sum2 : ∀ p q r s, ∑ k ∈ range 2, g2 m (ψ (k + val q + val p)) (ψ (k + val s + val r)) p q r s = g2 m m.Ψ m.Ψ p q r s

theorem exists_parts : Nonempty (Parts m) := by
  obtain ⟨Θ, h1, h2, h3⟩ := exists_sign m (fun p => val (p / 2)) 14
  --> Θ : Module.End ℝ Fock
  --> h1 : ∀ (p : ℕ) (u : Fock), Θ ((m.a p) u) = (if p < 14 then (-1) ^ val (p / 2) else 1) • (m.a p) (Θ u)
  --> h2 : ∀ (s : ℕ) (u : Fock), (m.total s) (Θ u) = Θ ((m.total s) u)
  --> h3 : ∀ (M b : ℕ) (u : Fock), 14 ≤ M → (pat m b M) (Θ u) = (-1) ^ cnt (fun p => val (p / 2)) 14 b • (pat m b M) u
  obtain ⟨P, hP⟩ : ∃ P : ℕ → Fock → Fock, ∀ k u, P k u = (1 / 2 : ℝ) • (u + (-1 : ℝ) ^ k • Θ u) := ⟨_, fun _ _ => rfl⟩
  have pa (k p σ u) (h : σ ∈ range 2) : m.a (2 * p + σ) (P (k + val p) u) = P k (m.a (2 * p + σ) u) := by
    rw [mem_range] at h
    --> h : σ < 2
    have : (if 2 * p + σ < 14 then (-1 : ℝ) ^ val ((2 * p + σ) / 2) else 1) = (-1) ^ val p := by
      rw [show (2 * p + σ) / 2 = p by omega]
      --> ⊢ (if 2 * p + σ < 14 then (-1) ^ val p else 1) = (-1) ^ val p
      split_ifs with c
      --> c : 2 * p + σ < 14  ⊢ (-1) ^ val p = (-1) ^ val p
      · rfl
      --> c : ¬2 * p + σ < 14  ⊢ 1 = (-1) ^ val p
      · rw [val, if_neg (by omega), pow_zero]
    simp only [hP, h1, this, map_add, map_smul, pow_add, mul_smul]
  have pp (M b k u) (h : 14 ≤ M) : pat m b M (P k u) = if vcnt b % 2 = k % 2 then pat m b M u else 0 := by
    simp only [hP, map_add, map_smul, h3 M b u h, smul_smul, ← pow_add]
    --> ⊢ (1 / 2) • ((pat m b M) u + (-1) ^ (k + cnt (fun p => val (p / 2)) 14 b) • (pat m b M) u) = …
    change _ • (_ + (-1 : ℝ) ^ (k + vcnt b) • _) = _
    --> ⊢ (1 / 2) • ((pat m b M) u + (-1) ^ (k + vcnt b) • (pat m b M) u) = …
    split_ifs with c
    --> c : vcnt b % 2 = k % 2
    --> ⊢ (1 / 2) • ((pat m b M) u + (-1) ^ (k + vcnt b) • (pat m b M) u) = (pat m b M) u
    · rw [Even.neg_one_pow (Nat.even_iff.2 (by omega))]; /-> ⊢ (1 / 2) • ((pat m b M) u + 1 • (pat m b M) u) = (pat m b M) u -/ module
    --> c : ¬vcnt b % 2 = k % 2  ⊢ (1 / 2) • ((pat m b M) u + (-1) ^ (k + vcnt b) • (pat m b M) u) = 0
    · rw [Odd.neg_one_pow (Nat.odd_iff.2 (by omega))]; /-> ⊢ (1 / 2) • ((pat m b M) u + -1 • (pat m b M) u) = 0 -/ module
  have su (u v) : ∑ k ∈ range 2, inner ℝ (P k u) (P k v) = inner ℝ u v := by
    rw [complete m 14 u v, sum_congr rfl fun k _ => complete m 14 (P k u) (P k v), sum_comm]
    --> ⊢ ∑ y ∈ range (2 ^ 14), ∑ x ∈ range 2, inner ℝ ((pat m y 14) (P x u)) ((pat m y 14) (P x v)) = ∑ b ∈ range (2 ^ 14), inner ℝ ((pat m b 14) u) ((pat m b 14) v)
    refine sum_congr rfl fun b _ => ?_
    --> b : ℕ;  x✝ : b ∈ range (2 ^ 14)
    --> ⊢ ∑ x ∈ range 2, inner ℝ ((pat m b 14) (P x u)) ((pat m b 14) (P x v)) = …
    simp only [pp 14 b _ _ le_rfl, sum_range_succ, range_zero, sum_empty]
    --> ⊢ 0 + inner ℝ (if vcnt b % 2 = 0 % 2 then (pat m b 14) u else 0) (if vcnt b % 2 = 0 % 2 then (pat m b 14) v else 0) + inner ℝ (if vcnt b % 2 = 1 % 2 then (pat m b 14) u else 0) (if vcnt b % 2 = 1 % 2 then (pat m b 14) v else 0) = …
    rcases Nat.mod_two_eq_zero_or_one (vcnt b) with h | h <;> simp [h]
  refine ⟨fun k => P k m.Ψ, fun k k' h => ?_, fun s k => ?_, fun M b k h => pp M b k _ h,
    (su _ _).trans m.normal, fun p q => ?_, fun p q r s => ?_⟩
  --> k k' : ℕ;  h : k % 2 = k' % 2  ⊢ P k m.Ψ = P k' m.Ψ
  · rw [hP, hP, neg_one_pow_eq_pow_mod_two, h, ← neg_one_pow_eq_pow_mod_two]
  --> s k : ℕ  ⊢ (m.total s) (P k m.Ψ) = ↑(count s) • P k m.Ψ
  · simp only [hP, map_add, map_smul, h2, m.total_Ψ]; /-> ⊢ (1 / 2) • (↑(count s) • m.Ψ + (-1) ^ k • ↑(count s) • Θ m.Ψ) = ↑(count s) • (1 / 2) • (m.Ψ + (-1) ^ k • Θ m.Ψ) -/ module
  --> p q : ℕ  ⊢ ∑ k ∈ range 2, g1 m (P (k + val p) m.Ψ) (P (k + val q) m.Ψ) p q = g1 m m.Ψ m.Ψ p q
  · unfold g1; rw [sum_comm]
    --> ⊢ ∑ y ∈ range 2, ∑ x ∈ range 2, inner ℝ ((m.a (2 * p + y)) (P (x + val p) m.Ψ)) ((m.a (2 * q + y)) (P (x + val q) m.Ψ)) = ∑ σ ∈ range 2, inner ℝ ((m.a (2 * p + σ)) m.Ψ) ((m.a (2 * q + σ)) m.Ψ)
    exact sum_congr rfl fun σ h => by simp only [pa _ _ _ _ h, su]
  --> p q r s : ℕ
  --> ⊢ ∑ k ∈ range 2, g2 m (P (k + val q + val p) m.Ψ) (P (k + val s + val r) m.Ψ) p q r s = g2 m m.Ψ m.Ψ p q r s
  · unfold g2; rw [sum_comm]
    --> ⊢ ∑ y ∈ range 2, ∑ x ∈ range 2, ∑ τ ∈ range 2, inner ℝ ((m.a (2 * q + τ)) ((m.a (2 * p + y)) (P (x + val q + val p) m.Ψ))) ((m.a (2 * s + τ)) ((m.a (2 * r + y)) (P (x + val s + val r) m.Ψ))) = ∑ σ ∈ range 2, ∑ τ ∈ range 2, inner ℝ ((m.a (2 * q + τ)) ((m.a (2 * p + σ)) m.Ψ)) ((m.a (2 * s + τ)) ((m.a (2 * r + σ)) m.Ψ))
    refine sum_congr rfl fun σ h => ?_
    --> σ : ℕ;  h : σ ∈ range 2
    --> ⊢ ∑ x ∈ range 2, ∑ τ ∈ range 2, inner ℝ ((m.a (2 * q + τ)) ((m.a (2 * p + σ)) (P (x + val q + val p) m.Ψ))) ((m.a (2 * s + τ)) ((m.a (2 * r + σ)) (P (x + val s + val r) m.Ψ))) = …
    rw [sum_comm]
    --> ⊢ ∑ y ∈ range 2, ∑ x ∈ range 2, inner ℝ ((m.a (2 * q + y)) …) ((m.a (2 * s + y)) …) = …
    exact sum_congr rfl fun τ h' => by simp only [pa _ _ _ _ h, pa _ _ _ _ h', su]

end Ry
end
end

-- Module Link
section
/-! The modes of a wave function, and its coefficients in determinants. -/
noncomputable section
namespace Ry
open QM Finset SpinOrbitals FockSpace Fock

def vac : Fock →ₗ[ℝ] ℝ := ⟨⟨fun u => u.part 0 Fin.elim0, fun _ _ => rfl⟩, fun _ _ => rfl⟩

def kill (a : ℕ → Module.End ℝ Fock) (b : ℕ) : ℕ → Module.End ℝ Fock
  | 0 => 1
  | M + 1 => kill a b M * if bit b M = 1 then a M else 1

theorem kill_succ (a b M u) : kill a b (M + 1) u = kill a b M (if bit b M = 1 then a M u else u) := by
  rw [kill]; /-> ⊢ (kill a b M * if bit b M = 1 then a M else 1) u = (kill a b M) (if bit b M = 1 then (a M) u else u) -/ split_ifs <;> rfl

theorem kill_congr (a) {b b' M : ℕ} (h : ∀ p < M, bit b p = bit b' p) : kill a b M = kill a b' M := by
  induction M with
  --> h : ∀ p < 0, bit b p = bit b' p  ⊢ kill a b 0 = kill a b' 0
  | zero => rfl
  --> ih : (∀ p < M, bit b p = bit b' p) → kill a b M = kill a b' M;  h : ∀ p < M + 1, bit b p = bit b' p
  --> ⊢ kill a b (M + 1) = kill a b' (M + 1)
  | succ M ih => rw [kill, kill, ih fun p hp => h p (by omega), h M (by omega)]

theorem kill_more (a) {b M M' : ℕ} (h : b < 2 ^ M) (le : M ≤ M') : kill a b M' = kill a b M := by
  induction M', le using Nat.le_induction with
  --> ⊢ kill a b M = kill a b M
  | base => rfl
  --> K : ℕ;  le : M ≤ K;  ih : kill a b K = kill a b M  ⊢ kill a b (K + 1) = kill a b M
  | succ K le ih => simp [kill, ih, bit_of_lt h le]

def dest (φ : ℕ → Space → ℝ) (p : ℕ) : Module.End ℝ Fock := destroy (p % 2) (φ (p / 2))

/-- The coefficient of the determinant whose occupied modes are the bits of `b`. -/
def coef {N : ℕ} (φ : ℕ → Space → ℝ) (up : ℕ) (ψ : Config N → ℝ) (b : ℕ) : ℝ := vac (kill (dest φ) b 48 (embed up ψ))

theorem linear_coef {N : ℕ} (φ up b) : LinearOn Test fun ψ : Config N → ℝ => coef φ up ψ b := by
  intro t f g hf hg
  --> t : ℝ;  f g : Config N → ℝ;  hf : Test f;  hg : Test g
  --> ⊢ (fun ψ => coef φ up ψ b) (t • f + g) = t * (fun ψ => coef φ up ψ b) f + (fun ψ => coef φ up ψ b) g
  have h : Test (t • f + g) := show Test fun x => t * f x + g x by fun_prop
  have : place up (t • f + g) = t • place up f + place up g := by
    ext n z
    --> n : ℕ;  z : Fin n → Label × Space
    --> ⊢ (place up (t • f + g)).part n z = (t • place up f + place up g).part n z
    simp only [part_add, part_smul, part_place (tame h.rapid), part_place (tame hf.rapid), part_place (tame hg.rapid)]
    --> ⊢ Pi.single N (alt (withSpin up (t • f + g))) n z = t * Pi.single N (alt (withSpin up f)) n z + Pi.single N (alt (withSpin up g)) n z
    rcases eq_or_ne n N with rfl | ne
    --> f g : Config n → ℝ
    --> ⊢ Pi.single n (alt (withSpin up (t • f + g))) n z = t * Pi.single n (alt (withSpin up f)) n z + Pi.single n (alt (withSpin up g)) n z
    · simp only [Pi.single_eq_same, alt, mul_sum, ← sum_add_distrib, withSpin, tag, Pi.add_apply, Pi.smul_apply, smul_eq_mul]
      --> ⊢ ∑ σ, parity σ * ((if Prod.fst ∘ z ∘ ⇑σ = labels up then 1 else 0) * (t * f (Prod.snd ∘ z ∘ ⇑σ) + g (Prod.snd ∘ z ∘ ⇑σ))) = ∑ x, (t * (parity x * ((if Prod.fst ∘ z ∘ ⇑x = labels up then 1 else 0) * f (Prod.snd ∘ z ∘ ⇑x))) + parity x * ((if Prod.fst ∘ z ∘ ⇑x = labels up then 1 else 0) * g (Prod.snd ∘ z ∘ ⇑x)))
      exact sum_congr rfl fun σ _ => by ring
    --> ne : n ≠ N
    · simp [ne]
  simp only [coef, embed, this, map_add, map_smul, smul_eq_mul]; /-> ⊢ (√(symmetries N up))⁻¹ * (t * vac ((kill (dest φ) b 48) (place up f)) + vac ((kill (dest φ) b 48) (place up g))) = t * ((√(symmetries N up))⁻¹ * vac ((kill (dest φ) b 48) (place up f))) + (√(symmetries N up))⁻¹ * vac ((kill (dest φ) b 48) (place up g)) -/ ring

def Raises (u v : Fock) : Prop := ∀ n z, v.part n z = Sp (u.part n) z

theorem Raises.destroy {u v : Fock} (h : Raises u v) {f : Space → ℝ} (hf : Rapid f) (s : ℕ) :
    Raises (destroy s f u) (destroy s f v - (if s = 0 then (1 : ℝ) else 0) • destroy 1 f u) := by
  intro n z
  --> n : ℕ;  z : Fin n → Label × Space  ⊢ Vec.part … n z = Sp (Vec.part ((Fock.destroy s f) u) n) z
  have t (s) := tame_orbital ⟨s, 0⟩ hf
  --> t : ∀ (s : ℕ), Tame (tag { spin := s, copy := 0 } f)
  have int (s z) : Integrable fun y => f y * u.part (n + 1) (Fin.cons (⟨s, 0⟩, y) z) :=
    ((tame hf).mul (((u.tame _).slice z).comp measurable_prodMk_left)).2
  simp only [part_sub, part_smul, Fock.destroy, part_remove _ (t _)]
  --> ⊢ lower (tag { spin := s, copy := 0 } f) (Vec.part v (n + 1)) z - (if s = 0 then 1 else 0) * lower (tag { spin := 1, copy := 0 } f) (Vec.part u (n + 1)) z = Sp (lower (tag { spin := s, copy := 0 } f) (Vec.part u (n + 1))) z
  rw [Sp]
  --> ⊢ … = ∑ j, (if (z j).1 = { spin := 0, copy := 0 } then 1 else 0) * lower (tag { spin := s, copy := 0 } f) (Vec.part u (n + 1)) (Function.update z j ({ spin := 1, copy := 0 }, (z j).2))
  simp only [lower, integral_tag (volume_label _), h _ _, Sp_cons, Label.mk.injEq, and_true]
  simp only [Sp, mul_add, mul_sum, mul_left_comm (f _)]
  rw [integral_add ((int _ _).const_mul _) (integrable_finsetSum _ fun j _ => (int _ _).const_mul _),
    integral_finsetSum _ fun j _ => (int _ _).const_mul _]
  simp only [integral_const_mul]; ring

theorem bit_flip {B p : ℕ} (h0 : bit B (2 * p) = 1) (h1 : bit B (2 * p + 1) = 0) (q : ℕ) :
    bit (B + 2 ^ (2 * p)) q = if q = 2 * p + 1 then 1 else if q = 2 * p then 0 else bit B q := by
  obtain ⟨le, z⟩ := bit_sub h0
  --> le : 2 ^ (2 * p) ≤ B;  z : bit (B - 2 ^ (2 * p)) (2 * p) = 0
  obtain ⟨c, rfl⟩ := Nat.exists_eq_add_of_le' le
  --> c : ℕ;  h0 : bit (c + 2 ^ (2 * p)) (2 * p) = 1;  h1 : bit (c + 2 ^ (2 * p)) (2 * p + 1) = 0
  --> le : 2 ^ (2 * p) ≤ c + 2 ^ (2 * p);  z : bit (c + 2 ^ (2 * p) - 2 ^ (2 * p)) (2 * p) = 0
  --> ⊢ bit (c + 2 ^ (2 * p) + 2 ^ (2 * p)) q = if q = 2 * p + 1 then 1 else if q = 2 * p then 0 else bit (c + 2 ^ (2 * p)) q
  rw [Nat.add_sub_cancel] at z
  --> z : bit c (2 * p) = 0
  rw [bit_add z, if_neg (by omega)] at h1
  --> h1 : bit c (2 * p + 1) = 0
  rw [show c + 2 ^ (2 * p) + 2 ^ (2 * p) = c + 2 ^ (2 * p + 1) by ring, bit_add h1, bit_add z]
  --> ⊢ (if q = 2 * p + 1 then 1 else bit c q) = if q = 2 * p + 1 then 1 else if q = 2 * p then 0 else if q = 2 * p then 1 else bit c q
  split_ifs with a b <;> first | rfl | exact b ▸ z

theorem raises_sum {φ : ℕ → Space → ℝ} (hφ : ∀ p, Rapid (φ p)) (B J : ℕ) {u v : Fock} (h : Raises u v) :
    vac (kill (dest φ) B (2 * J) v) = ∑ p ∈ range J,
      if bit B (2 * p) = 1 ∧ bit B (2 * p + 1) = 0 then vac (kill (dest φ) (B + 2 ^ (2 * p)) (2 * J) u) else 0 := by
  induction J generalizing u v with
  --> ⊢ vac ((kill (dest φ) B (2 * 0)) v) = ∑ p ∈ range 0, if … then vac ((kill (dest φ) (B + 2 ^ (2 * p)) (2 * 0)) u) else 0
  | zero => exact (h 0 _).trans (by simp [Sp])
  | succ J ih =>
    --> ih : ∀ {u v : Fock}, Raises u v → vac ((kill (dest φ) B (2 * J)) v) = ∑ p ∈ range J, if bit B (2 * p) = 1 ∧ bit B (2 * p + 1) = 0 then vac ((kill (dest φ) (B + 2 ^ (2 * p)) (2 * J)) u) else 0
    --> ⊢ vac ((kill (dest φ) B (2 * (J + 1))) v) = ∑ p ∈ range (J + 1), if … then vac ((kill (dest φ) (B + 2 ^ (2 * p)) (2 * (J + 1))) u) else 0
    have d0 : dest φ (2 * J) = destroy 0 (φ J) := by simp [dest]
    have d1 : dest φ (2 * J + 1) = destroy 1 (φ J) := by simp [dest, show (2 * J + 1) / 2 = J by omega]
    have e : 2 * (J + 1) = 2 * J + 1 + 1 := by ring
    have r1 : Raises (destroy 1 (φ J) u) (destroy 1 (φ J) v) := by simpa using h.destroy (hφ J) 1
    have dd : destroy 1 (φ J) (destroy 1 (φ J) u) = 0 := by
      linear_combination (norm := module) (1 / 2 : ℝ) • destroy_destroy (f := φ J) (g := φ J) 1 1 u
    let L (u : Fock) := if bit B (2 * J) = 1 then destroy 0 (φ J) (if bit B (2 * J + 1) = 1 then destroy 1 (φ J) u else u)
      else if bit B (2 * J + 1) = 1 then destroy 1 (φ J) u else u
    have r : Raises (L u) (L v - if bit B (2 * J) = 1 ∧ bit B (2 * J + 1) = 0 then destroy 1 (φ J) u else 0) := by
      rcases bit_cases B (2 * J) with a | a <;> rcases bit_cases B (2 * J + 1) with b | b
      --> a : bit B (2 * J) = 0;  b : bit B (2 * J + 1) = 0
      · simpa [L, a, b] using h
      --> a : bit B (2 * J) = 0;  b : bit B (2 * J + 1) = 1
      · simpa [L, a, b] using r1
      --> a : bit B (2 * J) = 1;  b : bit B (2 * J + 1) = 0
      · simpa [L, a, b] using h.destroy (hφ J) 0
      --> a : bit B (2 * J) = 1;  b : bit B (2 * J + 1) = 1
      · simpa [L, a, b, dd] using r1.destroy (hφ J) 0
    have := ih r
    --> this : vac ((kill (dest φ) B (2 * J)) (L v - if bit B (2 * J) = 1 ∧ bit B (2 * J + 1) = 0 then (destroy 1 (φ J)) u else 0)) = ∑ p ∈ range J, if bit B (2 * p) = 1 ∧ bit B (2 * p + 1) = 0 then vac ((kill (dest φ) (B + 2 ^ (2 * p)) (2 * J)) (L u)) else 0
    rw [map_sub, map_sub, sub_eq_iff_eq_add] at this
    --> this : vac ((kill (dest φ) B (2 * J)) (L v)) = (∑ p ∈ range J, …) + vac ((kill (dest φ) B (2 * J)) (if bit B (2 * J) = 1 ∧ bit B (2 * J + 1) = 0 then (destroy 1 (φ J)) u else 0))
    simp only [sum_range_succ, e, kill_succ, d0, d1]
    refine this.trans (congrArg₂ _ (sum_congr rfl fun p hp => ?_) ?_)
    --> p : ℕ;  hp : p ∈ range J
    --> ⊢ (if … then vac ((kill (dest φ) (B + 2 ^ (2 * p)) (2 * J)) (L u)) else 0) = if bit B (2 * p) = 1 ∧ bit B (2 * p + 1) = 0 then vac ((kill (dest φ) (B + 2 ^ (2 * p)) (2 * J)) (if bit (B + 2 ^ (2 * p)) (2 * J) = 1 then (destroy 0 (φ J)) (if bit (B + 2 ^ (2 * p)) (2 * J + 1) = 1 then (destroy 1 (φ J)) u else u) else if bit (B + 2 ^ (2 * p)) (2 * J + 1) = 1 then (destroy 1 (φ J)) u else u)) else 0
    · rw [mem_range] at hp
      --> hp : p < J
      refine ite_congr rfl (fun c => ?_) fun _ => rfl
      --> c : bit B (2 * p) = 1 ∧ bit B (2 * p + 1) = 0
      --> ⊢ vac ((kill (dest φ) (B + 2 ^ (2 * p)) (2 * J)) (L u)) = vac ((kill (dest φ) (B + 2 ^ (2 * p)) (2 * J)) (if bit (B + 2 ^ (2 * p)) (2 * J) = 1 then (destroy 0 (φ J)) (if bit (B + 2 ^ (2 * p)) (2 * J + 1) = 1 then (destroy 1 (φ J)) u else u) else if bit (B + 2 ^ (2 * p)) (2 * J + 1) = 1 then (destroy 1 (φ J)) u else u))
      simp only [bit_flip c.1 c.2, show 2 * J ≠ 2 * p + 1 by omega, show 2 * J ≠ 2 * p by omega,
        show 2 * J + 1 ≠ 2 * p + 1 by omega, show 2 * J + 1 ≠ 2 * p by omega, if_false, L]
    · by_cases c : bit B (2 * J) = 1 ∧ bit B (2 * J + 1) = 0
      --> c : bit B (2 * J) = 1 ∧ bit B (2 * J + 1) = 0  ⊢ (long)
      · rw [if_pos c, if_pos c, kill_congr _ (b := B + 2 ^ (2 * J)) (b' := B) fun q hq => by
          --> q : ℕ;  hq : q < 2 * J  ⊢ bit (B + 2 ^ (2 * J)) q = bit B q
          rw [bit_flip c.1 c.2, if_neg (by omega), if_neg (by omega)]]
        --> ⊢ vac ((kill (dest φ) B (2 * J)) ((destroy 1 (φ J)) u)) = vac ((kill (dest φ) B (2 * J)) (if bit (B + 2 ^ (2 * J)) (2 * J) = 1 then (destroy 0 (φ J)) (if bit (B + 2 ^ (2 * J)) (2 * J + 1) = 1 then (destroy 1 (φ J)) u else u) else if bit (B + 2 ^ (2 * J)) (2 * J + 1) = 1 then (destroy 1 (φ J)) u else u))
        simp [bit_flip c.1 c.2]
      --> c : ¬(bit B (2 * J) = 1 ∧ bit B (2 * J + 1) = 0)  ⊢ (long)
      · simp [c]

theorem coef_spin {N up : ℕ} {ψ : Config N → ℝ} {φ : ℕ → Space → ℝ} (hφ : ∀ p, Rapid (φ p)) (hψ : Test ψ)
    (hP : Pauli up ψ) (hs : PureSpin up ψ) (h : up < N) (B : ℕ) :
    ∑ p ∈ range 24, (if bit B (2 * p) = 1 ∧ bit B (2 * p + 1) = 0 then coef φ up ψ (B + 2 ^ (2 * p)) else 0) = 0 := by
  refine (raises_sum hφ B 24 (u := embed up ψ) (v := 0) fun n z => ?_).symm.trans (by simp only [map_zero])
  --> n : ℕ;  z : Fin n → Label × Space  ⊢ Vec.part 0 n z = Sp (Vec.part (embed up ψ) n) z
  change 0 = Sp (fun z => _ * (place up ψ).part n z) z
  --> ⊢ 0 = Sp (fun z => (√(symmetries N up))⁻¹ * (place up ψ).part n z) z
  rw [Sp_mul, part_place (tame hψ.rapid)]
  --> ⊢ 0 = (√(symmetries N up))⁻¹ * Sp (Pi.single N (alt (withSpin up ψ)) n) z
  rcases eq_or_ne n N with rfl | ne
  --> ψ : Config n → ℝ;  h : up < n
  --> ⊢ 0 = (√(symmetries n up))⁻¹ * Sp (Pi.single n (alt (withSpin up ψ)) n) z
  · rw [Pi.single_eq_same, Sp_pure hP hs h, mul_zero]
  --> ne : n ≠ N
  · simp [ne, Sp]

/-- Full patterns are multiples of the vacuum. -/
def Full {count} (m : Modes count) (N n : ℕ) (cf : ℕ → ℝ) : Prop :=
  ∀ M b b', M ≤ 2 * n → b < 2 ^ M → b < 2 ^ 48 → b' < 2 ^ M → b' < 2 ^ 48 → cnt (fun _ => 1) M b = N →
    inner ℝ (pat m b M m.Ψ) (pat m b' M m.Ψ) = cf b * cf b'

theorem sum_modes {M : Type} [AddCommMonoid M] (n : ℕ) (f : ℕ → M) :
    ∑ P ∈ range (2 * n), f P = ∑ p ∈ range n, ∑ σ ∈ range 2, f (2 * p + σ) := by
  induction n with
  | zero => simp
  | succ n ih => rw [Nat.mul_succ, sum_range_add, ih, sum_range_succ _ n]

theorem exists_modes {N up n : ℕ} {ψ : Config N → ℝ} {φ : ℕ → Space → ℝ} (hup : up ≤ N)
    (hP : Pauli up ψ) (hψ : Rapid ψ) (normal : ∫ x, ψ x ^ 2 = 1) (hφ : ∀ p, Rapid (φ p))
    (h : Numerics.psd n fun p q => δ p q - ∫ y, φ p y * φ q y) :
    ∃ m : Modes (spinCount N up), Full m N n (coef φ up ψ) ∧
      (∀ p < n, ∀ q < n, g1 m m.Ψ m.Ψ p q = ∑ σ ∈ range 2, spinRdm₁ up ψ σ (φ p) (φ q)) ∧
      ∀ p < n, ∀ q < n, ∀ r < n, ∀ s < n,
        g2 m m.Ψ m.Ψ p q r s = ∑ σ ∈ range 2, ∑ τ ∈ range 2, spinRdm₂ up ψ σ τ (φ p) (φ q) (φ r) (φ s) := by
  obtain ⟨F, hF, orthonormal, pure, agrees⟩ := exists_dilation (n := 2 * n) (σ := (· % 2)) (f := fun p => φ (p / 2))
    (fun _ _ => hφ _) fun x => by
      --> x : ℕ → ℝ
      refine (add_nonneg (h fun p => x (2 * p)) (h fun p => x (2 * p + 1))).trans_eq ?_
      --> ⊢ ∑ i ∈ range n, ∑ j ∈ range n, x (2 * i) * (fun p q => δ p q - ∫ (y : Space), φ p y * φ q y) i j * x (2 * j) + ∑ i ∈ range n, ∑ j ∈ range n, x (2 * i + 1) * (fun p q => δ p q - ∫ (y : Space), φ p y * φ q y) i j * x (2 * j + 1) = …
      simp only [sum_modes, sum_range_succ _ 1, sum_range_one, ← sum_add_distrib]
      refine sum_congr rfl fun p _ => sum_congr rfl fun q _ => ?_
      --> p : ℕ;  x✝¹ : p ∈ range n;  q : ℕ;  x✝ : q ∈ range n  ⊢ (long)
      simp [δ, show (2 * p + 1) / 2 = p by omega, show (2 * q + 1) / 2 = q by omega, show 2 * p ≠ 2 * q + 1 by omega,
        show 2 * p + 1 ≠ 2 * q by omega]
  --> F : ℕ → Label × Space → ℝ;  hF : ∀ (p : ℕ), Tame (F p)
  --> orthonormal : ∀ (p q : ℕ), ∫ (z : Label × Space), F p z * F q z = δ p q
  --> pure : ∀ (p : ℕ) (z : Label × Space), z.1.spin ≠ p % 2 → F p z = 0
  --> agrees : ∀ p < 2 * n, ∀ (z : Label × Space), z.1.copy = 0 → F p z = tag { spin := p % 2, copy := 0 } (φ (p / 2)) z
  have bounded (s) := (Bounded.const (X := Space) 1).onSpin s
  --> bounded : ∀ (s : ℕ), Bounded (onSpin s fun x => 1)
  have project (s p) : (fun z => onSpin s (fun _ => 1) z * F p z) = if p % 2 = s then F p else 0 := by
    ext z
    --> z : Label × Space  ⊢ onSpin s (fun x => 1) z * F p z = (if p % 2 = s then F p else 0) z
    by_cases hz : z.1.spin = p % 2 <;> split <;> simp_all [onSpin]
  --> project : ∀ (s p : ℕ), (fun z => onSpin s (fun x => 1) z * F p z) = if p % 2 = s then F p else 0
  let m : Modes (spinCount N up) := {
    Ψ := embed up ψ, a p := remove (F p), c p := FockSpace.add (F p), total s := number s fun _ => 1
    normal := by simpa only [inner_embed hP hψ hψ, sq] using normal
    adjoint _ _ _ := inner_add ..
    aa _ _ _ := remove_remove ..
    cc _ _ _ := add_add ..
    ac p q u := by rw [remove_add u (hF q) (hF p), orthonormal]
    total_symm s u w := inner_total u w (bounded s)
    total_Ψ s := by
      --> s : ℕ  ⊢ (number s fun x => 1) (embed up ψ) = ↑(spinCount N up s) • embed up ψ
      simp [number_embed s hψ measurable_const fun _ => le_refl |(1 : ℝ)|, card_spin hup, embed_smul hψ]
    total_a s p u := by
      --> s p : ℕ;  u : Fock
      --> ⊢ (number s fun x => 1) ((remove (F p)) u) = (remove (F p)) ((number s fun x => 1) u) - δ (p % 2) s • (remove (F p)) u
      rw [number, total_remove u (bounded s) (hF p), project, δ]
      --> ⊢ (remove (F p)) ((FockSpace.total (onSpin s fun x => 1)) u) - (remove (if p % 2 = s then F p else 0)) u = (remove (F p)) ((FockSpace.total (onSpin s fun x => 1)) u) - (if p % 2 = s then 1 else 0) • (remove (F p)) u
      split <;> simp [remove_zero]
    total_c s p u := by
      --> s p : ℕ;  u : Fock
      --> ⊢ (number s fun x => 1) ((add (F p)) u) = (add (F p)) ((number s fun x => 1) u) + δ (p % 2) s • (add (F p)) u
      rw [number, total_add u (bounded s) (hF p), project, δ]
      --> ⊢ (add (F p)) ((FockSpace.total (onSpin s fun x => 1)) u) + (add (if p % 2 = s then F p else 0)) u = (add (F p)) ((FockSpace.total (onSpin s fun x => 1)) u) + (if p % 2 = s then 1 else 0) • (add (F p)) u
      split <;> simp [add_zero']
    le_total s I u hI := sum_remove_le u (fun p _ => hF p) (bounded s) fun w hw => by
      --> s : ℕ;  I : Finset ℕ;  u : Fock;  hI : ∀ p ∈ I, p % 2 = s;  w : Label × Space → ℝ;  hw : Tame w
      --> ⊢ ∑ i ∈ I, (∫ (y : Label × Space), F i y * w y) ^ 2 ≤ ∫ (y : Label × Space), onSpin s (fun x => 1) y * w y * w y
      refine le_of_eq_of_le (sum_congr rfl fun p hp => ?_) ((bessel I (fun p _ => (hF p).memLp)
        (fun p _ q _ => orthonormal p q) ((bounded s).mul_tame hw).memLp).trans_eq ?_)
      --> p : ℕ;  hp : p ∈ I
      --> ⊢ (∫ (y : Label × Space), F p y * w y) ^ 2 = (∫ (x : Label × Space), F p x * (onSpin s (fun x => 1) x * w x)) ^ 2
      · congr 2; ext z
        --> z : Label × Space  ⊢ F p z * w z = F p z * (onSpin s (fun x => 1) z * w z)
        rw [← mul_assoc, mul_comm _ (onSpin ..), congrFun (project s p) z, if_pos (hI p hp)]
      --> ⊢ ∫ (x : Label × Space), (onSpin s (fun x => 1) x * w x) ^ 2 = …
      · simp +contextual [onSpin, sq] }
  let Inv (u : Fock) := ∀ p < 2 * n, m.a p u = dest φ p u
  have i0 : Inv m.Ψ := fun p hp => remove_embed hψ (hF p) (tame_orbital _ (hφ _)) (agrees p hp)
  have i1 (u q) (h : Inv u) : Inv (dest φ q u) := fun p hp =>
    (remove_remove ..).trans ((congrArg (fun v => -dest φ q v) (h p hp)).trans (destroy_destroy ..).symm)
  have dd (p σ) (h : σ ∈ range 2) : dest φ (2 * p + σ) = destroy σ (φ p) := by
    rw [mem_range] at h
    --> h : σ < 2
    rw [dest, show (2 * p + σ) / 2 = p by omega, show (2 * p + σ) % 2 = σ by omega]
  have lt {p σ} (hp : p < n) (h : σ ∈ range 2) : 2 * p + σ < 2 * n := by rw [mem_range] at h; /-> h : σ < 2 -/ omega
  refine ⟨m, ?_, fun p hp q hq => sum_congr rfl fun σ h => ?_,
    fun p hp q hq r hr s hs => sum_congr rfl fun σ h => sum_congr rfl fun τ h' => ?_⟩
  --> ⊢ Full m N n (coef φ up ψ)
  · have k1 (b M p) (h : M ≤ p) (u) : vac (pat m b M (m.c p u)) = 0 := by
      induction M generalizing u with
      --> h : 0 ≤ p  ⊢ vac ((pat m b 0) ((m.c p) u)) = 0
      | zero => exact congrFun (part_add_zero u (hF p)) _
      --> ih : M ≤ p → ∀ (u : Fock), vac ((pat m b M) ((m.c p) u)) = 0;  h : M + 1 ≤ p
      --> ⊢ vac ((pat m b (M + 1)) ((m.c p) u)) = 0
      | succ M ih => rw [pat_succ, loc_c m (by omega), map_smul, map_smul, ih (by omega), smul_zero]
    have k2 (b M) (h : M ≤ 2 * n) (u) (hu : Inv u) : vac (pat m b M u) = vac (kill (dest φ) b M u) := by
      induction M generalizing u with
      --> h : 0 ≤ 2 * n  ⊢ vac ((pat m b 0) u) = vac ((kill (dest φ) b 0) u)
      | zero => rfl
      | succ M ih =>
        --> ih : M ≤ 2 * n → ∀ (u : Fock), Inv u → vac ((pat m b M) u) = vac ((kill (dest φ) b M) u)
        --> h : M + 1 ≤ 2 * n  ⊢ vac ((pat m b (M + 1)) u) = vac ((kill (dest φ) b (M + 1)) u)
        rw [pat_succ, kill_succ, loc]
        --> ⊢ vac ((pat m b M) ((if bit b M = 1 then m.a M else m.a M * m.c M) u)) = vac ((kill (dest φ) b M) (if bit b M = 1 then (dest φ M) u else u))
        split_ifs
        --> h✝ : bit b M = 1  ⊢ vac ((pat m b M) ((m.a M) u)) = vac ((kill (dest φ) b M) ((dest φ M) u))
        · rw [hu M (by omega), ih (by omega) _ (i1 _ _ hu)]
        --> h✝ : ¬bit b M = 1  ⊢ vac ((pat m b M) ((m.a M * m.c M) u)) = vac ((kill (dest φ) b M) u)
        · rw [Module.End.mul_apply, ac1, map_sub, map_sub, k1 b M M le_rfl, sub_zero, ih (by omega) u hu]
    have k3 (b M) (h : M ≤ 2 * n) (h1 : b < 2 ^ M) (h2 : b < 2 ^ 48) : vac (pat m b M m.Ψ) = coef φ up ψ b := by
      rw [k2 b M h _ i0, coef, ← kill_more _ h1 (le_max_left M 48), ← kill_more _ h2 (le_max_right M 48)]
    intro M b b' hM a1 a2 b1 b2 full
    --> M b b' : ℕ;  hM : M ≤ 2 * n;  a1 : b < 2 ^ M;  a2 : b < 2 ^ 48;  b1 : b' < 2 ^ M;  b2 : b' < 2 ^ 48
    --> full : cnt (fun x => 1) M b = N
    --> ⊢ inner ℝ ((pat m b M) m.Ψ) ((pat m b' M) m.Ψ) = coef φ up ψ b * coef φ up ψ b'
    rw [← k3 b M hM a1 a2, ← k3 b' M hM b1 b2]
    --> ⊢ inner ℝ ((pat m b M) m.Ψ) ((pat m b' M) m.Ψ) = vac ((pat m b M) m.Ψ) * vac ((pat m b' M) m.Ψ)
    have one := Bounded.const (X := Label × Space) 1
    --> one : Bounded fun x => 1
    have z := pat_total m (FockSpace.total fun _ => 1) (fun _ => 1) (fun p u => by simp [m, total_remove u one (hF p)])
      (fun p u => by simp [m, total_add u one (hF p)]) b M (u := m.Ψ) (t := N) (by
        --> ⊢ (FockSpace.total fun x => 1) m.Ψ = ↑N • m.Ψ
        ext k z
        --> k : ℕ;  z : Fin k → Label × Space
        --> ⊢ Vec.part ((FockSpace.total fun x => 1) m.Ψ) k z = Vec.part (↑N • m.Ψ) k z
        rw [part_total _ one]
        --> ⊢ (∑ j, 1) * Vec.part m.Ψ k z = Vec.part (↑N • m.Ψ) k z
        rcases eq_or_ne k N with rfl | ne
        --> ψ : Config k → ℝ;  hup : up ≤ k;  normal : ∫ (x : Config k), ψ x ^ 2 = 1;  m : Modes (spinCount k up)
        --> full : cnt (fun x => 1) M b = k  ⊢ (∑ j, 1) * Vec.part m.Ψ k z = Vec.part (↑k • m.Ψ) k z
        · simp
        --> ne : k ≠ N
        · simp [m, embed, part_place (tame hψ), ne])
    --> z : (FockSpace.total fun x => 1) ((pat m b M) m.Ψ) = (↑N - ↑(cnt (fun x => 1) M b)) • (pat m b M) m.Ψ
    rw [full, sub_self, zero_smul] at z
    --> z : (FockSpace.total fun x => 1) ((pat m b M) m.Ψ) = 0
    generalize pat m b M m.Ψ = u at z
    --> u : Fock;  z : (FockSpace.total fun x => 1) u = 0
    --> ⊢ inner ℝ u ((pat m b' M) m.Ψ) = vac u * vac ((pat m b' M) m.Ψ)
    generalize pat m b' M m.Ψ = v
    --> v : Fock  ⊢ inner ℝ u v = vac u * vac v
    rw [inner_eq, tsum_eq_single 0 fun k hk => ?_]
    --> ⊢ pairing u v 0 = vac u * vac v
    · simp only [pairing, Nat.factorial_zero, Nat.cast_one, div_one]
      --> ⊢ ∫ (z : Fin 0 → Label × Space), Vec.part u 0 z * Vec.part v 0 z = vac u * vac v
      rw [Measure.volume_pi_eq_dirac Fin.elim0, integral_dirac]; /-> ⊢ Vec.part u 0 Fin.elim0 * Vec.part v 0 Fin.elim0 = vac u * vac v -/ rfl
    --> k : ℕ;  hk : k ≠ 0  ⊢ pairing u v k = 0
    · have zz (y) : u.part k y = 0 := by simpa [part_total _ one, hk] using congrArg (·.part k y) z
      simp [pairing, zz]
  --> p : ℕ;  hp : p < n;  q : ℕ;  hq : q < n;  σ : ℕ;  h : σ ∈ range 2
  --> ⊢ inner ℝ ((m.a (2 * p + σ)) m.Ψ) ((m.a (2 * q + σ)) m.Ψ) = spinRdm₁ up ψ σ (φ p) (φ q)
  · rw [i0 _ (lt hp h), i0 _ (lt hq h), dd _ _ h, dd _ _ h]
    --> ⊢ inner ℝ ((destroy σ (φ p)) m.Ψ) ((destroy σ (φ q)) m.Ψ) = spinRdm₁ up ψ σ (φ p) (φ q)
    exact inner_destroy₁ _ hP hψ (hφ _) (hφ _)
  --> p : ℕ;  hp : p < n;  q : ℕ;  hq : q < n;  r : ℕ;  hr : r < n;  s : ℕ;  hs : s < n;  σ : ℕ
  --> h : σ ∈ range 2;  τ : ℕ;  h' : τ ∈ range 2
  --> ⊢ inner ℝ ((m.a (2 * q + τ)) ((m.a (2 * p + σ)) m.Ψ)) ((m.a (2 * s + τ)) ((m.a (2 * r + σ)) m.Ψ)) = …
  · rw [i0 _ (lt hp h), i0 _ (lt hr h), i1 _ _ i0 _ (lt hq h'), i1 _ _ i0 _ (lt hs h')]
    --> ⊢ inner ℝ ((dest φ (2 * q + τ)) ((dest φ (2 * p + σ)) m.Ψ)) ((dest φ (2 * s + τ)) ((dest φ (2 * r + σ)) m.Ψ)) = …
    simp only [dd _ _ h, dd _ _ h']
    --> ⊢ inner ℝ ((destroy τ (φ q)) ((destroy σ (φ p)) m.Ψ)) ((destroy τ (φ s)) ((destroy σ (φ r)) m.Ψ)) = …
    exact inner_destroy₂ _ _ hP hψ (hφ _) (hφ _) (hφ _) (hφ _)

end Ry
end
end

-- Module Sos
section
/-! Linear inequalities for the spin-summed density matrices of the two parity parts. -/
noncomputable section
namespace Ry
open QM Finset
open SpinOrbitals (δ)
open Numerics (psd)

def S2 (n : ℕ) (f : ℕ → ℕ → ℝ) : ℝ := ∑ p ∈ range n, ∑ q ∈ range n, f p q
def S4 (n : ℕ) (f : ℕ → ℕ → ℕ → ℕ → ℝ) : ℝ :=
  ∑ p ∈ range n, ∑ q ∈ range n, ∑ r ∈ range n, ∑ s ∈ range n, f p q r s

theorem S2_T (n f) : S2 n f = S2 n fun p q => f q p := sum_comm
theorem S4_a (n f) : S4 n f = S4 n fun p q r s => f q p r s := sum_comm
theorem S4_b (n f) : S4 n f = S4 n fun p q r s => f p r q s := sum_congr rfl fun _ _ => sum_comm
theorem S4_c (n f) : S4 n f = S4 n fun p q r s => f p q s r :=
  sum_congr rfl fun _ _ => sum_congr rfl fun _ _ => sum_comm
theorem S2_add (n) (f g : ℕ → ℕ → ℝ) : S2 n (fun p q => f p q + g p q) = S2 n f + S2 n g := by
  simp only [S2, sum_add_distrib]
theorem S4_add (n) (f g : ℕ → ℕ → ℕ → ℕ → ℝ) : S4 n (fun p q r s => f p q r s + g p q r s) = S4 n f + S4 n g := by
  simp only [S4, sum_add_distrib]
theorem sum_lt {M : Type} [AddCommMonoid M] {n} {f g : ℕ → M} (h : ∀ p < n, f p = g p) : ∑ p ∈ range n, f p = ∑ p ∈ range n, g p :=
  sum_congr rfl fun p hp => h p (mem_range.1 hp)
theorem S2_congr {n f g} (h : ∀ p < n, ∀ q < n, f p q = g p q) : S2 n f = S2 n g :=
  sum_lt fun p hp => sum_lt (h p hp)
theorem S4_congr {n f g} (h : ∀ p < n, ∀ q < n, ∀ r < n, ∀ s < n, f p q r s = g p q r s) : S4 n f = S4 n g :=
  S2_congr fun p hp q hq => S2_congr (h p hp q hq)
theorem sum_cut {M : Type} [AddCommMonoid M] {a n : ℕ} (h : a ≤ n) (f : ℕ → M) :
    ∑ p ∈ range n, (if p < a then f p else 0) = ∑ p ∈ range a, f p := by
  rw [← sum_filter]; congr 1; ext; simp; omega
theorem S4_delta (n) (f : ℕ → ℕ → ℕ → ℕ → ℝ) :
    S4 n (fun p q r s => δ q s * f p q r s) = ∑ q ∈ range n, S2 n fun p r => f p q r q := by
  rw [S4_a]; /-> ⊢ (S4 n fun p q r s => δ p s * f q p r s) = ∑ q ∈ range n, S2 n fun p r => f p q r q -/ exact sum_lt fun q hq => by simp [S2, δ, hq]

theorem psd_fock {n A} (h : psd n A) {ι : Type} (s : Finset ι) (e : ι → ℕ) (he : ∀ a ∈ s, e a < n) (v : ι → Fock) :
    0 ≤ ∑ a ∈ s, ∑ b ∈ s, A (e a) (e b) * inner ℝ (v a) (v b) := by
  refine (Fock.sum_inner_nonneg h fun i => ∑ a ∈ s with e a = i, v a).trans_eq ?_
  --> ⊢ ∑ i ∈ range n, ∑ j ∈ range n, A i j * inner ℝ (∑ a ∈ s with e a = i, v a) (∑ a ∈ s with e a = j, v a) = …
  have mp : ∀ a ∈ s, e a ∈ range n := fun a ha => mem_range.2 (he a ha)
  rw [← sum_fiberwise_of_maps_to mp]
  --> ⊢ … = ∑ j ∈ range n, ∑ i ∈ s with e i = j, ∑ b ∈ s, A (e i) (e b) * inner ℝ (v i) (v b)
  refine sum_lt fun i _ => ?_
  --> i : ℕ;  x✝ : i < n  ⊢ … = ∑ i ∈ s with e i = i, …
  simp only [sum_inner, mul_sum]
  --> ⊢ ∑ x ∈ range n, ∑ i_1 ∈ s with e i_1 = i, A i x * inner ℝ (v i_1) (∑ a ∈ s with e a = x, v a) = …
  rw [sum_comm]
  --> ⊢ ∑ y ∈ s with e y = i, ∑ x ∈ range n, A i x * inner ℝ (v y) (∑ a ∈ s with e a = x, v a) = …
  refine sum_congr rfl fun a ha => ?_
  --> a : ι;  ha : a ∈ {a ∈ s | e a = i}
  --> ⊢ ∑ x ∈ range n, A i x * inner ℝ (v a) (∑ a ∈ s with e a = x, v a) = ∑ b ∈ s, A (e a) (e b) * inner ℝ (v a) (v b)
  rw [← sum_fiberwise_of_maps_to mp]
  --> ⊢ … = ∑ j ∈ range n, ∑ i ∈ s with e i = j, A (e a) (e i) * inner ℝ (v a) (v i)
  refine sum_lt fun j _ => ?_
  --> j : ℕ;  x✝ : j < n
  --> ⊢ A i j * inner ℝ (v a) (∑ a ∈ s with e a = j, v a) = ∑ i ∈ s with e i = j, A (e a) (e i) * inner ℝ (v a) (v i)
  rw [inner_sum, mul_sum]
  --> ⊢ ∑ i_1 ∈ s with e i_1 = j, A i j * inner ℝ (v a) (v i_1) = …
  exact sum_congr rfl fun b hb => by rw [(mem_filter.1 ha).2, (mem_filter.1 hb).2]

def PosF (n : ℕ) (Z : ℕ → ℕ → ℕ → ℕ → ℝ) (z : ℕ → ℕ → ℝ) (z0 : ℝ) : Prop :=
  ∀ (X : ℕ → ℕ → Fock) (Y : Fock), 0 ≤ S4 n (fun p q u v => Z p q u v * inner ℝ (X p q) (X u v)) +
    S2 n (fun p q => z p q * inner ℝ (X p q) Y) + z0 * inner ℝ Y Y

theorem PosF.add {n Z z z0 Z' z' z0'} (h : PosF n Z z z0) (h' : PosF n Z' z' z0') :
    PosF n (fun p q u v => Z p q u v + Z' p q u v) (fun p q => z p q + z' p q) (z0 + z0') := fun X Y => by
  --> ⊢ 0 ≤ ((S4 n fun p q u v => (fun p q u v => Z p q u v + Z' p q u v) p q u v * inner ℝ (X p q) (X u v)) + S2 n fun p q => (fun p q => z p q + z' p q) p q * inner ℝ (X p q) Y) + (z0 + z0') * inner ℝ Y Y
  simp only [add_mul, S4_add, S2_add]; /-> ⊢ 0 ≤ ((S4 n fun p q r s => Z p q r s * inner ℝ (X p q) (X r s)) + S4 n fun p q r s => Z' p q r s * inner ℝ (X p q) (X r s)) + ((S2 n fun p q => z p q * inner ℝ (X p q) Y) + S2 n fun p q => z' p q * inner ℝ (X p q) Y) + (z0 * inner ℝ Y Y + z0' * inner ℝ Y Y) -/ linarith [h X Y, h' X Y]

theorem PosF.plain {n Z z z0} (h : PosF n Z z z0) (X : ℕ → ℕ → Fock) :
    0 ≤ S4 n fun p q u v => Z p q u v * inner ℝ (X p q) (X u v) := by simpa [S2] using h X 0

theorem posF_of_psd {n a b : ℕ} {A} (ha : a ≤ n) (hb : b ≤ n) (h : psd (a * b + 1) A) :
    PosF n (fun p q u v => if p < a ∧ q < b ∧ u < a ∧ v < b then A (p * b + q) (u * b + v) else 0)
      (fun p q => if p < a ∧ q < b then A (p * b + q) (a * b) + A (a * b) (p * b + q) else 0) (A (a * b) (a * b)) := by
  intro X Y
  --> X : ℕ → ℕ → Fock;  Y : Fock
  --> ⊢ 0 ≤ ((S4 n fun p q u v => … p q u v * inner ℝ (X p q) (X u v)) + S2 n fun p q => … p q * inner ℝ (X p q) Y) + A (a * b) (a * b) * inner ℝ Y Y
  have := psd_fock h (insertNone (range a ×ˢ range b)) (fun o => o.elim (a * b) fun x => x.1 * b + x.2) (by
    --> ⊢ ∀ a_1 ∈ insertNone (range a ×ˢ range b), (a_1.elim (a * b) fun x => x.1 * b + x.2) < a * b + 1
    rintro (_ | ⟨p, q⟩) h
    --> h : none ∈ insertNone (range a ×ˢ range b)  ⊢ (none.elim (a * b) fun x => x.1 * b + x.2) < a * b + 1
    · simp
    --> p q : ℕ;  h : some (p, q) ∈ insertNone (range a ×ˢ range b)
    --> ⊢ ((some (p, q)).elim (a * b) fun x => x.1 * b + x.2) < a * b + 1
    · simp at h ⊢; nlinarith) fun o => o.elim Y fun x => X x.1 x.2
  --> this : 0 ≤ ∑ a_1 ∈ insertNone (range a ×ˢ range b), ∑ b_1 ∈ insertNone (range a ×ˢ range b), A (a_1.elim (a * b) fun x => x.1 * b + x.2) (b_1.elim (a * b) fun x => x.1 * b + x.2) * inner ℝ (a_1.elim Y fun x => X x.1 x.2) (b_1.elim Y fun x => X x.1 x.2)
  simp only [sum_insertNone, Option.elim, sum_product, sum_add_distrib, ← real_inner_comm Y (X _ _)] at this
  --> this : 0 ≤ A (a * b) (a * b) * inner ℝ Y Y + ∑ x ∈ range a, ∑ x_1 ∈ range b, A (x * b + x_1) (a * b) * inner ℝ (X x x_1) Y + (∑ x ∈ range a, ∑ x_1 ∈ range b, A (a * b) (x * b + x_1) * inner ℝ (X x x_1) Y + ∑ x ∈ range a, ∑ x_1 ∈ range b, ∑ x_2 ∈ range a, ∑ x_3 ∈ range b, A (x * b + x_1) (x_2 * b + x_3) * inner ℝ (X x x_1) (X x_2 x_3))
  simp only [S4, S2, ite_and, ite_mul, zero_mul, sum_ite_irrel, sum_const_zero, sum_cut ha, sum_cut hb, add_mul, sum_add_distrib]
  --> ⊢ 0 ≤ ∑ p ∈ range a, ∑ p_1 ∈ range b, ∑ p_2 ∈ range a, ∑ p_3 ∈ range b, A (p * b + p_1) (p_2 * b + p_3) * inner ℝ (X p p_1) (X p_2 p_3) + (∑ x ∈ range a, ∑ x_1 ∈ range b, A (x * b + x_1) (a * b) * inner ℝ (X x x_1) Y + ∑ x ∈ range a, ∑ x_1 ∈ range b, A (a * b) (x * b + x_1) * inner ℝ (X x x_1) Y) + A (a * b) (a * b) * inner ℝ Y Y
  linarith

variable {count : ℕ → ℕ} {m : Modes count} (P : Parts m) {n : ℕ}

def Per {α : Type} (Z : ℕ → α) : Prop := ∀ k k', k % 2 = k' % 2 → Z k = Z k'

theorem Per.map {α β : Type} {Z : ℕ → α} (h : Per Z) (f : α → β) : Per fun k => f (Z k) := fun k k' e => congrArg f (h k k' e)

theorem shift {Z F : ℕ → ℝ} (hZ : Per Z) (hF : Per F) (t : ℕ) :
    ∑ k ∈ range 2, Z (k + t) * F k = ∑ k ∈ range 2, Z k * F (k + t) := by
  simp only [sum_range_succ, range_zero, sum_empty]
  --> ⊢ 0 + Z (0 + t) * F 0 + Z (1 + t) * F 1 = 0 + Z 0 * F (0 + t) + Z 1 * F (1 + t)
  rcases Nat.mod_two_eq_zero_or_one t with h | h
  --> h : t % 2 = 0
  · rw [hZ (0 + t) 0 (by omega), hZ (1 + t) 1 (by omega), hF (0 + t) 0 (by omega), hF (1 + t) 1 (by omega)]
  --> h : t % 2 = 1
  · rw [hZ (0 + t) 1 (by omega), hZ (1 + t) 0 (by omega), hF (0 + t) 1 (by omega), hF (1 + t) 0 (by omega)]; /-> ⊢ 0 + Z 1 * F 0 + Z 0 * F 1 = 0 + Z 0 * F 1 + Z 1 * F 0 -/ ring

theorem d00 (p q : ℕ) : δ (2 * p + 0) (2 * q + 0) = δ p q := by simp [δ]
theorem d11 (p q : ℕ) : δ (2 * p + 1) (2 * q + 1) = δ p q := by simp [δ]
theorem d01 (p q : ℕ) : δ (2 * p + 0) (2 * q + 1) = 0 := if_neg (by omega)
theorem d10 (p q : ℕ) : δ (2 * p + 1) (2 * q + 0) = 0 := if_neg (by omega)
theorem sum2 {M : Type} [AddCommMonoid M] (f : ℕ → M) : ∑ k ∈ range 2, f k = f 0 + f 1 := by simp [sum_range_succ]

theorem g2_ex (m : Modes count) (u v p q r s) : g2 m u v p q s r = -∑ σ ∈ range 2, ∑ τ ∈ range 2,
    inner ℝ (m.a (2 * q + τ) (m.a (2 * p + σ) u)) (m.a (2 * s + σ) (m.a (2 * r + τ) v)) := by
  simp only [g2, ← sum_neg_distrib, ← inner_neg_right]
  --> ⊢ ∑ σ ∈ range 2, ∑ τ ∈ range 2, inner ℝ … ((m.a (2 * r + τ)) ((m.a (2 * s + σ)) v)) = ∑ x ∈ range 2, ∑ x_1 ∈ range 2, inner ℝ ((m.a (2 * q + x_1)) ((m.a (2 * p + x)) u)) (-(m.a (2 * s + x)) ((m.a (2 * r + x_1)) v))
  exact sum_lt fun _ _ => sum_lt fun _ _ => congrArg _ (m.aa ..)

theorem g2_swap (m : Modes count) (u v p q r s) : g2 m u v q p s r = g2 m u v p q r s := by
  rw [g2, sum_comm]
  --> ⊢ ∑ y ∈ range 2, ∑ x ∈ range 2, inner ℝ ((m.a (2 * p + y)) ((m.a (2 * q + x)) u)) ((m.a (2 * r + y)) ((m.a (2 * s + x)) v)) = g2 m u v p q r s
  refine sum_lt fun _ _ => sum_lt fun _ _ => ?_
  --> x✝² : x✝³ < 2;  x✝ : x✝¹ < 2
  --> ⊢ inner ℝ ((m.a (2 * p + x✝³)) ((m.a (2 * q + x✝¹)) u)) ((m.a (2 * r + x✝³)) ((m.a (2 * s + x✝¹)) v)) = inner ℝ ((m.a (2 * q + x✝¹)) ((m.a (2 * p + x✝³)) u)) ((m.a (2 * s + x✝¹)) ((m.a (2 * r + x✝³)) v))
  rw [m.aa _ _ u, m.aa _ _ v, inner_neg_neg]

theorem g1_comm (m : Modes count) (u v p q) : g1 m u v p q = g1 m v u q p :=
  sum_lt fun _ _ => real_inner_comm _ _

theorem le_modes (m : Modes count) (b : ℕ) {u : Fock} {t : ℝ} (h : (m.total 0 + m.total 1) u = t • u) :
    ∑ r ∈ range b, ∑ τ ∈ range 2, inner ℝ (m.a (2 * r + τ) u) (m.a (2 * r + τ) u) ≤ t * inner ℝ u u := by
  have e (τ) (hτ : τ < 2) := m.le_total τ ((range b).image (2 * · + τ)) u (by simp; /-> τ : ℕ;  hτ : τ < 2  ⊢ ∀ a < b, τ ≤ 1 -/ omega)
  --> e : ∀ τ < 2, ∑ p ∈ image (fun x => 2 * x + τ) (range b), inner ℝ ((m.a p) u) ((m.a p) u) ≤ inner ℝ u ((m.total τ) u)
  rw [← real_inner_smul_right, ← h, sum_comm, sum2, LinearMap.add_apply, inner_add_right]
  --> ⊢ ∑ x ∈ range b, inner ℝ ((m.a (2 * x + 0)) u) ((m.a (2 * x + 0)) u) + ∑ x ∈ range b, inner ℝ ((m.a (2 * x + 1)) u) ((m.a (2 * x + 1)) u) ≤ inner ℝ u ((m.total 0) u) + inner ℝ u ((m.total 1) u)
  refine add_le_add (le_of_eq_of_le ?_ (e 0 (by omega))) (le_of_eq_of_le ?_ (e 1 (by omega))) <;>
    rw [sum_image fun a _ b _ h => by simpa using h]

theorem outside (m : Modes count) {a} (b : ℕ) {Z} (hZ : psd a Z) {v : ℕ → Fock} {t : ℝ}
    (h : ∀ p, (m.total 0 + m.total 1) (v p) = t • v p) : 0 ≤ S2 a fun p q => Z p q * (t * inner ℝ (v p) (v q) -
      ∑ r ∈ range b, ∑ τ ∈ range 2, inner ℝ (m.a (2 * r + τ) (v p)) (m.a (2 * r + τ) (v q))) := by
  refine psd_trace hZ (fun x => ?_) fun p _ q _ => by simp only [real_inner_comm]
  --> x : ℕ → ℝ
  have q (w : ℕ → Fock) : quad a (fun i j => inner ℝ (w i) (w j)) x = inner ℝ (∑ i ∈ range a, x i • w i) (∑ i ∈ range a, x i • w i) := by
    rw [sum_inner]; simp only [quad, inner_sum, real_inner_smul_left, real_inner_smul_right]
    --> ⊢ ∑ x_1 ∈ range a, ∑ x_2 ∈ range a, x x_1 * inner ℝ (w x_1) (w x_2) * x x_2 = ∑ x_1 ∈ range a, ∑ x_2 ∈ range a, x x_2 * (x x_1 * inner ℝ (w x_1) (w x_2))
    exact S2_congr fun _ _ _ _ => by ring
  change 0 ≤ quad a _ x
  --> ⊢ 0 ≤ quad a (fun i j => t * inner ℝ (v i) (v j) - …) x
  simp only [quad_sub, quad_mul, quad_sum, q, sub_nonneg, ← map_smul, ← map_sum]
  --> ⊢ ∑ x_1 ∈ range b, ∑ x_2 ∈ range 2, inner ℝ ((m.a (2 * x_1 + x_2)) (∑ i ∈ range a, x i • v i)) ((m.a (2 * x_1 + x_2)) (∑ i ∈ range a, x i • v i)) ≤ t * inner ℝ (∑ i ∈ range a, x i • v i) (∑ i ∈ range a, x i • v i)
  exact le_modes m b (by simp only [map_sum, map_smul, h, smul_sum, smul_comm t])

namespace Parts
def ν (k : ℕ) : ℝ := inner ℝ (P.ψ k) (P.ψ k)
def γ (k p q : ℕ) : ℝ := g1 m (P.ψ (k + val p)) (P.ψ (k + val q)) p q
def Γ (k p q r s : ℕ) : ℝ := g2 m (P.ψ (k + val q + val p)) (P.ψ (k + val s + val r)) p q r s

theorem ν_eq {k} (a b : ℕ) (h : k % 2 = a % 2 ∧ k % 2 = b % 2 := by omega) : P.ν k = inner ℝ (P.ψ a) (P.ψ b) := by
  rw [ν, ← P.per _ _ h.1, ← P.per _ _ h.2]
theorem γ_eq {k p q} (a b : ℕ) (h : (k + val p) % 2 = a % 2 ∧ (k + val q) % 2 = b % 2 := by omega) :
    P.γ k p q = g1 m (P.ψ a) (P.ψ b) p q := by rw [γ, P.per _ _ h.1, P.per _ _ h.2]
theorem Γ_eq {k p q r s} (a b : ℕ) (h : (k + val q + val p) % 2 = a % 2 ∧ (k + val s + val r) % 2 = b % 2 := by omega) :
    P.Γ k p q r s = g2 m (P.ψ a) (P.ψ b) p q r s := by rw [Γ, P.per _ _ h.1, P.per _ _ h.2]
theorem Γ_swap (k p q r s) : P.Γ k q p s r = P.Γ k p q r s := by
  rw [P.Γ_eq (k + val q + val p) (k + val s + val r), g2_swap]; /-> ⊢ g2 m (P.ψ (k + val q + val p)) (P.ψ (k + val s + val r)) p q r s = P.Γ k p q r s -/ rfl

def L0 (c : ℕ → ℝ) : ℝ := ∑ k ∈ range 2, c k * P.ν k
def L1 (n : ℕ) (c : ℕ → ℕ → ℕ → ℝ) : ℝ := ∑ k ∈ range 2, S2 n fun p q => c k p q * P.γ k p q
def L2 (n : ℕ) (c : ℕ → ℕ → ℕ → ℕ → ℕ → ℝ) : ℝ := ∑ k ∈ range 2, S4 n fun p q r s => c k p q r s * P.Γ k p q r s

theorem L0_add (c d : ℕ → ℝ) : P.L0 (fun k => c k + d k) = P.L0 c + P.L0 d := by
  simp only [L0, add_mul, sum_add_distrib]
theorem L1_add (c d : ℕ → ℕ → ℕ → ℝ) : P.L1 n (fun k p q => c k p q + d k p q) = P.L1 n c + P.L1 n d := by
  simp only [L1, add_mul, S2_add, sum_add_distrib]
theorem L2_add (c d : ℕ → ℕ → ℕ → ℕ → ℕ → ℝ) :
    P.L2 n (fun k p q r s => c k p q r s + d k p q r s) = P.L2 n c + P.L2 n d := by
  simp only [L2, add_mul, S4_add, sum_add_distrib]
theorem L0_sum (a) (c : ℕ → ℕ → ℝ) : P.L0 (fun k => ∑ r ∈ range a, c r k) = ∑ r ∈ range a, P.L0 (c r) := by
  simp only [L0, sum_mul]; /-> ⊢ ∑ x ∈ range 2, ∑ i ∈ range a, c i x * P.ν x = ∑ r ∈ range a, ∑ k ∈ range 2, c r k * P.ν k -/ exact sum_comm
theorem L1_sum (a) (c : ℕ → ℕ → ℕ → ℕ → ℝ) :
    P.L1 n (fun k p q => ∑ r ∈ range a, c r k p q) = ∑ r ∈ range a, P.L1 n (c r) := by
  induction a with
  --> ⊢ (P.L1 n fun k p q => ∑ r ∈ range 0, c r k p q) = ∑ r ∈ range 0, P.L1 n (c r)
  | zero => simp [L1, S2]
  --> ih : (P.L1 n fun k p q => ∑ r ∈ range a, c r k p q) = ∑ r ∈ range a, P.L1 n (c r)
  --> ⊢ (P.L1 n fun k p q => ∑ r ∈ range (a + 1), c r k p q) = ∑ r ∈ range (a + 1), P.L1 n (c r)
  | succ a ih => simp only [sum_range_succ, L1_add, ih]
theorem L0_shift {c} (h : Per c) (t : ℕ) : P.L0 (fun k => c (k + t)) = ∑ k ∈ range 2, c k * P.ν (k + t) :=
  shift h (fun k k' e => P.ν_eq k' k') t
theorem L1_shift {c : ℕ → ℕ → ℕ → ℝ} (h : Per c) (t : ℕ → ℕ → ℕ) :
    P.L1 n (fun k p q => c (k + t p q) p q) = ∑ k ∈ range 2, S2 n fun p q => c k p q * P.γ (k + t p q) p q := by
  simp only [L1, Ry.sum2, ← S2_add]
  --> ⊢ (S2 n fun p q => c (0 + t p q) p q * P.γ 0 p q + c (1 + t p q) p q * P.γ 1 p q) = S2 n fun p q => c 0 p q * P.γ (0 + t p q) p q + c 1 p q * P.γ (1 + t p q) p q
  exact S2_congr fun p _ q _ => by
    --> p : ℕ;  x✝¹ : p < n;  q : ℕ;  x✝ : q < n
    --> ⊢ c (0 + t p q) p q * P.γ 0 p q + c (1 + t p q) p q * P.γ 1 p q = c 0 p q * P.γ (0 + t p q) p q + c 1 p q * P.γ (1 + t p q) p q
    simpa only [Ry.sum2] using shift (h.map (· p q)) (F := (P.γ · p q)) (fun k k' e => P.γ_eq (k' + val p) (k' + val q)) (t p q)
theorem L2_shift {c : ℕ → ℕ → ℕ → ℕ → ℕ → ℝ} (h : Per c) (t : ℕ → ℕ → ℕ → ℕ → ℕ) :
    P.L2 n (fun k p q r s => c (k + t p q r s) p q r s) =
      ∑ k ∈ range 2, S4 n fun p q r s => c k p q r s * P.Γ (k + t p q r s) p q r s := by
  simp only [L2, Ry.sum2, ← S4_add]
  --> ⊢ (S4 n fun p q r s => c (0 + t p q r s) p q r s * P.Γ 0 p q r s + c (1 + t p q r s) p q r s * P.Γ 1 p q r s) = S4 n fun p q r s => c 0 p q r s * P.Γ (0 + t p q r s) p q r s + c 1 p q r s * P.Γ (1 + t p q r s) p q r s
  exact S4_congr fun p _ q _ r _ s _ => by
    --> p : ℕ;  x✝³ : p < n;  q : ℕ;  x✝² : q < n;  r : ℕ;  x✝¹ : r < n;  s : ℕ;  x✝ : s < n
    --> ⊢ c (0 + t p q r s) p q r s * P.Γ 0 p q r s + c (1 + t p q r s) p q r s * P.Γ 1 p q r s = c 0 p q r s * P.Γ (0 + t p q r s) p q r s + c 1 p q r s * P.Γ (1 + t p q r s) p q r s
    simpa only [Ry.sum2] using shift (h.map (· p q r s)) (F := (P.Γ · p q r s))
      (fun k k' e => P.Γ_eq (k' + val q + val p) (k' + val s + val r)) (t p q r s)

/-- These coefficients give a nonnegative mean. -/
def Pos (n : ℕ) (c0 : ℕ → ℝ) (c1 : ℕ → ℕ → ℕ → ℝ) (c2 : ℕ → ℕ → ℕ → ℕ → ℕ → ℝ) : Prop :=
  0 ≤ P.L0 c0 + P.L1 n c1 + P.L2 n c2

variable {P} in
theorem Pos.add {c0 c1 c2 d0 d1 d2} (h : P.Pos n c0 c1 c2) (h' : P.Pos n d0 d1 d2) :
    P.Pos n (fun k => c0 k + d0 k) (fun k p q => c1 k p q + d1 k p q) fun k p q r s => c2 k p q r s + d2 k p q r s := by
  simp only [Pos, L0_add, L1_add, L2_add] at *; /-> h : 0 ≤ P.L0 c0 + P.L1 n c1 + P.L2 n c2;  h' : 0 ≤ P.L0 d0 + P.L1 n d1 + P.L2 n d2  ⊢ 0 ≤ P.L0 c0 + P.L0 d0 + (P.L1 n c1 + P.L1 n d1) + (P.L2 n c2 + P.L2 n d2) -/ linarith

theorem L1_trace {Z : ℕ → ℕ → ℕ → ℕ → ℕ → ℝ} (h : Per Z) (t : ℕ → ℕ → ℕ → ℕ) :
    P.L1 n (fun k p u => ∑ q ∈ range n, Z (k + t p q u) p q u q) =
      ∑ k ∈ range 2, S4 n fun p q u v => δ q v * (Z k p q u v * P.γ (k + t p q u) p u) := by
  simp only [S4_delta]
  --> ⊢ … = ∑ x ∈ range 2, ∑ q ∈ range n, S2 n fun p r => Z x p q r q * P.γ (x + t p q r) p r
  rw [L1_sum, sum_comm]
  --> ⊢ (∑ r ∈ range n, P.L1 n fun k p u => Z (k + t p r u) p r u r) = ∑ y ∈ range n, ∑ x ∈ range 2, S2 n fun p r => Z x p y r y * P.γ (x + t p y r) p r
  exact sum_lt fun q _ => P.L1_shift (h.map fun Z p u => Z p q u q) fun p u => t p q u

theorem condG0 {Z : ℕ → ℕ → ℕ → ℕ → ℕ → ℝ} {z : ℕ → ℕ → ℕ → ℝ} {z0 : ℕ → ℝ} (hZ : Per Z) (hz : Per z)
    (h : ∀ k, PosF n (Z k) (z k) (z0 k)) :
    P.Pos n z0 (fun k p u => (∑ q ∈ range n, Z (k + val q) p q u q) + z (k + val u) p u)
      fun k p v q u => Z (k + (val q + val v)) p q u v := by
  rw [Pos, L1_add, P.L1_trace hZ fun _ q _ => val q, P.L1_shift hz fun _ u => val u,
    P.L2_shift (hZ.map fun Z p v q u => Z p q u v) fun _ v q _ => val q + val v, L0]
  --> ⊢ 0 ≤ ∑ k ∈ range 2, z0 k * P.ν k + ((∑ k ∈ range 2, S4 n fun p q u v => δ q v * (Z k p q u v * P.γ (k + val q) p u)) + ∑ k ∈ range 2, S2 n fun p q => z k p q * P.γ (k + val q) p q) + ∑ k ∈ range 2, S4 n fun p q r s => Z k p r s q * P.Γ (k + (val r + val q)) p q r s
  simp only [← sum_add_distrib]
  --> ⊢ 0 ≤ ∑ x ∈ range 2, (z0 x * P.ν x + ((S4 n fun p q u v => δ q v * (Z x p q u v * P.γ (x + val q) p u)) + S2 n fun p q => z x p q * P.γ (x + val q) p q) + S4 n fun p q r s => Z x p r s q * P.Γ (x + (val r + val q)) p q r s)
  refine sum_nonneg fun k _ => ?_
  --> k : ℕ;  x✝ : k ∈ range 2
  --> ⊢ 0 ≤ z0 k * P.ν k + ((S4 n fun p q u v => δ q v * (Z k p q u v * P.γ (k + val q) p u)) + S2 n fun p q => z k p q * P.γ (k + val q) p q) + S4 n fun p q r s => Z k p r s q * P.Γ (k + (val r + val q)) p q r s
  refine (h k (fun p q => ∑ σ ∈ range 2, m.c (2 * q + σ) (m.a (2 * p + σ) (P.ψ (k + val q + val p)))) (P.ψ k)).trans_eq ?_
  --> ⊢ ((S4 n fun p q u v => Z k p q u v * inner ℝ (∑ σ ∈ range 2, (m.c (2 * q + σ)) ((m.a (2 * p + σ)) (P.ψ (k + val q + val p)))) (∑ σ ∈ range 2, (m.c (2 * v + σ)) ((m.a (2 * u + σ)) (P.ψ (k + val v + val u))))) + S2 n fun p q => z k p q * inner ℝ (∑ σ ∈ range 2, (m.c (2 * q + σ)) ((m.a (2 * p + σ)) (P.ψ (k + val q + val p)))) (P.ψ k)) + z0 k * inner ℝ (P.ψ k) (P.ψ k) = …
  conv_rhs => arg 2; rw [S4_b, S4_c]
  --> ⊢ … = … + S4 n fun p q r s => Z k p q r s * P.Γ (k + (val q + val s)) p s q r
  rw [show ∀ a b c d : ℝ, a + (b + c) + d = b + d + c + a by intros; ring, ← S4_add]
  --> ⊢ … = ((S4 n fun p q r s => δ q s * (Z k p q r s * P.γ (k + val q) p r) + …) + S2 n fun p q => z k p q * P.γ (k + val q) p q) + z0 k * P.ν k
  congr 2
  --> ⊢ (S4 n fun p q u v => Z k p q u v * inner ℝ (∑ σ ∈ range 2, (m.c (2 * q + σ)) ((m.a (2 * p + σ)) (P.ψ (k + val q + val p)))) (∑ σ ∈ range 2, (m.c (2 * v + σ)) ((m.a (2 * u + σ)) (P.ψ (k + val v + val u))))) = S4 n fun p q r s => δ q s * (Z k p q r s * P.γ (k + val q) p r) + Z k p q r s * P.Γ (k + (val q + val s)) p s q r
  · refine S4_congr fun p _ q _ u _ v _ => ?_
    --> p : ℕ;  x✝³ : p < n;  q : ℕ;  x✝² : q < n;  u : ℕ;  x✝¹ : u < n;  v : ℕ;  x✝ : v < n
    --> ⊢ … = δ q v * (Z k p q u v * P.γ (k + val q) p u) + Z k p q u v * P.Γ (k + (val q + val v)) p v q u
    rw [P.Γ_eq (k + val q + val p) (k + val v + val u), g2_ex]
    --> ⊢ … = … + Z k p q u v * -∑ σ ∈ range 2, ∑ τ ∈ range 2, inner ℝ ((m.a (2 * v + τ)) ((m.a (2 * p + σ)) (P.ψ (k + val q + val p)))) ((m.a (2 * q + σ)) ((m.a (2 * u + τ)) (P.ψ (k + val v + val u))))
    have : δ q v * P.γ (k + val q) p u = δ q v * g1 m (P.ψ (k + val q + val p)) (P.ψ (k + val v + val u)) p u := by
      by_cases e : q = v <;> simp [δ, e, γ]
    rw [mul_left_comm, this]
    --> ⊢ … = Z k p q u v * (δ q v * g1 m (P.ψ (k + val q + val p)) (P.ψ (k + val v + val u)) p u) + …
    simp only [g1, Ry.sum2, inner_add_left, inner_add_right, m.inner_c, d00, d01, d10, d11]; ring
  --> ⊢ (S2 n fun p q => z k p q * inner ℝ (∑ σ ∈ range 2, (m.c (2 * q + σ)) ((m.a (2 * p + σ)) (P.ψ (k + val q + val p)))) (P.ψ k)) = S2 n fun p q => z k p q * P.γ (k + val q) p q
  · exact S2_congr fun p _ q _ => by
      --> p : ℕ;  x✝¹ : p < n;  q : ℕ;  x✝ : q < n  ⊢ … = z k p q * P.γ (k + val q) p q
      rw [P.γ_eq (k + val q + val p) k]; /-> ⊢ … = z k p q * g1 m (P.ψ (k + val q + val p)) (P.ψ k) p q -/ simp only [sum_inner, m.adjoint, g1]

theorem condG1 {Z : ℕ → ℕ → ℕ → ℕ → ℕ → ℝ} {z : ℕ → ℕ → ℕ → ℝ} {z0 : ℕ → ℝ} (hZ : Per Z) (h : ∀ k, PosF n (Z k) (z k) (z0 k)) :
    P.Pos n (fun _ => 0) (fun k p u => ∑ q ∈ range n, 3 * Z (k + val q) p q u q)
      fun k p v x y => -Z (k + (val x + val v)) p x y v + -2 * Z (k + (val y + val v)) p y x v := by
  rw [Pos, L2_add, P.L1_trace (hZ.map fun Z p q u v => 3 * Z p q u v) fun _ q _ => val q,
    P.L2_shift (hZ.map fun Z p v q u => -Z p q u v) fun _ v q _ => val q + val v,
    P.L2_shift (hZ.map fun Z p v u q => -2 * Z p q u v) fun _ v _ q => val q + val v, L0]
  --> ⊢ 0 ≤ (∑ k ∈ range 2, 0 * P.ν k + ∑ k ∈ range 2, S4 n fun p q u v => δ q v * (3 * Z k p q u v * P.γ (k + val q) p u)) + ((∑ k ∈ range 2, S4 n fun p q r s => -Z k p r s q * P.Γ (k + (val r + val q)) p q r s) + ∑ k ∈ range 2, S4 n fun p q r s => -2 * Z k p s r q * P.Γ (k + (val s + val q)) p q r s)
  simp only [← sum_add_distrib]
  --> ⊢ 0 ≤ ∑ x ∈ range 2, ((0 * P.ν x + S4 n fun p q u v => δ q v * (3 * Z x p q u v * P.γ (x + val q) p u)) + ((S4 n fun p q r s => -Z x p r s q * P.Γ (x + (val r + val q)) p q r s) + S4 n fun p q r s => -2 * Z x p s r q * P.Γ (x + (val s + val q)) p q r s))
  refine sum_nonneg fun k _ => ?_
  --> k : ℕ;  x✝ : k ∈ range 2
  --> ⊢ 0 ≤ (0 * P.ν k + S4 n fun p q u v => δ q v * (3 * Z k p q u v * P.γ (k + val q) p u)) + ((S4 n fun p q r s => -Z k p r s q * P.Γ (k + (val r + val q)) p q r s) + S4 n fun p q r s => -2 * Z k p s r q * P.Γ (k + (val s + val q)) p q r s)
  let X (σ τ p q : ℕ) := m.c (2 * q + σ) (m.a (2 * p + τ) (P.ψ (k + val q + val p)))
  have a := add_nonneg ((h k).plain (X 0 1)) ((h k).plain (X 1 0))
  --> a : 0 ≤ (S4 n fun p q u v => Z k p q u v * inner ℝ (X 0 1 p q) (X 0 1 u v)) + S4 n fun p q u v => Z k p q u v * inner ℝ (X 1 0 p q) (X 1 0 u v)
  refine (add_nonneg (add_nonneg a a) ((h k).plain fun p q => X 0 0 p q - X 1 1 p q)).trans_eq ?_
  --> ⊢ (((S4 n fun p q u v => Z k p q u v * inner ℝ (X 0 1 p q) (X 0 1 u v)) + S4 n fun p q u v => Z k p q u v * inner ℝ (X 1 0 p q) (X 1 0 u v)) + ((S4 n fun p q u v => Z k p q u v * inner ℝ (X 0 1 p q) (X 0 1 u v)) + S4 n fun p q u v => Z k p q u v * inner ℝ (X 1 0 p q) (X 1 0 u v)) + S4 n fun p q u v => Z k p q u v * inner ℝ (X 0 0 p q - X 1 1 p q) (X 0 0 u v - X 1 1 u v)) = …
  conv_rhs => arg 2; arg 1; rw [S4_b, S4_c]
  --> ⊢ … = … + ((S4 n fun p q r s => -Z k p q r s * P.Γ (k + (val q + val s)) p s q r) + …)
  conv_rhs => arg 2; arg 2; rw [S4_c, S4_b, S4_c]
  --> ⊢ … = … + (… + S4 n fun p q r s => -2 * Z k p q r s * P.Γ (k + (val q + val s)) p s r q)
  simp only [zero_mul, zero_add, ← S4_add]
  --> ⊢ (S4 n fun p q r s => Z k p q r s * inner ℝ (X 0 1 p q) (X 0 1 r s) + Z k p q r s * inner ℝ (X 1 0 p q) (X 1 0 r s) + (Z k p q r s * inner ℝ (X 0 1 p q) (X 0 1 r s) + Z k p q r s * inner ℝ (X 1 0 p q) (X 1 0 r s)) + Z k p q r s * inner ℝ (X 0 0 p q - X 1 1 p q) (X 0 0 r s - X 1 1 r s)) = S4 n fun p q r s => δ q s * (3 * Z k p q r s * P.γ (k + val q) p r) + (… + …)
  refine S4_congr fun p _ q _ u _ v _ => ?_
  --> p : ℕ;  x✝³ : p < n;  q : ℕ;  x✝² : q < n;  u : ℕ;  x✝¹ : u < n;  v : ℕ;  x✝ : v < n  ⊢ (long)
  rw [P.Γ_eq (k + val q + val p) (k + val v + val u), g2_ex, P.Γ_eq (k + val q + val p) (k + val v + val u)]
  have : δ q v * P.γ (k + val q) p u = δ q v * g1 m (P.ψ (k + val q + val p)) (P.ψ (k + val v + val u)) p u := by
    by_cases e : q = v <;> simp [δ, e, γ]
  rw [mul_left_comm (δ q v), this]
  simp only [X, g1, g2, Ry.sum2, inner_sub_left, inner_sub_right, m.inner_c, d00, d01, d10, d11]; ring

theorem inner_cc (p q r s : ℕ) (u v : Fock) : inner ℝ (m.c p (m.c q u)) (m.c r (m.c s v)) =
    (δ p r * δ q s - δ p s * δ q r) * inner ℝ u v - δ p r * inner ℝ (m.a s u) (m.a q v) - δ q s * inner ℝ (m.a r u) (m.a p v) +
    δ p s * inner ℝ (m.a r u) (m.a q v) + δ q r * inner ℝ (m.a s u) (m.a p v) + inner ℝ (m.a s (m.a r u)) (m.a q (m.a p v)) := by
  simp only [m.inner_c, m.ac, inner_sub_left, inner_sub_right, real_inner_smul_left, real_inner_smul_right]
  rw [m.adjoint, adj', SpinOrbitals.δ_comm r q]; ring

theorem condQ {Z : ℕ → ℕ → ℕ → ℕ → ℕ → ℝ} {z : ℕ → ℕ → ℕ → ℝ} {z0 : ℕ → ℝ} (hZ : Per Z) (h : ∀ k, PosF n (Z k) (z k) (z0 k)) :
    P.Pos n (fun k => ∑ p ∈ range n, ∑ q ∈ range n, (4 * Z (k + (val p + val q)) p q p q - 2 * Z (k + (val p + val q)) p q q p))
      (fun k p u => ∑ q ∈ range n, (Z (k + (val p + val q + val u)) u q q p + Z (k + (val p + val q + val u)) q u p q -
        2 * (Z (k + (val p + val q + val u)) u q p q + Z (k + (val p + val q + val u)) q u q p)))
      fun k p q u v => Z (k + (val p + val q + val u + val v)) u v p q := by
  have e0 : P.L0 (fun k => ∑ p ∈ range n, ∑ q ∈ range n, (4 * Z (k + (val p + val q)) p q p q - 2 * Z (k + (val p + val q)) p q q p)) =
      ∑ k ∈ range 2, S4 n fun p q u v => Z k p q u v * ((4 * (δ p u * δ q v) - 2 * (δ p v * δ q u)) * P.ν (k + (val p + val q))) := by
    simp only [L0_sum, S4]
    --> ⊢ (∑ x ∈ range n, ∑ r ∈ range n, P.L0 fun k => 4 * Z (k + (val x + val r)) x r x r - 2 * Z (k + (val x + val r)) x r r x) = ∑ k ∈ range 2, ∑ x ∈ range n, ∑ x_1 ∈ range n, ∑ x_2 ∈ range n, ∑ x_3 ∈ range n, Z k x x_1 x_2 x_3 * ((4 * (δ x x_2 * δ x_1 x_3) - 2 * (δ x x_3 * δ x_1 x_2)) * P.ν (k + (val x + val x_1)))
    rw [sum_comm (s := range 2)]
    --> ⊢ … = ∑ y ∈ range n, ∑ x ∈ range 2, ∑ x_1 ∈ range n, ∑ x_2 ∈ range n, ∑ x_3 ∈ range n, Z x y x_1 x_2 x_3 * ((4 * (δ y x_2 * δ x_1 x_3) - 2 * (δ y x_3 * δ x_1 x_2)) * P.ν (x + (val y + val x_1)))
    refine sum_lt fun p hp => ?_
    --> p : ℕ;  hp : p < n
    --> ⊢ (∑ r ∈ range n, P.L0 fun k => 4 * Z (k + (val p + val r)) p r p r - 2 * Z (k + (val p + val r)) p r r p) = ∑ x ∈ range 2, ∑ x_1 ∈ range n, ∑ x_2 ∈ range n, ∑ x_3 ∈ range n, Z x p x_1 x_2 x_3 * ((4 * (δ p x_2 * δ x_1 x_3) - 2 * (δ p x_3 * δ x_1 x_2)) * P.ν (x + (val p + val x_1)))
    rw [sum_comm (s := range 2)]
    --> ⊢ … = ∑ y ∈ range n, ∑ x ∈ range 2, ∑ x_1 ∈ range n, ∑ x_2 ∈ range n, Z x p y x_1 x_2 * ((4 * (δ p x_1 * δ y x_2) - 2 * (δ p x_2 * δ y x_1)) * P.ν (x + (val p + val y)))
    refine sum_lt fun q hq => (P.L0_shift (hZ.map fun Z => 4 * Z p q p q - 2 * Z p q q p) _).trans (sum_lt fun k _ => ?_)
    --> q : ℕ;  hq : q < n;  k : ℕ;  x✝ : k < 2
    --> ⊢ (4 * Z k p q p q - 2 * Z k p q q p) * P.ν (k + (val p + val q)) = ∑ x ∈ range n, ∑ x_1 ∈ range n, Z k p q x x_1 * ((4 * (δ p x * δ q x_1) - 2 * (δ p x_1 * δ q x)) * P.ν (k + (val p + val q)))
    simp [δ, sub_mul, mul_sub, hp, hq]; /-> ⊢ 4 * Z k p q p q * P.ν (k + (val p + val q)) - 2 * Z k p q q p * P.ν (k + (val p + val q)) = Z k p q p q * (4 * P.ν (k + (val p + val q))) - Z k p q q p * (2 * P.ν (k + (val p + val q))) -/ ring
  rw [Pos, e0, P.L1_trace (hZ.map fun Z p q u v => Z u v q p + Z v u p q - 2 * (Z u v p q + Z v u q p)) fun p q u => val p + val q + val u,
    P.L2_shift (hZ.map fun Z p q u v => Z u v p q) fun p q u v => val p + val q + val u + val v]
  --> ⊢ 0 ≤ ((∑ k ∈ range 2, S4 n fun p q u v => Z k p q u v * ((4 * (δ p u * δ q v) - 2 * (δ p v * δ q u)) * P.ν (k + (val p + val q)))) + ∑ k ∈ range 2, S4 n fun p q u v => δ q v * ((Z k u v q p + Z k v u p q - 2 * (Z k u v p q + Z k v u q p)) * P.γ (k + (val p + val q + val u)) p u)) + ∑ k ∈ range 2, S4 n fun p q r s => Z k r s p q * P.Γ (k + (val p + val q + val r + val s)) p q r s
  simp only [← sum_add_distrib]
  --> ⊢ 0 ≤ ∑ x ∈ range 2, (((S4 n fun p q u v => Z x p q u v * (… * P.ν (x + (val p + val q)))) + S4 n fun p q u v => δ q v * ((Z x u v q p + Z x v u p q - 2 * (Z x u v p q + Z x v u q p)) * P.γ (x + (val p + val q + val u)) p u)) + S4 n fun p q r s => Z x r s p q * P.Γ (x + (val p + val q + val r + val s)) p q r s)
  refine sum_nonneg fun k _ => ?_
  --> k : ℕ;  x✝ : k ∈ range 2
  --> ⊢ 0 ≤ ((S4 n fun p q u v => Z k p q u v * (… * P.ν (k + (val p + val q)))) + S4 n fun p q u v => δ q v * ((Z k u v q p + Z k v u p q - 2 * (Z k u v p q + Z k v u q p)) * P.γ (k + (val p + val q + val u)) p u)) + S4 n fun p q r s => Z k r s p q * P.Γ (k + (val p + val q + val r + val s)) p q r s
  let U (p q : ℕ) := P.ψ (k + (val p + val q))
  have Us (p q) : U p q = U q p := by simp only [U, add_comm]
  have T (f) : S4 n f = S4 n fun p q u v => f u v p q := by rw [S4_b, S4_a, S4_c, S4_b]
  have a (σ τ) := (h k).plain fun p q => m.c (2 * p + σ) (m.c (2 * q + τ) (U p q))
  --> a : ∀ (σ τ : ℕ), 0 ≤ S4 n fun p q u v => Z k p q u v * inner ℝ ((m.c (2 * p + σ)) ((m.c (2 * q + τ)) (U p q))) ((m.c (2 * u + σ)) ((m.c (2 * v + τ)) (U u v)))
  refine (add_nonneg (add_nonneg (a 0 0) (a 0 1)) (add_nonneg (a 1 0) (a 1 1))).trans_eq ?_
  let D (p q u v : ℕ) := δ q v * g1 m (U p q) (U u v) u p
  have e1 : (S4 n fun p q u v => δ q v * ((Z k u v q p + Z k v u p q - 2 * (Z k u v p q + Z k v u q p)) *
      P.γ (k + (val p + val q + val u)) p u)) = S4 n (fun p q u v => Z k p q v u * D p q u v) + S4 n (fun p q u v => Z k q p u v * D p q u v) +
      S4 n (fun p q u v => -2 * Z k p q u v * D p q u v) + S4 n (fun p q u v => -2 * Z k q p v u * D p q u v) := by
    rw [T]; simp only [← S4_add]
    --> ⊢ (S4 n fun p q u v => δ v q * ((Z k p q v u + Z k q p u v - 2 * (Z k p q u v + Z k q p v u)) * P.γ (k + (val u + val v + val p)) u p)) = S4 n fun p q r s => Z k p q s r * D p q r s + Z k q p r s * D p q r s + -2 * Z k p q r s * D p q r s + -2 * Z k q p s r * D p q r s
    refine S4_congr fun p _ q _ u _ v _ => ?_
    --> p : ℕ;  x✝³ : p < n;  q : ℕ;  x✝² : q < n;  u : ℕ;  x✝¹ : u < n;  v : ℕ;  x✝ : v < n
    --> ⊢ … = Z k p q v u * D p q u v + Z k q p u v * D p q u v + -2 * Z k p q u v * D p q u v + -2 * Z k q p v u * D p q u v
    by_cases e : q = v
    --> e : q = v
    · subst e; rw [P.γ_eq (k + (val p + val q)) (k + (val u + val q))]; simp only [D, U]; ring
    --> e : ¬q = v
    · simp [D, δ, e, Ne.symm e]
  rw [e1]
  conv_rhs => arg 2; rw [T]
  conv_rhs => arg 1; arg 2; arg 2; rw [S4_a, S4_c]
  conv_rhs => arg 1; arg 2; arg 1; arg 1; arg 2; rw [S4_a]
  conv_rhs => arg 1; arg 2; arg 1; arg 1; arg 1; rw [S4_c]
  simp only [← S4_add]
  refine S4_congr fun p _ q _ u _ v _ => ?_
  --> p : ℕ;  x✝³ : p < n;  q : ℕ;  x✝² : q < n;  u : ℕ;  x✝¹ : u < n;  v : ℕ;  x✝ : v < n  ⊢ (long)
  have e2 : (4 * (δ p u * δ q v) - 2 * (δ p v * δ q u)) * P.ν (k + (val p + val q)) =
      (4 * (δ p u * δ q v) - 2 * (δ p v * δ q u)) * inner ℝ (U p q) (U u v) := by
    by_cases e : val p + val q = val u + val v
    --> e : val p + val q = val u + val v
    · simp only [U, ν, e]
    --> e : ¬val p + val q = val u + val v
    · have : δ p u * δ q v = 0 ∧ δ p v * δ q u = 0 := by simp only [δ]; /-> ⊢ ((if p = u then 1 else 0) * if q = v then 1 else 0) = 0 ∧ ((if p = v then 1 else 0) * if q = u then 1 else 0) = 0 -/ grind
      simp [this]
  rw [e2, P.Γ_eq (k + (val p + val q)) (k + (val u + val v))]
  simp only [D, Us q p, Us v u, inner_cc, g1, g2, Ry.sum2, d00, d01, d10, d11]
  simp only [U]; ring

theorem L2_contract {a b : ℕ} (ha : a ≤ n) (hb : b ≤ n) (Z : ℕ → ℕ → ℝ) (F : ℕ → ℕ → ℕ → ℕ → ℝ) :
    S4 n (fun p r q s => (if r = s ∧ p < a ∧ q < a ∧ r < b then Z p q else 0) * F p r q s) =
      S2 a fun p q => Z p q * ∑ r ∈ range b, F p r q r := by
  rw [S4_b]
  --> ⊢ (S4 n fun p q r s => …) = …
  trans ∑ p ∈ range n, ∑ q ∈ range n, ∑ r ∈ range n, (if p < a ∧ q < a ∧ r < b then Z p q else 0) * F p r q r
  --> ⊢ … = ∑ p ∈ range n, ∑ q ∈ range n, ∑ r ∈ range n, (if p < a ∧ q < a ∧ r < b then Z p q else 0) * F p r q r
  · exact S2_congr fun p _ q _ => sum_lt fun r hr => by simp only [ite_and (r = _), ite_mul, zero_mul, sum_ite_eq, mem_range, hr, if_true]
  --> ⊢ ∑ p ∈ range n, ∑ q ∈ range n, ∑ r ∈ range n, (if p < a ∧ q < a ∧ r < b then Z p q else 0) * F p r q r = …
  simp only [S2, ite_and, ite_mul, zero_mul, sum_ite_irrel, sum_const_zero, sum_cut ha, sum_cut hb, mul_sum]

theorem S2_cut {a : ℕ} (ha : a ≤ n) (Z F : ℕ → ℕ → ℝ) :
    S2 n (fun p q => (if p < a ∧ q < a then Z p q else 0) * F p q) = S2 a fun p q => Z p q * F p q := by
  simp only [S2, ite_and, ite_mul, zero_mul, sum_ite_irrel, sum_const_zero, sum_cut ha]

theorem condC {Z : ℕ → ℕ → ℕ → ℝ} {a b : ℕ} {N : ℝ} (hN : (count 0 : ℝ) + count 1 = N) (ha : a ≤ n) (hb : b ≤ n)
    (hZ : Per Z) (h : ∀ k, psd a (Z k)) :
    P.Pos n (fun _ => 0) (fun k p q => if p < a ∧ q < a then (N - 1) * Z k p q else 0)
      fun k p r q s => if r = s ∧ p < a ∧ q < a ∧ r < b then -Z (k + val r) p q else 0 := by
  rw [Pos, P.L2_shift (hZ.map fun Z p r q s => if r = s ∧ p < a ∧ q < a ∧ r < b then -Z p q else 0) fun _ r _ _ => val r, L0, L1]
  --> ⊢ 0 ≤ (∑ k ∈ range 2, 0 * P.ν k + ∑ k ∈ range 2, S2 n fun p q => (if p < a ∧ q < a then (N - 1) * Z k p q else 0) * P.γ k p q) + ∑ k ∈ range 2, S4 n fun p q r s => (if q = s ∧ p < a ∧ r < a ∧ q < b then -Z k p r else 0) * P.Γ (k + val q) p q r s
  simp only [← sum_add_distrib, L2_contract ha hb, S2_cut ha, zero_mul, zero_add]
  --> ⊢ 0 ≤ ∑ x ∈ range 2, ((S2 a fun p q => (N - 1) * Z x p q * P.γ x p q) + S2 a fun p q => -Z x p q * ∑ r ∈ range b, P.Γ (x + val r) p r q r)
  refine sum_nonneg fun k _ => ?_
  --> k : ℕ;  x✝ : k ∈ range 2
  --> ⊢ 0 ≤ (S2 a fun p q => (N - 1) * Z k p q * P.γ k p q) + S2 a fun p q => -Z k p q * ∑ r ∈ range b, P.Γ (k + val r) p r q r
  have o (σ) := outside m b (h k) (v := fun p => m.a (2 * p + σ) (P.ψ (k + val p))) (t := N - 1) fun p => by
    --> σ p : ℕ
    --> ⊢ (m.total 0 + m.total 1) ((m.a (2 * p + σ)) (P.ψ (k + val p))) = (N - 1) • (m.a (2 * p + σ)) (P.ψ (k + val p))
    rcases Nat.mod_two_eq_zero_or_one σ with e | e <;> simp [m.total_a, P.total, δ, e, ← hN] <;> module
  --> o : ∀ (σ : ℕ), 0 ≤ S2 a fun p q => Z k p q * ((N - 1) * inner ℝ ((m.a (2 * p + σ)) (P.ψ (k + val p))) ((m.a (2 * q + σ)) (P.ψ (k + val q))) - ∑ r ∈ range b, ∑ τ ∈ range 2, inner ℝ ((m.a (2 * r + τ)) ((m.a (2 * p + σ)) (P.ψ (k + val p)))) ((m.a (2 * r + τ)) ((m.a (2 * q + σ)) (P.ψ (k + val q)))))
  refine (add_nonneg (o 0) (o 1)).trans_eq ?_
  simp only [← S2_add]
  refine S2_congr fun p _ q _ => ?_
  --> p : ℕ;  x✝¹ : p < a;  q : ℕ;  x✝ : q < a  ⊢ (long)
  have this (r) : P.Γ (k + val r) p r q r = _ := P.Γ_eq (k + val p) (k + val q)
  --> this : ∀ (r : ℕ), P.Γ (k + val r) p r q r = g2 m (P.ψ (k + val p)) (P.ψ (k + val q)) p r q r
  --> ⊢ (long)
  simp only [this, γ, g1, g2, Ry.sum2, sum_add_distrib]; ring

theorem condH {Z : ℕ → ℕ → ℕ → ℝ} {a b : ℕ} {N : ℝ} (hN : (count 0 : ℝ) + count 1 = N) (hab : a ≤ b) (hb : b ≤ n)
    (hZ : Per Z) (h : ∀ k, psd a (Z k)) :
    P.Pos n (fun k => ∑ p ∈ range a, 2 * N * Z (k + val p) p p)
      (fun k p q => (if p < a ∧ q < a then (1 - N) * Z (k + (val p + val q)) q p else 0) +
        ∑ r ∈ range a, if p = q ∧ p < b then -2 * Z (k + (val r + val p)) r r else 0)
      fun k p r q s => if r = s ∧ p < a ∧ q < a ∧ r < b then Z (k + (val p + val q + val r)) q p else 0 := by
  have ha := hab.trans hb
  --> ha : a ≤ n
  rw [Pos, P.L2_shift (hZ.map fun Z p r q s => if r = s ∧ p < a ∧ q < a ∧ r < b then Z q p else 0) fun p r q _ => val p + val q + val r,
    L1_add, P.L1_shift (hZ.map fun Z p q => if p < a ∧ q < a then (1 - N) * Z q p else 0) fun p q => val p + val q, L1_sum, L0_sum,
    sum_lt fun p _ => P.L0_shift (hZ.map fun Z => 2 * N * Z p p) (val p),
    sum_lt fun r _ => P.L1_shift (hZ.map fun Z p q => if p = q ∧ p < b then -2 * Z r r else 0) fun p _ => val r + val p]
  simp only [sum_comm (s := range a) (t := range 2), ← sum_add_distrib (s := range 2), L2_contract ha hb, S2_cut ha]
  --> ⊢ 0 ≤ ∑ x ∈ range 2, (∑ x_1 ∈ range a, 2 * N * Z x x_1 x_1 * P.ν (x + val x_1) + ((S2 a fun p q => (1 - N) * Z x q p * P.γ (x + (val p + val q)) p q) + ∑ x_1 ∈ range a, S2 n fun p q => (if p = q ∧ p < b then -2 * Z x x_1 x_1 else 0) * P.γ (x + (val x_1 + val p)) p q) + S2 a fun p q => Z x q p * ∑ r ∈ range b, P.Γ (x + (val p + val q + val r)) p r q r)
  refine sum_nonneg fun k _ => ?_
  --> k : ℕ;  x✝ : k ∈ range 2
  --> ⊢ 0 ≤ ∑ x ∈ range a, 2 * N * Z k x x * P.ν (k + val x) + ((S2 a fun p q => (1 - N) * Z k q p * P.γ (k + (val p + val q)) p q) + ∑ x ∈ range a, S2 n fun p q => (if p = q ∧ p < b then -2 * Z k x x else 0) * P.γ (k + (val x + val p)) p q) + S2 a fun p q => Z k q p * ∑ r ∈ range b, P.Γ (k + (val p + val q + val r)) p r q r
  have o (σ) := outside m b (h k) (v := fun p => m.c (2 * p + σ) (P.ψ (k + val p))) (t := N + 1) fun p => by
    --> σ p : ℕ
    --> ⊢ (m.total 0 + m.total 1) ((m.c (2 * p + σ)) (P.ψ (k + val p))) = (N + 1) • (m.c (2 * p + σ)) (P.ψ (k + val p))
    rcases Nat.mod_two_eq_zero_or_one σ with e | e <;> simp [m.total_c, P.total, δ, e, ← hN] <;> module
  --> o : ∀ (σ : ℕ), 0 ≤ S2 a fun p q => Z k p q * ((N + 1) * inner ℝ ((m.c (2 * p + σ)) (P.ψ (k + val p))) ((m.c (2 * q + σ)) (P.ψ (k + val q))) - ∑ r ∈ range b, ∑ τ ∈ range 2, inner ℝ ((m.a (2 * r + τ)) ((m.c (2 * p + σ)) (P.ψ (k + val p)))) ((m.a (2 * r + τ)) ((m.c (2 * q + σ)) (P.ψ (k + val q)))))
  refine (add_nonneg (o 0) (o 1)).trans_eq ?_
  have e1 (c : ℝ) (F : ℕ → ℕ → ℝ) : S2 n (fun p q => (if p = q ∧ p < b then c else 0) * F p q) = c * ∑ r ∈ range b, F r r := by
    rw [mul_sum, ← sum_cut hb]; /-> ⊢ (S2 n fun p q => (if p = q ∧ p < b then c else 0) * F p q) = ∑ p ∈ range n, if p < b then c * F p p else 0 -/ exact sum_lt fun p hp => by simp [ite_and, hp]
  have e2 (f : ℕ → ℝ) : ∑ p ∈ range a, f p = S2 a fun p q => δ p q * f p := sum_lt fun p hp => by simp [δ, hp]
  simp only [e1]
  conv_rhs => arg 2; rw [S2_T]
  conv_rhs => arg 1; arg 2; arg 1; rw [S2_T]
  rw [e2, e2]
  simp only [← S2_add]
  refine S2_congr fun p hp q hq => ?_
  --> p : ℕ;  hp : p < a;  q : ℕ;  hq : q < a  ⊢ (long)
  have this (r) : P.Γ (k + (val q + val p + val r)) q r p r = g2 m (P.ψ (k + val p)) (P.ψ (k + val q)) r q r p :=
    (P.Γ_eq (k + val p) (k + val q)).trans (g2_swap ..)
  have h2 (r) : P.γ (k + (val p + val r)) r r = _ := P.γ_eq (k + val p) (k + val p)
  --> h2 : ∀ (r : ℕ), P.γ (k + (val p + val r)) r r = g1 m (P.ψ (k + val p)) (P.ψ (k + val p)) r r
  --> ⊢ (long)
  have ds {p} (hp : p < a) (f : ℕ → ℝ) : ∑ r ∈ range b, δ r p * f r = f p := by simp [δ, hp.trans_le hab]
  simp only [this, h2]
  rw [P.γ_eq (k + val p) (k + val q)]
  simp only [ν, g1, g2, Ry.sum2, m.ac, d00, d01, d10, d11, inner_sub_left, inner_sub_right, real_inner_smul_left,
    real_inner_smul_right, m.inner_c]
  simp only [m.adjoint, adj', zero_mul, mul_zero, sum_add_distrib, sum_sub_distrib, ds hp, ds hq, sum_const_zero, ← mul_sum]
  by_cases e : p = q
  --> e : p = q  ⊢ (long)
  · subst e; simp only [δ, if_true]; /-> hq : p < a;  this : ∀ (r : ℕ), P.Γ (k + (val p + val p + val r)) p r p r = g2 m (P.ψ (k + val p)) (P.ψ (k + val p)) r p r p  ⊢ (long) -/ ring
  --> e : ¬p = q  ⊢ (long)
  · simp only [δ, if_neg e, if_neg (Ne.symm e)]; ring

theorem L1_psd {c : ℕ → ℕ → ℕ → ℝ} (h : ∀ k < 2, psd n (c k)) : 0 ≤ P.L1 n c := by
  refine sum_nonneg fun k hk => ?_
  --> k : ℕ;  hk : k ∈ range 2  ⊢ 0 ≤ S2 n fun p q => c k p q * P.γ k p q
  simp only [γ, g1, Ry.sum2, mul_add, S2_add]
  --> ⊢ 0 ≤ (S2 n fun p q => c k p q * inner ℝ ((m.a (2 * p + 0)) (P.ψ (k + val p))) ((m.a (2 * q + 0)) (P.ψ (k + val q)))) + S2 n fun p q => c k p q * inner ℝ ((m.a (2 * p + 1)) (P.ψ (k + val p))) ((m.a (2 * q + 1)) (P.ψ (k + val q)))
  exact add_nonneg (Fock.sum_inner_nonneg (h k (mem_range.1 hk)) _) (Fock.sum_inner_nonneg (h k (mem_range.1 hk)) _)

theorem L0_ge {c : ℕ → ℝ} {E : ℝ} (h : ∀ k < 2, c k ≤ E) : P.L0 c ≤ E := by
  rw [← mul_one E, ← P.sum0, mul_sum]
  --> ⊢ P.L0 c ≤ ∑ i ∈ range 2, E * inner ℝ (P.ψ i) (P.ψ i)
  exact sum_le_sum fun k hk => mul_le_mul_of_nonneg_right (h k (mem_range.1 hk)) real_inner_self_nonneg

theorem L1_const (c : ℕ → ℕ → ℝ) : P.L1 n (fun _ => c) = S2 n fun p q => c p q * g1 m m.Ψ m.Ψ p q := by
  simp only [L1, ← P.sum1, Ry.sum2, mul_add, S2_add, γ]

end Parts

theorem psd_g2 (m : Modes count) {K A} (h : psd K A) (u : ℕ → Fock) (a b : ℕ → ℕ) :
    0 ≤ S2 K fun i j => A i j * g2 m (u i) (u j) (a i) (b i) (a j) (b j) := by
  simp only [g2, sum2, mul_add, S2_add]
  have := Fock.sum_inner_nonneg h
  --> this : ∀ (u : ℕ → Fock), 0 ≤ ∑ i ∈ range K, ∑ j ∈ range K, A i j * inner ℝ (u i) (u j)  ⊢ (long)
  exact add_nonneg (add_nonneg (this _) (this _)) (add_nonneg (this _) (this _))

theorem create_bound (m : Modes count) (K : ℕ) {ω : ℕ → ℝ} (hω : ∀ p < K, 0 < ω p) (x : Fock) (v : ℕ → Fock) :
    0 ≤ inner ℝ x x + ∑ p ∈ range K, (2 * inner ℝ (m.a p x) (v p) + inner ℝ (v p) (v p) +
      ∑ q ∈ range K, ω q / ω p * inner ℝ (m.a q (v p)) (m.a q (v p))) := by
  have h := real_inner_self_nonneg (x := x + ∑ p ∈ range K, m.c p (v p))
  --> h : 0 ≤ inner ℝ (x + ∑ p ∈ range K, (m.c p) (v p)) (x + ∑ p ∈ range K, (m.c p) (v p))
  have e : inner ℝ (∑ p ∈ range K, m.c p (v p)) (∑ p ∈ range K, m.c p (v p)) =
      ∑ p ∈ range K, inner ℝ (v p) (v p) - S2 K fun p q => inner ℝ (m.a q (v p)) (m.a p (v q)) := by
    rw [sum_inner, S2, ← sum_sub_distrib]
    --> ⊢ ∑ i ∈ range K, inner ℝ ((m.c i) (v i)) (∑ p ∈ range K, (m.c p) (v p)) = ∑ x ∈ range K, (inner ℝ (v x) (v x) - ∑ q ∈ range K, inner ℝ ((m.a q) (v x)) ((m.a x) (v q)))
    exact sum_lt fun p hp => by simp [inner_sum, m.inner_c, δ, hp]
  rw [real_inner_add_add_self, e, inner_sum] at h
  --> h : 0 ≤ inner ℝ x x + 2 * ∑ i ∈ range K, inner ℝ x ((m.c i) (v i)) + (∑ p ∈ range K, inner ℝ (v p) (v p) - S2 K fun p q => inner ℝ ((m.a q) (v p)) ((m.a p) (v q)))
  have k : 0 ≤ S2 K fun p q => ω q / ω p * inner ℝ (m.a q (v p)) (m.a q (v p)) + ω p / ω q * inner ℝ (m.a p (v q)) (m.a p (v q)) +
      inner ℝ (m.a q (v p)) (m.a p (v q)) + inner ℝ (m.a q (v p)) (m.a p (v q)) := by
    refine sum_nonneg fun p hp => sum_nonneg fun q hq => ?_
    --> p : ℕ;  hp : p ∈ range K;  q : ℕ;  hq : q ∈ range K  ⊢ 0 ≤ (fun p q => …) p q
    have a := hω p (mem_range.1 hp)
    --> a : 0 < ω p
    have b := hω q (mem_range.1 hq)
    --> b : 0 < ω q
    refine (div_nonneg (real_inner_self_nonneg (x := ω q • m.a q (v p) + ω p • m.a p (v q))) (mul_pos a b).le).trans_eq ?_
    --> ⊢ inner ℝ (ω q • (m.a q) (v p) + ω p • (m.a p) (v q)) (ω q • (m.a q) (v p) + ω p • (m.a p) (v q)) / (ω p * ω q) = …
    simp only [real_inner_add_add_self, real_inner_smul_left, real_inner_smul_right]
    --> ⊢ (ω q * (ω q * …) + 2 * (ω p * (ω q * …)) + ω p * (ω p * inner ℝ ((m.a p) (v q)) ((m.a p) (v q)))) / (ω p * ω q) = ω q / ω p * inner ℝ ((m.a q) (v p)) ((m.a q) (v p)) + ω p / ω q * inner ℝ ((m.a p) (v q)) ((m.a p) (v q)) + … + inner ℝ ((m.a q) (v p)) ((m.a p) (v q))
    field_simp; /-> ⊢ ω q * (ω q * … + 2 * ω p * …) + ω p ^ 2 * … = ω q ^ 2 * … + ω p ^ 2 * … + ω q * ω p * … + ω q * ω p * … -/ ring
  simp only [S2_add] at k
  --> k : 0 ≤ (((S2 K fun p q => …) + S2 K fun p q => …) + S2 K fun p q => …) + S2 K fun p q => …
  rw [S2_T K fun p q => ω p / ω q * _] at k
  --> k : 0 ≤ ((… + S2 K fun p q => ω q / ω p * inner ℝ ((m.a q) (v p)) ((m.a q) (v p))) + …) + …
  simp only [adj', S2] at h k
  --> h : 0 ≤ inner ℝ x x + 2 * ∑ x_1 ∈ range K, inner ℝ ((m.a x_1) x) (v x_1) + (∑ p ∈ range K, inner ℝ (v p) (v p) - ∑ x ∈ range K, ∑ x_1 ∈ range K, inner ℝ ((m.a x_1) (v x)) ((m.a x) (v x_1)))
  --> k : 0 ≤ ∑ x ∈ range K, ∑ x_1 ∈ range K, ω x_1 / ω x * inner ℝ ((m.a x_1) (v x)) ((m.a x_1) (v x)) + ∑ x ∈ range K, ∑ x_1 ∈ range K, ω x_1 / ω x * inner ℝ ((m.a x_1) (v x)) ((m.a x_1) (v x)) + ∑ x ∈ range K, ∑ x_1 ∈ range K, inner ℝ ((m.a x_1) (v x)) ((m.a x) (v x_1)) + ∑ x ∈ range K, ∑ x_1 ∈ range K, inner ℝ ((m.a x_1) (v x)) ((m.a x) (v x_1))
  simp only [sum_add_distrib, ← mul_sum]
  --> ⊢ 0 ≤ inner ℝ x x + (2 * ∑ i ∈ range K, inner ℝ ((m.a i) x) (v i) + ∑ x ∈ range K, inner ℝ (v x) (v x) + ∑ x ∈ range K, ∑ q ∈ range K, ω q / ω x * inner ℝ ((m.a q) (v x)) ((m.a q) (v x)))
  linarith

theorem inner_aa_le (m : Modes count) (p q u) : inner ℝ (m.a q (m.a p u)) (m.a q (m.a p u)) ≤ inner ℝ u u := by
  have this (p u) : inner ℝ (m.a p u) (m.a p u) ≤ inner ℝ u u := by
    have := real_inner_self_nonneg (x := m.c p u)
    --> this : 0 ≤ inner ℝ ((m.c p) u) ((m.c p) u)
    rw [m.inner_c, δ, if_pos rfl] at this; /-> this : 0 ≤ 1 * inner ℝ u u - inner ℝ ((m.a p) u) ((m.a p) u) -/ linarith
  exact (this _ _).trans (this _ _)

/-- A square that completes one dressed annihilator. -/
theorem dressed (m : Modes count) (n K : ℕ) {ω : ℕ → ℝ} (hω : ∀ p < n, 0 < ω p) (u : ℕ → ℝ) (t : ℕ → ℕ → ℝ) (a b : ℕ → ℕ) :
    0 ≤ S2 n (fun p q => u p * u q * g1 m m.Ψ m.Ψ p q) +
      2 * ∑ k ∈ range K, S2 n (fun p q => u p * t k q * g2 m m.Ψ m.Ψ p q (a k) (b k)) +
      S2 K (fun k l => (∑ q ∈ range n, t k q * t l q) * g2 m m.Ψ m.Ψ (a k) (b k) (a l) (b l)) +
      ∑ R ∈ range (2 * n), ω (R / 2) *
        S2 K fun k l => (∑ q ∈ range n, t k q * t l q / ω q) * g2 m (m.a R m.Ψ) (m.a R m.Ψ) (a k) (b k) (a l) (b l) := by
  let x (σ : ℕ) := ∑ p ∈ range n, u p • m.a (2 * p + σ) m.Ψ
  let v (Φ : Fock) (σ Q : ℕ) := ∑ k ∈ range K, t k (Q / 2) • m.a (2 * b k + Q % 2) (m.a (2 * a k + σ) Φ)
  have h := sum_nonneg fun σ (_ : σ ∈ range 2) =>
    create_bound m (2 * n) (ω := fun R => ω (R / 2)) (fun p hp => hω _ (by omega)) (x σ) (v m.Ψ σ)
  --> h : 0 ≤ ∑ i ∈ range 2, (inner ℝ (x i) (x i) + ∑ p ∈ range (2 * n), (2 * inner ℝ ((m.a p) (x i)) (v m.Ψ i p) + inner ℝ (v m.Ψ i p) (v m.Ψ i p) + ∑ q ∈ range (2 * n), ω (q / 2) / ω (p / 2) * inner ℝ ((m.a q) (v m.Ψ i p)) ((m.a q) (v m.Ψ i p))))
  have av (R σ Q) : m.a R (v m.Ψ σ Q) = v (m.a R m.Ψ) σ Q := by
    simp only [v, map_sum, map_smul]
    --> ⊢ ∑ x ∈ range K, t x (Q / 2) • (m.a R) ((m.a (2 * b x + Q % 2)) ((m.a (2 * a x + σ)) m.Ψ)) = ∑ k ∈ range K, t k (Q / 2) • (m.a (2 * b k + Q % 2)) ((m.a (2 * a k + σ)) ((m.a R) m.Ψ))
    exact sum_lt fun k _ => by rw [m.aa R, m.aa R, map_neg, neg_neg]
  have ii (A B) (c d : ℕ → ℝ) (y z : ℕ → Fock) : inner ℝ (∑ p ∈ range A, c p • y p) (∑ p ∈ range B, d p • z p) =
      ∑ p ∈ range A, ∑ q ∈ range B, c p * d q * inner ℝ (y p) (z q) := by
    rw [sum_inner]; simp only [inner_sum, real_inner_smul_left, real_inner_smul_right]
    --> ⊢ ∑ x ∈ range A, ∑ x_1 ∈ range B, d x_1 * (c x * inner ℝ (y x) (z x_1)) = …
    exact sum_lt fun _ _ => sum_lt fun _ _ => by ring
  have r (q : ℕ) : (2 * q + 0) / 2 = q ∧ (2 * q + 1) / 2 = q ∧ (2 * q + 0) % 2 = 0 ∧ (2 * q + 1) % 2 = 1 := by omega
  have vv (Φ) (w : ℕ → ℝ) : ∑ σ ∈ range 2, ∑ Q ∈ range (2 * n), inner ℝ (v Φ σ Q) (v Φ σ Q) / w (Q / 2) =
      S2 K fun k l => (∑ q ∈ range n, t k q * t l q / w q) * g2 m Φ Φ (a k) (b k) (a l) (b l) := by
    simp only [S2, sum_mul]
    --> ⊢ … = ∑ x ∈ range K, ∑ x_1 ∈ range K, ∑ i ∈ range n, t x i * t x_1 i / w i * g2 m Φ Φ (a x) (b x) (a x_1) (b x_1)
    rw [sum_comm, sum_modes, sum_comm_cycle (s := range K)]
    --> ⊢ ∑ p ∈ range n, ∑ σ ∈ range 2, ∑ x ∈ range 2, inner ℝ (v Φ x (2 * p + σ)) (v Φ x (2 * p + σ)) / w ((2 * p + σ) / 2) = ∑ z ∈ range n, ∑ x ∈ range K, ∑ y ∈ range K, t x z * t y z / w z * g2 m Φ Φ (a x) (b x) (a y) (b y)
    refine sum_lt fun q _ => ?_
    --> q : ℕ;  x✝ : q < n
    --> ⊢ ∑ σ ∈ range 2, ∑ x ∈ range 2, inner ℝ (v Φ x (2 * q + σ)) (v Φ x (2 * q + σ)) / w ((2 * q + σ) / 2) = ∑ x ∈ range K, ∑ y ∈ range K, t x q * t y q / w q * g2 m Φ Φ (a x) (b x) (a y) (b y)
    simp only [sum2, v, ii, r, g2, sum_div, ← sum_add_distrib]
    exact sum_lt fun _ _ => sum_lt fun _ _ => by ring
  refine h.trans_eq ?_
  --> ⊢ ∑ i ∈ range 2, (inner ℝ (x i) (x i) + ∑ p ∈ range (2 * n), (2 * inner ℝ ((m.a p) (x i)) (v m.Ψ i p) + inner ℝ (v m.Ψ i p) (v m.Ψ i p) + ∑ q ∈ range (2 * n), ω (q / 2) / ω (p / 2) * inner ℝ ((m.a q) (v m.Ψ i p)) ((m.a q) (v m.Ψ i p)))) = …
  simp only [sum_add_distrib, ← add_assoc, av]
  --> ⊢ ∑ x_1 ∈ range 2, inner ℝ (x x_1) (x x_1) + ∑ x_1 ∈ range 2, ∑ x_2 ∈ range (2 * n), 2 * inner ℝ ((m.a x_2) (x x_1)) (v m.Ψ x_1 x_2) + ∑ x ∈ range 2, ∑ x_1 ∈ range (2 * n), inner ℝ (v m.Ψ x x_1) (v m.Ψ x x_1) + ∑ x ∈ range 2, ∑ x_1 ∈ range (2 * n), ∑ x_2 ∈ range (2 * n), ω (x_2 / 2) / ω (x_1 / 2) * inner ℝ (v ((m.a x_2) m.Ψ) x x_1) (v ((m.a x_2) m.Ψ) x x_1) = …
  congr 1; congr 1; congr 1
  --> ⊢ ∑ x_1 ∈ range 2, inner ℝ (x x_1) (x x_1) = S2 n fun p q => u p * u q * g1 m m.Ψ m.Ψ p q
  · simp only [sum2, x, ii, g1, mul_add, S2, sum_add_distrib]
  --> ⊢ ∑ x_1 ∈ range 2, ∑ x_2 ∈ range (2 * n), 2 * inner ℝ ((m.a x_2) (x x_1)) (v m.Ψ x_1 x_2) = 2 * ∑ k ∈ range K, S2 n fun p q => u p * t k q * g2 m m.Ψ m.Ψ p q (a k) (b k)
  · simp only [← mul_sum, S2]; congr 1
    --> ⊢ ∑ i ∈ range 2, ∑ i_1 ∈ range (2 * n), inner ℝ ((m.a i_1) (x i)) (v m.Ψ i i_1) = ∑ k ∈ range K, ∑ x ∈ range n, ∑ x_1 ∈ range n, u x * t k x_1 * g2 m m.Ψ m.Ψ x x_1 (a k) (b k)
    rw [sum_comm, sum_modes, sum_comm_cycle (s := range K)]
    --> ⊢ ∑ p ∈ range n, ∑ σ ∈ range 2, ∑ x_1 ∈ range 2, inner ℝ ((m.a (2 * p + σ)) (x x_1)) (v m.Ψ x_1 (2 * p + σ)) = ∑ z ∈ range n, ∑ x ∈ range K, ∑ y ∈ range n, u y * t x z * g2 m m.Ψ m.Ψ y z (a x) (b x)
    refine sum_lt fun q _ => ?_
    --> q : ℕ;  x✝ : q < n
    --> ⊢ ∑ σ ∈ range 2, ∑ x_1 ∈ range 2, inner ℝ ((m.a (2 * q + σ)) (x x_1)) (v m.Ψ x_1 (2 * q + σ)) = ∑ x ∈ range K, ∑ y ∈ range n, u y * t x q * g2 m m.Ψ m.Ψ y q (a x) (b x)
    rw [sum_comm (s := range K)]
    --> ⊢ … = ∑ y ∈ range n, ∑ x ∈ range K, …
    simp only [g2, sum2]
    simp only [v, x, map_sum, map_smul, ii, r, mul_add, sum_add_distrib]
    ring
  --> ⊢ ∑ x ∈ range 2, ∑ x_1 ∈ range (2 * n), inner ℝ (v m.Ψ x x_1) (v m.Ψ x x_1) = S2 K fun k l => (∑ q ∈ range n, t k q * t l q) * g2 m m.Ψ m.Ψ (a k) (b k) (a l) (b l)
  · simpa only [div_one] using vv m.Ψ fun _ => 1
  --> ⊢ ∑ x ∈ range 2, ∑ x_1 ∈ range (2 * n), ∑ x_2 ∈ range (2 * n), ω (x_2 / 2) / ω (x_1 / 2) * inner ℝ (v ((m.a x_2) m.Ψ) x x_1) (v ((m.a x_2) m.Ψ) x x_1) = ∑ R ∈ range (2 * n), ω (R / 2) * S2 K fun k l => (∑ q ∈ range n, t k q * t l q / ω q) * g2 m ((m.a R) m.Ψ) ((m.a R) m.Ψ) (a k) (b k) (a l) (b l)
  · rw [sum_comm_cycle]
    --> ⊢ ∑ z ∈ range (2 * n), ∑ x ∈ range 2, ∑ y ∈ range (2 * n), ω (z / 2) / ω (y / 2) * inner ℝ (v ((m.a z) m.Ψ) x y) (v ((m.a z) m.Ψ) x y) = …
    refine sum_lt fun R _ => ?_
    --> R : ℕ;  x✝ : R < 2 * n
    --> ⊢ ∑ x ∈ range 2, ∑ y ∈ range (2 * n), ω (R / 2) / ω (y / 2) * inner ℝ (v ((m.a R) m.Ψ) x y) (v ((m.a R) m.Ψ) x y) = …
    simp only [← vv, mul_sum]
    --> ⊢ … = ∑ x ∈ range 2, ∑ i ∈ range (2 * n), ω (R / 2) * (inner ℝ (v ((m.a R) m.Ψ) x i) (v ((m.a R) m.Ψ) x i) / ω (i / 2))
    exact sum_lt fun _ _ => sum_lt fun _ _ => by ring

theorem hastings (m : Modes count) (n K A : ℕ) {ω w : ℕ → ℝ} (hω : ∀ p < n, 0 < ω p) (hw : ∀ k < K, 0 ≤ w k)
    (u : ℕ → ℕ → ℝ) (t : ℕ → ℕ → ℕ → ℝ) (a b : ℕ → ℕ)
    (h : psd K fun k l => (if k = l then w k else 0) - ∑ c ∈ range A, ∑ q ∈ range n, t k c q * t l c q / ω q) :
    0 ≤ S2 n (fun p q => ((∑ c ∈ range A, u c p * u c q) + if p = q then 4 * (∑ k ∈ range K, w k) * ω p else 0) * g1 m m.Ψ m.Ψ p q) +
      2 * ∑ k ∈ range K, S2 n (fun p q => (∑ c ∈ range A, u c p * t k c q) * g2 m m.Ψ m.Ψ p q (a k) (b k)) +
      S2 K fun k l => (∑ c ∈ range A, ∑ q ∈ range n, t k c q * t l c q) * g2 m m.Ψ m.Ψ (a k) (b k) (a l) (b l) := by
  have d := sum_nonneg fun c (_ : c ∈ range A) => dressed m n K hω (u c) (t · c) a b
  --> d : 0 ≤ ∑ i ∈ range A, ((((S2 n fun p q => u i p * u i q * g1 m m.Ψ m.Ψ p q) + 2 * ∑ k ∈ range K, S2 n fun p q => u i p * t k i q * g2 m m.Ψ m.Ψ p q (a k) (b k)) + S2 K fun k l => (∑ q ∈ range n, t k i q * t l i q) * g2 m m.Ψ m.Ψ (a k) (b k) (a l) (b l)) + ∑ R ∈ range (2 * n), ω (R / 2) * S2 K fun k l => (∑ q ∈ range n, t k i q * t l i q / ω q) * g2 m ((m.a R) m.Ψ) ((m.a R) m.Ψ) (a k) (b k) (a l) (b l))
  have sw (K) (f : ℕ → ℕ → ℕ → ℝ) (g : ℕ → ℕ → ℝ) :
      ∑ c ∈ range A, S2 K (fun p q => f c p q * g p q) = S2 K fun p q => (∑ c ∈ range A, f c p q) * g p q := by
    simp only [S2, sum_mul]; /-> ⊢ ∑ c ∈ range A, ∑ x ∈ range K, ∑ x_1 ∈ range K, f c x x_1 * g x x_1 = ∑ x ∈ range K, ∑ x_1 ∈ range K, ∑ i ∈ range A, f i x x_1 * g x x_1 -/ exact sum_comm_cycle.symm
  simp only [sum_add_distrib, ← mul_sum] at d
  --> d : 0 ≤ (((∑ x ∈ range A, S2 n fun p q => u x p * u x q * g1 m m.Ψ m.Ψ p q) + 2 * ∑ i ∈ range A, …) + ∑ x ∈ range A, S2 K fun k l => (∑ q ∈ range n, t k x q * t l x q) * …) + ∑ x ∈ range A, ∑ R ∈ range (2 * n), ω (R / 2) * S2 K fun k l => (∑ q ∈ range n, t k x q * t l x q / ω q) * …
  rw [sum_comm (t := range K), sum_comm (t := range (2 * n))] at d
  --> d : 0 ≤ ((… + 2 * ∑ y ∈ range K, ∑ x ∈ range A, S2 n fun p q => u x p * t y x q * g2 m m.Ψ m.Ψ p q (a y) (b y)) + …) + ∑ y ∈ range (2 * n), ∑ x ∈ range A, ω (y / 2) * S2 K fun k l => … * g2 m ((m.a y) m.Ψ) ((m.a y) m.Ψ) (a k) (b k) (a l) (b l)
  simp only [← mul_sum, sw] at d
  have bd (Φ : Fock) : (S2 K fun k l => (∑ c ∈ range A, ∑ q ∈ range n, t k c q * t l c q / ω q) *
      g2 m Φ Φ (a k) (b k) (a l) (b l)) ≤ 4 * (∑ k ∈ range K, w k) * inner ℝ Φ Φ := by
    have := psd_g2 m h (fun _ => Φ) a b
    --> this : 0 ≤ S2 K fun i j => ((if i = j then w i else 0) - ∑ c ∈ range A, ∑ q ∈ range n, t i c q * t j c q / ω q) * g2 m Φ Φ (a i) (b i) (a j) (b j)
    simp only [S2, sub_mul, sum_sub_distrib, sub_nonneg] at this
    --> this : ∑ x ∈ range K, ∑ x_1 ∈ range K, (∑ c ∈ range A, ∑ q ∈ range n, t x c q * t x_1 c q / ω q) * g2 m Φ Φ (a x) (b x) (a x_1) (b x_1) ≤ ∑ x ∈ range K, ∑ x_1 ∈ range K, (if x = x_1 then w x else 0) * g2 m Φ Φ (a x) (b x) (a x_1) (b x_1)
    refine this.trans ?_
    --> ⊢ ∑ x ∈ range K, ∑ x_1 ∈ range K, (if x = x_1 then w x else 0) * g2 m Φ Φ (a x) (b x) (a x_1) (b x_1) ≤ …
    rw [mul_sum, sum_mul]
    --> ⊢ … ≤ ∑ i ∈ range K, 4 * w i * inner ℝ Φ Φ
    refine sum_le_sum fun k hk => ?_
    --> k : ℕ;  hk : k ∈ range K
    --> ⊢ ∑ x ∈ range K, (if k = x then w k else 0) * g2 m Φ Φ (a k) (b k) (a x) (b x) ≤ 4 * w k * inner ℝ Φ Φ
    simp only [ite_mul, zero_mul, sum_ite_eq, hk, if_true]
    --> ⊢ w k * g2 m Φ Φ (a k) (b k) (a k) (b k) ≤ 4 * w k * inner ℝ Φ Φ
    have : g2 m Φ Φ (a k) (b k) (a k) (b k) ≤ 4 * inner ℝ Φ Φ :=
      (sum_le_sum fun _ _ => sum_le_sum fun _ _ => inner_aa_le m _ _ Φ).trans (by simp only [sum2]; /-> ⊢ inner ℝ Φ Φ + inner ℝ Φ Φ + (inner ℝ Φ Φ + inner ℝ Φ Φ) ≤ 4 * inner ℝ Φ Φ -/ linarith)
    nlinarith [hw k (mem_range.1 hk)]
  have le := sum_le_sum fun R (hR : R ∈ range (2 * n)) =>
    mul_le_mul_of_nonneg_left (bd (m.a R m.Ψ)) (hω (R / 2) (by have := mem_range.1 hR; omega)).le
  --> le : (∑ i ∈ range (2 * n), ω (i / 2) * S2 K fun k l => (∑ c ∈ range A, ∑ q ∈ range n, t k c q * t l c q / ω q) * g2 m ((m.a i) m.Ψ) ((m.a i) m.Ψ) (a k) (b k) (a l) (b l)) ≤ ∑ i ∈ range (2 * n), ω (i / 2) * ((4 * ∑ k ∈ range K, w k) * inner ℝ ((m.a i) m.Ψ) ((m.a i) m.Ψ))
  have e : ∑ R ∈ range (2 * n), ω (R / 2) * (4 * (∑ k ∈ range K, w k) * inner ℝ (m.a R m.Ψ) (m.a R m.Ψ)) =
      S2 n fun p q => (if p = q then 4 * (∑ k ∈ range K, w k) * ω p else 0) * g1 m m.Ψ m.Ψ p q := by
    rw [sum_modes]
    --> ⊢ ∑ p ∈ range n, ∑ σ ∈ range 2, ω ((2 * p + σ) / 2) * ((4 * ∑ k ∈ range K, w k) * inner ℝ ((m.a (2 * p + σ)) m.Ψ) ((m.a (2 * p + σ)) m.Ψ)) = …
    refine sum_congr rfl fun p hp => ?_
    --> p : ℕ;  hp : p ∈ range n  ⊢ … = ∑ q ∈ range n, (fun p q => …) p q
    simp only [ite_mul, zero_mul, sum_ite_eq, hp, if_true, g1, sum2, show (2 * p + 0) / 2 = p by omega, show (2 * p + 1) / 2 = p by omega]
    --> ⊢ ω p * ((4 * ∑ k ∈ range K, w k) * inner ℝ ((m.a (2 * p + 0)) m.Ψ) ((m.a (2 * p + 0)) m.Ψ)) + ω p * ((4 * ∑ k ∈ range K, w k) * inner ℝ ((m.a (2 * p + 1)) m.Ψ) ((m.a (2 * p + 1)) m.Ψ)) = (4 * ∑ k ∈ range K, w k) * ω p * (inner ℝ ((m.a (2 * p + 0)) m.Ψ) ((m.a (2 * p + 0)) m.Ψ) + inner ℝ ((m.a (2 * p + 1)) m.Ψ) ((m.a (2 * p + 1)) m.Ψ))
    ring
  simp only [add_mul, S2_add]
  --> ⊢ 0 ≤ (((S2 n fun p q => (∑ c ∈ range A, u c p * u c q) * g1 m m.Ψ m.Ψ p q) + S2 n fun p q => (if p = q then (4 * ∑ k ∈ range K, w k) * ω p else 0) * g1 m m.Ψ m.Ψ p q) + …) + …
  linarith

end Ry
end
end

-- Module Two
section
/-! A lower bound of finite rank on a positive interaction. -/
noncomputable section
namespace Ry
open QM Finset
open Numerics (psd)

def ten (f g : Space → ℝ) (y : Config 2) : ℝ := f (y 0) * g (y 1)
def RR (K : ℝ → ℝ) (F G : Config 2 → ℝ) : ℝ := ∫ y : Config 2, K ‖y 0 - y 1‖ * (F y * G y)
def pr (n : ℕ) (g X : ℕ → ℕ → ℝ) : ℝ := ∑ p ∈ range n, ∑ q ∈ range n, g p q * X p q
def Fn (n : ℕ) (φ : ℕ → Space → ℝ) (g : ℕ → ℕ → ℝ) (y : Config 2) : ℝ := pr n g fun p q => ten (φ p) (φ q) y
def sn (c : ℕ) : ℝ := if c < 2 then 1 else -1
def em (s : ℝ) (a b p q : ℕ) : ℝ := (if a = p ∧ b = q then 1 else 0) + s * if b = p ∧ a = q then 1 else 0
def hat (X : ℕ → ℕ → ℕ → ℕ → ℝ) (s : ℝ) (a b : ℕ) (t : ℝ) (c d : ℕ) : ℝ := X a b c d + t * X a b d c + s * (X b a c d + t * X b a d c)

variable {K : ℝ → ℝ} {F G : Config 2 → ℝ} {f g h k : Space → ℝ} {n : ℕ} {φ : ℕ → Space → ℝ}

theorem sn_cases (c) : sn c = 1 ∨ sn c = -1 := by unfold sn; split_ifs <;> simp

theorem rapid_ten (hf : Trial f) (hg : Trial g) : Rapid (ten f g) := hf.rapid.pair hg.rapid

theorem rapid_Fn (hφ : ∀ p < n, Trial (φ p)) (g) : Rapid (Fn n φ g) :=
  Rapid.sum _ fun p hp => Rapid.sum _ fun q hq => (rapid_ten (hφ p (mem_range.1 hp)) (hφ q (mem_range.1 hq))).const_mul _

theorem slow_pair (hK : Slow K) : Slow fun y : Config 2 => K ‖y 0 - y 1‖ := hK.comp_real (by fun_prop)

theorem RR_comm : RR K F G = RR K G F := by simp only [RR, mul_comm]

theorem RR_mul (c : ℝ) : RR K (fun y => c * F y) G = c * RR K F G := by
  simp only [RR, ← integral_const_mul]; congr 1; ext; /-> x✝ : Config 2  ⊢ K ‖x✝ 0 - x✝ 1‖ * (c * F x✝ * G x✝) = c * (K ‖x✝ 0 - x✝ 1‖ * (F x✝ * G x✝)) -/ ring

theorem RR_sum (hK : Slow K) {F : ℕ → Config 2 → ℝ} (hF : ∀ i < n, Rapid (F i)) (hG : Rapid G) :
    RR K (fun y => ∑ i ∈ range n, F i y) G = ∑ i ∈ range n, RR K (F i) G := by
  simp only [RR, sum_mul, mul_sum]
  --> ⊢ ∫ (y : Config 2), ∑ i ∈ range n, K ‖y 0 - y 1‖ * (F i y * G y) = ∑ i ∈ range n, ∫ (y : Config 2), K ‖y 0 - y 1‖ * (F i y * G y)
  exact integral_finsetSum _ fun i hi => (((hF i (mem_range.1 hi)).mul_slow hG.slow).slow_mul (slow_pair hK)).integrable

theorem RR_lin (hK : Slow K) {F : ℕ → Config 2 → ℝ} (c : ℕ → ℝ) (hF : ∀ i < n, Rapid (F i)) (hG : Rapid G) :
    RR K (fun y => ∑ i ∈ range n, c i * F i y) G = ∑ i ∈ range n, c i * RR K (F i) G :=
  (RR_sum hK (fun i hi => (hF i hi).const_mul _) hG).trans (sum_lt fun _ _ => RR_mul _)

theorem RR_Fn (hK : Slow K) (hφ : ∀ p < n, Trial (φ p)) (g) (hG : Rapid G) :
    RR K (Fn n φ g) G = pr n g fun p q => RR K (ten (φ p) (φ q)) G :=
  (RR_sum hK (fun p hp => Rapid.sum _ fun q hq => (rapid_ten (hφ p hp) (hφ q (mem_range.1 hq))).const_mul _) hG).trans
    (sum_lt fun p hp => RR_lin hK _ (fun q hq => rapid_ten (hφ p hp) (hφ q hq)) hG)

theorem RR_ten (hK : Slow K) (hf : Trial f) (hg : Trial g) (hh : Trial h) (hk : Trial k) :
    RR K (ten f h) (ten g k) = E4 K f g h k := by
  rw [RR, (integral_two_particles (((rapid_ten hf hh).mul_slow (rapid_ten hg hk).slow).slow_mul (slow_pair hK)).integrable).1]
  --> ⊢ ∫ (y : Space) (z : Space), K ‖![y, z] 0 - ![y, z] 1‖ * (ten f h ![y, z] * ten g k ![y, z]) = E4 K f g h k
  unfold E4 J2; congr 1; ext x; congr 1; ext y; simp [ten]; /-> x y : Space  ⊢ K ‖x - y‖ * (f x * h y * (g x * k y)) = f x * g x * (h y * k y) * K ‖x - y‖ -/ ring

theorem pr_em {a b} (ha : a < n) (hb : b < n) (s X) : pr n (em s a b) X = X a b + s * X b a := by
  simp [pr, em, add_mul, sum_add_distrib, ite_and, ha, hb]

theorem pr_sym (s : ℝ) (A X : ℕ → ℕ → ℝ) : pr n (fun p q => A p q + s * A q p) X = pr n A fun p q => X p q + s * X q p := by
  simp only [pr, add_mul, mul_add, sum_add_distrib]
  exact congrArg _ (sum_comm.trans (sum_lt fun _ _ => sum_lt fun _ _ => by ring))

/-- The four symmetry classes of a function of two electrons. -/
def Sec (c : ℕ) (F : Config 2 → ℝ) : Prop :=
  ∀ y, F (fun i => refl (y i)) = (-1) ^ c * F y ∧ F (y ∘ Equiv.swap 0 1) = sn c * F y

theorem Sec.sum {c} {F : ℕ → Config 2 → ℝ} (x : ℕ → ℝ) (h : ∀ i < n, x i = 0 ∨ Sec c (F i)) : Sec c fun y => ∑ i ∈ range n, x i * F i y :=
  fun y => by
    --> ⊢ ((fun y => ∑ i ∈ range n, x i * F i y) fun i => refl (y i)) = (-1) ^ c * (fun y => ∑ i ∈ range n, x i * F i y) y ∧ (fun y => ∑ i ∈ range n, x i * F i y) (y ∘ ⇑(Equiv.swap 0 1)) = sn c * (fun y => ∑ i ∈ range n, x i * F i y) y
    simp only [mul_sum]
    --> ⊢ (∑ i ∈ range n, x i * F i fun i => refl (y i)) = ∑ i ∈ range n, (-1) ^ c * (x i * F i y) ∧ ∑ i ∈ range n, x i * F i (y ∘ ⇑(Equiv.swap 0 1)) = ∑ i ∈ range n, sn c * (x i * F i y)
    constructor <;> refine sum_lt fun i hi => ?_ <;> rcases h i hi with z | z
    --> i : ℕ;  hi : i < n;  z : x i = 0  ⊢ (x i * F i fun i => refl (y i)) = (-1) ^ c * (x i * F i y)
    · simp [z]
    --> i : ℕ;  hi : i < n;  z : Sec c (F i)  ⊢ (x i * F i fun i => refl (y i)) = (-1) ^ c * (x i * F i y)
    · rw [(z y).1]; /-> ⊢ x i * ((-1) ^ c * F i y) = (-1) ^ c * (x i * F i y) -/ ring
    --> i : ℕ;  hi : i < n;  z : x i = 0  ⊢ x i * F i (y ∘ ⇑(Equiv.swap 0 1)) = sn c * (x i * F i y)
    · simp [z]
    --> i : ℕ;  hi : i < n;  z : Sec c (F i)  ⊢ x i * F i (y ∘ ⇑(Equiv.swap 0 1)) = sn c * (x i * F i y)
    · rw [(z y).2]; /-> ⊢ x i * (sn c * F i y) = sn c * (x i * F i y) -/ ring

theorem sec_pair {a b c} (hf : Par a f) (hg : Par b g) (e : (a + b) % 2 = c % 2) : Sec c fun y => ten f g y + sn c * ten g f y := fun y => by
  --> ⊢ ((fun y => ten f g y + sn c * ten g f y) fun i => refl (y i)) = (-1) ^ c * (fun y => ten f g y + sn c * ten g f y) y ∧ (fun y => ten f g y + sn c * ten g f y) (y ∘ ⇑(Equiv.swap 0 1)) = sn c * (fun y => ten f g y + sn c * ten g f y) y
  constructor
  --> ⊢ ((fun y => ten f g y + sn c * ten g f y) fun i => refl (y i)) = (-1) ^ c * (fun y => ten f g y + sn c * ten g f y) y
  · simp only [ten, hf _, hg _]; rw [neg_one_pow_eq_pow_mod_two c, ← e, ← neg_one_pow_eq_pow_mod_two]; /-> ⊢ (-1) ^ a * f (y 0) * ((-1) ^ b * g (y 1)) + sn c * ((-1) ^ b * g (y 0) * ((-1) ^ a * f (y 1))) = (-1) ^ (a + b) * (f (y 0) * g (y 1) + sn c * (g (y 0) * f (y 1))) -/ ring
  --> ⊢ (fun y => ten f g y + sn c * ten g f y) (y ∘ ⇑(Equiv.swap 0 1)) = sn c * (fun y => ten f g y + sn c * ten g f y) y
  · rcases sn_cases c with h | h <;> simp [ten, h] <;> ring

theorem RR_sec {c d} (hF : Sec c F) (hG : Sec d G) (hc : c < 4) (hd : d < 4) (ne : c ≠ d) : RR K F G = 0 := by
  have a : RR K F G = (-1) ^ c * (-1) ^ d * RR K F G := by
    have m : MeasurePreserving (MeasurableEquiv.piCongrRight fun _ : Fin 2 => refl.toMeasurableEquiv) :=
      volume_preserving_pi fun _ => refl.measurePreserving
    --> m : MeasurePreserving (⇑(MeasurableEquiv.piCongrRight fun x => refl.toMeasurableEquiv)) volume volume
    rw [RR, ← integral_const_mul, ← m.integral_comp']
    --> ⊢ ∫ (x : Fin 2 → Space), K ‖(MeasurableEquiv.piCongrRight fun x => refl.toMeasurableEquiv) x 0 - (MeasurableEquiv.piCongrRight fun x => refl.toMeasurableEquiv) x 1‖ * (F ((MeasurableEquiv.piCongrRight fun x => refl.toMeasurableEquiv) x) * G ((MeasurableEquiv.piCongrRight fun x => refl.toMeasurableEquiv) x)) ∂volume = ∫ (a : Config 2), (-1) ^ c * (-1) ^ d * (K ‖a 0 - a 1‖ * (F a * G a))
    congr 1; ext y
    --> y : Fin 2 → Space
    --> ⊢ K ‖… y 0 - … y 1‖ * (F (… y) * G (… y)) = (-1) ^ c * (-1) ^ d * (K ‖y 0 - y 1‖ * (F y * G y))
    change K ‖refl (y 0) - refl (y 1)‖ * (F (fun i => refl (y i)) * G fun i => refl (y i)) = _
    --> ⊢ K ‖refl (y 0) - refl (y 1)‖ * ((F fun i => refl (y i)) * G fun i => refl (y i)) = …
    rw [(hF y).1, (hG y).1, ← map_sub, LinearIsometryEquiv.norm_map]; /-> ⊢ K ‖y 0 - y 1‖ * ((-1) ^ c * F y * ((-1) ^ d * G y)) = (-1) ^ c * (-1) ^ d * (K ‖y 0 - y 1‖ * (F y * G y)) -/ ring
  have b : RR K F G = sn c * sn d * RR K F G := by
    rw [RR, ← integral_const_mul, ← integral_relabel (Equiv.swap 0 1)]
    --> ⊢ ∫ (x : Config 2), K ‖(x ∘ ⇑(Equiv.swap 0 1)) 0 - (x ∘ ⇑(Equiv.swap 0 1)) 1‖ * (F (x ∘ ⇑(Equiv.swap 0 1)) * G (x ∘ ⇑(Equiv.swap 0 1))) = ∫ (a : Config 2), sn c * sn d * (K ‖a 0 - a 1‖ * (F a * G a))
    congr 1; ext y
    --> y : Config 2
    --> ⊢ K ‖(y ∘ ⇑(Equiv.swap 0 1)) 0 - (y ∘ ⇑(Equiv.swap 0 1)) 1‖ * (F (y ∘ ⇑(Equiv.swap 0 1)) * G (y ∘ ⇑(Equiv.swap 0 1))) = sn c * sn d * (K ‖y 0 - y 1‖ * (F y * G y))
    rw [(hF y).2, (hG y).2]; simp only [Function.comp, Equiv.swap_apply_left, Equiv.swap_apply_right, norm_sub_rev (y 1)]; /-> ⊢ K ‖y 0 - y 1‖ * (sn c * F y * (sn d * G y)) = sn c * sn d * (K ‖y 0 - y 1‖ * (F y * G y)) -/ ring
  interval_cases c <;> interval_cases d <;> first | exact absurd rfl ne | (norm_num [sn] at a b; linarith)

theorem bazley_classes (hK : Slow K) (hI : Slow fun r => (K r)⁻¹) (pos : ∀ r > 0, 0 < K r) {u : Config 2 → ℝ} (hu : Rapid u) {nx : ℕ → ℕ}
    {E : ℕ → ℕ → Config 2 → ℝ} (hE : ∀ c < 4, ∀ i < nx c, Rapid (E c i) ∧ Sec c (E c i)) (x : ℕ → ℕ → ℝ) :
    ∑ c ∈ range 4, (2 * ∑ i ∈ range (nx c), x c i * RR (fun _ => 1) (E c i) u - quad (nx c) (fun i j => RR K (E c i) (E c j)) (x c)) ≤
      ∫ y : Config 2, (K ‖y 0 - y 1‖)⁻¹ * u y ^ 2 := by
  let G (c) (y) := ∑ i ∈ range (nx c), x c i * E c i y
  have rE := fun c hc i hi => (hE c hc i hi).1
  --> rE : ∀ c < 4, ∀ i < nx c, Rapid (E c i)
  have rG (c) (hc : c < 4) : Rapid (G c) := Rapid.sum _ fun i hi => (rE c hc i (mem_range.1 hi)).const_mul _
  have sG (c) (hc : c < 4) : Sec c (G c) := Sec.sum _ fun i hi => .inr (hE c hc i hi).2
  obtain ⟨H, hH⟩ : ∃ H, H = fun y => ∑ c ∈ range 4, G c y := ⟨_, rfl⟩
  have rH : Rapid H := hH ▸ Rapid.sum _ fun c hc => rG c (mem_range.1 hc)
  refine le_of_eq_of_le (b := 2 * RR (fun _ => 1) H u - RR K H H) ?_ ?_
  --> ⊢ … = 2 * RR (fun x => 1) H u - RR K H H
  · conv_rhs => arg 1; rw [hH, RR_sum (.const 1) rG hu, mul_sum]
    --> ⊢ … = ∑ i ∈ range 4, 2 * RR (fun x => 1) (G i) u - RR K H H
    conv_rhs => arg 2; arg 2; rw [hH]
    --> ⊢ … = … - RR K (fun y => ∑ c ∈ range 4, G c y) H
    rw [RR_sum hK rG rH, ← sum_sub_distrib]
    --> ⊢ … = ∑ x ∈ range 4, (2 * RR (fun x => 1) (G x) u - RR K (G x) H)
    refine sum_lt fun c hc => ?_
    --> c : ℕ;  hc : c < 4  ⊢ … - … = 2 * RR (fun x => 1) (G c) u - RR K (G c) H
    rw [RR_comm (G := H), hH, RR_sum hK rG (rG c hc), sum_eq_single_of_mem c (mem_range.2 hc)
      fun d hd ne => RR_sec (sG d (mem_range.1 hd)) (sG c hc) (mem_range.1 hd) hc ne, RR_lin (.const 1) _ (rE c hc) hu,
      RR_lin hK _ (rE c hc) (rG c hc)]
    --> ⊢ … = 2 * ∑ i ∈ range (nx c), x c i * RR (fun x => 1) (E c i) u - ∑ i ∈ range (nx c), x c i * RR K (E c i) (G c)
    refine congrArg _ (sum_lt fun i hi => ?_)
    --> i : ℕ;  hi : i < nx c
    --> ⊢ ∑ j ∈ range (nx c), x c i * (fun i j => RR K (E c i) (E c j)) i j * x c j = x c i * RR K (E c i) (G c)
    rw [RR_comm (G := G c), RR_lin hK _ (rE c hc) (rE c hc i hi), mul_sum]
    --> ⊢ … = ∑ i_1 ∈ range (nx c), x c i * (x c i_1 * RR K (E c i_1) (E c i))
    exact sum_lt fun j _ => by simp only [RR_comm (F := E c j)]; /-> j : ℕ;  x✝ : j < nx c  ⊢ x c i * RR K (E c i) (E c j) * x c j = x c i * (x c j * RR K (E c i) (E c j)) -/ ring
  --> ⊢ 2 * RR (fun x => 1) H u - RR K H H ≤ ∫ (y : Config 2), (K ‖y 0 - y 1‖)⁻¹ * u y ^ 2
  have i (K) (hK : Slow K) (u) (hu : Rapid u) : Integrable fun y : Config 2 => K ‖y 0 - y 1‖ * (H y * u y) :=
    ((rH.mul_slow hu.slow).slow_mul (slow_pair hK)).integrable
  rw [RR, RR, ← integral_const_mul, ← integral_sub ((i _ (.const 1) u hu).const_mul 2) (i K hK H rH)]
  --> ⊢ ∫ (a : Config 2), 2 * (1 * (H a * u a)) - K ‖a 0 - a 1‖ * (H a * H a) ≤ …
  refine integral_mono_ae (((i _ (.const 1) u hu).const_mul 2).sub (i K hK H rH)) ((hu.pow 2).slow_mul (slow_pair hI)).integrable
    (ae_distinct.mono fun y hy => ?_)
  --> y : Config 2;  hy : ∀ (i j : Fin 2), i ≠ j → y i ≠ y j
  --> ⊢ (fun a => 2 * (1 * (H a * u a)) - K ‖a 0 - a 1‖ * (H a * H a)) y ≤ (fun y => (K ‖y 0 - y 1‖)⁻¹ * u y ^ 2) y
  have p := pos _ (norm_sub_pos_iff.2 (hy 0 1 (by decide)))
  --> p : 0 < K ‖y 0 - y 1‖
  refine sub_nonneg.1 ((div_nonneg (sq_nonneg (u y - K ‖y 0 - y 1‖ * H y)) p.le).trans_eq ?_)
  --> ⊢ (u y - K ‖y 0 - y 1‖ * H y) ^ 2 / K ‖y 0 - y 1‖ = … - (fun a => 2 * (1 * (H a * u a)) - K ‖a 0 - a 1‖ * (H a * H a)) y
  simp only; field_simp; /-> ⊢ (u y - K ‖y 0 - y 1‖ * H y) ^ 2 = u y ^ 2 - K ‖y 0 - y 1‖ * H y * (u y * 2 - K ‖y 0 - y 1‖ * H y) -/ ring

theorem lift_forms {N up : ℕ} {ψ : Config N → ℝ} (hP : Pauli up ψ) (hψ : Test ψ) {V : ℝ → ℝ} (hV : Slow V) (hφ : ∀ p, Trial (φ p))
    (L : (ℕ → ℕ → ℕ → ℕ → ℝ) → ℝ) (hL : ∃ U : ℕ → ℕ → ℕ → ℕ → ℝ, ∀ X, L X = S4 n fun p q r s => U p q r s * X p q r s)
    (h : ∀ u, Test u → L (fun p q r s => RR (fun _ => 1) (ten (φ p) (φ q)) u * RR (fun _ => 1) (ten (φ r) (φ s)) u) ≤ ∫ y : Config 2, V ‖y 0 - y 1‖ * u y ^ 2)
    {X} (hX : ∀ p < n, ∀ q < n, ∀ r < n, ∀ s < n, X p q r s = ∑ σ ∈ range 2, ∑ τ ∈ range 2, spinRdm₂ up ψ σ τ (φ p) (φ q) (φ r) (φ s)) :
    L X ≤ 2 * ∑ i, ∑ j ∈ Iio i, ∫ x, V ‖x i - x j‖ * ψ x ^ 2 := by
  obtain ⟨U, hU⟩ := hL
  --> U : ℕ → ℕ → ℕ → ℕ → ℝ
  --> hU : ∀ (X : ℕ → ℕ → ℕ → ℕ → ℝ), L X = S4 n fun p q r s => U p q r s * X p q r s
  have l := sum_le_sum fun σ (_ : σ ∈ range 2) => sum_le_sum fun τ (_ : τ ∈ range 2) =>
    lift_pairs (I := range n ×ˢ range n) (M := fun a b => U a.1 a.2 b.1 b.2) (f := fun a => φ a.1) (g := fun a => φ a.2) σ τ hP hψ
      (slow_pair hV).weight (fun _ _ => ⟨(hφ _).rapid, (hφ _).rapid⟩) fun u hu _ => by
        --> σ : ℕ;  x✝² : σ ∈ range 2;  τ : ℕ;  x✝¹ : τ ∈ range 2;  u : (Fin 2 → Space) → ℝ;  hu : Test u
        --> x✝ : σ = τ → Pauli 2 u
        --> ⊢ ∑ a ∈ range n ×ˢ range n, ∑ b ∈ range n ×ˢ range n, U a.1 a.2 b.1 b.2 * ((∫ (y : Fin 2 → Space), φ a.1 (y 0) * φ a.2 (y 1) * u y) * ∫ (y : Fin 2 → Space), φ b.1 (y 0) * φ b.2 (y 1) * u y) ≤ ∫ (y : Config 2), V ‖y 0 - y 1‖ * u y ^ 2
        simpa only [hU, S4, sum_product, RR, ten, one_mul] using h u hu
  --> l : ∑ i ∈ range 2, ∑ i_1 ∈ range 2, ∑ a ∈ range n ×ˢ range n, ∑ b ∈ range n ×ˢ range n, U a.1 a.2 b.1 b.2 * spinRdm₂ up ψ i i_1 (φ a.1) (φ a.2) (φ b.1) (φ b.2) ≤ ∑ i ∈ range 2, ∑ i_1 ∈ range 2, ∑ i with spin up i = i, ∑ j with spin up j = i_1 ∧ j ≠ i, ∫ (x : Config N), V ‖![x i, x j] 0 - ![x i, x j] 1‖ * ψ x ^ 2
  rw [← sum_pairs_by_spin] at l
  --> l : … ≤ ∑ i, ∑ j < i, ((∫ (x : Config N), …) + ∫ (x : Config N), V ‖![x j, x i] 0 - ![x j, x i] 1‖ * ψ x ^ 2)
  refine le_of_eq_of_le ?_ (l.trans_eq ?_)
  --> ⊢ L X = ∑ i ∈ range 2, ∑ i_1 ∈ range 2, ∑ a ∈ range n ×ˢ range n, ∑ b ∈ range n ×ˢ range n, U a.1 a.2 b.1 b.2 * spinRdm₂ up ψ i i_1 (φ a.1) (φ a.2) (φ b.1) (φ b.2)
  · rw [hU, S4_congr fun p hp q hq r hr s hs => by rw [hX p hp q hq r hr s hs]]
    --> ⊢ (S4 n fun p q r s => U p q r s * ∑ σ ∈ range 2, ∑ τ ∈ range 2, spinRdm₂ up ψ σ τ (φ p) (φ q) (φ r) (φ s)) = …
    simp only [sum2, mul_add, S4, sum_add_distrib, sum_product]
  --> ⊢ ∑ i, ∑ j < i, ((∫ (x : Config N), V ‖![x i, x j] 0 - ![x i, x j] 1‖ * ψ x ^ 2) + ∫ (x : Config N), V ‖![x j, x i] 0 - ![x j, x i] 1‖ * ψ x ^ 2) = …
  · simp only [mul_sum]
    --> ⊢ … = ∑ x, ∑ i < x, 2 * ∫ (x_1 : Config N), V ‖x_1 x - x_1 i‖ * ψ x_1 ^ 2
    exact sum_congr rfl fun i _ => sum_congr rfl fun j _ => by
      --> i : Fin N;  x✝¹ : i ∈ univ;  j : Fin N;  x✝ : j ∈ Iio i
      --> ⊢ … + … = 2 * ∫ (x : Config N), V ‖x i - x j‖ * ψ x ^ 2
      simp only [Matrix.cons_val_zero, Matrix.cons_val_one, two_mul]
      --> ⊢ (∫ (x : Config N), V ‖x i - x j‖ * ψ x ^ 2) + ∫ (x : Config N), V ‖x j - x i‖ * ψ x ^ 2 = (∫ (x : Config N), V ‖x i - x j‖ * ψ x ^ 2) + …
      congr 2; ext x; /-> x : Config N  ⊢ V ‖x j - x i‖ * ψ x ^ 2 = V ‖x i - x j‖ * ψ x ^ 2 -/ rw [norm_sub_rev]

theorem hat_cross {X : ℕ → ℕ → ℕ → ℕ → ℝ} (hX : ∀ p q r s, X q p s r = X p q r s) {c d} (ne : ¬(c < 2 ↔ d < 2)) (a b a' b') :
    hat X (sn c) a b (sn d) a' b' = 0 := by
  rw [hat, hX a b a' b', hX a b b' a']
  --> ⊢ X a b a' b' + sn d * X a b b' a' + sn c * (X a b b' a' + sn d * X a b a' b') = 0
  unfold sn; /-> ⊢ X a b a' b' + (if d < 2 then 1 else -1) * X a b b' a' + (if c < 2 then 1 else -1) * (X a b b' a' + (if d < 2 then 1 else -1) * X a b a' b') = 0 -/ split_ifs <;> first | omega | ring

theorem fold {X U : ℕ → ℕ → ℕ → ℕ → ℝ} (hX : ∀ p q r s, X q p s r = X p q r s) {In : ℕ → ℕ → Prop} {oc np : ℕ → ℕ} {a b : ℕ → ℕ → ℕ} {w : ℕ → ℕ → ℝ}
    (hU : ∀ p < n, ∀ q < n, ∀ r < n, ∀ s < n, ¬(In p q ∧ In r s ∧ (oc p + oc q + oc r + oc s) % 2 = 0) → U p q r s = 0)
    (hl : ∀ c < 4, ∀ i < np c, a c i < n ∧ b c i < n ∧ (oc (a c i) + oc (b c i)) % 2 = c % 2)
    (full : ∀ p < n, ∀ q < n, In p q → ∀ e < 2, ∑ c ∈ range 4, ∑ i ∈ range (np c), w c i * sn c ^ e * em 1 (a c i) (b c i) p q =
      if p = q then 0.5 else if e = 0 then 1 else 0) :
    S4 n (fun p q r s => U p q r s * X p q r s) = ∑ c ∈ range 4, S2 (np c) fun i j =>
      w c i * w c j * hat U (sn c) (a c i) (b c i) (sn c) (a c j) (b c j) * hat X (sn c) (a c i) (b c i) (sn c) (a c j) (b c j) := by
  have one (F : ℕ → ℕ → ℕ → ℕ → ℝ) (hF : ∀ p < n, ∀ q < n, ¬In p q → ∀ r s, F p q r s = 0) :
      S2 n (fun p q => F p q p q) = ∑ c ∈ range 4, ∑ i ∈ range (np c), w c i * hat F (sn c) (a c i) (b c i) (sn c) (a c i) (b c i) := by
    trans ∑ c ∈ range 4, ∑ i ∈ range (np c), pr n (em 1 (a c i) (b c i)) fun p q => w c i * (F p q p q + sn c * F p q q p)
    --> ⊢ (S2 n fun p q => F p q p q) = ∑ c ∈ range 4, ∑ i ∈ range (np c), pr n (em 1 (a c i) (b c i)) fun p q => w c i * (F p q p q + sn c * F p q q p)
    · simp only [pr, sum_comm (s := range (np _)) (t := range n), sum_comm (s := range 4) (t := range n)]
      --> ⊢ (S2 n fun p q => F p q p q) = ∑ x ∈ range n, ∑ y ∈ range n, ∑ x_1 ∈ range 4, ∑ x_2 ∈ range (np x_1), em 1 (a x_1 x_2) (b x_1 x_2) x y * (w x_1 x_2 * (F x y x y + sn x_1 * F x y y x))
      refine S2_congr fun p hp q hq => ?_
      --> p : ℕ;  hp : p < n;  q : ℕ;  hq : q < n
      --> ⊢ F p q p q = ∑ x ∈ range 4, ∑ x_1 ∈ range (np x), em 1 (a x x_1) (b x x_1) p q * (w x x_1 * (F p q p q + sn x * F p q q p))
      by_cases c : In p q; swap; /-> c : ¬In p q -/ simp [hF p hp q hq c]
      --> c : In p q
      trans (if p = q then 0.5 else if 0 = 0 then 1 else 0) * F p q p q + (if p = q then 0.5 else if 1 = 0 then 1 else 0) * F p q q p
      --> ⊢ F p q p q = (if p = q then 0.5 else if 0 = 0 then 1 else 0) * F p q p q + (if p = q then 0.5 else if 1 = 0 then 1 else 0) * F p q q p
      · by_cases e : p = q <;> simp [e]; /-> e : p = q  ⊢ F q q q q = 0.5 * F q q q q + 0.5 * F q q q q -/ ring
      --> ⊢ (if p = q then 0.5 else if 0 = 0 then 1 else 0) * F p q p q + (if p = q then 0.5 else if 1 = 0 then 1 else 0) * F p q q p = …
      rw [← full p hp q hq c 0 (by omega), ← full p hp q hq c 1 (by omega)]
      --> ⊢ (∑ c ∈ range 4, ∑ i ∈ range (np c), w c i * sn c ^ 0 * em 1 (a c i) (b c i) p q) * F p q p q + (∑ c ∈ range 4, ∑ i ∈ range (np c), w c i * sn c ^ 1 * em 1 (a c i) (b c i) p q) * F p q q p = …
      simp only [sum_mul, ← sum_add_distrib]
      --> ⊢ ∑ x ∈ range 4, ∑ x_1 ∈ range (np x), (w x x_1 * sn x ^ 0 * em 1 (a x x_1) (b x x_1) p q * F p q p q + w x x_1 * sn x ^ 1 * em 1 (a x x_1) (b x x_1) p q * F p q q p) = …
      exact sum_lt fun _ _ => sum_lt fun _ _ => by ring
    --> ⊢ (∑ c ∈ range 4, ∑ i ∈ range (np c), pr n (em 1 (a c i) (b c i)) fun p q => w c i * (F p q p q + sn c * F p q q p)) = …
    · refine sum_lt fun c hc => sum_lt fun i hi => ?_
      --> c : ℕ;  hc : c < 4;  i : ℕ;  hi : i < np c  ⊢ (pr n (em 1 (a c i) (b c i)) …) = …
      rw [pr_em (hl c hc i hi).1 (hl c hc i hi).2.1, hat]
      --> ⊢ w c i * (F (a c i) (b c i) (a c i) (b c i) + sn c * F (a c i) (b c i) (b c i) (a c i)) + 1 * (w c i * (F (b c i) (a c i) (b c i) (a c i) + sn c * F (b c i) (a c i) (a c i) (b c i))) = w c i * (F (a c i) (b c i) (a c i) (b c i) + sn c * F (a c i) (b c i) (b c i) (a c i) + sn c * (F (b c i) (a c i) (a c i) (b c i) + sn c * F (b c i) (a c i) (b c i) (a c i)))
      rcases sn_cases c with h | h <;> rw [h] <;> ring
  refine (one (fun p q p' q' => S2 n fun r s => U p q r s * X p' q' r s) fun p hp q hq no _ _ => sum_eq_zero fun r hr => sum_eq_zero fun s hs =>
    mul_eq_zero_of_left (hU p hp q hq r (mem_range.1 hr) s (mem_range.1 hs) fun h => no h.1) _).trans (sum_lt fun c hc => sum_lt fun i hi => ?_)
  --> c : ℕ;  hc : c < 4;  i : ℕ;  hi : i < np c
  --> ⊢ w c i * hat (fun p q p' q' => S2 n fun r s => U p q r s * X p' q' r s) (sn c) (a c i) (b c i) (sn c) (a c i) (b c i) = ∑ q ∈ range (np c), (fun i j => …) i q
  obtain ⟨ha, hb, cl⟩ := hl c hc i hi
  --> ha : a c i < n;  hb : b c i < n;  cl : (oc (a c i) + oc (b c i)) % 2 = c % 2
  trans S2 n fun r s => w c i * (U (a c i) (b c i) r s + sn c * U (b c i) (a c i) r s) * (X (a c i) (b c i) r s + sn c * X (b c i) (a c i) r s)
  --> ⊢ … = S2 n fun r s => w c i * (U (a c i) (b c i) r s + sn c * U (b c i) (a c i) r s) * (X (a c i) (b c i) r s + sn c * X (b c i) (a c i) r s)
  · simp only [hat, S2, mul_sum, ← sum_add_distrib]; exact sum_lt fun _ _ => sum_lt fun _ _ => by ring
  --> ⊢ (S2 n fun r s => w c i * (U (a c i) (b c i) r s + sn c * U (b c i) (a c i) r s) * (X (a c i) (b c i) r s + sn c * X (b c i) (a c i) r s)) = …
  rw [one (fun r s r' s' => w c i * (U (a c i) (b c i) r s + sn c * U (b c i) (a c i) r s) * (X (a c i) (b c i) r' s' + sn c * X (b c i) (a c i) r' s'))
    fun r hr s hs no _ _ => by simp [hU _ ha _ hb r hr s hs fun h => no h.2.1, hU _ hb _ ha r hr s hs fun h => no h.2.1],
    sum_eq_single_of_mem c (mem_range.2 hc)]
  --> ⊢ ∑ i_1 ∈ range (np c), w c i_1 * hat (fun r s r' s' => … * (X (a c i) (b c i) r' s' + sn c * X (b c i) (a c i) r' s')) (sn c) (a c i_1) (b c i_1) (sn c) (a c i_1) (b c i_1) = …
  · exact sum_lt fun j _ => by simp only [hat]; /-> j : ℕ;  x✝ : j < np c  ⊢ (long) -/ ring
  --> ⊢ ∀ b_1 ∈ range 4, b_1 ≠ c → ∑ i_1 ∈ range (np b_1), w b_1 i_1 * hat (fun r s r' s' => … * (X (a c i) (b c i) r' s' + sn c * X (b c i) (a c i) r' s')) (sn b_1) (a b_1 i_1) (b b_1 i_1) (sn b_1) (a b_1 i_1) (b b_1 i_1) = 0
  refine fun d hd ne => sum_eq_zero fun j hj => ?_
  --> d : ℕ;  hd : d ∈ range 4;  ne : d ≠ c;  j : ℕ;  hj : j ∈ range (np d)
  --> ⊢ w d j * hat … (sn d) (a d j) (b d j) (sn d) (a d j) (b d j) = 0
  rw [mem_range] at hd hj
  --> hd : d < 4;  hj : j < np d
  obtain ⟨ha', hb', cl'⟩ := hl d hd j hj
  --> ha' : a d j < n;  hb' : b d j < n;  cl' : (oc (a d j) + oc (b d j)) % 2 = d % 2
  trans w c i * w d j * (hat U (sn c) (a c i) (b c i) (sn d) (a d j) (b d j) * hat X (sn c) (a c i) (b c i) (sn d) (a d j) (b d j))
  --> ⊢ … = w c i * w d j * (hat U (sn c) (a c i) (b c i) (sn d) (a d j) (b d j) * hat X (sn c) (a c i) (b c i) (sn d) (a d j) (b d j))
  · simp only [hat]; ring
  --> ⊢ w c i * w d j * (hat U (sn c) (a c i) (b c i) (sn d) (a d j) (b d j) * hat X (sn c) (a c i) (b c i) (sn d) (a d j) (b d j)) = 0
  by_cases e : c < 2 ↔ d < 2
  --> e : c < 2 ↔ d < 2
  · rw [hat, hU _ ha _ hb _ ha' _ hb' fun h => by omega, hU _ ha _ hb _ hb' _ ha' fun h => by omega,
      hU _ hb _ ha _ ha' _ hb' fun h => by omega, hU _ hb _ ha _ hb' _ ha' fun h => by omega]; /-> ⊢ w c i * w d j * ((0 + sn d * 0 + sn c * (0 + sn d * 0)) * …) = 0 -/ ring
  --> e : ¬(c < 2 ↔ d < 2)
  · rw [hat_cross hX e]; /-> ⊢ w c i * w d j * (hat U (sn c) (a c i) (b c i) (sn d) (a d j) (b d j) * 0) = 0 -/ ring

theorem psd_hat {count} {m : Modes count} (P : Parts m) (k : ℕ) {J A} (h : psd J A) (s : ℝ) (a b : ℕ → ℕ) :
    0 ≤ S2 J fun i j => A i j * hat (P.Γ k) s (a i) (b i) s (a j) (b j) := by
  let x (σ τ p q : ℕ) := m.a (2 * q + τ) (m.a (2 * p + σ) (P.ψ (k + val q + val p)))
  have t (σ τ) : 0 ≤ S2 J _ := Fock.sum_inner_nonneg h fun i => x σ τ (a i) (b i) + s • x σ τ (b i) (a i)
  --> t : ∀ (σ τ : ℕ), 0 ≤ S2 J fun p q => A p q * inner ℝ (x σ τ (a p) (b p) + s • x σ τ (b p) (a p)) (x σ τ (a q) (b q) + s • x σ τ (b q) (a q))
  refine (add_nonneg (add_nonneg (t 0 0) (t 0 1)) (add_nonneg (t 1 0) (t 1 1))).trans_eq ?_
  simp only [← S2_add]
  refine S2_congr fun i _ j _ => ?_
  --> i : ℕ;  x✝¹ : i < J;  j : ℕ;  x✝ : j < J  ⊢ (long)
  simp only [hat, Parts.Γ, g2, sum2, inner_add_left, inner_add_right, real_inner_smul_left, real_inner_smul_right, x]; ring

end Ry
end
end

-- Module RA
def RA.Facts : Prop :=
  ((Numerics.«r_n0» ≤ Numerics.«r_n») ∧ ((Numerics.«r_n» ≤ (300 : ℕ)) ∧ (Numerics.«r_nI» ≤ Numerics.«r_nO»))) ∧
  (∀ «e» : ℕ, «e» < Numerics.«r_nE» → ((0 : ℝ) < (Numerics.«r_ex» «e»))) ∧
  (∀ «a» : ℕ, «a» < Numerics.«r_n» → (((Numerics.«r_be» «a») < Numerics.«r_nE») ∧ (∀ «m» : ℕ, «m» < (Numerics.«r_bn» «a») → (((((Numerics.«r_bl» «a» «m» (0 : ℕ)) + (Numerics.«r_bl» «a» «m» (1 : ℕ))) + (Numerics.«r_bl» «a» «m» (2 : ℕ))) ≤ (Numerics.«r_eL» (Numerics.«r_be» «a»))) ∧ (((Numerics.«r_bl» «a» «m» (2 : ℕ)) % (2 : ℕ)) = (Numerics.«r_cl» «a»)))))) ∧
  (∀ «p» : ℕ, «p» < Numerics.«r_nO» → (((Numerics.«r_oc» «p») < (2 : ℕ)) ∧ ((0 : ℝ) < (Numerics.«r_w» «p»)))) ∧
  True
section
noncomputable section
namespace Ry.R
open QM Finset Numerics

def bf (a : ℕ) (x : Space) : ℝ := ∑ m ∈ range (r_bn a),
  r_bc a m * gto (r_ex (r_be a)) (flat (r_cx (r_be a)) (r_cy (r_be a))) ![r_bl a m 0, r_bl a m 1, r_bl a m 2] x

def herm (e f t u v : ℕ) (x : Space) : ℝ := hermiteGauss (r_ex e + r_ex f) ![t, u, v]
  (flat ((r_ex e * r_cx e + r_ex f * r_cx f) / (r_ex e + r_ex f)) ((r_ex e * r_cy e + r_ex f * r_cy f) / (r_ex e + r_ex f)) - x)

theorem cl_lt (a) : r_cl a < 2 := by unfold r_cl; /-> ⊢ (if a < r_n0 then 0 else 1) < 2 -/ split_ifs <;> omega

variable (hA : RA.Facts)
include hA

theorem ex_pos {a} (h : a < r_n) : 0 < r_ex (r_be a) := hA.2.1 _ (hA.2.2.1 a h).1

theorem trial_bf {a} (h : a < r_n) : Trial (bf a) := by
  have := ex_pos hA h
  --> this : 0 < r_ex (r_be a)
  unfold bf; /-> ⊢ Trial fun x => ∑ m ∈ range (r_bn a), r_bc a m * gto (r_ex (r_be a)) (flat (r_cx (r_be a)) (r_cy (r_be a))) ![r_bl a m 0, r_bl a m 1, r_bl a m 2] x -/ fun_prop (disch := assumption)

theorem par_bf {a} (h : a < r_n) : Par (r_cl a) (bf a) :=
  Par.sum _ fun m hm => (par_gto _ _ _ _ _ _).congr (by have := ((hA.2.2.1 a h).2 m hm).2; /-> this : r_bl a m 2 % 2 = r_cl a  ⊢ r_bl a m 2 % 2 = r_cl a % 2 -/ omega)

theorem block {c t} (hc : c < 2) (h : t < r_len c) : r_off c + t < r_n ∧ r_cl (r_off c + t) = c := by
  have := hA.1.1
  --> this : r_n0 ≤ r_n
  simp only [r_len, r_off, r_cl] at *
  --> h : t < if c = 0 then r_n0 else r_n - r_n0
  --> ⊢ (if c = 0 then 0 else r_n0) + t < r_n ∧ (if (if c = 0 then 0 else r_n0) + t < r_n0 then 0 else 1) = c
  split_ifs at * <;> omega

theorem len_le (c) : r_len c ≤ 300 := by
  have := hA.1
  --> this : r_n0 ≤ r_n ∧ r_n ≤ 300 ∧ r_nI ≤ r_nO
  unfold r_len; /-> ⊢ (if c = 0 then r_n0 else r_n - r_n0) ≤ 300 -/ split_ifs <;> omega

theorem sum_block {c} (hc : c < 2) {f : ℕ → ℝ} (h : ∀ a < r_n, r_cl a ≠ c → f a = 0) :
    ∑ t ∈ range (r_len c), f (r_off c + t) = ∑ a ∈ range r_n, f a := by
  refine sum_of_injOn (r_off c + ·) (fun _ _ _ _ e => by simpa using e)
    (fun t ht => mem_range.2 (block hA hc (mem_range.1 ht)).1) (fun a ha no => h a (mem_range.1 ha) fun e => no ?_) fun _ _ => rfl
  --> a : ℕ;  ha : a ∈ range r_n;  no : a ∉ (fun x => r_off c + x) '' ↑(range (r_len c));  e : r_cl a = c
  --> ⊢ a ∈ (fun x => r_off c + x) '' ↑(range (r_len c))
  rw [mem_range] at ha
  --> ha : a < r_n
  refine ⟨a - r_off c, mem_range.2 ?_, ?_⟩ <;> simp only [r_len, r_off, r_cl] at * <;> split_ifs at * <;> omega

theorem bf_mul {a b} (ha : a < r_n) (hb : b < r_n) (x) : bf a x * bf b x =
    ∑ t ∈ range (r_eL (r_be a) + r_eL (r_be b) + 1), ∑ u ∈ range (r_eL (r_be a) + r_eL (r_be b) + 1),
      ∑ v ∈ range (r_eL (r_be a) + r_eL (r_be b) + 1), r_Hc a b t u v * herm (r_be a) (r_be b) t u v x := by
  simp only [r_Hc, sum_mul]
  --> ⊢ bf a x * bf b x = ∑ x_1 ∈ …, ∑ x_2 ∈ …, ∑ v ∈ …, ∑ x_3 ∈ range (r_bn a), ∑ i ∈ range (r_bn b), r_bc a x_3 * r_bc b i * r_Ep (r_be a) (r_be b) 0 (r_bl a x_3 0) (r_bl b i 0) x_1 * r_Ep (r_be a) (r_be b) 1 (r_bl a x_3 1) (r_bl b i 1) x_2 * r_Ep (r_be a) (r_be b) 2 (r_bl a x_3 2) (r_bl b i 2) v * herm (r_be a) (r_be b) x_1 x_2 v x
  simp only [sum_comm (s := range (r_eL (r_be a) + r_eL (r_be b) + 1)) (t := range (r_bn _))]
  --> ⊢ bf a x * bf b x = ∑ x_1 ∈ range (r_bn a), ∑ y ∈ range (r_bn b), ∑ x_2 ∈ …, ∑ x_3 ∈ …, ∑ x_4 ∈ …, r_bc a x_1 * r_bc b y * r_Ep (r_be a) (r_be b) 0 (r_bl a x_1 0) (r_bl b y 0) x_2 * r_Ep (r_be a) (r_be b) 1 (r_bl a x_1 1) (r_bl b y 1) x_3 * r_Ep (r_be a) (r_be b) 2 (r_bl a x_1 2) (r_bl b y 2) x_4 * herm (r_be a) (r_be b) x_2 x_3 x_4 x
  rw [bf, bf, sum_mul_sum]
  --> ⊢ ∑ i ∈ range (r_bn a), ∑ j ∈ range (r_bn b), r_bc a i * gto (r_ex (r_be a)) (flat (r_cx (r_be a)) (r_cy (r_be a))) ![r_bl a i 0, r_bl a i 1, r_bl a i 2] x * (r_bc b j * gto (r_ex (r_be b)) (flat (r_cx (r_be b)) (r_cy (r_be b))) ![r_bl b j 0, r_bl b j 1, r_bl b j 2] x) = …
  refine sum_lt' fun m hm => sum_lt' fun l hl => ?_
  --> m : ℕ;  hm : m < r_bn a;  l : ℕ;  hl : l < r_bn b
  --> ⊢ r_bc a m * gto (r_ex (r_be a)) … ![r_bl a m 0, r_bl a m 1, r_bl a m 2] x * (r_bc b l * gto (r_ex (r_be b)) … ![r_bl b l 0, r_bl b l 1, r_bl b l 2] x) = ∑ x_1 ∈ …, ∑ x_2 ∈ …, ∑ x_3 ∈ …, r_bc a m * r_bc b l * r_Ep (r_be a) (r_be b) 0 (r_bl a m 0) (r_bl b l 0) x_1 * r_Ep (r_be a) (r_be b) 1 (r_bl a m 1) (r_bl b l 1) x_2 * r_Ep (r_be a) (r_be b) 2 (r_bl a m 2) (r_bl b l 2) x_3 * herm (r_be a) (r_be b) x_1 x_2 x_3 x
  have h1 := ((hA.2.2.1 a ha).2 m hm).1
  --> h1 : r_bl a m 0 + r_bl a m 1 + r_bl a m 2 ≤ r_eL (r_be a)
  have h2 := ((hA.2.2.1 b hb).2 l hl).1
  --> h2 : r_bl b l 0 + r_bl b l 1 + r_bl b l 2 ≤ r_eL (r_be b)
  rw [mul_mul_mul_comm, gto_mul_flat (add_pos (ex_pos hA ha) (ex_pos hA hb)),
    product_more (L := r_eL (r_be a) + r_eL (r_be b) + 1) (by omega), mul_sum]
  refine sum_lt' fun t _ => ?_
  --> t : ℕ;  x✝ : t < r_eL (r_be a) + r_eL (r_be b) + 1  ⊢ (long)
  rw [product_more (L := r_eL (r_be a) + r_eL (r_be b) + 1) (by omega), mul_sum, mul_sum]
  refine sum_lt' fun u _ => ?_
  --> u : ℕ;  x✝ : u < r_eL (r_be a) + r_eL (r_be b) + 1  ⊢ (long)
  rw [product_more (L := r_eL (r_be a) + r_eL (r_be b) + 1) (by omega), mul_sum, mul_sum, mul_sum]
  refine sum_lt' fun v _ => ?_
  --> v : ℕ;  x✝ : v < r_eL (r_be a) + r_eL (r_be b) + 1  ⊢ (long)
  rw [r_Ep, if_neg (by omega), r_Ep, if_neg (c := _ ∨ _) (by omega), r_Ep, if_neg (c := _ ∨ _) (by omega)]
  simp only [herm, if_true, one_ne_zero, if_false, OfNat.ofNat_ne_zero, OfNat.ofNat_ne_one]; ring

end Ry.R
end
end

-- Module RB
def RB.Facts : Prop :=
  (∀ «P» : ℕ, «P» < Numerics.«r_nP» → (((Numerics.«r_e1» «P») < Numerics.«r_nE») ∧ (((Numerics.«r_e2» «P») < Numerics.«r_nE») ∧ ((∀ «d» : ℕ, «d» < ((Numerics.«r_pL» «P») + (1 : ℕ)) → ((0 : ℝ) < (Numerics.«r_sg» «P» «d»))) ∧ ((Numerics.«r_pL» «P») ≤ (10 : ℕ)))))) ∧
  (∀ «t» : … (the rest restates the numerics in Lean)
section
noncomputable section
namespace Ry.R
open QM Finset Numerics

def chi (p : ℕ) (x : Space) : ℝ := ∑ a ∈ range r_n, r_co p a * bf a x

def lamb (c h : ℕ) (x : Space) : ℝ :=
  r_sg (r_hP c h) (r_hd c h) * herm (r_e1 (r_hP c h)) (r_e2 (r_hP c h)) (r_ht c h) (r_hu c h) (r_hv c h) x

def dens (c J : ℕ) (x : Space) : ℝ := bf (r_ja c J) x * bf (r_jb c J) x

theorem divmod {n j : ℕ} (h : j < n) (i : ℕ) : (i * n + j) / n = i ∧ (i * n + j) % n = j := …  -- left out, as it's much like another proof

variable (hA : RA.Facts) (hB : RB.Facts)

def ker : ℝ → ℝ := gsum r_kn r_kc r_kg

def mom (p R : ℝ) (n : ℕ) : ℝ := ∑ j ∈ range r_kn, gbase p R (r_kc j) (r_kg j) * (-2 * (p * r_kg j / (p + r_kg j))) ^ n

include hB in
theorem kernel : Kernel ker mom := kernel_gsum hB.2.2.2.2.2.2.2.2.1

theorem mom_eq {P Q} (h : Q ≤ P) (n) : r_mom P Q n = mom (r_rho P Q) (r_dist P Q) n := by
  simp only [r_mom, r_base, if_neg h.not_gt]; /-> ⊢ ∑ x ∈ range r_kn, r_kc x * √(Real.pi / (r_rho P Q + r_kg x)) ^ 3 * Real.exp (-(r_rho P Q * r_kg x / (r_rho P Q + r_kg x)) * r_dist P Q) * (-2 * (r_rho P Q * r_kg x / (r_rho P Q + r_kg x))) ^ n = mom (r_rho P Q) (r_dist P Q) n -/ rfl

include hA in
theorem trial_chi (p) : Trial (chi p) := Trial.sum _ fun a ha => (trial_bf hA (mem_range.1 ha)).const_mul _

include hA hB

theorem chi_block {p} (hp : p < r_nO) :
    chi p = fun x => ∑ t ∈ range (r_len (r_oc p)), r_co p (r_off (r_oc p) + t) * bf (r_off (r_oc p) + t) x :=
  funext fun x => (sum_block hA (hA.2.2.2.1 p hp).1 (f := fun a => r_co p a * bf a x) fun a ha ne => by
    --> ⊢ r_co p a * bf a x = 0
    rw [((hB.2.2.2.2.2.2.2.1 p hp).2.2 a ha).resolve_left ne, zero_mul]).symm

theorem par_chi {p} (hp : p < r_nO) : Par (r_oc p) (chi p) := by
  rw [chi_block hA hB hp]
  --> ⊢ Par (r_oc p) fun x => ∑ t ∈ range (r_len (r_oc p)), r_co p (r_off (r_oc p) + t) * bf (r_off (r_oc p) + t) x
  refine Par.sum _ fun t ht => ?_
  --> t : ℕ;  ht : t < r_len (r_oc p)  ⊢ Par (r_oc p) (bf (r_off (r_oc p) + t))
  have b := block hA (hA.2.2.2.1 p hp).1 ht
  --> b : r_off (r_oc p) + t < r_n ∧ r_cl (r_off (r_oc p) + t) = r_oc p
  exact (par_bf hA b.1).congr (by rw [b.2])

theorem pp_pos {P} (h : P < r_nP) : 0 < r_pp P := add_pos (hA.2.1 _ (hB.1 P h).1) (hA.2.1 _ (hB.1 P h).2.1)

theorem rapid_lamb {c h} (hc : c < 2) (hh : h < r_nH c) : Rapid (lamb c h) :=
  (HermiteGaussian.rapid (pp_pos hA hB (hB.2.2.2.2.1 c hc h hh).1)).const_mul _

theorem ap_R1 {c h g} (hc : c < 2) (hh : h < r_nH c) (hg : g < r_nH c) (le : r_hP c g ≤ r_hP c h) :
    Ap (r_R1 c h g) (J2 ker (lamb c h) (lamb c g)) 5 := by
  obtain ⟨hP, dP, vP⟩ := hB.2.2.2.2.1 c hc h hh
  --> hP : r_hP c h < r_nP;  dP : r_hd c h ≤ r_pL (r_hP c h);  vP : r_hv c h % 2 = c
  obtain ⟨hQ, dQ, vQ⟩ := hB.2.2.2.2.1 c hc g hg
  --> hQ : r_hP c g < r_nP;  dQ : r_hd c g ≤ r_pL (r_hP c g);  vQ : r_hv c g % 2 = c
  have LP := (hB.1 _ hP).2.2.2
  --> LP : r_pL (r_hP c h) ≤ 10
  have LQ := (hB.1 _ hQ).2.2.2
  --> LQ : r_pL (r_hP c g) ≤ 10
  have bl := hB.2.2.2.1 _ hP _ (Nat.lt_succ_of_le le) _ (Nat.lt_succ_of_le dP) _ (Nat.lt_succ_of_le dQ)
  --> bl : fx_bad (r_lam (r_hP c h) (r_hP c g) (r_hd c h) (r_hd c g)) = 0
  unfold lamb
  --> ⊢ Ap (r_R1 c h g) (J2 ker (fun x => r_sg (r_hP c h) (r_hd c h) * herm (r_e1 (r_hP c h)) (r_e2 (r_hP c h)) (r_ht c h) (r_hu c h) (r_hv c h) x) fun x => r_sg (r_hP c g) (r_hd c g) * herm (r_e1 (r_hP c g)) (r_e2 (r_hP c g)) (r_ht c g) (r_hu c g) (r_hv c g) x) 5
  rw [J2_scale]
  --> ⊢ Ap (r_R1 c h g) (r_sg (r_hP c h) (r_hd c h) * r_sg (r_hP c g) (r_hd c g) * J2 ker (herm (r_e1 (r_hP c h)) (r_e2 (r_hP c h)) (r_ht c h) (r_hu c h) (r_hv c h)) (herm (r_e1 (r_hP c g)) (r_e2 (r_hP c g)) (r_ht c g) (r_hu c g) (r_hv c g))) 5
  simp only [r_R1]
  --> ⊢ Ap (fx_term (r_lam (r_hP c h) (r_hP c g) (r_hd c h) (r_hd c g)) (r_Rt (r_ro (r_hP c h * r_nP + r_hP c g) + r_tx (r_ht c h + r_ht c g) (r_hu c h + r_hu c g) ((r_hv c h + r_hv c g) / 2))) + (2305843009213693952 - fx_mag (r_lam (r_hP c h) (r_hP c g) (r_hd c h) (r_hd c g)))) … 5
  simp only [r_hd] at *
  --> dP : r_ht c h + r_hu c h + r_hv c h ≤ r_pL (r_hP c h)
  --> dQ : r_ht c g + r_hu c g + r_hv c g ≤ r_pL (r_hP c g)
  --> bl : fx_bad (r_lam (r_hP c h) (r_hP c g) (r_ht c h + r_hu c h + r_hv c h) (r_ht c g + r_hu c g + r_hv c g)) = 0
  --> ⊢ Ap (fx_term (r_lam (r_hP c h) (r_hP c g) (r_ht c h + r_hu c h + r_hv c h) (r_ht c g + r_hu c g + r_hv c g)) … + (2305843009213693952 - fx_mag (r_lam (r_hP c h) (r_hP c g) (r_ht c h + r_hu c h + r_hv c h) (r_ht c g + r_hu c g + r_hv c g)))) (r_sg (r_hP c h) (r_ht c h + r_hu c h + r_hv c h) * r_sg (r_hP c g) (r_ht c g + r_hu c g + r_hv c g) * …) 5
  generalize r_hP c h = P, r_hP c g = Q, r_ht c h = t, r_ht c g = t', r_hu c h = u, r_hu c g = u', r_hv c h = v, r_hv c g = v' at *
  --> P Q t t' u u' v v' : ℕ;  le : Q ≤ P;  hP : P < r_nP;  dP : t + u + v ≤ r_pL P;  vP : v % 2 = c
  --> hQ : Q < r_nP;  dQ : t' + u' + v' ≤ r_pL Q;  vQ : v' % 2 = c;  LP : r_pL P ≤ 10;  LQ : r_pL Q ≤ 10
  --> bl : fx_bad (r_lam P Q (t + u + v) (t' + u' + v')) = 0
  --> ⊢ Ap (fx_term (r_lam P Q (t + u + v) (t' + u' + v')) (r_Rt (r_ro (P * r_nP + Q) + r_tx (t + t') (u + u') ((v + v') / 2))) + (2305843009213693952 - fx_mag (r_lam P Q (t + u + v) (t' + u' + v')))) (r_sg P (t + u + v) * r_sg Q (t' + u' + v') * J2 ker (herm (r_e1 P) (r_e2 P) t u v) (herm (r_e1 Q) (r_e2 Q) t' u' v')) 5
  obtain ⟨w, hw⟩ : ∃ w, v + v' = 2 * w := ⟨(v + v') / 2, by omega⟩
  rw [show (v + v') / 2 = w by omega]
  --> ⊢ Ap (fx_term … (r_Rt (r_ro (P * r_nP + Q) + r_tx (t + t') (u + u') w)) + …) … 5
  obtain ⟨e0, e1, e2, lt⟩ := (hB.2.1 (t + t') (by omega) (u + u') (by omega) w (by omega)).resolve_left (by omega)
  --> e0 : r_tl (r_tx (t + t') (u + u') w) 0 = t + t';  e1 : r_tl (r_tx (t + t') (u + u') w) 1 = u + u'
  --> e2 : r_tl (r_tx (t + t') (u + u') w) 2 = w
  --> lt : ∀ d < 21, d < t + t' + (u + u') + 2 * w ∨ r_tx (t + t') (u + u') w < r_tn d
  obtain ⟨z, br⟩ := hB.2.2.1 P hP Q (by omega) _ ((lt (r_pL P + r_pL Q) (by omega)).resolve_left (by omega))
  --> z : r_rz (r_ro (P * r_nP + Q) + r_tx (t + t') (u + u') w) = P * r_nP + Q
  --> br : fx_bad (r_Rt (r_ro (P * r_nP + Q) + r_tx (t + t') (u + u') w)) = 0
  simp only [r_Rt, z, Nat.add_sub_cancel_left, e0, e1, e2, divmod hQ] at br ⊢
  --> br : fx_bad (fx_of (r_scaled P Q (t + t') (u + u') w)) = 0
  --> ⊢ Ap (fx_term … (fx_of (r_scaled P Q (t + t') (u + u') w)) + …) … 5
  refine (ap_mul (ap_skip bl) (ap_of br) bl).eq ?_
  --> ⊢ (-1) ^ (t' + u' + v') * r_sg P (t + u + v) * r_sg Q (t' + u' + v') / r_tau P Q (t + u + v + (t' + u' + v')) * r_scaled P Q (t + t') (u + u') w = … * …
  have k : J2 ker (herm (r_e1 P) (r_e2 P) t u v) (herm (r_e1 Q) (r_e2 Q) t' u' v') =
      (-1) ^ (t' + u' + v') * r_pre P Q * r_val P Q (t + t') (u + u') w := by
    refine ((kernel hB).hermite (pp_pos hA hB hP) (pp_pos hA hB hQ) t u v t' u' v' w hw (r_px P) (r_py P) (r_px Q) (r_py Q)).trans
      (congrArg _ (hsum_congr (G := r_F P Q) fun n hn => ?_))
    --> n : ℕ;  hn : n ≤ t + t' + (u + u') + w
    --> ⊢ mom (r_pp P * r_pp Q / (r_pp P + r_pp Q)) ((r_px P - r_px Q) ^ 2 + (r_py P - r_py Q) ^ 2) n = r_F P Q n
    rw [r_F, if_neg (by omega), mom_eq le]; /-> ⊢ … = mom (r_rho P Q) (r_dist P Q) n -/ rfl
  have pos : 0 < r_tau P Q (t + u + v + (t' + u' + v')) := by unfold r_tau; /-> ⊢ 0 < if P < Q ∨ r_pL P + r_pL Q < t + u + v + (t' + u' + v') then 1 else 1.01 * √(∑ i ∈ range (t + u + v + (t' + u' + v') + 1), if r_pL P < i ∨ r_pL Q + i < t + u + v + (t' + u' + v') then 0 else (r_sg P i * r_sg Q (t + u + v + (t' + u' + v') - i)) ^ 2) + 1e-50 -/ split_ifs <;> positivity
  rw [k, r_scaled, show t + t' + (u + u') + 2 * w = t + u + v + (t' + u' + v') by omega]
  --> ⊢ … * (r_tau P Q (t + u + v + (t' + u' + v')) * r_pre P Q * r_val P Q (t + t') (u + u') w) = … * ((-1) ^ (t' + u' + v') * r_pre P Q * r_val P Q (t + t') (u + u') w)
  field_simp

theorem contract {c J} (hc : c < 2) (hJ : J < r_nJ c) {f} (hf : Rapid f) (x : ℕ → ℕ) {d : ℝ}
    (hx : ∀ h < r_nH c, r_hP c h = r_jP c J → Ap (x h) (J2 ker (lamb c h) f) d) (e : ℝ)
    (hd : 0 ≤ d ∧ d ≤ 1000000000 ∧ d + 3.01 * (300 : ℕ) ≤ e := by norm_num) :
    Ap (∑ k ∈ range (r_jn c J), fx_term (r_hc c J k) (x (r_jh (r_js c J + k))) + r_hr c J) (J2 ker (dens c J) f) e := by
  obtain ⟨ha, hb, e1, e2, ln, hr, hk, all⟩ := hB.2.2.2.2.2.1 c hc J hJ
  --> ha : r_ja c J < r_n;  hb : r_jb c J < r_n;  e1 : r_e1 (r_jP c J) = r_be (r_ja c J)
  --> e2 : r_e2 (r_jP c J) = r_be (r_jb c J);  ln : r_jn c J ≤ 300;  hr : 0 < r_hr c J
  --> hk : ∀ k < r_jn c J, r_jh (r_js c J + k) < r_nH c ∧ r_hP c (r_jh (r_js c J + k)) = r_jP c J ∧ fx_bad (r_hc c J k) = 0
  --> all : ∀ t < r_pL (r_jP c J) + 1, ∀ u < r_pL (r_jP c J) + 1, ∀ v < r_pL (r_jP c J) + 1, (∑ k ∈ range (r_jn c J), if r_ht c (r_jh (r_js c J + k)) = t ∧ r_hu c (r_jh (r_js c J + k)) = u ∧ r_hv c (r_jh (r_js c J + k)) = v then 1 else 0) = 1 ∨ r_Hc (r_ja c J) (r_jb c J) t u v = 0
  have H := fun k h => hB.2.2.2.2.1 c hc _ (hk k h).1
  --> H : ∀ k < r_jn c J, r_hP c (r_jh (r_js c J + k)) < r_nP ∧ r_hd c (r_jh (r_js c J + k)) ≤ r_pL (r_hP c (r_jh (r_js c J + k))) ∧ r_hv c (r_jh (r_js c J + k)) % 2 = c
  refine (ap_dot (fun k h => ap_skip (hk k h).2.2) (fun k h => hx _ (hk k h).1 (hk k h).2.1) hr 300 ln e hd).eq ?_
  --> ⊢ ∑ i ∈ range (r_jn c J), r_Hc (r_ja c J) (r_jb c J) (r_ht c (r_jh (r_js c J + i))) (r_hu c (r_jh (r_js c J + i))) (r_hv c (r_jh (r_js c J + i))) / r_sg (r_jP c J) (r_hd c (r_jh (r_js c J + i))) * J2 ker (lamb c (r_jh (r_js c J + i))) f = J2 ker (dens c J) f
  rw [← J2_sum (kernel hB).weight _ (fun k h => rapid_lamb hA hB hc (hk k h).1) hf]
  --> ⊢ J2 ker (fun x => ∑ i ∈ range (r_jn c J), … * lamb c (r_jh (r_js c J + i)) x) f = J2 ker (dens c J) f
  congr 1; ext y
  --> y : Space  ⊢ ∑ i ∈ range (r_jn c J), … * lamb c (r_jh (r_js c J + i)) y = dens c J y
  have L : r_pL (r_jP c J) = r_eL (r_be (r_ja c J)) + r_eL (r_be (r_jb c J)) := by rw [r_pL, e1, e2]
  rw [dens, bf_mul hA ha hb, ← L, sum_listed _ ?_ fun t ht u hu v hv => (all t ht u hu v hv).imp_right fun z => by rw [z, zero_mul]]
  --> ⊢ … = ∑ k ∈ range (r_jn c J), r_Hc (r_ja c J) (r_jb c J) (r_ht c (r_jh (r_js c J + k))) (r_hu c (r_jh (r_js c J + k))) (r_hv c (r_jh (r_js c J + k))) * herm (r_be (r_ja c J)) (r_be (r_jb c J)) (r_ht c (r_jh (r_js c J + k))) (r_hu c (r_jh (r_js c J + k))) (r_hv c (r_jh (r_js c J + k))) y
  · refine sum_lt' fun k h => ?_
    --> k : ℕ;  h : k < r_jn c J
    --> ⊢ … / r_sg (r_jP c J) (r_hd c (r_jh (r_js c J + k))) * lamb c (r_jh (r_js c J + k)) y = r_Hc (r_ja c J) (r_jb c J) (r_ht c (r_jh (r_js c J + k))) (r_hu c (r_jh (r_js c J + k))) (r_hv c (r_jh (r_js c J + k))) * …
    have a := H k h
    --> a : r_hP c (r_jh (r_js c J + k)) < r_nP ∧ r_hd c (r_jh (r_js c J + k)) ≤ r_pL (r_hP c (r_jh (r_js c J + k))) ∧ r_hv c (r_jh (r_js c J + k)) % 2 = c
    have p := (hB.1 _ a.1).2.2.1 _ (Nat.lt_succ_of_le a.2.1)
    --> p : 0 < r_sg (r_hP c (r_jh (r_js c J + k))) (r_hd c (r_jh (r_js c J + k)))
    rw [(hk k h).2.1] at p
    --> p : 0 < r_sg (r_jP c J) (r_hd c (r_jh (r_js c J + k)))
    rw [lamb, (hk k h).2.1, e1, e2]; /-> ⊢ … * (r_sg (r_jP c J) (r_hd c (r_jh (r_js c J + k))) * …) = r_Hc (r_ja c J) (r_jb c J) (r_ht c (r_jh (r_js c J + k))) (r_hu c (r_jh (r_js c J + k))) (r_hv c (r_jh (r_js c J + k))) * herm (r_be (r_ja c J)) (r_be (r_jb c J)) (r_ht c (r_jh (r_js c J + k))) (r_hu c (r_jh (r_js c J + k))) (r_hv c (r_jh (r_js c J + k))) y -/ field_simp
  --> ⊢ ∀ k < r_jn c J, r_ht c (r_jh (r_js c J + k)) < r_pL (r_jP c J) + 1 ∧ r_hu c (r_jh (r_js c J + k)) < r_pL (r_jP c J) + 1 ∧ r_hv c (r_jh (r_js c J + k)) < r_pL (r_jP c J) + 1
  · intro k h
    --> k : ℕ;  h : k < r_jn c J
    have a := (H k h).2.1
    --> a : r_hd c (r_jh (r_js c J + k)) ≤ r_pL (r_hP c (r_jh (r_js c J + k)))
    rw [(hk k h).2.1, r_hd] at a; /-> a : r_ht c (r_jh (r_js c J + k)) + r_hu c (r_jh (r_js c J + k)) + r_hv c (r_jh (r_js c J + k)) ≤ r_pL (r_jP c J) -/ omega

theorem rapid_dens {c J} (hc : c < 2) (hJ : J < r_nJ c) : Rapid (dens c J) :=
  (trial_bf hA (hB.2.2.2.2.2.1 c hc J hJ).1).rapid.mul_slow (trial_bf hA (hB.2.2.2.2.2.1 c hc J hJ).2.1).slow

theorem ap_E1 {c I J} (hc : c < 2) (hI : I < r_nJ c) (hJ : J < r_nJ c) (le : r_jP c J ≤ r_jP c I) :
    Ap (r_E1 c I J) (J2 ker (dens c I) (dens c J)) 2000 := by
  refine contract hA hB hc hI (rapid_dens hA hB hc hJ) (r_X c J) (d := 1000) (fun h hh e => ?_) _
  --> h : ℕ;  hh : h < r_nH c;  e : r_hP c h = r_jP c I
  --> ⊢ Ap (r_X c J h) (J2 ker (lamb c h) (dens c J)) 1000
  simp only [r_X]
  --> ⊢ Ap (if r_nH c ≤ h ∨ r_hP c h < r_jP c J then 0 else ∑ k ∈ range (r_jn c J), fx_term (r_hc c J k) (r_R2 c (r_jh (r_js c J + k)) h) + r_hr c J) (J2 ker (lamb c h) (dens c J)) 1000
  rw [if_neg (by omega), J2_comm (kernel hB).weight (rapid_lamb hA hB hc hh) (rapid_dens hA hB hc hJ)]
  --> ⊢ Ap (… + r_hr c J) (J2 ker (dens c J) (lamb c h)) 1000
  refine contract hA hB hc hJ (rapid_lamb hA hB hc hh) (r_R2 c · h) (d := 5) (fun g hg e' => ?_) _
  --> g : ℕ;  hg : g < r_nH c;  e' : r_hP c g = r_jP c J
  --> ⊢ Ap (r_R2 c g h) (J2 ker (lamb c g) (lamb c h)) 5
  rw [r_R2, if_neg (by omega), J2_comm (kernel hB).weight (rapid_lamb hA hB hc hg) (rapid_lamb hA hB hc hh)]
  --> ⊢ Ap (r_R1 c h g) (J2 ker (lamb c h) (lamb c g)) 5
  exact ap_R1 hA hB hc hh hg (by omega)

theorem row_spec {a b} (ha : a < r_n) (hb : b < r_n) : r_row a b % 2 = (r_cl a + r_cl b) % 2 ∧ r_row a b / 2 = r_pi a b ∧
    r_pi a b < r_nJ ((r_cl a + r_cl b) % 2) ∧ dens ((r_cl a + r_cl b) % 2) (r_pi a b) = fun x => bf a x * bf b x := by
  obtain ⟨l, e⟩ := hB.2.2.2.2.2.2.1 a ha b hb
  --> l : r_pi a b < r_nJ (r_pc a b)
  --> e : r_ja (r_pc a b) (r_pi a b) = a ∧ r_jb (r_pc a b) (r_pi a b) = b ∨ r_ja (r_pc a b) (r_pi a b) = b ∧ r_jb (r_pc a b) (r_pi a b) = a
  simp only [r_row, r_pc] at *
  --> l : r_pi a b < r_nJ ((r_cl a + r_cl b) % 2)
  --> e : r_ja ((r_cl a + r_cl b) % 2) (r_pi a b) = a ∧ r_jb ((r_cl a + r_cl b) % 2) (r_pi a b) = b ∨ r_ja ((r_cl a + r_cl b) % 2) (r_pi a b) = b ∧ r_jb ((r_cl a + r_cl b) % 2) (r_pi a b) = a
  --> ⊢ (2 * r_pi a b + (r_cl a + r_cl b) % 2) % 2 = (r_cl a + r_cl b) % 2 ∧ (2 * r_pi a b + (r_cl a + r_cl b) % 2) / 2 = r_pi a b ∧ …
  refine ⟨by omega, by omega, l, funext fun x => ?_⟩
  --> x : Space  ⊢ dens ((r_cl a + r_cl b) % 2) (r_pi a b) x = bf a x * bf b x
  rcases e with e | e <;> rw [dens, e.1, e.2]
  --> e : r_ja ((r_cl a + r_cl b) % 2) (r_pi a b) = b ∧ r_jb ((r_cl a + r_cl b) % 2) (r_pi a b) = a
  --> ⊢ bf b x * bf a x = bf a x * bf b x
  ring

theorem ap_E {a b c d} (ha : a < r_n) (hb : b < r_n) (hc : c < r_n) (hd : d < r_n) (p : (r_cl a + r_cl b + r_cl c + r_cl d) % 2 = 0) :
    Ap (r_E (r_row a b) (r_pi c d)) (E4 ker (bf d) (bf c) (bf a) (bf b)) 2000 := by
  obtain ⟨r1, r2, l, e⟩ := row_spec hA hB ha hb
  --> r1 : r_row a b % 2 = (r_cl a + r_cl b) % 2;  r2 : r_row a b / 2 = r_pi a b
  --> l : r_pi a b < r_nJ ((r_cl a + r_cl b) % 2)
  --> e : dens ((r_cl a + r_cl b) % 2) (r_pi a b) = fun x => bf a x * bf b x
  obtain ⟨-, -, l', e'⟩ := row_spec hA hB hc hd
  --> l' : r_pi c d < r_nJ ((r_cl c + r_cl d) % 2)
  --> e' : dens ((r_cl c + r_cl d) % 2) (r_pi c d) = fun x => bf c x * bf d x
  rw [show (r_cl c + r_cl d) % 2 = (r_cl a + r_cl b) % 2 by omega] at l' e'
  --> l' : r_pi c d < r_nJ ((r_cl a + r_cl b) % 2)
  --> e' : dens ((r_cl a + r_cl b) % 2) (r_pi c d) = fun x => bf c x * bf d x
  have c2 : (r_cl a + r_cl b) % 2 < 2 := by omega
  rw [r_E, r1, r2, if_neg (by omega), E4_a, E4, ← e, ← e']
  --> ⊢ Ap (if r_jP ((r_cl a + r_cl b) % 2) (r_pi a b) < r_jP ((r_cl a + r_cl b) % 2) (r_pi c d) then r_E1 ((r_cl a + r_cl b) % 2) (r_pi c d) (r_pi a b) else r_E1 ((r_cl a + r_cl b) % 2) (r_pi a b) (r_pi c d)) (J2 ker (dens ((r_cl a + r_cl b) % 2) (r_pi c d)) (dens ((r_cl a + r_cl b) % 2) (r_pi a b))) 2000
  split_ifs with h
  --> h : r_jP ((r_cl a + r_cl b) % 2) (r_pi a b) < r_jP ((r_cl a + r_cl b) % 2) (r_pi c d)
  --> ⊢ Ap (r_E1 ((r_cl a + r_cl b) % 2) (r_pi c d) (r_pi a b)) … 2000
  · exact ap_E1 hA hB c2 l' l h.le
  --> h : ¬r_jP ((r_cl a + r_cl b) % 2) (r_pi a b) < r_jP ((r_cl a + r_cl b) % 2) (r_pi c d)
  --> ⊢ Ap (r_E1 ((r_cl a + r_cl b) % 2) (r_pi a b) (r_pi c d)) … 2000
  · exact (ap_E1 hA hB c2 l l' (not_lt.1 h)).eq (J2_comm (kernel hB).weight (rapid_dens hA hB c2 l) (rapid_dens hA hB c2 l'))

theorem step {i} (hi : i < r_nO) {g h k} (hg : Trial g) (hh : Trial h) (hk : Trial k) (x : ℕ → ℕ) {d : ℝ}
    (hx : ∀ a < r_n, r_cl a = r_oc i → Ap (x a) (E4 ker (bf a) g h k) d) (e : ℝ)
    (hd : 0 ≤ d ∧ d ≤ 1000000000 ∧ d + 3.01 * (300 : ℕ) ≤ e := by norm_num) :
    Ap (∑ t ∈ range (r_len (r_oc i)), fx_term (r_C i t) (x (r_off (r_oc i) + t)) + r_Cr i) (E4 ker (chi i) g h k) e := by
  obtain ⟨r, c, -⟩ := hB.2.2.2.2.2.2.2.1 i hi
  --> r : 0 < r_Cr i;  c : ∀ t < r_len (r_oc i), fx_bad (r_C i t) = 0
  have b := fun t => block hA (hA.2.2.2.1 i hi).1 (t := t)
  --> b : ∀ t < r_len (r_oc i), r_off (r_oc i) + t < r_n ∧ r_cl (r_off (r_oc i) + t) = r_oc i
  rw [chi_block hA hB hi, E4_sum (kernel hB).weight _ (fun t ht => trial_bf hA (b t ht).1) hg hh hk]
  --> ⊢ Ap … (∑ i_1 ∈ range (r_len (r_oc i)), r_co i (r_off (r_oc i) + i_1) * E4 ker (bf (r_off (r_oc i) + i_1)) g h k) e
  exact ap_dot (fun t ht => ap_skip (c t ht)) (fun t ht => hx _ (b t ht).1 (b t ht).2) r 300 (len_le hA _) e hd

theorem ap_Q1 {i b c d} (hi : i < r_nO) (hb : b < r_n) (hc : c < r_n) (hd : d < r_n) :
    Ap (r_Q1 (r_row c d) b i) (E4 ker (chi i) (bf b) (bf c) (bf d)) 3000 := by
  obtain ⟨r1, r2, l, -⟩ := row_spec hA hB hc hd
  --> r1 : r_row c d % 2 = (r_cl c + r_cl d) % 2;  r2 : r_row c d / 2 = r_pi c d
  --> l : r_pi c d < r_nJ ((r_cl c + r_cl d) % 2)
  simp only [r_Q1, r1, r2]
  --> ⊢ Ap (if (r_oc i + r_cl b + r_row c d) % 2 ≠ 0 ∨ r_nJ ((r_cl c + r_cl d) % 2) ≤ r_pi c d then 2305843009213693952 else ∑ t ∈ range (r_len (r_oc i)), fx_term (r_C i t) (r_E (r_row c d) (r_pi b (r_off (r_oc i) + t))) + r_Cr i) … 3000
  split_ifs with h
  --> h : (r_oc i + r_cl b + r_row c d) % 2 ≠ 0 ∨ r_nJ ((r_cl c + r_cl d) % 2) ≤ r_pi c d
  --> ⊢ Ap 2305843009213693952 (E4 ker (chi i) (bf b) (bf c) (bf d)) 3000
  · exact ap_zero (E4_odd (par_chi hA hB hi) (par_bf hA hb) (par_bf hA hc) (par_bf hA hd) (by omega))
  --> h : ¬((r_oc i + r_cl b + r_row c d) % 2 ≠ 0 ∨ r_nJ ((r_cl c + r_cl d) % 2) ≤ r_pi c d)
  --> ⊢ Ap (… + r_Cr i) … 3000
  · exact step hA hB hi (trial_bf hA hb) (trial_bf hA hc) (trial_bf hA hd) (fun a => r_E (r_row c d) (r_pi b a))
      (fun a ha e => ap_E hA hB hc hd hb ha (by omega)) _

theorem ap_Q2 {i j c d} (hi : i < r_nO) (hj : j < r_nO) (hc : c < r_n) (hd : d < r_n) :
    Ap (r_Q2f (r_row c d) i j) (E4 ker (chi j) (chi i) (bf c) (bf d)) 4000 := by
  obtain ⟨r1, -⟩ := row_spec hA hB hc hd
  --> r1 : r_row c d % 2 = (r_cl c + r_cl d) % 2
  simp only [r_Q2f]
  --> ⊢ Ap (if (r_oc i + r_oc j + r_row c d) % 2 ≠ 0 then 2305843009213693952 else ∑ t ∈ range (r_len (r_oc j)), fx_term (r_C j t) (r_Q1 (r_row c d) (r_off (r_oc j) + t) i) + r_Cr j) … 4000
  split_ifs with h
  --> h : (r_oc i + r_oc j + r_row c d) % 2 ≠ 0
  --> ⊢ Ap 2305843009213693952 (E4 ker (chi j) (chi i) (bf c) (bf d)) 4000
  · exact ap_zero (E4_odd (par_chi hA hB hj) (par_chi hA hB hi) (par_bf hA hc) (par_bf hA hd) (by omega))
  --> h : ¬(r_oc i + r_oc j + r_row c d) % 2 ≠ 0  ⊢ Ap (… + r_Cr j) … 4000
  · exact step hA hB hj (trial_chi hA i) (trial_bf hA hc) (trial_bf hA hd) (fun a => r_Q1 (r_row c d) a i)
      (fun a ha _ => (ap_Q1 hA hB hi ha hc hd).eq E4_a) _

theorem ap_Q3 {i j q d} (hi : i < r_nI) (hj : j ≤ i) (hq : q < r_nO) (hd : d < r_n) :
    Ap (r_Q3f i j q d) (E4 ker (chi q) (bf d) (chi i) (chi j)) 5000 := by
  have := hA.1.2.2
  --> this : r_nI ≤ r_nO
  simp only [r_Q3f]
  --> ⊢ Ap (if (r_oc q + r_cl d + r_oc i + r_oc j) % 2 ≠ 0 then 2305843009213693952 else ∑ t ∈ range (r_len (r_oc q)), fx_term (r_C q t) (r_Q2 ((i * r_nI + j) * r_n + d) (r_off (r_oc q) + t)) + r_Cr q) … 5000
  split_ifs with h
  --> h : (r_oc q + r_cl d + r_oc i + r_oc j) % 2 ≠ 0
  --> ⊢ Ap 2305843009213693952 (E4 ker (chi q) (bf d) (chi i) (chi j)) 5000
  · exact ap_zero (E4_odd (par_chi hA hB hq) (par_bf hA hd) (par_chi hA hB (by omega)) (par_chi hA hB (by omega)) h)
  --> h : ¬(r_oc q + r_cl d + r_oc i + r_oc j) % 2 ≠ 0  ⊢ Ap (… + r_Cr q) … 5000
  refine step hA hB hq (trial_bf hA hd) (trial_chi hA i) (trial_chi hA j) (r_Q2 _) (d := 4000) (fun a ha _ => ?_) _
  --> a : ℕ;  ha : a < r_n;  x✝ : r_cl a = r_oc q
  --> ⊢ Ap (r_Q2 ((i * r_nI + j) * r_n + d) a) (E4 ker (bf a) (bf d) (chi i) (chi j)) 4000
  simp only [r_Q2, divmod hd, divmod (hj.trans_lt hi), r_Q2t, if_neg hj.not_gt]
  --> ⊢ Ap (r_Q2f (r_row d a) i j) (E4 ker (bf a) (bf d) (chi i) (chi j)) 4000
  rw [E4_c (kernel hB).weight (trial_bf hA ha) (trial_bf hA hd) (trial_chi hA i) (trial_chi hA j), E4_a, E4_b]
  --> ⊢ Ap (r_Q2f (r_row d a) i j) (E4 ker (chi j) (chi i) (bf d) (bf a)) 4000
  exact ap_Q2 hA hB (by omega) (by omega) hd ha

theorem ap_Q4 {i j q s} (hi : i < r_nI) (hj : j < r_nI) (hq : q < r_nO) (hs : s < r_nO) (ok : q < r_nI ∨ s < r_nI ∨ i < 6 ∧ j < 6) :
    Ap (r_Q4 i j q s) (E4 ker (chi i) (chi j) (chi q) (chi s)) 6000 := by
  have nI := hA.1.2.2
  --> nI : r_nI ≤ r_nO
  wlog l : j ≤ i generalizing i j
  --> this : ∀ {i j : ℕ}, i < r_nI → j < r_nI → q < r_nI ∨ s < r_nI ∨ i < 6 ∧ j < 6 → j ≤ i → Ap (r_Q4 i j q s) (E4 ker (chi i) (chi j) (chi q) (chi s)) 6000
  --> l : ¬j ≤ i
  · rw [r_Q4, max_comm, min_comm, E4_a]; /-> ⊢ Ap (r_Q4f (max j i) (min j i) (min q s) (max q s)) (E4 ker (chi j) (chi i) (chi q) (chi s)) 6000 -/ exact this hj hi (by omega) (by omega)
  --> l : j ≤ i
  wlog l' : q ≤ s generalizing q s
  --> this : ∀ {q s : ℕ}, q < r_nO → s < r_nO → q < r_nI ∨ s < r_nI ∨ i < 6 ∧ j < 6 → q ≤ s → Ap (r_Q4 i j q s) (E4 ker (chi i) (chi j) (chi q) (chi s)) 6000
  --> l' : ¬q ≤ s
  · rw [r_Q4, max_comm q, min_comm q, E4_b]; /-> ⊢ Ap (r_Q4f (max i j) (min i j) (min s q) (max s q)) (E4 ker (chi i) (chi j) (chi s) (chi q)) 6000 -/ exact this hs hq (by omega) (by omega)
  --> l' : q ≤ s
  rw [r_Q4, max_eq_left l, min_eq_right l, min_eq_left l', max_eq_right l',
    E4_c (kernel hB).weight (trial_chi hA _) (trial_chi hA _) (trial_chi hA _) (trial_chi hA _), E4_a]
  --> ⊢ Ap (r_Q4f i j q s) (E4 ker (chi s) (chi q) (chi i) (chi j)) 6000
  simp only [r_Q4f]
  --> ⊢ Ap (if (r_oc s + r_oc q + r_oc i + r_oc j) % 2 ≠ 0 then 2305843009213693952 else ∑ t ∈ range (r_len (r_oc s)), fx_term (r_C s t) (r_Q3 i j q (r_off (r_oc s) + t)) + r_Cr s) … 6000
  split_ifs with h
  --> h : (r_oc s + r_oc q + r_oc i + r_oc j) % 2 ≠ 0
  --> ⊢ Ap 2305843009213693952 (E4 ker (chi s) (chi q) (chi i) (chi j)) 6000
  · exact ap_zero (E4_odd (par_chi hA hB hs) (par_chi hA hB hq) (par_chi hA hB (by omega)) (par_chi hA hB (by omega)) h)
  --> h : ¬(r_oc s + r_oc q + r_oc i + r_oc j) % 2 ≠ 0  ⊢ Ap (… + r_Cr s) … 6000
  refine step hA hB hs (trial_chi hA q) (trial_chi hA i) (trial_chi hA j) (r_Q3 i j q) (d := 5000) (fun a ha _ => ?_) _
  --> a : ℕ;  ha : a < r_n;  x✝ : r_cl a = r_oc s
  --> ⊢ Ap (r_Q3 i j q a) (E4 ker (bf a) (chi q) (chi i) (chi j)) 5000
  rw [r_Q3, if_neg (by omega), E4_a]
  --> ⊢ Ap (r_Q3f i j q a) (E4 ker (chi q) (bf a) (chi i) (chi j)) 5000
  exact ap_Q3 hA hB hi l hq ha

end Ry.R
end
end

-- Module TA
def TA.Facts : Prop :=
  (∀ «k» : ℕ, «k» < (128 : ℕ) → (((0 : ℕ) < (Numerics.«t_Hr» «k»)) ∧ (∀ «b» : ℕ, «b» < Numerics.«r_n» → (((0 : ℕ) < (Numerics.«t_Gr» «k» «b»)) ∧ (((Numerics.«fx_bad» (Numerics.«t_Hn» «k» «b»)) = (0 : ℕ)) ∧ ((∀ «t» : ℕ, «t» < (Numerics.«r_len» (Numerics.«t_dc» «k» «b»)) → … (the rest restates the numerics in Lean)
section
/-! The matrix of the kernel between pairs of orbitals and geminals. -/
noncomputable section
namespace Ry
open QM Finset Numerics R

def orb (p : ℕ) (x : Space) : ℝ := r_w p * chi p x
def gA (k p q : ℕ) : ℝ := ∑ e ∈ range t_nu, t_u e p * t_T k e q
def gem (k : ℕ) : Config 2 → ℝ := Fn r_n bf fun b d => t_G k b d / t_wG k
def gmat (c i : ℕ) : ℕ → ℕ → ℝ :=
  if i < t_np c then em (sn c) (t_a c i) (t_b c i) else fun p q => gA (c * 32 + (i - t_np c)) p q + sn c * gA (c * 32 + (i - t_np c)) q p

theorem ra_pos (k b) : 0 < t_ra k b := by unfold t_ra; /-> ⊢ 0 < 1.001 * ∑ d ∈ range r_n, |t_G k b d| + 1e-12 -/ positivity
theorem wG_pos (k) : 0 < t_wG k := by unfold t_wG t_ra; /-> ⊢ 0 < 1.001 * ∑ b ∈ range r_n, (1.001 * ∑ d ∈ range r_n, |t_G k b d| + 1e-12) + 1e-12 -/ positivity

theorem gem_eq (k) : gem k = fun y => ∑ b ∈ range r_n, (t_wG k)⁻¹ * ∑ d ∈ range r_n, t_A k b d * (ten (bf b) (bf d) y + sn (k / 32) * ten (bf d) (bf b) y) := by
  ext y
  --> y : Config 2  ⊢ gem k y = …
  rw [← mul_sum]
  --> ⊢ gem k y = (t_wG k)⁻¹ * ∑ i ∈ range r_n, ∑ d ∈ range r_n, t_A k i d * (ten (bf i) (bf d) y + sn (k / 32) * ten (bf d) (bf i) y)
  refine Eq.trans ?_ (congrArg _ (pr_sym (sn (k / 32)) (t_A k) fun b d => ten (bf b) (bf d) y))
  --> ⊢ gem k y = (t_wG k)⁻¹ * pr r_n (fun p q => t_A k p q + sn (k / 32) * t_A k q p) fun b d => ten (bf b) (bf d) y
  simp only [gem, Fn, pr, mul_sum]
  --> ⊢ ∑ x ∈ range r_n, ∑ x_1 ∈ range r_n, t_G k x x_1 / t_wG k * ten (bf x) (bf x_1) y = ∑ x ∈ range r_n, ∑ i ∈ range r_n, (t_wG k)⁻¹ * ((t_A k x i + sn (k / 32) * t_A k i x) * ten (bf x) (bf i) y)
  exact sum_lt fun _ _ => sum_lt fun _ _ => by rw [t_G, show t_s = sn from rfl]; /-> x✝² : x✝³ < r_n;  x✝ : x✝¹ < r_n  ⊢ (t_A k x✝³ x✝¹ + sn (k / 32) * t_A k x✝¹ x✝³) / t_wG k * ten (bf x✝³) (bf x✝¹) y = (t_wG k)⁻¹ * ((t_A k x✝³ x✝¹ + sn (k / 32) * t_A k x✝¹ x✝³) * ten (bf x✝³) (bf x✝¹) y) -/ ring

theorem Ap.val {r x d} (h : Ap r x d) (l : d ≤ 6000 := by norm_num) : |t_v r - x| ≤ 0.0000000000000027 := by
  have := abs_le.1 h.2
  --> this : -d ≤ ↑r - 2305843009213693952 - 2305843009213693952 * x ∧ ↑r - 2305843009213693952 - 2305843009213693952 * x ≤ d
  exact abs_le.2 ⟨by unfold t_v; linarith, by unfold t_v; /-> ⊢ ↑r / 2305843009213693952 - 1 - x ≤ 27e-16 -/ linarith⟩

theorem Ap.neg {r x d} (h : Ap r x d) : Ap (4611686018427387904 - r) (-x) d :=
  ⟨Nat.sub_le _ _, by rw [Nat.cast_sub h.1, ← abs_neg]; refine le_of_eq_of_le (congrArg _ ?_) h.2; push_cast; /-> ⊢ -(4611686018427387904 - ↑r - 2305843009213693952 - 2305843009213693952 * -x) = ↑r - 2305843009213693952 - 2305843009213693952 * x -/ ring⟩

variable (hA : RA.Facts) (hB : RB.Facts) (h : TA.Facts)

include hB in
theorem slow_ker : Slow ker := slow_gsum hB.2.2.2.2.2.2.2.2.1

include hA in
theorem trial_orb (p) : Trial (orb p) := (trial_chi hA p).const_mul _

include hA in
theorem rapid_gem (k) : Rapid (gem k) := rapid_Fn (fun _ => trial_bf hA) _

include hA hB h

theorem step' {i} (hi : i < r_n) (x : ℕ → ℕ) {ξ : ℕ → ℝ} {d : ℝ} (hx : ∀ a < r_n, Ap (x a) (ξ a) d) (e : ℝ)
    (hd : 0 ≤ d ∧ d ≤ 1000000000 ∧ d + 3.01 * (300 : ℕ) ≤ e := by norm_num) :
    Ap (∑ t ∈ range (r_len (r_oc i)), fx_term (r_C i t) (x (r_off (r_oc i) + t)) + r_Cr i) (∑ a ∈ range r_n, r_co i a * ξ a) e := by
  rw [← h.2.2.1] at hi
  --> hi : i < r_nO
  obtain ⟨r, c, z⟩ := hB.2.2.2.2.2.2.2.1 i hi
  --> r : 0 < r_Cr i;  c : ∀ t < r_len (r_oc i), fx_bad (r_C i t) = 0
  --> z : ∀ a < r_n, r_cl a = r_oc i ∨ r_co i a = 0
  have o := (hA.2.2.2.1 i hi).1
  --> o : r_oc i < 2
  rw [← sum_block hA o fun a ha ne => by rw [(z a ha).resolve_left ne, zero_mul]]
  --> ⊢ Ap … (∑ t ∈ range (r_len (r_oc i)), r_co i (r_off (r_oc i) + t) * ξ (r_off (r_oc i) + t)) e
  exact ap_dot (fun t ht => ap_skip (c t ht)) (fun t ht => hx _ (block hA o ht).1) r 300 (len_le hA _) e hd

theorem gdot {k} (hk : k < 128) {F} (hF : Rapid F) (x : ℕ → ℕ → ℕ) {e : ℝ} (he : 0 ≤ e ∧ e ≤ 10000)
    (hx : ∀ b < r_n, ∀ d < r_n, r_cl d = t_dc k b → Ap (x b d) (RR ker (ten (bf b) (bf d)) F) e) :
    Ap (∑ b ∈ range r_n, fx_term (t_Hn k b) (∑ t ∈ range (r_len (t_dc k b)), fx_term (t_Gn (k * r_n + b) t) (x b (r_off (t_dc k b) + t)) + t_Gr k b) + t_Hr k)
      (RR ker (gem k) F) (e + 2000) := by
  obtain ⟨hr, hb⟩ := h.1 k hk
  --> hr : 0 < t_Hr k
  --> hb : ∀ b < r_n, 0 < t_Gr k b ∧ fx_bad (t_Hn k b) = 0 ∧ (∀ t < r_len (t_dc k b), fx_bad (t_Gn (k * r_n + b) t) = 0) ∧ ∀ d < r_n, r_cl d = t_dc k b ∨ t_A k b d = 0
  have o (b) : t_dc k b < 2 := Nat.mod_lt _ two_pos
  refine (ap_dot (ξ := fun b => ∑ d ∈ range r_n, t_G k b d / t_ra k b * RR ker (ten (bf b) (bf d)) F) (d := e + 1000)
    (fun b l => ap_of (hb b l).2.1) (fun b l => ?_) hr 300 hA.1.2.1 _ ⟨by linarith, by linarith, by push_cast; linarith⟩).eq ?_
  --> b : ℕ;  l : b < r_n
  --> ⊢ Ap … (∑ d ∈ range r_n, t_G k b d / t_ra k b * RR ker (ten (bf b) (bf d)) F) (e + 1000)
  · rw [← sum_block hA (o b) fun d hd ne => by
      --> d : ℕ;  hd : d < r_n;  ne : r_cl d ≠ t_dc k b
      --> ⊢ t_G k b d / t_ra k b * RR ker (ten (bf b) (bf d)) F = 0
      rw [t_G, ((hb b l).2.2.2 d hd).resolve_left ne, ((hb d hd).2.2.2 b l).resolve_left (by
        --> ⊢ ¬r_cl b = t_dc k d
        have := cl_lt b; have := cl_lt d; unfold t_dc at ne ⊢; omega)]; /-> ⊢ (0 + t_s (k / 32) * 0) / t_ra k b * RR ker (ten (bf b) (bf d)) F = 0 -/ simp]
    --> ⊢ Ap … (∑ t ∈ range (r_len (t_dc k b)), t_G k b (r_off (t_dc k b) + t) / t_ra k b * RR ker (ten (bf b) (bf (r_off (t_dc k b) + t))) F) (e + 1000)
    refine ap_dot (fun t ht => ?_) (fun t ht => hx b l _ (block hA (o b) ht).1 (block hA (o b) ht).2) (hb b l).1 300 (len_le hA _) _
      ⟨by linarith, by linarith, by push_cast; /-> ⊢ e + 3.01 * 300 ≤ e + 1000 -/ linarith⟩
    --> t : ℕ;  ht : t < r_len (t_dc k b)
    --> ⊢ Ap (t_Gn (k * r_n + b) t) (t_G k b (r_off (t_dc k b) + t) / t_ra k b) 1
    have := (hb b l).2.2.1 t ht
    --> this : fx_bad (t_Gn (k * r_n + b) t) = 0
    simp only [t_Gn, divmod l] at this ⊢
    --> this : fx_bad (if r_len (t_dc k b) ≤ t then 0 else fx_of (t_G k b (r_off (t_dc k b) + t) / t_ra k b)) = 0
    --> ⊢ Ap (if r_len (t_dc k b) ≤ t then 0 else fx_of …) (t_G k b (r_off (t_dc k b) + t) / t_ra k b) 1
    exact ap_skip this
  --> ⊢ ∑ i ∈ range r_n, t_ra k i / t_wG k * ∑ d ∈ range r_n, t_G k i d / t_ra k i * RR ker (ten (bf i) (bf d)) F = RR ker (gem k) F
  · rw [gem, RR_Fn (slow_ker hB) (fun _ => trial_bf hA) _ hF]
    --> ⊢ … = pr r_n (fun b d => t_G k b d / t_wG k) fun p q => RR ker (ten (bf p) (bf q)) F
    simp only [mul_sum]
    --> ⊢ ∑ x ∈ range r_n, ∑ i ∈ range r_n, t_ra k x / t_wG k * (t_G k x i / t_ra k x * RR ker (ten (bf x) (bf i)) F) = …
    exact sum_lt fun b _ => sum_lt fun d _ => by have := ra_pos k b; /-> b : ℕ;  x✝¹ : b < r_n;  d : ℕ;  x✝ : d < r_n;  this : 0 < t_ra k b  ⊢ t_ra k b / t_wG k * (t_G k b d / t_ra k b * RR ker (ten (bf b) (bf d)) F) = (fun b d => t_G k b d / t_wG k) b d * (fun p q => RR ker (ten (bf p) (bf q)) F) b d -/ field_simp

omit hB in
theorem sec_gem {k} (hk : k < 128) : Sec (k / 32) (gem k) := by
  rw [gem_eq]
  --> ⊢ Sec (k / 32) fun y => ∑ b ∈ range r_n, (t_wG k)⁻¹ * ∑ d ∈ range r_n, t_A k b d * (ten (bf b) (bf d) y + sn (k / 32) * ten (bf d) (bf b) y)
  exact Sec.sum _ fun b hb => .inr <| Sec.sum _ fun d hd => (((h.1 k hk).2 b hb).2.2.2 d hd).symm.imp_right fun e =>
    sec_pair (par_bf hA hb) (par_bf hA hd) (by unfold t_dc at e; /-> b : ℕ;  hb : b < r_n;  d : ℕ;  hd : d < r_n;  e : r_cl d = (r_cl b + k / 32) % 2  ⊢ (r_cl b + r_cl d) % 2 = k / 32 % 2 -/ omega)

omit hB in
theorem RR_flip {k} (hk : k < 128) (f g) : RR ker (ten f g) (gem k) = sn (k / 32) * RR ker (ten g f) (gem k) := by
  rw [RR, RR, ← integral_const_mul, ← integral_relabel (Equiv.swap 0 1)]
  --> ⊢ ∫ (x : Config 2), ker ‖(x ∘ ⇑(Equiv.swap 0 1)) 0 - (x ∘ ⇑(Equiv.swap 0 1)) 1‖ * (ten f g (x ∘ ⇑(Equiv.swap 0 1)) * gem k (x ∘ ⇑(Equiv.swap 0 1))) = ∫ (a : Config 2), sn (k / 32) * (ker ‖a 0 - a 1‖ * (ten g f a * gem k a))
  congr 1; ext y
  --> y : Config 2
  --> ⊢ ker ‖(y ∘ ⇑(Equiv.swap 0 1)) 0 - (y ∘ ⇑(Equiv.swap 0 1)) 1‖ * (ten f g (y ∘ ⇑(Equiv.swap 0 1)) * gem k (y ∘ ⇑(Equiv.swap 0 1))) = sn (k / 32) * (ker ‖y 0 - y 1‖ * (ten g f y * gem k y))
  rw [(sec_gem hA h hk y).2]; simp only [ten, Function.comp, Equiv.swap_apply_left, Equiv.swap_apply_right, norm_sub_rev (y 1)]; /-> ⊢ ker ‖y 0 - y 1‖ * (f (y 1) * g (y 0) * (sn (k / 32) * gem k y)) = sn (k / 32) * (ker ‖y 0 - y 1‖ * (g (y 0) * f (y 1) * gem k y)) -/ ring

theorem ap_RG1 {k a c} (hk : k < 128) (ha : a < r_n) (hc : c < r_n) : Ap (t_RG1 a c k) (RR ker (ten (bf a) (bf c)) (gem k)) 4000 := by
  have T := @trial_bf hA
  --> T : ∀ {a : ℕ}, a < r_n → Trial (bf a)
  rw [t_RG1, RR_comm]
  --> ⊢ Ap (if r_cl c ≠ t_dc k a then 2305843009213693952 else ∑ b ∈ range r_n, fx_term (t_Hn k b) (t_RG0 a c k b) + t_Hr k) (RR ker (gem k) (ten (bf a) (bf c))) 4000
  split_ifs with p
  --> p : r_cl c ≠ t_dc k a  ⊢ Ap 2305843009213693952 (RR ker (gem k) (ten (bf a) (bf c))) 4000
  · refine ap_zero ?_
    --> ⊢ RR ker (gem k) (ten (bf a) (bf c)) = 0
    rw [gem, RR_Fn (slow_ker hB) (fun _ => T) _ (rapid_ten (T ha) (T hc))]
    --> ⊢ (pr r_n (fun b d => t_G k b d / t_wG k) fun p q => RR ker (ten (bf p) (bf q)) (ten (bf a) (bf c))) = 0
    refine sum_eq_zero fun b hb => sum_eq_zero fun d hd => ?_
    --> b : ℕ;  hb : b ∈ range r_n;  d : ℕ;  hd : d ∈ range r_n
    --> ⊢ (fun b d => t_G k b d / t_wG k) b d * (fun p q => RR ker (ten (bf p) (bf q)) (ten (bf a) (bf c))) b d = 0
    rw [mem_range] at hb hd
    --> hb : b < r_n;  hd : d < r_n
    have := cl_lt b; have := cl_lt d; have := cl_lt c
    --> this✝¹ : r_cl b < 2;  this✝ : r_cl d < 2;  this : r_cl c < 2
    by_cases q : r_cl d = t_dc k b
    --> q : r_cl d = t_dc k b
    · exact mul_eq_zero_of_right _ ((RR_ten (slow_ker hB) (T hb) (T ha) (T hd) (T hc)).trans
        (E4_odd (par_bf hA hb) (par_bf hA ha) (par_bf hA hd) (par_bf hA hc) (by unfold t_dc at p q; /-> p : r_cl c ≠ (r_cl a + k / 32) % 2;  q : r_cl d = (r_cl b + k / 32) % 2  ⊢ (r_cl b + r_cl a + r_cl d + r_cl c) % 2 ≠ 0 -/ omega)))
    --> q : ¬r_cl d = t_dc k b
    · simp [t_G, (((h.1 k hk).2 b hb).2.2.2 d hd).resolve_left q, (((h.1 k hk).2 d hd).2.2.2 b hb).resolve_left (by unfold t_dc at q ⊢; /-> q : ¬r_cl d = (r_cl b + k / 32) % 2  ⊢ ¬r_cl b = (r_cl d + k / 32) % 2 -/ omega)]
  --> p : ¬r_cl c ≠ t_dc k a
  --> ⊢ Ap (∑ b ∈ range r_n, fx_term (t_Hn k b) (t_RG0 a c k b) + t_Hr k) (RR ker (gem k) (ten (bf a) (bf c))) 4000
  refine (gdot hA hB h hk (rapid_ten (T ha) (T hc)) (fun b d => r_E (r_row a b) (r_pi c d)) (e := 2000) (by norm_num) fun b hb d hd q => ?_).mono
  --> b : ℕ;  hb : b < r_n;  d : ℕ;  hd : d < r_n;  q : r_cl d = t_dc k b
  --> ⊢ Ap (r_E (r_row a b) (r_pi c d)) (RR ker (ten (bf b) (bf d)) (ten (bf a) (bf c))) 2000
  rw [RR_ten (slow_ker hB) (T hb) (T ha) (T hd) (T hc), E4_c (kernel hB).weight (T hb) (T ha) (T hd) (T hc), E4_b]
  --> ⊢ Ap (r_E (r_row a b) (r_pi c d)) (E4 ker (bf d) (bf c) (bf a) (bf b)) 2000
  exact ap_E hA hB ha hb hc hd (by unfold t_dc at p q; /-> p : ¬r_cl c ≠ (r_cl a + k / 32) % 2;  q : r_cl d = (r_cl b + k / 32) % 2  ⊢ (r_cl a + r_cl b + r_cl c + r_cl d) % 2 = 0 -/ omega)

theorem ap_RG {k a c} (hk : k < 128) (p : t_pad k ≠ 1) (ha : a < r_n) (hc : c < r_n) : Ap (t_RG k a c) (RR ker (ten (bf a) (bf c)) (gem k)) 4000 := by
  unfold t_RG t_RG2
  --> ⊢ Ap (if c ≤ a then if a < c ∨ t_pad k = 1 then 0 else t_RG1 a c k else if k / 32 < 2 then if c < a ∨ t_pad k = 1 then 0 else t_RG1 c a k else 4611686018427387904 - if c < a ∨ t_pad k = 1 then 0 else t_RG1 c a k) … 4000
  by_cases l : c ≤ a
  --> l : c ≤ a
  · rw [if_pos l, if_neg (by omega)]; /-> ⊢ Ap (t_RG1 a c k) (RR ker (ten (bf a) (bf c)) (gem k)) 4000 -/ exact ap_RG1 hA hB h hk ha hc
  --> l : ¬c ≤ a
  rw [if_neg l, if_neg (c := _ ∨ _) (by omega), RR_flip hA h hk, sn]
  --> ⊢ Ap (if k / 32 < 2 then t_RG1 c a k else 4611686018427387904 - t_RG1 c a k) ((if k / 32 < 2 then 1 else -1) * RR ker (ten (bf c) (bf a)) (gem k)) 4000
  split_ifs
  --> h✝ : k / 32 < 2  ⊢ Ap (t_RG1 c a k) (1 * RR ker (ten (bf c) (bf a)) (gem k)) 4000
  · rw [one_mul]; /-> ⊢ Ap (t_RG1 c a k) (RR ker (ten (bf c) (bf a)) (gem k)) 4000 -/ exact ap_RG1 hA hB h hk hc ha
  --> h✝ : ¬k / 32 < 2
  --> ⊢ Ap (4611686018427387904 - t_RG1 c a k) (-1 * RR ker (ten (bf c) (bf a)) (gem k)) 4000
  · rw [neg_one_mul]; /-> ⊢ Ap (4611686018427387904 - t_RG1 c a k) (-RR ker (ten (bf c) (bf a)) (gem k)) 4000 -/ exact (ap_RG1 hA hB h hk hc ha).neg

theorem ap_RG4 {k a b} (hk : k < 128) (p : t_pad k ≠ 1) (ha : a < r_n) (hb : b < r_n) : Ap (t_RG4 k a b) (RR ker (ten (chi a) (chi b)) (gem k)) 6000 := by
  refine (step' hA hB h ha (t_RG3 k b) (d := 5000) (ξ := fun x => ∑ y ∈ range r_n, r_co b y * RR ker (ten (bf x) (bf y)) (gem k)) (fun x hx => ?_) 6000).eq ?_
  --> x : ℕ;  hx : x < r_n
  --> ⊢ Ap (t_RG3 k b x) (∑ y ∈ range r_n, r_co b y * RR ker (ten (bf x) (bf y)) (gem k)) 5000
  · rw [t_RG3, if_neg p]; /-> ⊢ Ap (∑ t ∈ range (r_len (r_oc b)), fx_term (r_C b t) (t_RG k x (r_off (r_oc b) + t)) + r_Cr b) … 5000 -/ exact step' hA hB h hb (t_RG k x) (fun y hy => ap_RG hA hB h hk p hx hy) _
  --> ⊢ ∑ a_1 ∈ range r_n, r_co a a_1 * ∑ y ∈ range r_n, r_co b y * RR ker (ten (bf a_1) (bf y)) (gem k) = RR ker (ten (chi a) (chi b)) (gem k)
  have : ten (chi a) (chi b) = Fn r_n bf fun x y => r_co a x * r_co b y := by
    ext z; simp only [ten, chi, sum_mul_sum]; /-> z : Config 2  ⊢ ∑ i ∈ range r_n, ∑ j ∈ range r_n, r_co a i * bf i (z 0) * (r_co b j * bf j (z 1)) = Fn r_n bf (fun x y => r_co a x * r_co b y) z -/ exact sum_lt fun _ _ => sum_lt fun _ _ => by simp only [ten]; /-> x✝² : x✝³ < r_n;  x✝ : x✝¹ < r_n  ⊢ r_co a x✝³ * bf x✝³ (z 0) * (r_co b x✝¹ * bf x✝¹ (z 1)) = r_co a x✝³ * r_co b x✝¹ * (bf x✝³ (z 0) * bf x✝¹ (z 1)) -/ ring
  rw [this, RR_Fn (slow_ker hB) (fun _ => trial_bf hA) _ (rapid_gem hA k)]
  --> ⊢ … = pr r_n (fun x y => r_co a x * r_co b y) fun p q => RR ker (ten (bf p) (bf q)) (gem k)
  simp only [pr, mul_sum, mul_assoc]

theorem ap_ex {i s q j} (hi : i < r_nI) (hs : s < r_n) (hq : q < r_n) (hj : j < r_nI) : Ap (t_ex i s q j) (E4 ker (chi i) (chi s) (chi q) (chi j)) 6000 := by
  have := hA.1.2.2
  --> this : r_nI ≤ r_nO
  have T := trial_chi hA
  --> T : ∀ (p : ℕ), Trial (chi p)
  have W := (kernel hB).weight
  --> W : Weight fun x => ker ‖x‖
  rw [← h.2.2.1] at hs hq
  --> hs : s < r_nO;  hq : q < r_nO
  unfold t_ex
  --> ⊢ Ap (if s < r_nI then r_Q4 i s q j else if q < r_nI then r_Q4 q j i s else t_K4 i s q j) … 6000
  split_ifs with a b
  --> a : s < r_nI  ⊢ Ap (r_Q4 i s q j) (E4 ker (chi i) (chi s) (chi q) (chi j)) 6000
  · exact ap_Q4 hA hB hi a hq (by omega) (by omega)
  --> a : ¬s < r_nI;  b : q < r_nI  ⊢ Ap (r_Q4 q j i s) (E4 ker (chi i) (chi s) (chi q) (chi j)) 6000
  · rw [E4_c W (T _) (T _) (T _) (T _)]; /-> ⊢ Ap (r_Q4 q j i s) (E4 ker (chi q) (chi j) (chi i) (chi s)) 6000 -/ exact ap_Q4 hA hB b hj (by omega) hs (by omega)
  --> a : ¬s < r_nI;  b : ¬q < r_nI  ⊢ Ap (t_K4 i s q j) (E4 ker (chi i) (chi s) (chi q) (chi j)) 6000
  rw [E4_c W (T _) (T _) (T _) (T _)]
  --> ⊢ Ap (t_K4 i s q j) (E4 ker (chi q) (chi j) (chi i) (chi s)) 6000
  refine step hA hB hq (T _) (T _) (T _) (t_K3 i j s) (d := 5000) (fun d hd _ => ?_) _
  --> d : ℕ;  hd : d < r_n;  x✝ : r_cl d = r_oc q
  --> ⊢ Ap (t_K3 i j s d) (E4 ker (bf d) (chi j) (chi i) (chi s)) 5000
  rw [E4_c W (trial_bf hA hd) (T _) (T _) (T _), E4_a]
  --> ⊢ Ap (t_K3 i j s d) (E4 ker (chi s) (chi i) (bf d) (chi j)) 5000
  refine step hA hB hs (T _) (trial_bf hA hd) (T _) (t_K2 d · i j) (d := 4000) (fun b hb _ => ?_) _
  --> b : ℕ;  hb : b < r_n;  x✝ : r_cl b = r_oc s
  --> ⊢ Ap (t_K2 d b i j) (E4 ker (bf b) (chi i) (bf d) (chi j)) 4000
  rw [E4_c W (trial_bf hA hb) (T _) (trial_bf hA hd) (T _), E4_a, E4_b]
  --> ⊢ Ap (t_K2 d b i j) (E4 ker (chi j) (bf d) (chi i) (bf b)) 4000
  refine step hA hB (by omega) (trial_bf hA hd) (T _) (trial_bf hA hb) (fun a => r_Q1 (r_row a d) b i) (d := 3000) (fun a ha _ => ?_) _
  --> a : ℕ;  ha : a < r_n;  x✝ : r_cl a = r_oc j
  --> ⊢ Ap (r_Q1 (r_row a d) b i) (E4 ker (bf a) (bf d) (chi i) (bf b)) 3000
  rw [E4_c W (trial_bf hA ha) (trial_bf hA hd) (T _) (trial_bf hA hb)]
  --> ⊢ Ap (r_Q1 (r_row a d) b i) (E4 ker (chi i) (bf b) (bf a) (bf d)) 3000
  exact ap_Q1 hA hB (by omega) hb ha hd

theorem pair_lt {c i} (hc : c < 4) (hi : i < t_np c) : t_a c i < r_n ∧ t_b c i < r_n ∧ (r_oc (t_a c i) + r_oc (t_b c i)) % 2 = c % 2 := by
  have := (h.2.1 c hc).2.2.2 i hi
  --> this : t_a c i < r_nI ∧ t_b c i < r_n ∧ (t_b c i < r_nI ∨ t_a c i < 6) ∧ (r_oc (t_a c i) + r_oc (t_b c i)) % 2 = c % 2
  have := hA.1.2.2; have := h.2.2.1; /-> this✝ : r_nI ≤ r_nO;  this : r_nO = r_n -/ omega

theorem Fn_pair {c i} (hc : c < 4) (hi : i < t_np c) : Fn r_n orb (gmat c i) = fun y => t_w c i / 2 * Fn r_n chi (em (sn c) (t_a c i) (t_b c i)) y := by
  obtain ⟨a, b, -⟩ := pair_lt hA hB h hc hi
  --> a : t_a c i < r_n;  b : t_b c i < r_n
  ext y; simp only [gmat, t_w, if_pos hi, Fn, pr_em a b, ten, orb]; /-> y : Config 2  ⊢ r_w (t_a c i) * chi (t_a c i) (y 0) * (r_w (t_b c i) * chi (t_b c i) (y 1)) + sn c * (r_w (t_b c i) * chi (t_b c i) (y 0) * (r_w (t_a c i) * chi (t_a c i) (y 1))) = 2 * (r_w (t_a c i) * r_w (t_b c i)) / 2 * (chi (t_a c i) (y 0) * chi (t_b c i) (y 1) + sn c * (chi (t_b c i) (y 0) * chi (t_a c i) (y 1))) -/ ring

theorem Fn_gem {c i} (hc : c < 4) (hi : ¬i < t_np c) (lt : i < t_nx c) : c * 32 + (i - t_np c) < 128 ∧ (c * 32 + (i - t_np c)) / 32 = c ∧
    t_pad (c * 32 + (i - t_np c)) ≠ 1 ∧ Fn r_n orb (gmat c i) = fun y => t_w c i * gem (c * 32 + (i - t_np c)) y := by
  have g := (h.2.1 c hc).1
  --> g : t_ng c ≤ 32
  rw [gmat, t_w, if_neg hi, if_neg hi, if_neg (not_le.2 lt)]
  --> ⊢ c * 32 + (i - t_np c) < 128 ∧ (c * 32 + (i - t_np c)) / 32 = c ∧ t_pad (c * 32 + (i - t_np c)) ≠ 1 ∧ (Fn r_n orb fun p q => gA (c * 32 + (i - t_np c)) p q + sn c * gA (c * 32 + (i - t_np c)) q p) = fun y => t_wG (c * 32 + (i - t_np c)) * gem (c * 32 + (i - t_np c)) y
  unfold t_nx at lt
  --> lt : i < t_np c + t_ng c
  have e : (c * 32 + (i - t_np c)) / 32 = c := by omega
  have p : t_pad (c * 32 + (i - t_np c)) ≠ 1 := by rw [t_pad, e, if_neg (by omega)]; /-> ⊢ 0 ≠ 1 -/ omega
  refine ⟨by omega, e, p, funext fun y => ?_⟩
  --> y : Config 2  ⊢ Fn r_n orb (fun p q => …) y = …
  generalize c * 32 + (i - t_np c) = k at *
  --> k : ℕ;  e : k / 32 = c;  p : t_pad k ≠ 1
  --> ⊢ Fn r_n orb (fun p q => gA k p q + sn c * gA k q p) y = t_wG k * gem k y
  have key (φ : ℕ → Space → ℝ) (u t : ℕ → ℕ → ℝ) (s : ℝ) : (pr r_n (fun p q => ∑ e ∈ range t_nu, u e p * t e q) fun p q => ten (φ p) (φ q) y + s * ten (φ q) (φ p) y) =
      ∑ e ∈ range t_nu, ((∑ p ∈ range r_n, u e p * φ p (y 0)) * (∑ q ∈ range r_n, t e q * φ q (y 1)) +
        s * ((∑ p ∈ range r_n, u e p * φ p (y 1)) * ∑ q ∈ range r_n, t e q * φ q (y 0))) := by
    simp only [sum_mul_sum]
    --> ⊢ … = ∑ x ∈ range t_nu, (∑ i ∈ range r_n, ∑ j ∈ range r_n, u x i * φ i (y 0) * (t x j * φ j (y 1)) + s * ∑ i ∈ range r_n, ∑ j ∈ range r_n, u x i * φ i (y 1) * (t x j * φ j (y 0)))
    simp only [pr, sum_mul, mul_sum, ← sum_add_distrib]
    --> ⊢ ∑ x ∈ range r_n, ∑ x_1 ∈ range r_n, ∑ i ∈ range t_nu, u i x * t i x_1 * (ten (φ x) (φ x_1) y + s * ten (φ x_1) (φ x) y) = ∑ x ∈ range t_nu, ∑ x_1 ∈ range r_n, ∑ x_2 ∈ range r_n, (u x x_1 * φ x_1 (y 0) * (t x x_2 * φ x_2 (y 1)) + s * (u x x_1 * φ x_1 (y 1) * (t x x_2 * φ x_2 (y 0))))
    rw [sum_comm_cycle]; /-> ⊢ ∑ z ∈ range t_nu, ∑ x ∈ range r_n, ∑ y_1 ∈ range r_n, u z x * t z y_1 * (ten (φ x) (φ y_1) y + s * ten (φ y_1) (φ x) y) = … -/ exact sum_lt fun _ _ => sum_lt fun _ _ => sum_lt fun _ _ => by simp only [ten]; /-> x✝⁴ : x✝⁵ < t_nu;  x✝² : x✝³ < r_n;  x✝ : x✝¹ < r_n  ⊢ u x✝⁵ x✝³ * t x✝⁵ x✝¹ * (φ x✝³ (y 0) * φ x✝¹ (y 1) + s * (φ x✝¹ (y 0) * φ x✝³ (y 1))) = u x✝⁵ x✝³ * φ x✝³ (y 0) * (t x✝⁵ x✝¹ * φ x✝¹ (y 1)) + s * (u x✝⁵ x✝³ * φ x✝³ (y 1) * (t x✝⁵ x✝¹ * φ x✝¹ (y 0))) -/ ring
  have tr (u : ℕ → ℝ) (x) : ∑ p ∈ range r_n, u p * orb p x = ∑ b ∈ range r_n, (∑ p ∈ range r_n, u p * t_co b p) * bf b x := by
    simp only [orb, chi, t_co, mul_sum, sum_mul, mul_assoc]; /-> ⊢ ∑ x_1 ∈ range r_n, ∑ i ∈ range r_n, u x_1 * (r_w x_1 * (r_co x_1 i * bf i x)) = ∑ b ∈ range r_n, ∑ x_1 ∈ range r_n, u x_1 * (r_w x_1 * (r_co x_1 b * bf b x)) -/ exact sum_comm
  rw [gem_eq, Fn, pr_sym]
  --> ⊢ (pr r_n (gA k) fun p q => ten (orb p) (orb q) y + sn c * ten (orb q) (orb p) y) = t_wG k * (fun y => ∑ b ∈ range r_n, (t_wG k)⁻¹ * ∑ d ∈ range r_n, t_A k b d * (ten (bf b) (bf d) y + sn (k / 32) * ten (bf d) (bf b) y)) y
  simp only [← mul_sum, mul_inv_cancel_left₀ (wG_pos k).ne', e, t_A, t_TA, if_neg p, t_uA]
  --> ⊢ … = ∑ i ∈ range r_n, ∑ x ∈ range r_n, (∑ e ∈ range t_nu, (∑ p ∈ range r_n, t_u e p * t_co i p) * ∑ q ∈ range r_n, t_T k e q * t_co x q) * (ten (bf i) (bf x) y + sn c * ten (bf x) (bf i) y)
  refine (key orb t_u (t_T k) _).trans (Eq.trans ?_ (key bf _ _ _).symm)
  simp only [tr]

theorem sec_gmat {c i} (hc : c < 4) (lt : i < t_nx c) : Sec c (Fn r_n orb (gmat c i)) := by
  have sm {F} (t : ℝ) (s : Sec c F) : Sec c fun y => t * F y := fun y => by simp only [(s y).1, (s y).2, mul_left_comm, and_self]
  by_cases hi : i < t_np c
  --> hi : i < t_np c
  · obtain ⟨a, b, e⟩ := pair_lt hA hB h hc hi
    --> a : t_a c i < r_n;  b : t_b c i < r_n;  e : (r_oc (t_a c i) + r_oc (t_b c i)) % 2 = c % 2
    rw [Fn_pair hA hB h hc hi]; simp only [Fn, pr_em a b]
    --> ⊢ Sec c fun y => t_w c i / 2 * (ten (chi (t_a c i)) (chi (t_b c i)) y + sn c * ten (chi (t_b c i)) (chi (t_a c i)) y)
    exact sm _ (sec_pair (par_chi hA hB (h.2.2.1 ▸ a)) (par_chi hA hB (h.2.2.1 ▸ b)) e)
  --> hi : ¬i < t_np c
  · obtain ⟨k, e, -, f⟩ := Fn_gem hA hB h hc hi lt
    --> k : c * 32 + (i - t_np c) < 128;  e : (c * 32 + (i - t_np c)) / 32 = c
    --> f : Fn r_n orb (gmat c i) = fun y => t_w c i * gem (c * 32 + (i - t_np c)) y
    have := sec_gem hA h k
    --> this : Sec ((c * 32 + (i - t_np c)) / 32) (gem (c * 32 + (i - t_np c)))
    rw [e] at this; rw [f]; /-> this : Sec c (gem (c * 32 + (i - t_np c)))  ⊢ Sec c fun y => t_w c i * gem (c * 32 + (i - t_np c)) y -/ exact sm _ this

theorem w_pos {c i} (hc : c < 4) : 0 < t_w c i := by
  unfold t_w
  --> ⊢ 0 < if i < t_np c then 2 * (r_w (t_a c i) * r_w (t_b c i)) else if t_nx c ≤ i then 1 else t_wG (c * 32 + (i - t_np c))
  split_ifs with a
  --> a : i < t_np c  ⊢ 0 < 2 * (r_w (t_a c i) * r_w (t_b c i))
  · obtain ⟨a, b, -⟩ := pair_lt hA hB h hc a
    --> a : t_a c i < r_n;  b : t_b c i < r_n
    exact mul_pos two_pos (mul_pos (hA.2.2.2.1 _ (h.2.2.1 ▸ a)).2 (hA.2.2.2.1 _ (h.2.2.1 ▸ b)).2)
  --> a : ¬i < t_np c;  h✝ : t_nx c ≤ i  ⊢ 0 < 1
  · exact one_pos
  --> a : ¬i < t_np c;  h✝ : ¬t_nx c ≤ i  ⊢ 0 < t_wG (c * 32 + (i - t_np c))
  · exact wG_pos _

theorem Rv_spec {c i j} (hc : c < 4) (hi : i < t_nx c) (le : j ≤ i) :
    |t_w c i * t_w c j * t_Rv c i j - RR ker (Fn r_n orb (gmat c i)) (Fn r_n orb (gmat c j))| ≤ 0.0000000000000027 * (t_w c i * t_w c j) := by
  have p := mul_pos (w_pos hA hB h (i := i) hc) (w_pos hA hB h (i := j) hc)
  --> p : 0 < t_w c i * t_w c j
  have fin {F G} (e : |t_Rv c i j - RR ker F G| ≤ 0.0000000000000027) :
      |t_w c i * t_w c j * t_Rv c i j - RR ker (fun y => t_w c i * F y) fun y => t_w c j * G y| ≤ 0.0000000000000027 * (t_w c i * t_w c j) := by
    rw [RR_mul, RR_comm, RR_mul, RR_comm, ← mul_assoc, ← mul_sub, abs_mul, abs_of_pos p, mul_comm]
    --> ⊢ |t_Rv c i j - RR ker F G| * (t_w c i * t_w c j) ≤ 27e-16 * (t_w c i * t_w c j)
    exact mul_le_mul_of_nonneg_right e p.le
  have T := trial_chi hA
  --> T : ∀ (p : ℕ), Trial (chi p)
  have S := slow_ker hB
  --> S : Slow ker
  by_cases a : i < t_np c
  --> a : i < t_np c
  · have b := le.trans_lt a
    --> b : j < t_np c
    rw [Fn_pair hA hB h hc a, Fn_pair hA hB h hc b]
    --> ⊢ |t_w c i * t_w c j * t_Rv c i j - RR ker (fun y => t_w c i / 2 * Fn r_n chi (em (sn c) (t_a c i) (t_b c i)) y) fun y => t_w c j / 2 * Fn r_n chi (em (sn c) (t_a c j) (t_b c j)) y| ≤ 27e-16 * (t_w c i * t_w c j)
    simp only [div_eq_mul_inv, mul_assoc _ (2⁻¹ : ℝ)]
    --> ⊢ |t_w c i * t_w c j * t_Rv c i j - RR ker (fun y => t_w c i * (2⁻¹ * …)) fun y => t_w c j * (2⁻¹ * …)| ≤ 27e-16 * (t_w c i * t_w c j)
    apply fin
    --> ⊢ |t_Rv c i j - RR ker (fun y => 2⁻¹ * …) fun y => 2⁻¹ * …| ≤ 27e-16
    rw [RR_mul, RR_comm, RR_mul, RR_comm]
    --> ⊢ |t_Rv c i j - 2⁻¹ * (2⁻¹ * RR ker (Fn r_n chi (em (sn c) (t_a c i) (t_b c i))) (Fn r_n chi (em (sn c) (t_a c j) (t_b c j))))| ≤ 27e-16
    obtain ⟨i1, i2, -⟩ := pair_lt hA hB h hc a
    --> i1 : t_a c i < r_n;  i2 : t_b c i < r_n
    obtain ⟨j1, j2, -⟩ := pair_lt hA hB h hc b
    --> j1 : t_a c j < r_n;  j2 : t_b c j < r_n
    obtain ⟨i3, -, i4, -⟩ := (h.2.1 c hc).2.2.2 i a
    --> i3 : t_a c i < r_nI;  i4 : t_b c i < r_nI ∨ t_a c i < 6
    obtain ⟨j3, -, j4, -⟩ := (h.2.1 c hc).2.2.2 j b
    --> j3 : t_a c j < r_nI;  j4 : t_b c j < r_nI ∨ t_a c j < 6
    have x := abs_le.1 (ap_Q4 hA hB i3 j3 (h.2.2.1 ▸ i2) (h.2.2.1 ▸ j2) (by omega)).val
    --> x : -27e-16 ≤ t_v (r_Q4 (t_a c i) (t_a c j) (t_b c i) (t_b c j)) - E4 ker (chi (t_a c i)) (chi (t_a c j)) (chi (t_b c i)) (chi (t_b c j)) ∧ t_v (r_Q4 (t_a c i) (t_a c j) (t_b c i) (t_b c j)) - E4 ker (chi (t_a c i)) (chi (t_a c j)) (chi (t_b c i)) (chi (t_b c j)) ≤ 27e-16
    have y := abs_le.1 (ap_ex hA hB h i3 j2 i2 j3).val
    --> y : -27e-16 ≤ t_v (t_ex (t_a c i) (t_b c j) (t_b c i) (t_a c j)) - E4 ker (chi (t_a c i)) (chi (t_b c j)) (chi (t_b c i)) (chi (t_a c j)) ∧ t_v (t_ex (t_a c i) (t_b c j) (t_b c i) (t_a c j)) - E4 ker (chi (t_a c i)) (chi (t_b c j)) (chi (t_b c i)) (chi (t_a c j)) ≤ 27e-16
    have e (p q) : RR ker (ten (chi p) (chi q)) (Fn r_n chi (em (sn c) (t_a c j) (t_b c j))) =
        E4 ker (chi p) (chi (t_a c j)) (chi q) (chi (t_b c j)) + sn c * E4 ker (chi p) (chi (t_b c j)) (chi q) (chi (t_a c j)) := by
      rw [RR_comm, RR_Fn S (fun p _ => T p) _ (rapid_ten (T _) (T _)), pr_em j1 j2, RR_comm, RR_comm (G := ten (chi p) _),
        RR_ten S (T _) (T _) (T _) (T _), RR_ten S (T _) (T _) (T _) (T _)]
    rw [RR_Fn S (fun p _ => T p) _ (rapid_Fn (fun p _ => T p) _), pr_em i1 i2, e, e, t_Rv, if_pos a, show t_s = sn from rfl,
      E4_c (kernel hB).weight (T (t_b c i)) (T (t_a c j)) (T _) (T _), E4_c (kernel hB).weight (T (t_b c i)) (T (t_b c j)) (T _) (T _)]
    rcases sn_cases c with s | s <;> rw [s] <;> exact abs_le.2 ⟨by linarith, by linarith⟩
  --> a : ¬i < t_np c
  obtain ⟨k, e, pk, f⟩ := Fn_gem hA hB h hc a hi
  --> k : c * 32 + (i - t_np c) < 128;  e : (c * 32 + (i - t_np c)) / 32 = c
  --> pk : t_pad (c * 32 + (i - t_np c)) ≠ 1
  --> f : Fn r_n orb (gmat c i) = fun y => t_w c i * gem (c * 32 + (i - t_np c)) y
  by_cases b : j < t_np c
  --> b : j < t_np c
  · obtain ⟨j1, j2, -⟩ := pair_lt hA hB h hc b
    --> j1 : t_a c j < r_n;  j2 : t_b c j < r_n
    rw [f, Fn_pair hA hB h hc b]
    --> ⊢ |t_w c i * t_w c j * t_Rv c i j - RR ker (fun y => t_w c i * gem (c * 32 + (i - t_np c)) y) fun y => t_w c j / 2 * Fn r_n chi (em (sn c) (t_a c j) (t_b c j)) y| ≤ 27e-16 * (t_w c i * t_w c j)
    simp only [div_eq_mul_inv, mul_assoc _ (2⁻¹ : ℝ)]
    --> ⊢ |t_w c i * t_w c j * t_Rv c i j - RR ker … fun y => t_w c j * (2⁻¹ * …)| ≤ 27e-16 * (t_w c i * t_w c j)
    apply fin
    --> ⊢ |t_Rv c i j - RR ker (gem (c * 32 + (i - t_np c))) fun y => 2⁻¹ * …| ≤ 27e-16
    rw [RR_comm, RR_mul, RR_Fn S (fun p _ => T p) _ (rapid_gem hA _), pr_em j1 j2, RR_flip hA h k (chi (t_b c j)), e, t_Rv, if_neg a, if_pos b]
    --> ⊢ |t_v (t_RG4 (c * 32 + (i - t_np c)) (t_a c j) (t_b c j)) - 2⁻¹ * (RR ker (ten (chi (t_a c j)) (chi (t_b c j))) (gem (c * 32 + (i - t_np c))) + sn c * (sn c * RR ker (ten (chi (t_a c j)) (chi (t_b c j))) (gem (c * 32 + (i - t_np c)))))| ≤ 27e-16
    exact ((ap_RG4 hA hB h k pk j1 j2).eq (by rcases sn_cases c with s | s <;> rw [s] <;> ring)).val
  --> b : ¬j < t_np c
  obtain ⟨l, -, pl, g⟩ := Fn_gem hA hB h hc b (le.trans_lt hi)
  --> l : c * 32 + (j - t_np c) < 128;  pl : t_pad (c * 32 + (j - t_np c)) ≠ 1
  --> g : Fn r_n orb (gmat c j) = fun y => t_w c j * gem (c * 32 + (j - t_np c)) y
  rw [f, g]
  --> ⊢ |t_w c i * t_w c j * t_Rv c i j - RR ker (fun y => t_w c i * gem (c * 32 + (i - t_np c)) y) fun y => t_w c j * gem (c * 32 + (j - t_np c)) y| ≤ 27e-16 * (t_w c i * t_w c j)
  apply fin
  --> ⊢ |t_Rv c i j - RR ker (gem (c * 32 + (i - t_np c))) (gem (c * 32 + (j - t_np c)))| ≤ 27e-16
  rw [t_Rv, if_neg a, if_neg b]
  --> ⊢ |t_v (t_GG (c * 32 + (i - t_np c)) (c * 32 + (j - t_np c))) - …| ≤ 27e-16
  exact (gdot hA hB h k (rapid_gem hA _) (t_RG _) (by norm_num) fun b hb d hd _ => ap_RG hA hB h l pl hb hd).val

end Ry
end
end

-- Module Dress
section
/-! A sum of squares that eliminates double excitations from the six lowest orbitals. -/
noncomputable section
namespace Ry
open QM Finset
open SpinOrbitals (δ)

variable {count : ℕ → ℕ} (m : Modes count)

theorem T2_summed (q i j r k l : ℕ) : ∑ σ ∈ range 2,
    (inner ℝ (∑ τ ∈ range 2, m.c (2 * q + τ) (m.a (2 * j + τ) (m.a (2 * i + σ) m.Ψ))) (∑ τ ∈ range 2, m.c (2 * r + τ) (m.a (2 * l + τ) (m.a (2 * k + σ) m.Ψ))) +
     inner ℝ (∑ τ ∈ range 2, m.c (2 * i + σ) (m.c (2 * j + τ) (m.a (2 * q + τ) m.Ψ))) (∑ τ ∈ range 2, m.c (2 * k + σ) (m.c (2 * l + τ) (m.a (2 * r + τ) m.Ψ)))) =
    δ q r * g2 m m.Ψ m.Ψ i j k l + (δ i k * (δ j l * (2 * g1 m m.Ψ m.Ψ q r)) + δ i l * (δ j k * -g1 m m.Ψ m.Ψ q r) +
      δ i k * (2 * g2 m m.Ψ m.Ψ q l j r) + δ j l * -g2 m m.Ψ m.Ψ q k r i + δ i l * -g2 m m.Ψ m.Ψ q k j r + δ j k * -g2 m m.Ψ m.Ψ q l i r) := by
  simp only [sum_inner]
  --> ⊢ ∑ x ∈ range 2, (∑ i_1 ∈ range 2, inner ℝ ((m.c (2 * q + i_1)) ((m.a (2 * j + i_1)) ((m.a (2 * i + x)) m.Ψ))) (∑ τ ∈ range 2, (m.c (2 * r + τ)) ((m.a (2 * l + τ)) ((m.a (2 * k + x)) m.Ψ))) + ∑ i_1 ∈ range 2, inner ℝ ((m.c (2 * i + x)) ((m.c (2 * j + i_1)) ((m.a (2 * q + i_1)) m.Ψ))) (∑ τ ∈ range 2, (m.c (2 * k + x)) …)) = …
  simp only [inner_sum, ← sum_add_distrib, m.T2]
  rw [g2_ex m _ _ q l r j, g2_ex m _ _ q k r j, g2_ex m _ _ q l r i]
  simp only [g1, g2, sum2, d00, d01, d10, d11, SpinOrbitals.Γ, SpinOrbitals.γ]; ring

/-- The terms that come from moving the creator past the annihilators. -/
def exch (A : ℕ) (G : ℕ → ℕ → ℕ → ℕ → ℝ) (g : ℝ) (D X : ℕ → ℕ → ℝ) : ℝ :=
  (∑ y ∈ range A, (2 * G 0 y 0 y - G 0 y 1 y)) * g + S2 A fun x y => -G 0 y 0 x * D x y + (2 * G 1 y 1 x - G 1 y 0 x - G 0 y 1 x) * X x y

def flip (t : ℕ → ℕ → ℝ) (s y z : ℕ) : ℝ := if s = 0 then t y z else t z y

theorem dressed₂ (n A : ℕ) (u : ℕ → ℝ) (t : ℕ → ℕ → ℕ → ℝ) :
    0 ≤ S2 n (fun p q => u p * u q * g1 m m.Ψ m.Ψ p q) + 2 * S2 n (fun p q => u p * pr A (t q) (g2 m m.Ψ m.Ψ p q)) +
      ∑ q ∈ range n, pr A (t q) (fun i j => pr A (t q) (g2 m m.Ψ m.Ψ i j)) +
      S2 n fun q r => exch A (fun s y s' x => ∑ z ∈ range A, flip (t q) s y z * flip (t r) s' x z) (g1 m m.Ψ m.Ψ q r)
        (fun x y => g2 m m.Ψ m.Ψ q x r y) fun x y => g2 m m.Ψ m.Ψ q x y r := by
  have ii {ι κ : Type} (s : Finset ι) (s' : Finset κ) (c : ι → ℝ) (d : κ → ℝ) (y : ι → Fock) (z : κ → Fock) :
      inner ℝ (∑ p ∈ s, c p • y p) (∑ p ∈ s', d p • z p) = ∑ p ∈ s, ∑ q ∈ s', c p * d q * inner ℝ (y p) (z q) := by
    rw [sum_inner]; simp only [inner_sum, real_inner_smul_left, real_inner_smul_right]
    --> ⊢ ∑ x ∈ s, ∑ x_1 ∈ s', d x_1 * (c x * inner ℝ (y x) (z x_1)) = …
    exact sum_congr rfl fun _ _ => sum_congr rfl fun _ _ => by ring
  have T := T2_summed m
  obtain ⟨Y, hY⟩ : ∃ Y : ℕ → ℕ → ℕ → ℕ → Fock, ∀ σ q i j, ∑ τ ∈ range 2, m.c (2 * q + τ) (m.a (2 * j + τ) (m.a (2 * i + σ) m.Ψ)) = Y σ q i j := ⟨_, fun _ _ _ _ => rfl⟩
  obtain ⟨Z, hZ⟩ : ∃ Y : ℕ → ℕ → ℕ → ℕ → Fock, ∀ σ q i j, ∑ τ ∈ range 2, m.c (2 * i + σ) (m.c (2 * j + τ) (m.a (2 * q + τ) m.Ψ)) = Y σ q i j := ⟨_, fun _ _ _ _ => rfl⟩
  simp only [hY, hZ] at T
  --> T : ∀ (q i j r k l : ℕ), ∑ x ∈ range 2, (inner ℝ (Y x q i j) (Y x r k l) + inner ℝ (Z x q i j) (Z x r k l)) = δ q r * g2 m m.Ψ m.Ψ i j k l + (δ i k * (δ j l * (2 * g1 m m.Ψ m.Ψ q r)) + δ i l * (δ j k * -g1 m m.Ψ m.Ψ q r) + δ i k * (2 * g2 m m.Ψ m.Ψ q l j r) + δ j l * -g2 m m.Ψ m.Ψ q k r i + δ i l * -g2 m m.Ψ m.Ψ q k j r + δ j k * -g2 m m.Ψ m.Ψ q l i r)
  have C (p q i j) : ∑ σ ∈ range 2, inner ℝ (m.a (2 * p + σ) m.Ψ) (Y σ q i j) = g2 m m.Ψ m.Ψ p q i j := by simp only [← hY, inner_sum, adj', g2]
  have h := sum_nonneg fun σ (_ : σ ∈ range 2) => add_nonneg
    (real_inner_self_nonneg (x := ∑ p ∈ range n, u p • m.a (2 * p + σ) m.Ψ + ∑ z ∈ range n ×ˢ range A ×ˢ range A, t z.1 z.2.1 z.2.2 • Y σ z.1 z.2.1 z.2.2))
    (real_inner_self_nonneg (x := ∑ z ∈ range n ×ˢ range A ×ˢ range A, t z.1 z.2.1 z.2.2 • Z σ z.1 z.2.1 z.2.2))
  simp only [real_inner_add_add_self, ii] at h
  refine h.trans_eq ?_
  simp only [show ∀ a b c d : ℝ, a + 2 * b + c + d = a + 2 * b + (c + d) from fun _ _ _ _ => add_assoc _ _ _]
  rw [sum_add_distrib, sum_add_distrib]
  refine congrArg₂ _ (congrArg₂ _ ?_ ?_) ?_
  --> ⊢ ∑ x ∈ range 2, ∑ p ∈ range n, ∑ q ∈ range n, u p * u q * inner ℝ ((m.a (2 * p + x)) m.Ψ) ((m.a (2 * q + x)) m.Ψ) = S2 n …
  · rw [← sum_comm_cycle]; simp only [← mul_sum]; /-> ⊢ ∑ x ∈ range n, ∑ x_1 ∈ range n, u x * u x_1 * ∑ i ∈ range 2, inner ℝ ((m.a (2 * x + i)) m.Ψ) ((m.a (2 * x_1 + i)) m.Ψ) = … -/ rfl
  --> ⊢ ∑ x ∈ range 2, 2 * ∑ p ∈ range n, ∑ q ∈ range n ×ˢ range A ×ˢ range A, u p * t q.1 q.2.1 q.2.2 * inner ℝ ((m.a (2 * p + x)) m.Ψ) (Y x q.1 q.2.1 q.2.2) = …
  · rw [← mul_sum, ← sum_comm_cycle]; simp only [← mul_sum (range 2), C, sum_product]
    --> ⊢ 2 * ∑ x ∈ range n, ∑ x_1 ∈ range n, ∑ x_2 ∈ range A, ∑ x_3 ∈ range A, u x * t x_1 x_2 x_3 * g2 m m.Ψ m.Ψ x x_1 x_2 x_3 = …
    simp only [S2, pr, mul_sum, mul_assoc]
  --> ⊢ ∑ x ∈ range 2, (∑ p ∈ range n ×ˢ range A ×ˢ range A, ∑ q ∈ range n ×ˢ range A ×ˢ range A, t p.1 p.2.1 p.2.2 * t q.1 q.2.1 q.2.2 * inner ℝ (Y x p.1 p.2.1 p.2.2) (Y x q.1 q.2.1 q.2.2) + ∑ p ∈ range n ×ˢ range A ×ˢ range A, ∑ q ∈ range n ×ˢ range A ×ˢ range A, t p.1 p.2.1 p.2.2 * t q.1 q.2.1 q.2.2 * inner ℝ (Z x p.1 p.2.1 p.2.2) (Z x q.1 q.2.1 q.2.2)) = (∑ q ∈ range n, …) + …
  simp only [← sum_add_distrib, ← mul_add]
  --> ⊢ ∑ x ∈ range 2, ∑ x_1 ∈ range n ×ˢ range A ×ˢ range A, ∑ x_2 ∈ range n ×ˢ range A ×ˢ range A, t x_1.1 x_1.2.1 x_1.2.2 * t x_2.1 x_2.2.1 x_2.2.2 * (inner ℝ (Y x x_1.1 x_1.2.1 x_1.2.2) (Y x x_2.1 x_2.2.1 x_2.2.2) + inner ℝ (Z x x_1.1 x_1.2.1 x_1.2.2) (Z x x_2.1 x_2.2.1 x_2.2.2)) = …
  rw [← sum_comm_cycle]
  --> ⊢ ∑ x ∈ range n ×ˢ range A ×ˢ range A, ∑ y ∈ range n ×ˢ range A ×ˢ range A, ∑ z ∈ range 2, t x.1 x.2.1 x.2.2 * t y.1 y.2.1 y.2.2 * (inner ℝ (Y z x.1 x.2.1 x.2.2) (Y z y.1 y.2.1 y.2.2) + inner ℝ (Z z x.1 x.2.1 x.2.2) (Z z y.1 y.2.1 y.2.2)) = …
  simp only [← mul_sum (range 2), T, sum_product]
  rw [S2, ← sum_add_distrib]
  refine sum_lt fun q hq => ?_
  --> q : ℕ;  hq : q < n  ⊢ (long)
  rw [sum_comm_cycle]
  simp only [mul_add _ (δ q _ * _), sum_add_distrib]
  congr 1
  --> ⊢ ∑ x ∈ range n, ∑ x_1 ∈ range A, ∑ x_2 ∈ range A, ∑ x_3 ∈ range A, ∑ x_4 ∈ range A, t q x_1 x_2 * t x x_3 x_4 * (δ q x * g2 m m.Ψ m.Ψ x_1 x_2 x_3 x_4) = …
  · simp [δ, hq, pr, mul_sum, mul_assoc]
  refine sum_lt fun r _ => ?_
  --> r : ℕ;  x✝ : r < n
  --> ⊢ ∑ x ∈ range A, ∑ x_1 ∈ range A, ∑ x_2 ∈ range A, ∑ x_3 ∈ range A, t q x x_1 * t r x_2 x_3 * (δ x x_2 * (δ x_1 x_3 * (2 * g1 m m.Ψ m.Ψ q r)) + δ x x_3 * (δ x_1 x_2 * -g1 m m.Ψ m.Ψ q r) + δ x x_2 * (2 * g2 m m.Ψ m.Ψ q x_3 x_1 r) + δ x_1 x_3 * -g2 m m.Ψ m.Ψ q x_2 r x + δ x x_3 * -g2 m m.Ψ m.Ψ q x_2 x_1 r + δ x_1 x_2 * -g2 m m.Ψ m.Ψ q x_3 x r) = …
  have d (f : ℕ → ℕ → ℝ) : ∑ i ∈ range A, ∑ k ∈ range A, δ i k * f i k = ∑ i ∈ range A, f i i := sum_lt fun i hi => by simp [δ, hi]
  change S4 A _ = _
  --> ⊢ (S4 A fun p q_1 r_1 s => t q p q_1 * t r r_1 s * (δ p r_1 * (δ q_1 s * (2 * g1 m m.Ψ m.Ψ q r)) + δ p s * (δ q_1 r_1 * -g1 m m.Ψ m.Ψ q r) + δ p r_1 * (2 * g2 m m.Ψ m.Ψ q s q_1 r) + δ q_1 s * -g2 m m.Ψ m.Ψ q r_1 r p + δ p s * -g2 m m.Ψ m.Ψ q r_1 q_1 r + δ q_1 r_1 * -g2 m m.Ψ m.Ψ q s p r)) = …
  simp only [mul_add (t q _ _ * _), S4_add, mul_left_comm (t q _ _ * _) (δ _ _)]
  simp only [exch, flip, if_true, one_ne_zero, if_false, sub_eq_add_neg, sum_add_distrib, add_mul, S2_add, ← add_assoc]
  rw [add_right_comm _ (S2 A fun x y => -_ * g2 m m.Ψ m.Ψ q x r y)]
  refine congrArg₂ _ (congrArg₂ _ (congrArg₂ _ (congrArg₂ _ (congrArg₂ _ ?_ ?_) ?_) ?_) ?_) ?_
  --> ⊢ (S4 A fun p q_1 r_1 s => δ p r_1 * (δ q_1 s * (t q p q_1 * t r r_1 s * (2 * g1 m m.Ψ m.Ψ q r)))) = (∑ x ∈ range A, 2 * ∑ x_1 ∈ range A, t q x x_1 * t r x x_1) * g1 m m.Ψ m.Ψ q r
  · simp only [mul_sum, sum_mul]
    --> ⊢ … = ∑ x ∈ range A, ∑ i ∈ range A, 2 * (t q x i * t r x i) * g1 m m.Ψ m.Ψ q r
    exact S2_congr fun i hi j hj => by simp [δ, hi, hj]; /-> i : ℕ;  hi : i < A;  j : ℕ;  hj : j < A  ⊢ t q i j * t r i j * (2 * g1 m m.Ψ m.Ψ q r) = 2 * (t q i j * t r i j) * g1 m m.Ψ m.Ψ q r -/ ring
  --> ⊢ (S4 A fun p q_1 r_1 s => δ p s * (δ q_1 r_1 * (t q p q_1 * t r r_1 s * -g1 m m.Ψ m.Ψ q r))) = (∑ x ∈ range A, -∑ x_1 ∈ range A, t q x x_1 * t r x_1 x) * g1 m m.Ψ m.Ψ q r
  · simp only [← sum_neg_distrib, sum_mul]
    --> ⊢ … = ∑ x ∈ range A, ∑ i ∈ range A, -(t q x i * t r i x) * g1 m m.Ψ m.Ψ q r
    exact S2_congr fun i hi j hj => by simp [δ, hi, hj]
  --> ⊢ (S4 A fun p q_1 r_1 s => δ p r_1 * (t q p q_1 * t r r_1 s * (2 * g2 m m.Ψ m.Ψ q s q_1 r))) = S2 A fun p q_1 => (2 * ∑ x ∈ range A, t q x q_1 * t r x p) * g2 m m.Ψ m.Ψ q p q_1 r
  · rw [S4_a, S4_c, S4_b, S4_a]; simp only [S4, d, mul_sum, sum_mul]
    --> ⊢ ∑ x ∈ range A, ∑ x_1 ∈ range A, ∑ i ∈ range A, t q i x_1 * t r i x * (2 * g2 m m.Ψ m.Ψ q x x_1 r) = S2 A fun p q_1 => ∑ i ∈ range A, 2 * (t q i q_1 * t r i p) * g2 m m.Ψ m.Ψ q p q_1 r
    exact S2_congr fun _ _ _ _ => sum_lt fun _ _ => by ring
  --> ⊢ (S4 A fun p q_1 r_1 s => δ q_1 s * (t q p q_1 * t r r_1 s * -g2 m m.Ψ m.Ψ q r_1 r p)) = S2 A fun x y => (-∑ x_1 ∈ range A, t q y x_1 * t r x x_1) * g2 m m.Ψ m.Ψ q x r y
  · rw [S4_b, S4_a]; simp only [S4, d, ← sum_neg_distrib, sum_mul]
    --> ⊢ ∑ x ∈ range A, ∑ x_1 ∈ range A, ∑ i ∈ range A, t q x_1 i * t r x i * -g2 m m.Ψ m.Ψ q x r x_1 = S2 A fun x y => ∑ i ∈ range A, -(t q y i * t r x i) * g2 m m.Ψ m.Ψ q x r y
    exact S2_congr fun _ _ _ _ => sum_lt fun _ _ => by ring
  --> ⊢ (S4 A fun p q_1 r_1 s => δ p s * (t q p q_1 * t r r_1 s * -g2 m m.Ψ m.Ψ q r_1 q_1 r)) = S2 A fun p q_1 => (-∑ x ∈ range A, t q x q_1 * t r p x) * g2 m m.Ψ m.Ψ q p q_1 r
  · rw [S4_a, S4_b, S4_a]; simp only [S4, d, ← sum_neg_distrib, sum_mul]
    --> ⊢ ∑ x ∈ range A, ∑ x_1 ∈ range A, ∑ i ∈ range A, t q i x_1 * t r x i * -g2 m m.Ψ m.Ψ q x x_1 r = S2 A fun p q_1 => ∑ i ∈ range A, -(t q i q_1 * t r p i) * g2 m m.Ψ m.Ψ q p q_1 r
    exact S2_congr fun _ _ _ _ => sum_lt fun _ _ => by ring
  --> ⊢ (S4 A fun p q_1 r_1 s => δ q_1 r_1 * (t q p q_1 * t r r_1 s * -g2 m m.Ψ m.Ψ q s p r)) = S2 A fun p q_1 => (-∑ x ∈ range A, t q q_1 x * t r x p) * g2 m m.Ψ m.Ψ q p q_1 r
  · rw [S4_c, S4_b, S4_a]; simp only [S4, d, ← sum_neg_distrib, sum_mul]
    --> ⊢ ∑ x ∈ range A, ∑ x_1 ∈ range A, ∑ i ∈ range A, t q x_1 i * t r i x * -g2 m m.Ψ m.Ψ q x x_1 r = S2 A fun p q_1 => ∑ i ∈ range A, -(t q q_1 i * t r i p) * g2 m m.Ψ m.Ψ q p q_1 r
    exact S2_congr fun _ _ _ _ => sum_lt fun _ _ => by ring

theorem exch_sum (A E : ℕ) (G : ℕ → ℕ → ℕ → ℕ → ℕ → ℝ) (g D X) :
    ∑ e ∈ range E, exch A (G e) g D X = exch A (fun s y s' x => ∑ e ∈ range E, G e s y s' x) g D X := by
  induction E with
  --> ⊢ ∑ e ∈ range 0, exch A (G e) g D X = exch A (fun s y s' x => ∑ e ∈ range 0, G e s y s' x) g D X
  | zero => simp [exch, S2]
  | succ E ih =>
    --> ih : ∑ e ∈ range E, exch A (G e) g D X = exch A (fun s y s' x => ∑ e ∈ range E, G e s y s' x) g D X
    --> ⊢ ∑ e ∈ range (E + 1), exch A (G e) g D X = exch A (fun s y s' x => ∑ e ∈ range (E + 1), G e s y s' x) g D X
    rw [sum_range_succ, ih]
    --> ⊢ exch A (fun s y s' x => ∑ e ∈ range E, G e s y s' x) g D X + exch A (G E) g D X = …
    simp only [exch, sum_range_succ]
    rw [add_add_add_comm, ← add_mul, ← sum_add_distrib, ← S2_add]
    exact congrArg₂ _ (congrArg (· * g) (sum_lt fun _ _ => by ring)) (S2_congr fun _ _ _ _ => by ring)

end Ry
end
end

-- Module TB
def TB.Facts : Prop :=
  (∀ «c» : ℕ, «c» < (4 : ℕ) → (((∑ «i» ∈ Finset.range (Numerics.«t_nx» «c»), ((1 : ℝ) / (Numerics.«t_m» «c» «i»))) ≤ (1 : ℝ)) ∧ ((∀ «i» : ℕ, «i» < (Numerics.«t_nx» «c») → (((0 : ℝ) < (Numerics.«t_sc» «c» «i»)) ∧ (∀ «j» : ℕ, «j» < («i» + (1 : ℕ)) → ((Numerics.«fx_bad» … (the rest restates the numerics in Lean)
section
/-! The lower bound on the short-range repulsion. -/
noncomputable section
namespace Ry
open QM Finset Numerics R

def hatc (X : ℕ → ℕ → ℕ → ℕ → ℝ) (c i j : ℕ) : ℝ := hat X (sn c) (t_a c i) (t_b c i) (sn c) (t_a c j) (t_b c j)

def hatc' (X : ℕ → ℕ → ℕ → ℕ → ℝ) (k l : ℕ) : ℝ :=
  hat X (sn (k / 32)) (t_a (k / 32) (k % 32)) (t_b (k / 32) (k % 32)) (sn (l / 32)) (t_a (l / 32) (l % 32)) (t_b (l / 32) (l % 32))

def hat₂ (X : ℕ → ℕ → ℕ → ℕ → ℝ) (c i j : ℕ) : ℝ := pr r_n (gmat c i) fun p q => pr r_n (gmat c j) (X p q)

theorem cost_eq (k l) : ∑ e ∈ range t_nu, ∑ q ∈ range r_n, t_T k e q * t_T l e q = t_cost k l := by
  unfold t_cost; split_ifs with c
  --> c : t_pad k = 1 ∨ t_pad l = 1  ⊢ ∑ e ∈ range t_nu, ∑ q ∈ range r_n, t_T k e q * t_T l e q = 0
  · rcases c with c | c <;> simp only [t_T, if_pos c, zero_mul, mul_zero, sum_const_zero]
  --> c : ¬(t_pad k = 1 ∨ t_pad l = 1)  ⊢ … = ∑ e ∈ range t_nu, ∑ q ∈ range r_n, t_T k e q * t_T l e q
  · rfl

def amp (e q i j : ℕ) : ℝ := ∑ k ∈ range 128, t_T k e q * t_em k i j

theorem gram_eq (h : TB.Facts) {q r s y u x} (hq : q < r_n) (hr : r < r_n) (hs : s < 2) (hy : y < 6) (hu : u < 2) (hx : x < 6) :
    ∑ e ∈ range t_nu, ∑ z ∈ range 6, flip (amp e q) s y z * flip (amp e r) u x z = t_g q r s y u x := by
  have a {e q i j} (he : e < t_nu) (hq : q < r_n) (hi : i < 6) (hj : j < 6) : amp e q i j = ((t_tn e q i j : ℝ) - 1048576) / 131072 := by
    obtain ⟨l1, l2, z, eq⟩ := h.2.2.1 i hi j hj
    --> l1 : t_gx 0 i j < t_gx 1 i j;  l2 : t_gx 1 i j < 128
    --> z : ∀ k < 128, k = t_gx 0 i j ∨ k = t_gx 1 i j ∨ t_em k i j = 0
    --> eq : ∀ e < t_nu, ∀ q < r_n, (↑(t_tn e q i j) - 1048576) / 131072 = t_T (t_gx 0 i j) e q * t_em (t_gx 0 i j) i j + t_T (t_gx 1 i j) e q * t_em (t_gx 1 i j) i j
    rw [eq e he q hq]
    --> ⊢ amp e q i j = t_T (t_gx 0 i j) e q * t_em (t_gx 0 i j) i j + t_T (t_gx 1 i j) e q * t_em (t_gx 1 i j) i j
    exact sum_eq_add_of_mem _ _ (mem_range.2 (l1.trans l2)) (mem_range.2 l2) l1.ne fun k hk ne => by
      --> k : ℕ;  hk : k ∈ range 128;  ne : k ≠ t_gx 0 i j ∧ k ≠ t_gx 1 i j  ⊢ t_T k e q * t_em k i j = 0
      rw [((z k (mem_range.1 hk)).resolve_left ne.1).resolve_left ne.2, mul_zero]
  have v {q s y z} (hq : q < r_n) (hs : s < 2) (hy : y < 6) (hz : z < t_nu * 6) :
      flip (amp (z / 6) q) s y (z % 6) = ((t_V (12 * q + 6 * s + y) z : ℝ) - 1048576) / 131072 := by
    rw [t_V, flip, show (12 * q + 6 * s + y) / 12 = q by omega, show (12 * q + 6 * s + y) % 6 = y by omega, show (12 * q + 6 * s + y) / 6 % 2 = s by omega]
    --> ⊢ (if s = 0 then amp (z / 6) q y (z % 6) else amp (z / 6) q (z % 6) y) = (↑(if s = 0 then t_tn (z / 6) q y (z % 6) else t_tn (z / 6) q (z % 6) y) - 1048576) / 131072
    split_ifs <;> exact a (by omega) hq (by omega) (by omega)
  rw [← sum_range_div_mod, sum_lt fun z hz => by rw [v hq hs hy hz, v hr hu hx hz], t_g]
  --> ⊢ ∑ p ∈ range (t_nu * 6), (↑(t_V (12 * q + 6 * s + y) p) - 1048576) / 131072 * ((↑(t_V (12 * r + 6 * u + x) p) - 1048576) / 131072) = t_Gm (12 * q + 6 * s + y) (12 * r + 6 * u + x)
  generalize 12 * q + 6 * s + y = b, 12 * r + 6 * u + x = c
  --> b c : ℕ
  --> ⊢ ∑ p ∈ range (t_nu * 6), (↑(t_V b p) - 1048576) / 131072 * ((↑(t_V c p) - 1048576) / 131072) = t_Gm b c
  rw [t_Gm, t_VV, if_neg (by omega), sum_lt fun z _ => fn_max_mul_fn_min (t_V · z) b c, t_Vs, t_Vs]
  --> ⊢ … = (↑(∑ p ∈ range (t_nu * 6), t_V b p * t_V c p) - 1048576 * (↑(∑ z ∈ range (t_nu * 6), t_V b z) + ↑(∑ z ∈ range (t_nu * 6), t_V c z)) + ↑(t_nu * 6) * 1099511627776) / 17179869184
  generalize t_nu * 6 = K
  --> K : ℕ
  --> ⊢ ∑ p ∈ range K, … = (↑(∑ p ∈ range K, t_V b p * t_V c p) - 1048576 * (↑(∑ z ∈ range K, t_V b z) + ↑(∑ z ∈ range K, t_V c z)) + ↑K * 1099511627776) / 17179869184
  induction K with
  --> ⊢ ∑ p ∈ range 0, … = (↑(∑ p ∈ range 0, t_V b p * t_V c p) - 1048576 * (↑(∑ z ∈ range 0, t_V b z) + ↑(∑ z ∈ range 0, t_V c z)) + ↑0 * 1099511627776) / 17179869184
  | zero => simp
  --> ih : ∑ p ∈ range K, (↑(t_V b p) - 1048576) / 131072 * ((↑(t_V c p) - 1048576) / 131072) = (↑(∑ p ∈ range K, t_V b p * t_V c p) - 1048576 * (↑(∑ z ∈ range K, t_V b z) + ↑(∑ z ∈ range K, t_V c z)) + ↑K * 1099511627776) / 17179869184
  --> ⊢ ∑ p ∈ range (K + 1), … = (↑(∑ p ∈ range (K + 1), t_V b p * t_V c p) - 1048576 * (↑(∑ z ∈ range (K + 1), t_V b z) + ↑(∑ z ∈ range (K + 1), t_V c z)) + ↑(K + 1) * 1099511627776) / 17179869184
  | succ K ih => simp only [sum_range_succ, ih]; push_cast; ring

theorem doubles (h : TB.Facts) (n6 : 6 ≤ r_n) {count} (m : Modes count) :
    0 ≤ S2 r_n (fun p q => t_F p q * g1 m m.Ψ m.Ψ p q) + S4 r_n (fun p q r s => t_U p q r s * g2 m m.Ψ m.Ψ p q r s) +
      2 * ∑ k ∈ range 128, pr r_n (fun p q => ∑ c ∈ range t_nu, t_u c p * t_T k c q) (fun p q => g2 m m.Ψ m.Ψ p q (t_a (k / 32) (k % 32)) (t_b (k / 32) (k % 32)) +
        sn (k / 32) * g2 m m.Ψ m.Ψ p q (t_b (k / 32) (k % 32)) (t_a (k / 32) (k % 32))) +
      S2 128 fun k l => (∑ c ∈ range t_nu, ∑ q ∈ range r_n, t_T k c q * t_T l c q) * hatc' (g2 m m.Ψ m.Ψ) k l := by
  have d := sum_nonneg fun e (_ : e ∈ range t_nu) => dressed₂ m r_n 6 (t_u e) (amp e)
  generalize g2 m m.Ψ m.Ψ = X, g1 m m.Ψ m.Ψ = g at *
  --> X : ℕ → ℕ → ℕ → ℕ → ℝ;  g : ℕ → ℕ → ℝ
  --> d : 0 ≤ ∑ i ∈ range t_nu, ((((S2 r_n fun p q => t_u i p * t_u i q * g p q) + 2 * S2 r_n fun p q => t_u i p * pr 6 (amp i q) (X p q)) + ∑ q ∈ range r_n, pr 6 (amp i q) fun i_1 j => pr 6 (amp i q) (X i_1 j)) + S2 r_n fun q r => exch 6 (fun s y s' x => ∑ z ∈ range 6, flip (amp i q) s y z * flip (amp i r) s' x z) (g q r) (fun x y => X q x r y) fun x y => X q x y r)
  --> ⊢ 0 ≤ (((S2 r_n fun p q => t_F p q * g p q) + S4 r_n fun p q r s => t_U p q r s * X p q r s) + 2 * ∑ k ∈ range 128, pr r_n … fun p q => X p q (t_a (k / 32) (k % 32)) (t_b (k / 32) (k % 32)) + sn (k / 32) * X p q (t_b (k / 32) (k % 32)) (t_a (k / 32) (k % 32))) + S2 128 fun k l => … * hatc' X k l
  have p (e q F) : pr 6 (amp e q) F = ∑ k ∈ range 128, t_T k e q * (F (t_a (k / 32) (k % 32)) (t_b (k / 32) (k % 32)) +
      sn (k / 32) * F (t_b (k / 32) (k % 32)) (t_a (k / 32) (k % 32))) := by
    simp only [pr, amp, sum_mul]; rw [sum_comm_cycle]
    --> ⊢ ∑ z ∈ range 128, ∑ x ∈ range 6, ∑ y ∈ range 6, t_T z e q * t_em z x y * F x y = …
    refine sum_lt fun k hk => ?_
    --> k : ℕ;  hk : k < 128  ⊢ ∑ x ∈ range 6, ∑ y ∈ range 6, t_T k e q * t_em k x y * F x y = …
    by_cases c : t_pad k = 1
    --> c : t_pad k = 1
    · simp only [t_T, if_pos c, zero_mul, sum_const_zero]
    --> c : ¬t_pad k = 1
    have l := (h.2.1.2 k hk).resolve_left c
    --> l : t_a (k / 32) (k % 32) < 6 ∧ t_b (k / 32) (k % 32) < 6
    rw [← pr_em l.1 l.2]; simp only [t_em, if_neg c, pr, mul_sum, mul_assoc]; /-> ⊢ ∑ x ∈ range 6, ∑ x_1 ∈ range 6, t_T k e q * (((if t_a (k / 32) (k % 32) = x ∧ t_b (k / 32) (k % 32) = x_1 then 1 else 0) + t_s (k / 32) * if t_b (k / 32) (k % 32) = x ∧ t_a (k / 32) (k % 32) = x_1 then 1 else 0) * F x x_1) = ∑ x ∈ range 6, ∑ i ∈ range 6, t_T k e q * (em (sn (k / 32)) (t_a (k / 32) (k % 32)) (t_b (k / 32) (k % 32)) x i * F x i) -/ rfl
  have sw (f : ℕ → ℕ → ℕ → ℝ) : ∑ e ∈ range t_nu, S2 r_n (f e) = S2 r_n fun p q => ∑ e ∈ range t_nu, f e p q := sum_comm_cycle.symm
  simp only [sum_add_distrib, ← mul_sum, sw, exch_sum] at d
  --> d : 0 ≤ (((S2 r_n fun p q => ∑ e ∈ range t_nu, t_u e p * t_u e q * g p q) + 2 * S2 r_n fun p q => ∑ e ∈ range t_nu, t_u e p * pr 6 (amp e q) (X p q)) + ∑ x ∈ range t_nu, ∑ q ∈ range r_n, pr 6 (amp x q) fun i j => pr 6 (amp x q) (X i j)) + S2 r_n fun p q => exch 6 (fun s y s' x => ∑ e ∈ range t_nu, ∑ z ∈ range 6, flip (amp e p) s y z * flip (amp e q) s' x z) (g p q) (fun x y => X p x q y) fun x y => X p x y q
  refine d.trans_eq ?_
  --> ⊢ ((((S2 r_n fun p q => ∑ e ∈ range t_nu, t_u e p * t_u e q * g p q) + 2 * S2 r_n fun p q => ∑ e ∈ range t_nu, t_u e p * pr 6 (amp e q) (X p q)) + ∑ x ∈ range t_nu, ∑ q ∈ range r_n, pr 6 (amp x q) fun i j => pr 6 (amp x q) (X i j)) + S2 r_n fun p q => exch 6 (fun s y s' x => ∑ e ∈ range t_nu, ∑ z ∈ range 6, flip (amp e p) s y z * flip (amp e q) s' x z) (g p q) (fun x y => X p x q y) fun x y => X p x y q) = …
  rw [show ∀ a b c d : ℝ, a + b + c + d = a + d + b + c by intros; /-> a✝ b✝ c✝ d✝ : ℝ  ⊢ a✝ + b✝ + c✝ + d✝ = a✝ + d✝ + b✝ + c✝ -/ ring]
  --> ⊢ (((… + …) + 2 * S2 r_n fun p q => ∑ e ∈ range t_nu, t_u e p * pr 6 (amp e q) (X p q)) + ∑ x ∈ range t_nu, ∑ q ∈ range r_n, pr 6 (amp x q) fun i j => pr 6 (amp x q) (X i j)) = …
  generalize 128 = K at p ⊢
  --> K : ℕ;  p : ∀ (e q : ℕ) (F : ℕ → ℕ → ℝ), pr 6 (amp e q) F = ∑ k ∈ range K, …
  --> ⊢ … = (… + 2 * ∑ k ∈ range K, …) + S2 K …
  refine congrArg₂ _ (congrArg₂ _ ?_ (congrArg _ ?_)) ?_
  --> ⊢ … = (S2 r_n fun p q => t_F p q * g p q) + …
  · simp only [t_U, add_mul (ite _ _ _), S4_add]
    --> ⊢ … = (S2 r_n fun p q => t_F p q * g p q) + ((S4 r_n fun p q r s => (if q < 6 ∧ s < 6 then -t_g p r 0 s 0 q else 0) * X p q r s) + S4 r_n fun p q r s => (if q < 6 ∧ r < 6 then 2 * t_g p s 1 r 1 q - t_g p s 1 r 0 q - t_g p s 0 r 1 q else 0) * X p q r s)
    conv_rhs => arg 2; arg 1; rw [S4_b]
    --> ⊢ … = (S2 r_n fun p q => t_F p q * g p q) + ((S4 r_n fun p q r s => (if r < 6 ∧ s < 6 then -t_g p q 0 s 0 r else 0) * X p r q s) + …)
    conv_rhs => arg 2; arg 2; rw [S4_c, S4_b]
    --> ⊢ … = (S2 r_n fun p q => t_F p q * g p q) + (… + S4 r_n fun p q r s => (if r < 6 ∧ s < 6 then 2 * t_g p q 1 s 1 r - t_g p q 1 s 0 r - t_g p q 0 s 1 r else 0) * X p r s q)
    have e (f) : S4 r_n f = S2 r_n fun p q => S2 r_n (f p q) := rfl
    simp only [e, Parts.S2_cut n6]
    --> ⊢ … = (S2 r_n fun p q => t_F p q * g p q) + ((S2 r_n fun p q => S2 6 fun p_1 q_1 => -t_g p q 0 q_1 0 p_1 * X p p_1 q q_1) + S2 r_n fun p q => S2 6 fun p_1 q_1 => (2 * t_g p q 1 q_1 1 p_1 - t_g p q 1 q_1 0 p_1 - t_g p q 0 q_1 1 p_1) * X p p_1 q_1 q)
    simp only [← S2_add]
    --> ⊢ (S2 r_n fun p q => … + …) = S2 r_n fun p q => t_F p q * g p q + S2 6 fun p_1 q_1 => … + …
    refine S2_congr fun p hp q hq => ?_
    --> p : ℕ;  hp : p < r_n;  q : ℕ;  hq : q < r_n
    --> ⊢ (∑ e ∈ range t_nu, t_u e p * t_u e q * g p q + exch 6 (fun s y s' x => ∑ e ∈ range t_nu, ∑ z ∈ range 6, flip (amp e p) s y z * flip (amp e q) s' x z) (g p q) (fun x y => X p x q y) fun x y => X p x y q) = t_F p q * g p q + S2 6 fun p_1 q_1 => -t_g p q 0 q_1 0 p_1 * X p p_1 q q_1 + (2 * t_g p q 1 q_1 1 p_1 - t_g p q 1 q_1 0 p_1 - t_g p q 0 q_1 1 p_1) * X p p_1 q_1 q
    rw [exch, t_F, add_mul, ← sum_mul, add_assoc]
    refine congrArg _ (congrArg₂ _ (congrArg (· * _) (sum_lt fun y hy => ?_)) (S2_congr fun x hx y hy => ?_)) <;>
      simp (disch := omega) only [gram_eq h hp hq]
  --> ⊢ (S2 r_n …) = …
  · simp only [p]
    --> ⊢ (S2 r_n fun p q => ∑ x ∈ range t_nu, t_u x p * ∑ k ∈ range K, t_T k x q * (… + …)) = ∑ k ∈ range K, pr r_n (fun p q => ∑ c ∈ range t_nu, t_u c p * t_T k c q) fun p q => X p q (t_a (k / 32) (k % 32)) (t_b (k / 32) (k % 32)) + sn (k / 32) * X p q (t_b (k / 32) (k % 32)) (t_a (k / 32) (k % 32))
    simp only [S2, pr, mul_sum, sum_mul]
    rw [← sum_comm_cycle (u := range K)]
    exact sum_lt fun _ _ => sum_lt fun _ _ => sum_comm.trans (by simp only [mul_assoc])
  --> ⊢ (∑ x ∈ range t_nu, …) = …
  · simp only [p]
    simp only [S2, sum_mul]
    rw [sum_comm_cycle]
    refine sum_lt fun k _ => ?_
    --> k : ℕ;  x✝ : k < K  ⊢ (long)
    rw [← sum_comm_cycle (u := range K)]
    simp only [mul_sum, ← sum_add_distrib]
    exact sum_lt fun _ _ => sum_lt fun _ _ => sum_lt fun _ _ => by simp only [hatc', hat]; /-> x✝⁴ : x✝⁵ < t_nu;  x✝² : x✝³ < r_n;  x✝ : x✝¹ < K  ⊢ (long) -/ ring

variable (hA : RA.Facts) (hB : RB.Facts) (hT : TA.Facts) (h : TB.Facts)
include hA hB hT h

theorem YRY_le {c} (hc : c < 4) (x : ℕ → ℝ) : quad (t_nx c) (fun i j => RR ker (Fn r_n orb (gmat c i)) (Fn r_n orb (gmat c j)))
    (fun i => ∑ j ∈ range (t_np c), x j * t_Yx c j i) ≤ quad (t_np c) (t_YRY c) x := by
  obtain ⟨m1, hR, hY⟩ := h.1 c hc
  --> m1 : ∑ i ∈ range (t_nx c), 1 / t_m c i ≤ 1
  --> hR : ∀ i < t_nx c, 0 < t_sc c i ∧ ∀ j < i + 1, fx_bad (t_R1 c i j) = 0
  --> hY : ∀ j < t_np c, 0 < t_Yr c j ∧ ∀ i < t_nx c, fx_bad (t_Yn (j * 4 + c) i) = 0
  obtain ⟨g1, g2, g3, -⟩ := hT.2.1 c hc
  --> g1 : t_ng c ≤ 32;  g2 : t_ng c ≤ t_np c;  g3 : t_np c ≤ 1400
  let H (i j) := t_Rh c (max i j) (min i j)
  refine (quad_le (B := H) (psd_congr (psd_error (w := t_w c) (d := 0.0000000000000027)
    (A := fun i j => t_w c i * t_w c j * t_Rv c (max i j) (min i j) - RR ker (Fn r_n orb (gmat c i)) (Fn r_n orb (gmat c j))) (by norm_num)
    (fun i _ => by unfold t_m; positivity) m1 fun i hi j hj => ?_) fun i _ j _ => ?_) _).trans ?_
  --> i : ℕ;  hi : i < t_nx c;  j : ℕ;  hj : j < t_nx c
  --> ⊢ |t_w c i * t_w c j * t_Rv c (max i j) (min i j) - …| ≤ 27e-16 * (t_w c i * t_w c j)
  · rcases le_total j i with l | l
    --> l : j ≤ i
    · rw [max_eq_left l, min_eq_right l]; /-> ⊢ |t_w c i * t_w c j * t_Rv c i j - …| ≤ 27e-16 * (t_w c i * t_w c j) -/ exact Rv_spec hA hB hT hc hi l
    --> l : i ≤ j
    · rw [max_eq_right l, min_eq_left l, RR_comm, mul_comm (t_w c i)]; /-> ⊢ |t_w c j * t_w c i * t_Rv c j i - RR ker (Fn r_n orb (gmat c j)) (Fn r_n orb (gmat c i))| ≤ 27e-16 * (t_w c j * t_w c i) -/ exact Rv_spec hA hB hT hc hj l
  --> i : ℕ;  x✝¹ : i < t_nx c;  j : ℕ;  x✝ : j < t_nx c
  --> ⊢ (if i = j then 27e-16 * t_m c i * t_w c i ^ 2 else 0) + (t_w c i * t_w c j * t_Rv c (max i j) (min i j) - …) = H i j - RR ker (Fn r_n orb (gmat c i)) (Fn r_n orb (gmat c j))
  · simp only [H, t_Rh]
    --> ⊢ … = (if max i j = min i j then 27e-16 * t_m c (max i j) * t_w c (max i j) ^ 2 else 0) + t_w c (max i j) * t_w c (min i j) * t_Rv c (max i j) (min i j) - …
    rcases lt_trichotomy j i with l | rfl | l
    --> l : j < i
    · rw [max_eq_left l.le, min_eq_right l.le]; /-> ⊢ … + (t_w c i * t_w c j * t_Rv c i j - …) = (if i = j then 27e-16 * t_m c i * t_w c i ^ 2 else 0) + t_w c i * t_w c j * t_Rv c i j - … -/ ring
    --> ⊢ (if j = j then 27e-16 * t_m c j * t_w c j ^ 2 else 0) + (t_w c j * t_w c j * t_Rv c (max j j) (min j j) - RR ker (Fn r_n orb (gmat c j)) (Fn r_n orb (gmat c j))) = (if max j j = min j j then 27e-16 * t_m c (max j j) * t_w c (max j j) ^ 2 else 0) + t_w c (max j j) * t_w c (min j j) * t_Rv c (max j j) (min j j) - RR ker (Fn r_n orb (gmat c j)) (Fn r_n orb (gmat c j))
    · rw [max_self, min_self]; /-> ⊢ … + (t_w c j * t_w c j * t_Rv c j j - …) = (if j = j then 27e-16 * t_m c j * t_w c j ^ 2 else 0) + t_w c j * t_w c j * t_Rv c j j - … -/ ring
    --> l : i < j
    · rw [max_eq_right l.le, min_eq_left l.le, if_neg l.ne, if_neg l.ne']; /-> ⊢ 0 + (t_w c i * t_w c j * t_Rv c j i - …) = 0 + t_w c j * t_w c i * t_Rv c j i - … -/ ring
  --> ⊢ (quad (t_nx c) H fun i => ∑ j ∈ range (t_np c), x j * t_Yx c j i) ≤ quad (t_np c) (t_YRY c) x
  rw [quad_conj]
  --> ⊢ ∑ a ∈ range (t_np c), ∑ b ∈ range (t_np c), (x a * ∑ i ∈ range (t_nx c), ∑ j ∈ range (t_nx c), t_Yx c a i * H i j * t_Yx c b j) * x b ≤ quad (t_np c) (t_YRY c) x
  have yp (j) : 0 < t_yb c j := by unfold t_yb; /-> ⊢ 0 < 1.001 * ∑ i ∈ range (t_nx c), |t_Yx c j i * t_sc c i| + 1e-6 -/ positivity
  refine quad_le (psd_congr (psd_error (w := t_yb c) (d := 0.000000000000004) (m := fun _ => 1400)
    (A := fun i j => t_yb c i * t_yb c j * t_v (t_T2 c i j) - ∑ a ∈ range (t_nx c), ∑ b ∈ range (t_nx c), t_Yx c i a * H a b * t_Yx c j b)
    (by norm_num) (by norm_num) ?_ fun i hi j hj => ?_) fun i _ j _ => by rw [t_YRY]; ring) x
  --> ⊢ ∑ i ∈ range (t_np c), 1 / 1400 ≤ 1
  · have : (t_np c : ℝ) ≤ 1400 := by exact_mod_cast g3
    rw [sum_const, card_range, nsmul_eq_mul]; /-> ⊢ ↑(t_np c) * (1 / 1400) ≤ 1 -/ linarith
  --> i : ℕ;  hi : i < t_np c;  j : ℕ;  hj : j < t_np c
  --> ⊢ |t_yb c i * t_yb c j * t_v (t_T2 c i j) - ∑ a ∈ range (t_nx c), ∑ b ∈ range (t_nx c), t_Yx c i a * H a b * t_Yx c j b| ≤ 4e-15 * (t_yb c i * t_yb c j)
  have nx : t_nx c ≤ 1450 := by unfold t_nx; /-> ⊢ t_np c + t_ng c ≤ 1450 -/ omega
  have Y (j) (hj : j < t_np c) (a) (ha : a < t_nx c) : Ap (t_Yn (j * 4 + c) a) (t_Yx c j a * t_sc c a / t_yb c j) 1 :=
    (ap_of ((hY j hj).2 a ha)).eq (by simp only [divmod hc])
  have Rr (a) (ha : a < t_nx c) (b) (hb : b < t_nx c) : Ap (t_R2 (a * 4 + c) b) (H a b / (t_sc c a * t_sc c b)) 1 := by
    simp only [t_R2, divmod hc]
    --> ⊢ Ap (t_R1 c (max a b) (min a b)) (H a b / (t_sc c a * t_sc c b)) 1
    exact (ap_skip ((hR _ (max_lt ha hb)).2 (min a b) (by omega))).eq (by rw [fn_max_mul_fn_min (t_sc c)])
  have T1 (a) (ha : a < t_nx c) : Ap (t_T1 (j * 4 + c) a) (∑ b ∈ range (t_nx c), t_Yx c j b * t_sc c b / t_yb c j * (H a b / (t_sc c a * t_sc c b))) 4400 := by
    simp only [t_T1, divmod hc]
    --> ⊢ Ap (if t_nx c ≤ max j a then 0 else ∑ x ∈ range (t_nx c), fx_term (t_Yn (j * 4 + c) x) (t_R2 (a * 4 + c) x) + t_Yr c j) … 4400
    rw [if_neg (by unfold t_nx at *; omega)]
    --> ⊢ Ap (… + t_Yr c j) … 4400
    exact ap_dot (Y j hj) (Rr a ha) (hY j hj).1 1450 nx _
  have T2 := (ap_dot (Y i hi) T1 (hY i hi).1 1450 nx 9000).eq
    (y := (∑ a ∈ range (t_nx c), ∑ b ∈ range (t_nx c), t_Yx c i a * H a b * t_Yx c j b) / (t_yb c i * t_yb c j)) (by
      --> ⊢ ∑ i_1 ∈ range (t_nx c), t_Yx c i i_1 * t_sc c i_1 / t_yb c i * ∑ b ∈ range (t_nx c), t_Yx c j b * t_sc c b / t_yb c j * (H i_1 b / (t_sc c i_1 * t_sc c b)) = (∑ a ∈ range (t_nx c), …) / (t_yb c i * t_yb c j)
      simp only [mul_sum, sum_div]
      --> ⊢ ∑ x ∈ range (t_nx c), ∑ i_1 ∈ range (t_nx c), t_Yx c i x * t_sc c x / t_yb c i * (t_Yx c j i_1 * t_sc c i_1 / t_yb c j * (H x i_1 / (t_sc c x * t_sc c i_1))) = ∑ x ∈ range (t_nx c), ∑ i_1 ∈ range (t_nx c), t_Yx c i x * H x i_1 * t_Yx c j i_1 / (t_yb c i * t_yb c j)
      exact sum_lt fun a ha => sum_lt fun b hb => by have := (hR a ha).1; have := (hR b hb).1; /-> a : ℕ;  ha : a < t_nx c;  b : ℕ;  hb : b < t_nx c;  this✝ : 0 < t_sc c a;  this : 0 < t_sc c b  ⊢ t_Yx c i a * t_sc c a / t_yb c i * (t_Yx c j b * t_sc c b / t_yb c j * (H a b / (t_sc c a * t_sc c b))) = t_Yx c i a * H a b * t_Yx c j b / (t_yb c i * t_yb c j) -/ field_simp)
  --> T2 : Ap (∑ i_1 ∈ range (t_nx c), fx_term (t_Yn (i * 4 + c) i_1) (t_T1 (j * 4 + c) i_1) + (2305843009213693952 - ∑ i_1 ∈ range (t_nx c), fx_mag (t_Yn (i * 4 + c) i_1))) ((∑ a ∈ range (t_nx c), ∑ b ∈ range (t_nx c), t_Yx c i a * H a b * t_Yx c j b) / (t_yb c i * t_yb c j)) 9000
  rw [t_T2, if_neg (by omega)]
  --> ⊢ |t_yb c i * t_yb c j * t_v (∑ l ∈ range (t_nx c), fx_term (t_Yn (i * 4 + c) l) (t_T1 (j * 4 + c) l) + t_Yr c i) - …| ≤ 4e-15 * (t_yb c i * t_yb c j)
  have p := mul_pos (yp i) (yp j)
  --> p : 0 < t_yb c i * t_yb c j
  have fin {r y w} (p : 0 < w) (a : Ap r (y / w) 9000) : |w * t_v r - y| ≤ 0.000000000000004 * w := by
    obtain ⟨z, rfl⟩ : ∃ z, y = w * z := ⟨y / w, by field_simp⟩
    --> ⊢ |w * t_v r - w * z| ≤ 4e-15 * w
    rw [mul_div_cancel_left₀ _ p.ne'] at a
    --> a : Ap r z 9000
    have := abs_le.1 a.2
    --> this : -9000 ≤ ↑r - 2305843009213693952 - 2305843009213693952 * z ∧ ↑r - 2305843009213693952 - 2305843009213693952 * z ≤ 9000
    rw [← mul_sub, abs_mul, abs_of_pos p, mul_comm]
    --> ⊢ |t_v r - z| * w ≤ 4e-15 * w
    exact mul_le_mul_of_nonneg_right (abs_le.2 ⟨by unfold t_v; linarith, by unfold t_v; linarith⟩) p.le
  exact fin p T2

theorem two_body (n6 : 6 ≤ r_n) (hI : Slow fun r => (ker r)⁻¹) (pos : ∀ r > 0, 0 < ker r) {N up : ℕ} {ψ : Config N → ℝ} (hP : Pauli up ψ) (hψ : Test ψ)
    {count} (m : Modes count) (link : ∀ p < r_n, ∀ q < r_n, ∀ r < r_n, ∀ s < r_n,
      g2 m m.Ψ m.Ψ p q r s = ∑ σ ∈ range 2, ∑ τ ∈ range 2, spinRdm₂ up ψ σ τ (orb p) (orb q) (orb r) (orb s)) :
    ∑ c ∈ range 4, S2 (t_np c) (fun i j => t_W c i j * hatc (g2 m m.Ψ m.Ψ) c i j) ≤
      S2 r_n (fun p q => t_F p q * g1 m m.Ψ m.Ψ p q) + S4 r_n (fun p q r s => t_U p q r s * g2 m m.Ψ m.Ψ p q r s) + ∑ i, ∑ j ∈ Iio i, ∫ x, (ker ‖x i - x j‖)⁻¹ * ψ x ^ 2 := by
  have tφ := trial_orb hA
  --> tφ : ∀ (p : ℕ), Trial (orb p)
  have B := lift_forms hP hψ hI tφ (fun X => ∑ c ∈ range 4, (∑ k ∈ range (t_ng c), 2 * hat₂ X c (t_np c + k) k +
    S2 (t_np c) fun i j => (2 * t_Y c i j - t_YRY c i j) * hat₂ X c i j)) (by
      --> ⊢ ∃ U, ∀ (X : ℕ → ℕ → ℕ → ℕ → ℝ), ∑ c ∈ range 4, (∑ k ∈ range (t_ng c), 2 * hat₂ X c (t_np c + k) k + S2 (t_np c) fun i j => (2 * t_Y c i j - t_YRY c i j) * hat₂ X c i j) = S4 r_n fun p q r s => U p q r s * X p q r s
      let Lin (L : (ℕ → ℕ → ℕ → ℕ → ℝ) → ℝ) := ∃ U : ℕ → ℕ → ℕ → ℕ → ℝ, ∀ X, L X = S4 r_n fun p q r s => U p q r s * X p q r s
      have add {L L'} : Lin L → Lin L' → Lin fun X => L X + L' X := fun ⟨U, a⟩ ⟨V, b⟩ =>
        ⟨fun p q r s => U p q r s + V p q r s, fun X => by simp only [a, b, add_mul, S4_add]⟩
      have sum (n) {L : ℕ → _} (a : ∀ i, Lin (L i)) : Lin fun X => ∑ i ∈ range n, L i X := by
        induction n with
        --> ⊢ Lin fun X => ∑ i ∈ range 0, L i X
        | zero => exact ⟨0, by simp [S4]⟩
        --> ih : Lin fun X => ∑ i ∈ range n, L i X  ⊢ Lin fun X => ∑ i ∈ range (n + 1), L i X
        | succ n ih => simpa only [sum_range_succ] using add ih (a n)
      have one (t : ℝ) (c i j) : Lin fun X => t * hat₂ X c i j :=
        ⟨fun p q r s => t * gmat c i p q * gmat c j r s, fun X => by simp only [hat₂, pr, S4, mul_sum, mul_assoc]⟩
      exact sum _ fun c => add (sum _ fun k => one _ _ _ _) (sum _ fun i => sum _ fun j => one _ _ _ _))
    (fun u hu => by
      --> u : Config 2 → ℝ;  hu : Test u
      --> ⊢ ∑ c ∈ range 4, (∑ k ∈ range (t_ng c), 2 * hat₂ (fun p q r s => RR (fun x => 1) (ten (orb p) (orb q)) u * RR (fun x => 1) (ten (orb r) (orb s)) u) c (t_np c + k) k + S2 (t_np c) fun i j => (2 * t_Y c i j - t_YRY c i j) * hat₂ (fun p q r s => RR (fun x => 1) (ten (orb p) (orb q)) u * RR (fun x => 1) (ten (orb r) (orb s)) u) c i j) ≤ ∫ (y : Config 2), (ker ‖y 0 - y 1‖)⁻¹ * u y ^ 2
      let f (c i) := RR (fun _ => 1) (Fn r_n orb (gmat c i)) u
      have e (c i j) : hat₂ (fun p q r s => RR (fun _ => 1) (ten (orb p) (orb q)) u * RR (fun _ => 1) (ten (orb r) (orb s)) u) c i j = f c i * f c j := by
        simp only [f, RR_Fn (.const 1) (fun p _ => tφ p) _ hu.rapid, hat₂, pr, sum_mul]
        --> ⊢ ∑ x ∈ range r_n, ∑ x_1 ∈ range r_n, gmat c i x x_1 * ∑ x_2 ∈ range r_n, ∑ x_3 ∈ range r_n, gmat c j x_2 x_3 * (RR (fun x => 1) (ten (orb x) (orb x_1)) u * RR (fun x => 1) (ten (orb x_2) (orb x_3)) u) = ∑ x ∈ range r_n, ∑ i_1 ∈ range r_n, gmat c i x i_1 * RR (fun x => 1) (ten (orb x) (orb i_1)) u * ∑ x ∈ range r_n, ∑ x_1 ∈ range r_n, gmat c j x x_1 * RR (fun x => 1) (ten (orb x) (orb x_1)) u
        simp only [mul_sum]
        --> ⊢ ∑ x ∈ range r_n, ∑ x_1 ∈ range r_n, ∑ x_2 ∈ range r_n, ∑ i_1 ∈ range r_n, gmat c i x x_1 * (gmat c j x_2 i_1 * (… * RR (fun x => 1) (ten (orb x_2) (orb i_1)) u)) = ∑ x ∈ range r_n, ∑ x_1 ∈ range r_n, ∑ x_2 ∈ range r_n, ∑ i_1 ∈ range r_n, gmat c i x x_1 * … * (gmat c j x_2 i_1 * RR (fun x => 1) (ten (orb x_2) (orb i_1)) u)
        exact S4_congr fun _ _ _ _ _ _ _ _ => by ring
      --> e : ∀ (c i j : ℕ), hat₂ (fun p q r s => RR (fun x => 1) (ten (orb p) (orb q)) u * RR (fun x => 1) (ten (orb r) (orb s)) u) c i j = f c i * f c j
      refine le_trans (sum_le_sum fun c hc => ?_) (bazley_classes (slow_ker hB) hI pos hu.rapid (nx := t_nx)
        (fun c hc i hi => ⟨rapid_Fn (fun p _ => tφ p) _, sec_gmat hA hB hT hc hi⟩) fun c i => ∑ j ∈ range (t_np c), f c j * t_Yx c j i)
      --> c : ℕ;  hc : c ∈ range 4
      --> ⊢ … ≤ 2 * ∑ i ∈ range (t_nx c), (∑ j ∈ range (t_np c), f c j * t_Yx c j i) * RR (fun x => 1) (Fn r_n orb (gmat c i)) u - quad (t_nx c) (fun i j => RR ker (Fn r_n orb (gmat c i)) (Fn r_n orb (gmat c j))) fun i => ∑ j ∈ range (t_np c), f c j * t_Yx c j i
      rw [mem_range] at hc
      --> hc : c < 4
      refine le_of_eq_of_le ?_ (sub_le_sub_left (YRY_le hA hB hT h hc (f c)) _)
      --> ⊢ … = … - quad (t_np c) (t_YRY c) (f c)
      simp only [e]
      --> ⊢ (∑ x ∈ range (t_ng c), 2 * (f c (t_np c + x) * f c x) + S2 (t_np c) fun i j => (2 * t_Y c i j - t_YRY c i j) * (f c i * f c j)) = …
      rw [t_nx, sum_range_add, mul_add, add_comm, add_sub_right_comm]
      --> ⊢ (S2 (t_np c) …) + ∑ x ∈ range (t_ng c), 2 * (f c (t_np c + x) * f c x) = 2 * ∑ x ∈ range (t_np c), (∑ j ∈ range (t_np c), f c j * t_Yx c j x) * RR (fun x => 1) (Fn r_n orb (gmat c x)) u - quad (t_np c) (t_YRY c) (f c) + 2 * ∑ x ∈ range (t_ng c), (∑ j ∈ range (t_np c), f c j * t_Yx c j (t_np c + x)) * RR (fun x => 1) (Fn r_n orb (gmat c (t_np c + x))) u
      congr 1
      --> ⊢ (S2 (t_np c) fun i j => (2 * t_Y c i j - t_YRY c i j) * (f c i * f c j)) = 2 * ∑ x ∈ range (t_np c), (∑ j ∈ range (t_np c), f c j * t_Yx c j x) * RR (fun x => 1) (Fn r_n orb (gmat c x)) u - quad (t_np c) (t_YRY c) (f c)
      · simp only [sum_mul, mul_sum]; rw [sum_comm]
        --> ⊢ … = ∑ y ∈ range (t_np c), ∑ x ∈ range (t_np c), 2 * (f c y * t_Yx c y x * …) - quad (t_np c) (t_YRY c) (f c)
        simp only [quad, ← sum_sub_distrib]
        --> ⊢ … = ∑ x ∈ range (t_np c), ∑ x_1 ∈ range (t_np c), (2 * (f c x * t_Yx c x x_1 * RR (fun x => 1) (Fn r_n orb (gmat c x_1)) u) - f c x * t_YRY c x x_1 * f c x_1)
        exact S2_congr fun i _ j hj => by rw [t_Yx, if_pos hj]; simp only [f]; /-> i : ℕ;  x✝ : i < t_np c;  j : ℕ;  hj : j < t_np c  ⊢ (2 * t_Y c i j - t_YRY c i j) * (RR (fun x => 1) (Fn r_n orb (gmat c i)) u * RR (fun x => 1) (Fn r_n orb (gmat c j)) u) = 2 * (RR (fun x => 1) (Fn r_n orb (gmat c i)) u * t_Y c i j * RR (fun x => 1) (Fn r_n orb (gmat c j)) u) - RR (fun x => 1) (Fn r_n orb (gmat c i)) u * t_YRY c i j * RR (fun x => 1) (Fn r_n orb (gmat c j)) u -/ ring
      --> ⊢ ∑ x ∈ range (t_ng c), 2 * (f c (t_np c + x) * f c x) = 2 * ∑ x ∈ range (t_ng c), (∑ j ∈ range (t_np c), f c j * t_Yx c j (t_np c + x)) * RR (fun x => 1) (Fn r_n orb (gmat c (t_np c + x))) u
      · rw [mul_sum]
        --> ⊢ … = ∑ i ∈ range (t_ng c), 2 * ((∑ j ∈ range (t_np c), f c j * t_Yx c j (t_np c + i)) * RR (fun x => 1) (Fn r_n orb (gmat c (t_np c + i))) u)
        refine sum_lt fun k hk => ?_
        --> k : ℕ;  hk : k < t_ng c
        --> ⊢ 2 * (f c (t_np c + k) * f c k) = 2 * ((∑ j ∈ range (t_np c), f c j * t_Yx c j (t_np c + k)) * RR (fun x => 1) (Fn r_n orb (gmat c (t_np c + k))) u)
        simp [t_Yx, hk.trans_le (hT.2.1 c hc).2.1, f, mul_comm]) link
  --> B : ∑ c ∈ range 4, (∑ k ∈ range (t_ng c), 2 * hat₂ (g2 m m.Ψ m.Ψ) c (t_np c + k) k + S2 (t_np c) fun i j => (2 * t_Y c i j - t_YRY c i j) * hat₂ (g2 m m.Ψ m.Ψ) c i j) ≤ 2 * ∑ i, ∑ j < i, ∫ (x : Config N), (ker ‖x i - x j‖)⁻¹ * ψ x ^ 2
  have H := doubles h n6 m
  have sw := g2_swap m m.Ψ m.Ψ
  --> sw : ∀ (p q r s : ℕ), g2 m m.Ψ m.Ψ q p s r = g2 m m.Ψ m.Ψ p q r s
  generalize g2 m m.Ψ m.Ψ = X at *
  --> X : ℕ → ℕ → ℕ → ℕ → ℝ;  link : ∀ p < r_n, ∀ q < r_n, ∀ r < r_n, ∀ s < r_n, X p q r s = …
  --> B : ∑ c ∈ range 4, (∑ k ∈ range (t_ng c), 2 * hat₂ X c (t_np c + k) k + S2 (t_np c) fun i j => (2 * t_Y c i j - t_YRY c i j) * hat₂ X c i j) ≤ …
  --> H : 0 ≤ (((S2 r_n fun p q => t_F p q * g1 m m.Ψ m.Ψ p q) + S4 r_n fun p q r s => t_U p q r s * X p q r s) + 2 * ∑ k ∈ range 128, pr r_n (fun p q => ∑ c ∈ range t_nu, t_u c p * t_T k c q) fun p q => X p q (t_a (k / 32) (k % 32)) (t_b (k / 32) (k % 32)) + sn (k / 32) * X p q (t_b (k / 32) (k % 32)) (t_a (k / 32) (k % 32))) + S2 128 fun k l => (∑ c ∈ range t_nu, ∑ q ∈ range r_n, t_T k c q * t_T l c q) * hatc' X k l
  --> sw : ∀ (p q r s : ℕ), X q p s r = X p q r s
  --> ⊢ (∑ c ∈ range 4, S2 (t_np c) fun i j => t_W c i j * hatc X c i j) ≤ (… + S4 r_n fun p q r s => t_U p q r s * X p q r s) + …
  have flat (F : ℕ → ℝ) (z : ∀ k, t_pad k = 1 → F k = 0) : ∑ k ∈ range 128, F k = ∑ c ∈ range 4, ∑ i ∈ range (t_ng c), F (c * 32 + i) := by
    have := sum_range_div_mod 4 32 fun c i => F (c * 32 + i)
    --> this : ∑ p ∈ range (4 * 32), F (p / 32 * 32 + p % 32) = ∑ i ∈ range 4, ∑ j ∈ range 32, F (i * 32 + j)
    simp only [Nat.div_add_mod'] at this
    --> this : ∑ x ∈ range (4 * 32), F x = ∑ i ∈ range 4, ∑ j ∈ range 32, F (i * 32 + j)
    refine this.trans (sum_lt fun c hc => (sum_subset (range_subset_range.2 (hT.2.1 c hc).1) fun i hi no => z _ ?_).symm)
    --> c : ℕ;  hc : c < 4;  i : ℕ;  hi : i ∈ range 32;  no : i ∉ range (t_ng c)  ⊢ t_pad (c * 32 + i) = 1
    simp only [t_pad, divmod (mem_range.1 hi)]; /-> ⊢ (if t_ng c ≤ i then 1 else 0) = 1 -/ exact if_pos (by simpa using no)
  have T0 {k} (p : t_pad k = 1) (e q) : t_T k e q = 0 := if_pos p
  have cost := cost_eq
  --> cost : ∀ (k l : ℕ), ∑ e ∈ range t_nu, ∑ q ∈ range r_n, t_T k e q * t_T l e q = t_cost k l
  have hh {c i j} (hc : c < 4) (hi : i < t_np c) (hj : j < t_np c) : hat₂ X c i j = hatc X c i j := by
    have a := pair_lt hA hB hT hc hi; have b := pair_lt hA hB hT hc hj
    --> a : t_a c i < r_n ∧ t_b c i < r_n ∧ (r_oc (t_a c i) + r_oc (t_b c i)) % 2 = c % 2
    --> b : t_a c j < r_n ∧ t_b c j < r_n ∧ (r_oc (t_a c j) + r_oc (t_b c j)) % 2 = c % 2
    simp only [hat₂, gmat, if_pos hi, if_pos hj, pr_em a.1 a.2.1, pr_em b.1 b.2.1]; /-> ⊢ X (t_a c i) (t_b c i) (t_a c j) (t_b c j) + sn c * X (t_a c i) (t_b c i) (t_b c j) (t_a c j) + sn c * (X (t_b c i) (t_a c i) (t_a c j) (t_b c j) + sn c * X (t_b c i) (t_a c i) (t_b c j) (t_a c j)) = hatc X c i j -/ rfl
  have e1 : ∑ k ∈ range 128, pr r_n (fun p q => ∑ c ∈ range t_nu, t_u c p * t_T k c q) (fun p q => X p q (t_a (k / 32) (k % 32)) (t_b (k / 32) (k % 32)) +
      sn (k / 32) * X p q (t_b (k / 32) (k % 32)) (t_a (k / 32) (k % 32))) = ∑ c ∈ range 4, ∑ k ∈ range (t_ng c), hat₂ X c (t_np c + k) k / 2 := by
    rw [flat _ fun k p => by simp only [T0 p, mul_zero, sum_const_zero, pr, zero_mul]]
    --> ⊢ (∑ c ∈ range 4, ∑ i ∈ range (t_ng c), pr r_n (fun p q => ∑ c_1 ∈ range t_nu, t_u c_1 p * t_T (c * 32 + i) c_1 q) fun p q => X p q (t_a ((c * 32 + i) / 32) ((c * 32 + i) % 32)) (t_b ((c * 32 + i) / 32) ((c * 32 + i) % 32)) + sn ((c * 32 + i) / 32) * X p q (t_b ((c * 32 + i) / 32) ((c * 32 + i) % 32)) (t_a ((c * 32 + i) / 32) ((c * 32 + i) % 32))) = …
    refine sum_lt fun c hc => sum_lt fun k hk => ?_
    --> c : ℕ;  hc : c < 4;  k : ℕ;  hk : k < t_ng c
    --> ⊢ (pr r_n (fun p q => ∑ c_1 ∈ range t_nu, t_u c_1 p * t_T (c * 32 + k) c_1 q) fun p q => X p q (t_a ((c * 32 + k) / 32) ((c * 32 + k) % 32)) (t_b ((c * 32 + k) / 32) ((c * 32 + k) % 32)) + sn ((c * 32 + k) / 32) * X p q (t_b ((c * 32 + k) / 32) ((c * 32 + k) % 32)) (t_a ((c * 32 + k) / 32) ((c * 32 + k) % 32))) = hat₂ X c (t_np c + k) k / 2
    have lt := hk.trans_le (hT.2.1 c hc).2.1
    --> lt : k < t_np c
    have a := pair_lt hA hB hT hc lt
    --> a : t_a c k < r_n ∧ t_b c k < r_n ∧ (r_oc (t_a c k) + r_oc (t_b c k)) % 2 = c % 2
    rw [hat₂, gmat, if_neg (by omega), pr_sym]
    --> ⊢ … = (pr r_n (gA (c * 32 + (t_np c + k - t_np c))) fun p q => pr r_n (gmat c k) (X p q) + sn c * pr r_n (gmat c k) (X q p)) / 2
    simp only [gmat, if_pos lt, pr_em a.1 a.2.1, divmod (hk.trans_le (hT.2.1 c hc).1), Nat.add_sub_cancel_left]
    --> ⊢ (pr r_n … fun p q => X p q (t_a c k) (t_b c k) + sn c * X p q (t_b c k) (t_a c k)) = (pr r_n (gA (c * 32 + k)) fun p q => X p q (t_a c k) (t_b c k) + sn c * X p q (t_b c k) (t_a c k) + sn c * (X q p (t_a c k) (t_b c k) + sn c * X q p (t_b c k) (t_a c k))) / 2
    simp only [pr, sum_div]
    --> ⊢ ∑ x ∈ range r_n, ∑ x_1 ∈ range r_n, (∑ c_1 ∈ range t_nu, t_u c_1 x * t_T (c * 32 + k) c_1 x_1) * (X x x_1 (t_a c k) (t_b c k) + sn c * X x x_1 (t_b c k) (t_a c k)) = ∑ x ∈ range r_n, ∑ i ∈ range r_n, gA (c * 32 + k) x i * (X x i (t_a c k) (t_b c k) + sn c * X x i (t_b c k) (t_a c k) + sn c * (X i x (t_a c k) (t_b c k) + sn c * X i x (t_b c k) (t_a c k))) / 2
    refine sum_lt fun p _ => sum_lt fun q _ => ?_
    --> p : ℕ;  x✝¹ : p < r_n;  q : ℕ;  x✝ : q < r_n
    --> ⊢ (∑ c_1 ∈ range t_nu, t_u c_1 p * t_T (c * 32 + k) c_1 q) * (X p q (t_a c k) (t_b c k) + sn c * X p q (t_b c k) (t_a c k)) = gA (c * 32 + k) p q * (X p q (t_a c k) (t_b c k) + sn c * X p q (t_b c k) (t_a c k) + sn c * (X q p (t_a c k) (t_b c k) + sn c * X q p (t_b c k) (t_a c k))) / 2
    rw [gA, sw p q, sw p q]
    --> ⊢ … = (∑ e ∈ range t_nu, t_u e p * t_T (c * 32 + k) e q) * (… + sn c * (X p q (t_b c k) (t_a c k) + sn c * X p q (t_a c k) (t_b c k))) / 2
    rcases sn_cases c with s | s <;> rw [s] <;> ring
  have e2 : (S2 128 fun k l => (∑ c ∈ range t_nu, ∑ q ∈ range r_n, t_T k c q * t_T l c q) * hatc' X k l) =
      ∑ c ∈ range 4, S2 (t_np c) fun i j => (if i < t_ng c ∧ j < t_ng c then t_cost (c * 32 + i) (c * 32 + j) else 0) * hatc X c i j := by
    rw [S2, flat _ fun k p => by simp only [T0 p, sum_const_zero, zero_mul]]
    --> ⊢ ∑ c ∈ range 4, ∑ i ∈ range (t_ng c), ∑ q ∈ range 128, (∑ c_1 ∈ range t_nu, ∑ q_1 ∈ range r_n, t_T (c * 32 + i) c_1 q_1 * t_T q c_1 q_1) * hatc' X (c * 32 + i) q = …
    refine sum_lt fun c hc => ?_
    --> c : ℕ;  hc : c < 4
    --> ⊢ ∑ i ∈ range (t_ng c), ∑ q ∈ range 128, (∑ c_1 ∈ range t_nu, ∑ q_1 ∈ range r_n, t_T (c * 32 + i) c_1 q_1 * t_T q c_1 q_1) * hatc' X (c * 32 + i) q = S2 (t_np c) fun i j => (if i < t_ng c ∧ j < t_ng c then t_cost (c * 32 + i) (c * 32 + j) else 0) * hatc X c i j
    rw [Parts.S2_cut (hT.2.1 c hc).2.1]
    --> ⊢ … = S2 (t_ng c) fun p q => t_cost (c * 32 + p) (c * 32 + q) * hatc X c p q
    refine sum_lt fun i hi => ?_
    --> i : ℕ;  hi : i < t_ng c  ⊢ … = ∑ q ∈ range (t_ng c), (fun p q => …) i q
    have i32 := hi.trans_le (hT.2.1 c hc).1
    --> i32 : i < 32
    rw [flat _ fun k p => by simp only [T0 p, sum_const_zero, zero_mul, mul_zero], sum_eq_single_of_mem c (mem_range.2 hc)]
    --> ⊢ ∑ i_1 ∈ range (t_ng c), (∑ c_1 ∈ range t_nu, ∑ q ∈ range r_n, t_T (c * 32 + i) c_1 q * t_T (c * 32 + i_1) c_1 q) * hatc' X (c * 32 + i) (c * 32 + i_1) = …
    · exact sum_lt fun j hj => by simp only [cost, hatc', hatc, divmod i32, divmod (hj.trans_le (hT.2.1 c hc).1)]
    --> ⊢ ∀ b ∈ range 4, b ≠ c → ∑ i_1 ∈ range (t_ng b), (∑ c_1 ∈ range t_nu, ∑ q ∈ range r_n, t_T (c * 32 + i) c_1 q * t_T (b * 32 + i_1) c_1 q) * hatc' X (c * 32 + i) (b * 32 + i_1) = 0
    refine fun d hd ne => sum_eq_zero fun j hj => mul_eq_zero.2 ?_
    --> d : ℕ;  hd : d ∈ range 4;  ne : d ≠ c;  j : ℕ;  hj : j ∈ range (t_ng d)
    --> ⊢ ∑ c_1 ∈ range t_nu, ∑ q ∈ range r_n, t_T (c * 32 + i) c_1 q * t_T (d * 32 + j) c_1 q = 0 ∨ hatc' X (c * 32 + i) (d * 32 + j) = 0
    rw [mem_range] at hd hj
    --> hd : d < 4;  hj : j < t_ng d
    have j32 := hj.trans_le (hT.2.1 d hd).1
    --> j32 : j < 32
    rw [cost]
    --> ⊢ t_cost (c * 32 + i) (d * 32 + j) = 0 ∨ hatc' X (c * 32 + i) (d * 32 + j) = 0
    exact (h.2.1.1 _ (by omega) _ (by omega)).symm.imp_right fun e => hat_cross sw (by omega) ..
  rw [e1, e2] at H
  --> H : 0 ≤ … + 2 * ∑ c ∈ range 4, ∑ k ∈ range (t_ng c), hat₂ X c (t_np c + k) k / 2 + ∑ c ∈ range 4, S2 (t_np c) fun i j => (if i < t_ng c ∧ j < t_ng c then t_cost (c * 32 + i) (c * 32 + j) else 0) * hatc X c i j
  have e3 : ∑ c ∈ range 4, S2 (t_np c) (fun i j => t_W c i j * hatc X c i j) =
      (∑ c ∈ range 4, S2 (t_np c) fun i j => (2 * t_Y c i j - t_YRY c i j) * hat₂ X c i j) / 2 -
      ∑ c ∈ range 4, S2 (t_np c) fun i j => (if i < t_ng c ∧ j < t_ng c then t_cost (c * 32 + i) (c * 32 + j) else 0) * hatc X c i j := by
    simp only [S2, sum_div, ← sum_sub_distrib]
    --> ⊢ ∑ c ∈ range 4, ∑ x ∈ range (t_np c), ∑ x_1 ∈ range (t_np c), t_W c x x_1 * hatc X c x x_1 = ∑ x ∈ range 4, ∑ x_1 ∈ range (t_np x), ∑ x_2 ∈ range (t_np x), ((2 * t_Y x x_1 x_2 - t_YRY x x_1 x_2) * hat₂ X x x_1 x_2 / 2 - (if x_1 < t_ng x ∧ x_2 < t_ng x then t_cost (x * 32 + x_1) (x * 32 + x_2) else 0) * hatc X x x_1 x_2)
    exact sum_lt fun c hc => sum_lt fun i hi => sum_lt fun j hj => by rw [hh hc hi hj, t_W]; /-> c : ℕ;  hc : c < 4;  i : ℕ;  hi : i < t_np c;  j : ℕ;  hj : j < t_np c  ⊢ (t_Y c i j - t_YRY c i j / 2 - if i < t_ng c ∧ j < t_ng c then t_cost (c * 32 + i) (c * 32 + j) else 0) * hatc X c i j = (2 * t_Y c i j - t_YRY c i j) * hatc X c i j / 2 - (if i < t_ng c ∧ j < t_ng c then t_cost (c * 32 + i) (c * 32 + j) else 0) * hatc X c i j -/ ring
  simp only [sum_add_distrib, ← mul_sum, ← sum_div] at B H
  --> B : (2 * ∑ i ∈ range 4, ∑ i_1 ∈ range (t_ng i), hat₂ X i (t_np i + i_1) i_1 + ∑ x ∈ range 4, S2 (t_np x) fun i j => (2 * t_Y x i j - t_YRY x i j) * hat₂ X x i j) ≤ …
  --> H : 0 ≤ … + 2 * ((∑ i ∈ range 4, ∑ i_1 ∈ range (t_ng i), hat₂ X i (t_np i + i_1) i_1) / 2) + …
  linarith

end Ry
end
end

-- Module One
section
/-! Lower bounds of finite rank on a one-electron Hamiltonian with three centres. -/
noncomputable section
namespace Ry
open QM Finset Numerics

theorem cell_bound {R U : ℝ → ℝ} (hR : ContDiff ℝ (⊤ : ℕ∞) R) (hU : Continuous U) {a b m : ℝ} (ha : 0 < a) (hab : a < b)
    (hm : ∀ r ∈ Set.Icc a b, m ≤ U r) (hA : 0 ≤ a ^ 2 / 2 / (b - a) - 201 * |m| * (b - a)) :
    (a ^ 2 / 2 / (b - a) - 201 * |m| * (b - a)) * (R b - R a) ^ 2 + (b - a) * (m - |m| / 200) * R a ^ 2 ≤
      ∫ r in a..b, r ^ 2 * deriv R r ^ 2 / 2 + U r * R r ^ 2 := by
  have c0 := hR.continuous
  --> c0 : Continuous R
  have c1 : Continuous (deriv R) := hR.continuous_deriv (by simp)
  have h0 := sub_pos.2 hab
  --> h0 : 0 < b - a
  have ii {f : ℝ → ℝ} {x y : ℝ} (h : Continuous f) : IntervalIntegrable f volume x y := h.intervalIntegrable _ _
  obtain ⟨D, hD⟩ : ∃ D, D = ∫ r in a..b, deriv R r ^ 2 := ⟨_, rfl⟩
  have key (r) (hr : r ∈ Set.Icc a b) : (R r - R a) ^ 2 ≤ (b - a) * D := by
    obtain ⟨c, hc⟩ : ∃ c, R r - R a = c * (b - a) := ⟨_, (div_mul_cancel₀ _ h0.ne').symm⟩
    have l1 : ∫ s in a..r, (2 * c * deriv R s - c ^ 2) ≤ D := hD ▸
      (intervalIntegral.integral_mono_on (g := fun s => deriv R s ^ 2) hr.1 (ii (by fun_prop)) (ii (by fun_prop))
        fun s _ => by nlinarith [sq_nonneg (deriv R s - c)]).trans
      (intervalIntegral.integral_mono_interval le_rfl hr.1 hr.2 (.of_forall fun s => sq_nonneg _) (ii (by fun_prop)))
    rw [intervalIntegral.integral_sub (ii (by fun_prop)) (ii (by fun_prop)), intervalIntegral.integral_const_mul,
      intervalIntegral.integral_deriv_eq_sub (fun x _ => hR.differentiable (by simp) x) (ii c1), intervalIntegral.integral_const,
      smul_eq_mul, hc] at l1
    --> l1 : 2 * c * (c * (b - a)) - (r - a) * c ^ 2 ≤ D
    have : c ^ 2 * (b - a) ≤ D := by nlinarith [mul_nonneg (sub_nonneg.2 hr.2) (sq_nonneg c)]
    rw [hc]; /-> ⊢ (c * (b - a)) ^ 2 ≤ (b - a) * D -/ nlinarith
  have l := intervalIntegral.integral_mono_on (μ := volume) hab.le
    (f := fun r => a ^ 2 / 2 * deriv R r ^ 2 + ((m - |m| / 200) * R a ^ 2 - 201 * |m| * ((b - a) * D)))
    (g := fun r => r ^ 2 * deriv R r ^ 2 / 2 + U r * R r ^ 2) (ii (by fun_prop)) (ii (by fun_prop)) fun r hr => by
    --> r : ℝ;  hr : r ∈ Set.Icc a b
    --> ⊢ a ^ 2 / 2 * deriv R r ^ 2 + ((m - |m| / 200) * R a ^ 2 - 201 * |m| * ((b - a) * D)) ≤ …
    have e1 := mul_le_mul_of_nonneg_right (pow_le_pow_left₀ ha.le hr.1 2) (sq_nonneg (deriv R r))
    --> e1 : a ^ 2 * deriv R r ^ 2 ≤ r ^ 2 * deriv R r ^ 2
    have e2 := mul_le_mul_of_nonneg_right (hm r hr) (sq_nonneg (R r))
    --> e2 : m * R r ^ 2 ≤ U r * R r ^ 2
    have e3 := mul_le_mul_of_nonneg_left (key r hr) (abs_nonneg m)
    --> e3 : |m| * (R r - R a) ^ 2 ≤ |m| * ((b - a) * D)
    have e4 := mul_nonneg (abs_nonneg m) (sq_nonneg (R a + 200 * (R r - R a)))
    --> e4 : 0 ≤ |m| * (R a + 200 * (R r - R a)) ^ 2
    have e5 := mul_nonneg (abs_nonneg m) (sq_nonneg (R a - 200 * (R r - R a)))
    --> e5 : 0 ≤ |m| * (R a - 200 * (R r - R a)) ^ 2
    have e6 := mul_nonneg (abs_nonneg m) (sq_nonneg (R r - R a))
    --> e6 : 0 ≤ |m| * (R r - R a) ^ 2
    rcases abs_choice m with e | e <;> rw [e] at e3 e4 e5 e6 ⊢ <;> linarith
  --> l : ∫ (u : ℝ) in a..b, a ^ 2 / 2 * deriv R u ^ 2 + ((m - |m| / 200) * R a ^ 2 - 201 * |m| * ((b - a) * D)) ≤ ∫ (u : ℝ) in a..b, u ^ 2 * deriv R u ^ 2 / 2 + U u * R u ^ 2
  rw [intervalIntegral.integral_add (ii (by fun_prop)) (ii (by fun_prop)), intervalIntegral.integral_const_mul, ← hD,
    intervalIntegral.integral_const, smul_eq_mul] at l
  --> l : a ^ 2 / 2 * D + (b - a) * … ≤ …
  have k := mul_le_mul_of_nonneg_left (key b ⟨hab.le, le_rfl⟩) hA
  --> k : (a ^ 2 / 2 / (b - a) - 201 * |m| * (b - a)) * (R b - R a) ^ 2 ≤ (a ^ 2 / 2 / (b - a) - 201 * |m| * (b - a)) * ((b - a) * D)
  have e : a ^ 2 / 2 / (b - a) * ((b - a) * D) = a ^ 2 / 2 * D := by field_simp
  rw [sub_mul _ _ (_ * D), e] at k
  --> k : … ≤ a ^ 2 / 2 * D - 201 * |m| * (b - a) * ((b - a) * D)
  linarith

theorem radial_count {W : ℝ → ℝ} (cW : Continuous W) (sW : Slow W) (c : Space) {n L : ℕ} {x lo : ℕ → ℝ} {A piv g : ℕ → ℕ → ℝ}
    (x0 : ∀ i, 0 < x i) (mono : ∀ i < n, x i < x (i + 1)) (hn : 0 < n)
    (hlo : ∀ i < n, ∀ r ∈ Set.Icc (x i) (x (i + 1)), lo i ≤ 0.001 + r ^ 2 * W r)
    (ends : ∀ r > 0, r ≤ x 0 ∨ x n ≤ r → 0 ≤ 0.001 + r ^ 2 * W r) (top : ∀ i < n, 0 ≤ lo i + L * (L + 1) / 2)
    (hA : ∀ l i, A l i = x i ^ 2 / 2 / (x (i + 1) - x i) - 201 * |lo i + l * (l + 1) / 2| * (x (i + 1) - x i))
    (hp : ∀ l i, piv l i = g l i + (A l i + (x (i + 1) - x i) * (lo i + l * (l + 1) / 2 - |lo i + l * (l + 1) / 2| / 200)))
    (g0 : ∀ l, g l 0 = 0) (g1 : ∀ l i, g l (i + 1) = A l i - A l i ^ 2 / piv l i)
    (ok : ∀ l < L, 0 ≤ g l n ∧ ∀ i < n, 0 ≤ A l i ∧ piv l i ≠ 0) :
    IndexLE Trial (fun f => form₁ (fun y => W ‖y - c‖ / 1.008) f f)
      (∑ l ∈ range L, (2 * l + 1) * ∑ i ∈ range n, if piv l i < 0 then 1 else 0) := by
  let v (r : ℝ) := 0.001 / r ^ 2 + W r
  let U (l : ℕ) (r : ℝ) := 0.001 + r ^ 2 * W r + l * (l + 1) / 2
  have re (l R) : radialEnergy (fun _ => 1) v l R = ∫ r in Set.Ioi 0, r ^ 2 * deriv R r ^ 2 / 2 + U l r * R r ^ 2 :=
    setIntegral_congr_fun measurableSet_Ioi fun r (hr : 0 < r) => by simp only [v, U]; field_simp; /-> l : ℕ;  R : ℝ → ℝ;  r : ℝ;  hr : 0 < r  ⊢ r ^ 2 * deriv R r ^ 2 + ↑l * (↑l + 1) * R r ^ 2 + R r ^ 2 * 2 * (1e-3 + r ^ 2 * W r) = r ^ 2 * deriv R r ^ 2 + R r ^ 2 * (2 * (1e-3 + r ^ 2 * W r) + ↑l * (↑l + 1)) -/ ring
  --> re : ∀ (l : ℕ) (R : ℝ → ℝ), radialEnergy (fun x => 1) v l R = ∫ (r : ℝ) in Set.Ioi 0, r ^ 2 * deriv R r ^ 2 / 2 + U l r * R r ^ 2
  have tail (R) : 0 ≤ radialEnergy (fun _ => 1) v L R := re L R ▸ setIntegral_nonneg measurableSet_Ioi fun r hr => by
    --> R : ℝ → ℝ;  r : ℝ;  hr : r ∈ Set.Ioi 0  ⊢ 0 ≤ r ^ 2 * deriv R r ^ 2 / 2 + U L r * R r ^ 2
    have : 0 ≤ U L r := by
      by_cases! h : r ≤ x 0 ∨ x n ≤ r
      --> h : r ≤ x 0 ∨ x n ≤ r
      · exact add_nonneg (ends r hr h) (by positivity)
      --> h : x 0 < r ∧ r < x n
      · obtain ⟨i, hi, m⟩ := exists_mesh_cell x hn ⟨h.1.le, h.2.le⟩
        --> i : ℕ;  hi : i < n;  m : r ∈ Set.Icc (x i) (x (i + 1))
        simp only [U]; /-> ⊢ 0 ≤ 1e-3 + r ^ 2 * W r + ↑L * (↑L + 1) / 2 -/ linarith [hlo i hi r m, top i hi]
    positivity
  --> tail : ∀ (R : ℝ → ℝ), 0 ≤ radialEnergy (fun x => 1) v L R
  have wave (l) (hl : l < L) (R) (hR : Test R) (z : ∀ i < n, piv l i < 0 → piv l i * R (x i) - A l i * R (x (i + 1)) = 0) :
      0 ≤ radialEnergy (fun _ => 1) v l R := by
    let F (r : ℝ) := r ^ 2 * deriv R r ^ 2 / 2 + U l r * R r ^ 2
    have c0 := hR.smooth.continuous
    --> c0 : Continuous R
    have c1 : Continuous (deriv R) := hR.smooth.continuous_deriv (by simp)
    have iF : Integrable F := (show Continuous F by fun_prop).integrable_of_hasCompactSupport
      (hR.compact.mono' fun r hr => by
        --> r : ℝ;  hr : r ∈ Function.support F  ⊢ r ∈ tsupport R
        by_contra h; /-> h : r ∉ tsupport R  ⊢ False -/ exact hr (by simp [F, image_eq_zero_of_notMem_tsupport h, deriv_of_notMem_tsupport h]))
    have pF (r) (hr : 0 < r) (h : r ≤ x 0 ∨ x n ≤ r) : 0 ≤ F r := by
      have : 0 ≤ U l r := add_nonneg (ends r hr h) (by positivity)
      positivity
    have chain (i) (hi : i ≤ n) : g l i * R (x i) ^ 2 ≤ ∫ r in (0 : ℝ)..x i, F r := by
      induction i with
      | zero =>
        --> hi : 0 ≤ n  ⊢ g l 0 * R (x 0) ^ 2 ≤ ∫ (r : ℝ) in 0..x 0, F r
        rw [g0, zero_mul, intervalIntegral.integral_of_le (x0 0).le]
        --> ⊢ 0 ≤ ∫ (x : ℝ) in Set.Ioc 0 (x 0), F x ∂volume
        exact setIntegral_nonneg measurableSet_Ioc fun r hr => pF r hr.1 (.inl hr.2)
      | succ i ih =>
        --> ih : i ≤ n → g l i * R (x i) ^ 2 ≤ ∫ (r : ℝ) in 0..x i, F r;  hi : i + 1 ≤ n
        --> ⊢ g l (i + 1) * R (x (i + 1)) ^ 2 ≤ ∫ (r : ℝ) in 0..x (i + 1), F r
        obtain ⟨a0, p0⟩ := (ok l hl).2 i hi
        --> a0 : 0 ≤ A l i;  p0 : piv l i ≠ 0
        have b := cell_bound (U := U l) (m := lo i + l * (l + 1) / 2) hR.smooth (by fun_prop) (x0 i) (mono i hi)
          (fun r hr => add_le_add (hlo i hi r hr) le_rfl) (hA l i ▸ a0)
        --> b : (x i ^ 2 / 2 / (x (i + 1) - x i) - 201 * |lo i + ↑l * (↑l + 1) / 2| * (x (i + 1) - x i)) * (R (x (i + 1)) - R (x i)) ^ 2 + (x (i + 1) - x i) * (lo i + ↑l * (↑l + 1) / 2 - |lo i + ↑l * (↑l + 1) / 2| / 200) * R (x i) ^ 2 ≤ ∫ (r : ℝ) in x i..x (i + 1), r ^ 2 * deriv R r ^ 2 / 2 + U l r * R r ^ 2
        rw [← hA] at b
        --> b : A l i * (R (x (i + 1)) - R (x i)) ^ 2 + … ≤ …
        rw [← intervalIntegral.integral_add_adjacent_intervals (b := x i) iF.intervalIntegrable iF.intervalIntegrable]
        --> ⊢ g l (i + 1) * R (x (i + 1)) ^ 2 ≤ (∫ (x : ℝ) in 0..x i, F x) + ∫ (x : ℝ) in x i..x (i + 1), F x
        refine le_trans ?_ (add_le_add (ih (by omega)) b)
        --> ⊢ g l (i + 1) * R (x (i + 1)) ^ 2 ≤ g l i * R (x i) ^ 2 + (A l i * (R (x (i + 1)) - R (x i)) ^ 2 + (x (i + 1) - x i) * (lo i + ↑l * (↑l + 1) / 2 - |lo i + ↑l * (↑l + 1) / 2| / 200) * R (x i) ^ 2)
        have s : 0 ≤ (piv l i * R (x i) - A l i * R (x (i + 1))) ^ 2 / piv l i := by
          rcases p0.lt_or_gt with h | h
          --> h : piv l i < 0
          · simp [z i hi h]
          --> h : 0 < piv l i
          · positivity
        refine sub_nonneg.1 (s.trans_eq ?_)
        --> ⊢ (piv l i * R (x i) - A l i * R (x (i + 1))) ^ 2 / piv l i = … - g l (i + 1) * R (x (i + 1)) ^ 2
        rw [g1, eq_sub_of_add_eq (hp l i).symm]
        --> ⊢ … = (piv l i - (A l i + …)) * R (x i) ^ 2 + (A l i * (R (x (i + 1)) - R (x i)) ^ 2 + (x (i + 1) - x i) * (lo i + ↑l * (↑l + 1) / 2 - |lo i + ↑l * (↑l + 1) / 2| / 200) * R (x i) ^ 2) - (A l i - A l i ^ 2 / piv l i) * R (x (i + 1)) ^ 2
        generalize lo i + l * (l + 1) / 2 = m
        --> m : ℝ
        --> ⊢ … = (piv l i - (A l i + (x (i + 1) - x i) * (m - |m| / 200))) * R (x i) ^ 2 + (… + (x (i + 1) - x i) * (m - |m| / 200) * R (x i) ^ 2) - …
        field_simp; /-> ⊢ … * 200 = piv l i * (R (x i) ^ 2 * (piv l i * 200 - (A l i * 200 + (x (i + 1) - x i) * (m * 200 - |m|))) + (A l i * 200 * (R (x (i + 1)) - R (x i)) ^ 2 + R (x i) ^ 2 * (x (i + 1) - x i) * (m * 200 - |m|))) - A l i * R (x (i + 1)) ^ 2 * 200 * (piv l i - A l i) -/ ring
    rw [re, ← intervalIntegral.integral_interval_add_Ioi (b := x n) iF.integrableOn iF.integrableOn]
    --> ⊢ 0 ≤ (∫ (x : ℝ) in 0..x n, F x) + ∫ (x : ℝ) in Set.Ioi (x n), F x ∂volume
    exact add_nonneg ((mul_nonneg (ok l hl).1 (sq_nonneg _)).trans (chain n le_rfl))
      (setIntegral_nonneg measurableSet_Ioi fun r (hr : x n < r) => pF r ((x0 n).trans hr) (.inr hr.le))
  --> wave : ∀ l < L, ∀ (R : ℝ → ℝ), Test R → (∀ i < n, piv l i < 0 → piv l i * R (x i) - A l i * R (x (i + 1)) = 0) → 0 ≤ radialEnergy (fun x => 1) v l R
  have s1 : Slow fun y : Space => W ‖y - c‖ := sW.comp_real (by fun_prop)
  have wv : Weight fun y : Space => W ‖y - c‖ / 1.008 := (s1.div_const _).weight
  refine (fewBelow_trial (ρ := 0) wv ?_).mono fun f hf => ⟨hf, by simp⟩
  --> ⊢ FewBelow Test (form₁ fun y => W ‖y - c‖ / 1.008) 0 …
  refine IndexLE.of_conditions (isL2Form_form₁ wv).test.1.1
    ((range L).sigma fun l => Icc (-l : ℤ) l ×ˢ (range n).filter fun i => piv l i < 0)
    (fun q f => piv q.1 q.2.2 * partialWave c q.1 q.2.1 f (x q.2.2) - A q.1 q.2.2 * partialWave c q.1 q.2.1 f (x (q.2.2 + 1)))
    (fun q _ t f g hf hg => ?_) ?_ fun f hf z => ?_
  --> hp : ∀ (l i : ℕ), piv l i = g✝ l i + …;  g0 : ∀ (l : ℕ), g✝ l 0 = 0
  --> g1 : ∀ (l i : ℕ), g✝ l (i + 1) = A l i - A l i ^ 2 / piv l i
  --> ok : ∀ l < L, 0 ≤ g✝ l n ∧ ∀ i < n, 0 ≤ A l i ∧ piv l i ≠ 0;  q : (_ : ℕ) × ℤ × ℕ
  --> x✝ : q ∈ (range L).sigma fun l => Icc (-↑l) ↑l ×ˢ {i ∈ range n | piv l i < 0};  t : ℝ
  --> f g : Space → ℝ;  hf : Test f;  hg : Test g  ⊢ (long)
  · have e (r) : partialWave c q.1 q.2.1 (t • f + g) r = t * partialWave c q.1 q.2.1 f r + partialWave c q.1 q.2.1 g r := by
      have i (f : Space → ℝ) (hf : Test f) : Integrable (fun ω => solidHarmonic q.1 q.2.1 ω * f (c + r • ω)) solidAngle := by
        have := hf.smooth.continuous
        --> this : Continuous f
        exact integrable_solidAngle (by fun_prop)
      simp only [partialWave, Pi.add_apply, Pi.smul_apply, smul_eq_mul, mul_add, mul_left_comm _ t]
      --> ⊢ ∫ (ω : Space), t * (solidHarmonic q.fst q.snd.1 ω * f (c + r • ω)) + solidHarmonic q.fst q.snd.1 ω * g (c + r • ω) ∂solidAngle = t * ∫ (ω : Space), solidHarmonic q.fst q.snd.1 ω * f (c + r • ω) ∂solidAngle + ∫ (ω : Space), solidHarmonic q.fst q.snd.1 ω * g (c + r • ω) ∂solidAngle
      rw [integral_add ((i f hf).const_mul t) (i g hg), integral_const_mul]
    simp only [e]; ring
  --> ⊢ #((range L).sigma fun l => Icc (-↑l) ↑l ×ˢ {i ∈ range n | piv l i < 0}) ≤ ∑ l ∈ range L, …
  · rw [card_sigma]
    --> ⊢ ∑ a ∈ range L, #(Icc (-↑a) ↑a ×ˢ {i ∈ range n | piv a i < 0}) ≤ …
    refine sum_le_sum fun l _ => ?_
    --> l : ℕ;  x✝ : l ∈ range L
    --> ⊢ #(Icc (-↑l) ↑l ×ˢ {i ∈ range n | piv l i < 0}) ≤ (2 * l + 1) * ∑ i ∈ range n, if piv l i < 0 then 1 else 0
    rw [card_product, card_filter, Int.card_Icc]
    --> ⊢ ((↑l + 1 - -↑l).toNat * …) ≤ (2 * l + 1) * ∑ i ∈ range n, if piv l i < 0 then 1 else 0
    exact Nat.mul_le_mul_right _ (by omega)
  --> f : Space → ℝ;  hf : Test f
  --> z : ∀ a ∈ (range L).sigma fun l => Icc (-↑l) ↑l ×ˢ {i ∈ range n | piv l i < 0}, piv a.fst a.snd.2 * partialWave c a.fst a.snd.1 f (x a.snd.2) - A a.fst a.snd.2 * partialWave c a.fst a.snd.1 f (x (a.snd.2 + 1)) = 0
  --> ⊢ 0 ≤ form₁ (fun y => W ‖y - c‖ / 1.008) f f - 0 * ∫ (x : Space), f x ^ 2
  have h := sum_radialEnergy_le (w := fun _ => 1) (v := v) c L hf (fun _ _ => zero_le_one) continuous_const.locallyIntegrable
    ((show Continuous fun r : ℝ => 0.001 + r ^ 2 * W r by fun_prop).locallyIntegrable.congr
      ((volume.ae_ne (0 : ℝ)).mono fun r hr => by simp only [v]; field_simp)) measurable_const (by fun_prop) fun R _ => tail R
  --> h : ∑ l ∈ range L, ∑ m ∈ Icc (-↑l) ↑l, radialEnergy (fun x => 1) v l (partialWave c l m f) ≤ ∫ (x : Space), 1 * (gradSq f x / 2) + v ‖x - c‖ * f x ^ 2
  replace h := le_trans (sum_nonneg fun l hl => sum_nonneg fun m hm => wave l (mem_range.1 hl) _ (test_partialWave hf c l m)
    fun i hi neg => z ⟨l, m, i⟩ (by simp only [mem_sigma, mem_product, mem_filter, hl, hm, mem_range.2 hi, neg, and_self])) h
  --> h : 0 ≤ ∫ (x : Space), 1 * (gradSq f x / 2) + v ‖x - c‖ * f x ^ 2
  have e (y : Space) : 1 * (gradSq f y / 2) + v ‖y - c‖ * f y ^ 2 =
      gradSq f y / 2 + (0.001 * (1 / ‖y - c‖ ^ 2 * f y ^ 2) + 1.008 * (W ‖y - c‖ / 1.008 * f y ^ 2)) := by simp only [v]; /-> ⊢ 1 * (gradSq f y / 2) + (1e-3 / ‖y - c‖ ^ 2 + W ‖y - c‖) * f y ^ 2 = … -/ ring
  have i1 : Integrable fun y : Space => 1 / ‖y - c‖ ^ 2 * f y ^ 2 := by fun_prop
  have i2 := (wv.mul_rapid (hf.rapid.pow 2)).integrable
  --> i2 : Integrable (fun x => W ‖x - c‖ / 1.008 * f x ^ 2) volume
  simp only [e] at h
  --> h : 0 ≤ ∫ (x : Space), gradSq f x / 2 + (1e-3 * (1 / ‖x - c‖ ^ 2 * f x ^ 2) + 1.008 * (W ‖x - c‖ / 1.008 * f x ^ 2))
  rw [integral_add (by fun_prop) ((i1.const_mul _).fun_add (i2.const_mul _)), integral_add (i1.const_mul _) (i2.const_mul _),
    integral_const_mul, integral_const_mul, integral_div] at h
  --> h : 0 ≤ (∫ (a : Space), gradSq f a) / 2 + ((1e-3 * ∫ (a : Space), 1 / ‖a - c‖ ^ 2 * f a ^ 2) + 1.008 * ∫ (a : Space), W ‖a - c‖ / 1.008 * f a ^ 2)
  rw [form₁_self wv hf.trial]
  --> ⊢ 0 ≤ ((∫ (x : Space), gradSq f x) / 2 + ∫ (x : Space), W ‖x - c‖ / 1.008 * f x ^ 2) - 0 * ∫ (x : Space), f x ^ 2
  linarith [hardy hf c]

theorem goerisch_step {V ω f u hu y : Space → ℝ} (sV : Slow V) (sω : Slow ω) (si : Slow fun x => (ω x)⁻¹) (pos : ∀ x, 0 < ω x)
    (hf : Trial f) (tu : Trial u) (rh : Rapid hu) (ry : Rapid y) (green : ∀ g, Trial g → form₁ V u g = ∫ x, hu x * g x)
    (h : 0 ≤ form₁ (fun x => V x - (ω x)⁻¹) (f - u) (f - u)) :
    2 * (∫ x, y x * f x) + ∫ x, ((hu x - 2 * y x) * u x - ω x * ((hu x - y x) * (hu x - y x))) ≤ form₁ V f f := by
  have e : f - u = fun x => f x + -1 * u x := by ext; /-> x✝ : Space  ⊢ (f - u) x✝ = f x✝ + -1 * u x✝ -/ simp [sub_eq_add_neg]
  obtain ⟨s, hs⟩ : ∃ s : Space → ℝ, ∀ x, (ω x)⁻¹ = s x := ⟨_, fun _ => rfl⟩
  simp only [hs, e] at h si
  --> h : 0 ≤ form₁ (fun x => V x - s x) (fun x => f x + -1 * u x) fun x => f x + -1 * u x
  --> si : Slow fun x => s x
  have si : Slow s := si
  have tg : Trial fun x => f x + -1 * u x := by fun_prop
  have wV := sV.weight
  --> wV : Weight V
  have e1 : form₁ V (fun x => f x + -1 * u x) (fun x => f x + -1 * u x) = form₁ V f f - 2 * form₁ V u f + form₁ V u u := by
    rw [form₁_add wV hf (by fun_prop) tg, form₁_const_mul, form₁_comm (φ := f), form₁_comm (φ := u),
      form₁_add wV hf (by fun_prop) hf, form₁_add wV hf (by fun_prop) tu, form₁_const_mul, form₁_const_mul, form₁_comm (φ := f) (ψ := u)]
    --> ⊢ form₁ V f f + -1 * form₁ V u f + -1 * (form₁ V u f + -1 * form₁ V u u) = …
    ring
  rw [form₁_self wV tg, green f hf, green u tu] at e1
  --> e1 : (∫ (x : Space), gradSq (fun x => f x + -1 * u x) x) / 2 + ∫ (x : Space), V x * (f x + -1 * u x) ^ 2 = (form₁ V f f - 2 * ∫ (x : Space), hu x * f x) + ∫ (x : Space), hu x * u x
  rw [form₁_self (sV.sub si).weight tg] at h
  --> h : 0 ≤ (∫ (x : Space), gradSq (fun x => f x + -1 * u x) x) / 2 + ∫ (x : Space), (V x - s x) * (f x + -1 * u x) ^ 2
  have p : 0 ≤ ∫ x, (V x * (f x + -1 * u x) ^ 2 - (V x - s x) * (f x + -1 * u x) ^ 2 + 2 * (hu x * f x) - hu x * u x -
      2 * (y x * f x) - ((hu x - 2 * y x) * u x - ω x * ((hu x - y x) * (hu x - y x)))) := integral_nonneg fun x => by
    --> x : Space
    --> ⊢ 0 x ≤ V x * (f x + -1 * u x) ^ 2 - (V x - s x) * (f x + -1 * u x) ^ 2 + 2 * (hu x * f x) - hu x * u x - 2 * (y x * f x) - ((hu x - 2 * y x) * u x - ω x * ((hu x - y x) * (hu x - y x)))
    have := pos x
    --> this : 0 < ω x
    refine (div_nonneg (sq_nonneg (f x - u x + ω x * (hu x - y x))) this.le).trans_eq ?_
    --> ⊢ (f x - u x + ω x * (hu x - y x)) ^ 2 / ω x = …
    simp only [← hs]; field_simp; /-> ⊢ … = (f x + -u x) ^ 2 * (ω x * V x - (ω x * V x - 1)) + f x * ω x * hu x * 2 - u x * ω x * hu x - f x * ω x * y x * 2 - ω x * (u x * (hu x - y x * 2) - ω x * (hu x - y x) ^ 2) -/ ring
  rw [integral_sub (by fun_prop) (by fun_prop), integral_sub (by fun_prop) (by fun_prop), integral_sub (by fun_prop) (by fun_prop),
    integral_add (by fun_prop) (by fun_prop), integral_sub (by fun_prop) (by fun_prop), integral_const_mul, integral_const_mul] at p
  --> p : 0 ≤ (((((∫ (a : Space), V a * (f a + -1 * u a) ^ 2) - ∫ (a : Space), (V a - s a) * (f a + -1 * u a) ^ 2) + 2 * ∫ (a : Space), hu a * f a) - ∫ (a : Space), hu a * u a) - 2 * ∫ (a : Space), y a * f a) - ∫ (a : Space), (hu a - 2 * y a) * u a - ω a * ((hu a - y a) * (hu a - y a))
  linarith

theorem solve_rest {E : Type} [AddCommGroup E] [Module ℝ E] [FiniteDimensional ℝ E] {n k : ℕ} (hk : Module.finrank ℝ E ≤ k)
    (L : (ℕ → ℝ) →ₗ[ℝ] E) (h : ∀ x, (∀ p < n, x p = 0) → L x = 0 → ∀ a < k, x (n + a) = 0) (l : ℕ → ℝ) (e : E) :
    ∃ x, (∀ p < n, x p = l p) ∧ L x = e := by
  let pad : (Fin k → ℝ) →ₗ[ℝ] ℕ → ℝ := .pi fun i => if h : n ≤ i ∧ i - n < k then .proj ⟨i - n, h.2⟩ else 0
  have z (c p) (hp : p < n) : pad c p = 0 := by simp [pad, hp.not_ge]
  have inj : Function.Injective (L ∘ₗ pad) := (injective_iff_map_eq_zero _).2 fun c hc => funext fun a => by
    --> c : Fin k → ℝ;  hc : (L ∘ₗ pad) c = 0;  a : Fin k  ⊢ c a = 0 a
    simpa [pad] using h (pad c) (z c) hc a a.2
  obtain ⟨c, hc⟩ := (LinearMap.injective_iff_surjective_of_finrank_eq_finrank
    (le_antisymm (LinearMap.finrank_le_finrank_of_injective inj) (by simpa using hk))).1 inj (e - L l)
  --> c : Fin k → ℝ;  hc : (L ∘ₗ pad) c = e - L l
  exact ⟨l + pad c, fun p hp => by simp [z c p hp], by rw [map_add, ← LinearMap.comp_apply, hc]; /-> ⊢ L l + (e - L l) = e -/ abel⟩

theorem goerisch {n na nq : ℕ} {θ : ℕ → ℝ} {k : ℕ → ℕ} {V ω U Y φ : ℕ → Space → ℝ} {H : ℕ → ℕ → Space → ℝ}
    {C Q G : ℕ → ℕ → ℕ → ℝ} {W M : ℕ → ℕ → ℝ} {ε : ℝ} (hε : 0 < ε) (tφ : ∀ p, Trial (φ p))
    (hA : ∀ A < 3, 0 ≤ θ A ∧ Slow (V A) ∧ Slow (ω A) ∧ (Slow fun x => (ω A x)⁻¹) ∧ (∀ x, 0 < ω A x) ∧
      IndexLE Trial (fun f => form₁ (fun x => V A x - (ω A x)⁻¹) f f) (k A)) (hk : ∑ A ∈ range 3, k A ≤ na)
    (tU : ∀ i < nq, Trial (U i)) (tY : ∀ i < nq, Rapid (Y i))
    (hH : ∀ A < 3, ∀ i < nq, Rapid (H A i) ∧ ∀ g, Trial g → form₁ (V A) (U i) g = ∫ x, H A i x * g x)
    (hQ : ∀ A < 3, ∀ i < nq, ∀ j < nq, Q A i j = ∫ x, ((H A i x - 2 * Y i x) * U j x - ω A x * ((H A i x - Y i x) * (H A j x - Y j x))))
    (hG : ∀ A < 3, ∀ x, quad (n + na) (G A) x = quad nq (Q A) fun i => ∑ j ∈ range (n + na), x j * C A j i)
    (hW : ∀ j < n + na, ∀ z, ∑ i ∈ range nq, (∑ A ∈ range 3, θ A * C A j i) * Y i z = ∑ p ∈ range n, W j p * φ p z)
    (h : psd (n + na) fun i j => ∑ A ∈ range 3, θ A * G A i j + (if j < n then 2 * W i j else 0) -
      (if i < n ∧ j < n then M i j else 0) - if i = j then (if i < n then 0 else ε) else 0) {f} (hf : Trial f) :
    quad n M (fun p => ∫ x, φ p x * f x) ≤ ∑ A ∈ range 3, θ A * form₁ (V A) f f := by
  have ex (A : Fin 3) := (hA A A.2).2.2.2.2.2
  --> ex : ∀ (A : Fin 3), IndexLE Trial (fun f => form₁ (fun x => V (↑A) x - (ω (↑A) x)⁻¹) f f) (k ↑A)
  choose ℓ hℓ using ex
  --> ℓ : (A : Fin 3) → (Space → ℝ) →ₗ[ℝ] Fin (k ↑A) → ℝ
  --> hℓ : ∀ (A : Fin 3) (f : Space → ℝ), Trial f → (ℓ A) f = 0 → 0 ≤ (fun f => form₁ (fun x => V (↑A) x - (ω (↑A) x)⁻¹) f f) f
  let c (A) (x : ℕ → ℝ) (i) := ∑ j ∈ range (n + na), x j * C A j i
  let u (A : ℕ) : (ℕ → ℝ) →ₗ[ℝ] Space → ℝ := ∑ i ∈ range nq, (∑ j ∈ range (n + na), (LinearMap.proj j).smulRight (C A j i)).smulRight (U i)
  have eu (A x) : u A x = fun z => ∑ i ∈ range nq, c A x i * U i z := by ext; /-> x✝ : Space  ⊢ (u A) x x✝ = ∑ i ∈ range nq, c A x i * U i x✝ -/ simp [u, c]
  have cut (f : ℕ → ℝ) : ∑ p ∈ range (n + na), (if p < n then f p else 0) = ∑ p ∈ range n, f p := by
    rw [← sum_filter]; congr 1; ext; simp; /-> ⊢ a✝ < n → a✝ < n + na -/ omega
  have lin {m} (c : ℕ → ℝ) {F : ℕ → Space → ℝ} (hF : ∀ i < m, Rapid (F i)) {g} (hg : Trial g) :
      ∫ z, (∑ i ∈ range m, c i * F i z) * g z = ∑ i ∈ range m, c i * ∫ z, F i z * g z := by
    simp only [sum_mul, mul_assoc]
    --> ⊢ ∫ (z : Space), ∑ x ∈ range m, c x * (F x z * g z) = ∑ i ∈ range m, c i * ∫ (z : Space), F i z * g z
    rw [integral_finsetSum _ fun i hi => ((hF i (mem_range.1 hi)).mul_slow hg.slow).integrable.const_mul _]
    --> ⊢ ∑ i ∈ range m, ∫ (a : Space), c i * (F i a * g a) = ∑ i ∈ range m, c i * ∫ (z : Space), F i z * g z
    simp only [integral_const_mul]
  have main (f) (hf : Trial f) (x : ℕ → ℝ) (hx : ∀ p < n, x p = ∫ z, φ p z * f z) (z : ∀ A : Fin 3, ℓ A (u A x) = ℓ A f) :
      quad n M x + ∑ i ∈ range (n + na), (if i < n then 0 else ε) * x i ^ 2 ≤ ∑ A ∈ range 3, θ A * form₁ (V A) f f := by
    have each (A) (lt : A ∈ range 3) : θ A * (2 * ∑ i ∈ range nq, c A x i * (∫ z, Y i z * f z) + quad (n + na) (G A) x) ≤ θ A * form₁ (V A) f f := by
      rw [mem_range] at lt
      --> lt : A < 3
      obtain ⟨t0, sV, sω, si, pos, -⟩ := hA A lt
      --> t0 : 0 ≤ θ A;  sV : Slow (V A);  sω : Slow (ω A);  si : Slow fun x => (ω A x)⁻¹
      --> pos : ∀ (x : Space), 0 < ω A x
      have tu : Trial (u A x) := eu A x ▸ Trial.sum _ fun i hi => (tU i (mem_range.1 hi)).const_mul _
      refine mul_le_mul_of_nonneg_left (le_of_eq_of_le ?_ (goerisch_step (hu := fun z => ∑ i ∈ range nq, c A x i * H A i z)
        (y := fun z => ∑ i ∈ range nq, c A x i * Y i z) sV sω si pos hf tu
        (Rapid.sum _ fun i hi => (hH A lt i (mem_range.1 hi)).1.const_mul _) (Rapid.sum _ fun i hi => (tY i (mem_range.1 hi)).const_mul _)
        (fun g hg => ?_) (hℓ ⟨A, lt⟩ _ (hf.sub tu) (by rw [map_sub, z ⟨A, lt⟩, sub_self])))) t0
      --> ⊢ … + quad (n + na) (G A) x = (2 * ∫ (x_1 : Space), (∑ i ∈ range nq, c A x i * Y i x_1) * f x_1) + ∫ (x_1 : Space), (∑ i ∈ range nq, c A x i * H A i x_1 - 2 * ∑ i ∈ range nq, c A x i * Y i x_1) * (u A) x x_1 - ω A x_1 * ((∑ i ∈ range nq, c A x i * H A i x_1 - ∑ i ∈ range nq, c A x i * Y i x_1) * (∑ i ∈ range nq, c A x i * H A i x_1 - ∑ i ∈ range nq, c A x i * Y i x_1))
      · rw [lin _ tY hf, hG A lt, quad_congr (hQ A lt), (quad_integral (μ := volume) (n := nq) (M := fun x i j =>
          (H A i x - 2 * Y i x) * U j x - ω A x * ((H A i x - Y i x) * (H A j x - Y j x))) (fun i hi j hj => by
          --> i : ℕ;  hi : i < nq;  j : ℕ;  hj : j < nq
          --> ⊢ Integrable (fun t => (H A i t - 2 * Y i t) * U j t - ω A t * ((H A i t - Y i t) * (H A j t - Y j t))) volume
          have := tU j hj; have := tY i hi; have := tY j hj; have := (hH A lt i hi).1; have := (hH A lt j hj).1; fun_prop) _).2]
        --> ⊢ (… + ∫ (t : Space), quad nq (fun i j => (H A i t - 2 * Y i t) * U j t - ω A t * ((H A i t - Y i t) * (H A j t - Y j t))) fun i => ∑ j ∈ range (n + na), x j * C A j i) = (2 * ∑ i ∈ range nq, c A x i * ∫ (z : Space), Y i z * f z) + …
        congr 2; ext z
        --> z : Space
        --> ⊢ (quad nq (fun i j => (H A i z - 2 * Y i z) * U j z - ω A z * ((H A i z - Y i z) * (H A j z - Y j z))) …) = (∑ i ∈ range nq, c A x i * H A i z - 2 * ∑ i ∈ range nq, c A x i * Y i z) * (u A) x z - ω A z * ((∑ i ∈ range nq, c A x i * H A i z - ∑ i ∈ range nq, c A x i * Y i z) * (∑ i ∈ range nq, c A x i * H A i z - ∑ i ∈ range nq, c A x i * Y i z))
        rw [quad_sub, quad_mul, quad_outer, quad_outer, eu]
        --> ⊢ (∑ i ∈ range nq, (H A i z - 2 * Y i z) * ∑ j ∈ range (n + na), x j * C A j i) * ∑ i ∈ range nq, U i z * ∑ j ∈ range (n + na), x j * C A j i - ω A z * ((∑ i ∈ range nq, (H A i z - Y i z) * ∑ j ∈ range (n + na), x j * C A j i) * ∑ i ∈ range nq, (H A i z - Y i z) * ∑ j ∈ range (n + na), x j * C A j i) = … * (fun z => ∑ i ∈ range nq, c A x i * U i z) z - …
        simp only [c, sub_mul _ _ (∑ j ∈ range (n + na), _), sum_sub_distrib, mul_assoc (2 : ℝ), ← mul_sum _ _ (2 : ℝ),
          mul_comm (∑ j ∈ range (n + na), _)]
      --> g : Space → ℝ;  hg : Trial g
      --> ⊢ form₁ (V A) ((u A) x) g = ∫ (x_1 : Space), (∑ i ∈ range nq, c A x i * H A i x_1) * g x_1
      · rw [lin _ (fun i hi => (hH A lt i hi).1) hg, eu, form₁_sum sV.weight _ _ (fun i hi => tU i (mem_range.1 hi)) hg]
        --> ⊢ ∑ i ∈ range nq, c A x i * form₁ (V A) (U i) g = ∑ i ∈ range nq, c A x i * ∫ (z : Space), H A i z * g z
        exact sum_lt' fun i hi => by rw [(hH A lt i hi).2 g hg]
    refine le_trans ?_ (sum_le_sum each)
    --> ⊢ … ≤ ∑ i ∈ range 3, θ i * ((2 * ∑ i_1 ∈ range nq, c i x i_1 * ∫ (z : Space), Y i_1 z * f z) + quad (n + na) (G i) x)
    have p := quad_nonneg h x
    --> p : 0 ≤ quad (n + na) (fun i j => ((∑ A ∈ range 3, θ A * G A i j + if j < n then 2 * W i j else 0) - if i < n ∧ j < n then M i j else 0) - if i = j then if i < n then 0 else ε else 0) x
    simp only [quad_sub, quad_add, quad_sum, quad_mul, quad_diagonal] at p
    --> p : 0 ≤ ∑ x_1 ∈ range 3, θ x_1 * quad (n + na) (G x_1) x + quad (n + na) (fun i j => if j < n then 2 * W i j else 0) x - quad (n + na) (fun i j => if i < n ∧ j < n then M i j else 0) x - ∑ i ∈ range (n + na), (if i < n then 0 else ε) * x i ^ 2
    have e1 : quad (n + na) (fun i j => if i < n ∧ j < n then M i j else 0) x = quad n M x := by
      simp only [quad, ite_and, mul_ite, ite_mul, mul_zero, zero_mul, sum_ite_irrel, sum_const_zero, cut]
    have e2 : quad (n + na) (fun i j => if j < n then 2 * W i j else 0) x =
        ∑ A ∈ range 3, θ A * (2 * ∑ i ∈ range nq, c A x i * ∫ z, Y i z * f z) := by
      simp only [quad, mul_ite, ite_mul, mul_zero, zero_mul, cut, c, sum_mul, mul_sum]
      --> ⊢ ∑ x_1 ∈ range (n + na), ∑ p ∈ range n, x x_1 * (2 * W x_1 p) * x p = ∑ x_1 ∈ range 3, ∑ x_2 ∈ range nq, ∑ i ∈ range (n + na), θ x_1 * (2 * (x i * C x_1 i x_2 * ∫ (z : Space), Y x_2 z * f z))
      rw [sum_comm_cycle]
      --> ⊢ … = ∑ z ∈ range (n + na), ∑ x_1 ∈ range 3, ∑ y ∈ range nq, θ x_1 * (2 * (x z * C x_1 z y * ∫ (z : Space), Y y z * f z))
      refine sum_lt' fun j hj => ?_
      --> j : ℕ;  hj : j < n + na
      --> ⊢ ∑ p ∈ range n, x j * (2 * W j p) * x p = ∑ x_1 ∈ range 3, ∑ y ∈ range nq, θ x_1 * (2 * (x j * C x_1 j y * ∫ (z : Space), Y y z * f z))
      have := lin (fun i => ∑ A ∈ range 3, θ A * C A j i) tY hf
      --> this : ∫ (z : Space), (∑ i ∈ range nq, (∑ A ∈ range 3, θ A * C A j i) * Y i z) * f z = ∑ i ∈ range nq, (∑ A ∈ range 3, θ A * C A j i) * ∫ (z : Space), Y i z * f z
      simp only [hW j hj, lin _ (fun p _ => (tφ p).rapid) hf] at this
      --> this : ∑ i ∈ range n, W j i * ∫ (z : Space), φ i z * f z = …
      trans 2 * x j * ∑ p ∈ range n, W j p * ∫ z, φ p z * f z
      --> ⊢ ∑ p ∈ range n, x j * (2 * W j p) * x p = 2 * x j * ∑ p ∈ range n, W j p * ∫ (z : Space), φ p z * f z
      · rw [mul_sum]; /-> ⊢ ∑ p ∈ range n, x j * (2 * W j p) * x p = ∑ i ∈ range n, 2 * x j * (W j i * ∫ (z : Space), φ i z * f z) -/ exact sum_lt' fun p hp => by rw [hx p hp]; /-> p : ℕ;  hp : p < n  ⊢ x j * (2 * W j p) * ∫ (z : Space), φ p z * f z = 2 * x j * (W j p * ∫ (z : Space), φ p z * f z) -/ ring
      --> ⊢ 2 * x j * ∑ p ∈ range n, W j p * ∫ (z : Space), φ p z * f z = …
      · rw [this, sum_comm]; simp only [sum_mul, mul_sum]; /-> ⊢ ∑ x_1 ∈ range nq, ∑ i ∈ range 3, 2 * x j * (θ i * C i j x_1 * ∫ (z : Space), Y x_1 z * f z) = ∑ y ∈ range nq, ∑ x_1 ∈ range 3, … -/ exact sum_lt' fun _ _ => sum_lt' fun _ _ => by ring
    simp only [mul_add, sum_add_distrib]; /-> ⊢ … ≤ ∑ x_1 ∈ range 3, θ x_1 * (2 * ∑ i ∈ range nq, c x_1 x i * ∫ (z : Space), Y i z * f z) + ∑ x_1 ∈ range 3, θ x_1 * quad (n + na) (G x_1) x -/ linarith
  have nn (x : ℕ → ℝ) (i) (_ : i ∈ range (n + na)) : 0 ≤ (if i < n then 0 else ε) * x i ^ 2 := by positivity
  have qc {x y : ℕ → ℝ} (h : ∀ p < n, x p = y p) : quad n M x = quad n M y := sum_lt' fun i hi => sum_lt' fun j hj => by rw [h i hi, h j hj]
  obtain ⟨x, hx, e⟩ := solve_rest (n := n) (k := na) (E := (A : Fin 3) → Fin (k A) → ℝ)
    (by simpa [Module.finrank_pi_fintype, sum_range] using hk) (LinearMap.pi fun A : Fin 3 => ℓ A ∘ₗ u A) (fun x hx z a ha => by
      --> x : ℕ → ℝ;  hx : ∀ p < n, x p = 0;  z : (LinearMap.pi fun A => ℓ A ∘ₗ u ↑A) x = 0;  a : ℕ
      --> ha : a < na  ⊢ x (n + a) = 0
      have m := main 0 Trial.zero x (by simpa using hx) fun A => (congrFun z A).trans (map_zero _).symm
      --> m : quad n M x + ∑ i ∈ range (n + na), (if i < n then 0 else ε) * x i ^ 2 ≤ ∑ A ∈ range 3, θ A * form₁ (V A) 0 0
      have s := single_le_sum (nn x) (mem_range.2 (Nat.add_lt_add_left ha n))
      --> s : (if n + a < n then 0 else ε) * x (n + a) ^ 2 ≤ ∑ x_1 ∈ range (n + na), (if x_1 < n then 0 else ε) * x x_1 ^ 2
      have z (A) : form₁ (V A) 0 0 = 0 := by simp [form₁, pd]
      rw [qc hx] at m
      --> m : (quad n M fun p => 0) + … ≤ …
      simp only [z, quad, mul_zero, sum_const_zero] at m
      --> m : 0 + ∑ i ∈ range (n + na), (if i < n then 0 else ε) * x i ^ 2 ≤ 0
      rw [if_neg (by omega)] at s
      --> s : ε * x (n + a) ^ 2 ≤ ∑ x_1 ∈ range (n + na), (if x_1 < n then 0 else ε) * x x_1 ^ 2
      exact (sq_nonpos_iff _).1 (by nlinarith)) (fun p => ∫ x, φ p x * f x) fun A => ℓ A f
  --> x : ℕ → ℝ;  hx : ∀ p < n, x p = ∫ (x : Space), φ p x * f x
  --> e : (LinearMap.pi fun A => ℓ A ∘ₗ u ↑A) x = fun A => (ℓ A) f
  rw [← qc hx]
  --> ⊢ quad n M x ≤ ∑ A ∈ range 3, θ A * form₁ (V A) f f
  linarith [main f hf x hx (congrFun e), sum_nonneg (nn x)]

theorem gsum_mul (J K : ℕ) (c g d h : ℕ → ℝ) (r) :
    gsum (J * K) (fun j => c (j / K) * d (j % K)) (fun j => g (j / K) + h (j % K)) r = gsum J c g r * gsum K d h r := by
  rw [gsum, sum_range_div_mod J K fun i j => c i * d j * Real.exp (-(g i + h j) * r ^ 2), gsum, gsum, sum_mul_sum]
  --> ⊢ ∑ i ∈ range J, ∑ j ∈ range K, c i * d j * Real.exp (-(g i + h j) * r ^ 2) = ∑ i ∈ range J, ∑ j ∈ range K, c i * Real.exp (-g i * r ^ 2) * (d j * Real.exp (-h j * r ^ 2))
  exact sum_lt' fun _ _ => sum_lt' fun _ _ => by rw [neg_add, add_mul, Real.exp_add]; /-> x✝² : x✝³ < J;  x✝ : x✝¹ < K  ⊢ c x✝³ * d x✝¹ * (Real.exp (-g x✝³ * r ^ 2) * Real.exp (-h x✝¹ * r ^ 2)) = c x✝³ * Real.exp (-g x✝³ * r ^ 2) * (d x✝¹ * Real.exp (-h x✝¹ * r ^ 2)) -/ ring

theorem gsum_cell {J c} {g : ℕ → ℝ} (h : ∀ j < J, 0 ≤ g j) {a b r : ℝ} (ha : 0 ≤ a) (hr : r ∈ Set.Icc a b) :
    ∑ j ∈ range J, min (c j * Real.exp (-g j * a ^ 2)) (c j * Real.exp (-g j * b ^ 2)) ≤ gsum J c g r := by
  refine sum_le_sum fun j hj => ?_
  --> j : ℕ;  hj : j ∈ range J
  --> ⊢ min (c j * Real.exp (-g j * a ^ 2)) (c j * Real.exp (-g j * b ^ 2)) ≤ c j * Real.exp (-g j * r ^ 2)
  have g0 := h j (mem_range.1 hj)
  --> g0 : 0 ≤ g j
  have l1 := pow_le_pow_left₀ ha hr.1 2
  --> l1 : a ^ 2 ≤ r ^ 2
  have l2 := pow_le_pow_left₀ (ha.trans hr.1) hr.2 2
  --> l2 : r ^ 2 ≤ b ^ 2
  rcases le_total 0 (c j) with s | s
  --> s : 0 ≤ c j
  · exact min_le_of_right_le (mul_le_mul_of_nonneg_left (Real.exp_le_exp.2 (by nlinarith)) s)
  --> s : c j ≤ 0
  · exact min_le_of_left_le (mul_le_mul_of_nonpos_left (Real.exp_le_exp.2 (by nlinarith)) s)

theorem gsum_tail {J c} {g : ℕ → ℝ} (h : ∀ j < J, 0 ≤ g j) {a r : ℝ} (hr : a ^ 2 ≤ r ^ 2) :
    ∑ j ∈ range J, (if g j = 0 then c j else min 0 (c j * Real.exp (-g j * a ^ 2))) ≤ gsum J c g r := by
  refine sum_le_sum fun j hj => ?_
  --> j : ℕ;  hj : j ∈ range J
  --> ⊢ (if g j = 0 then c j else min 0 (c j * Real.exp (-g j * a ^ 2))) ≤ c j * Real.exp (-g j * r ^ 2)
  have g0 := h j (mem_range.1 hj)
  --> g0 : 0 ≤ g j
  split_ifs with z
  --> z : g j = 0  ⊢ c j ≤ c j * Real.exp (-g j * r ^ 2)
  · simp [z]
  --> z : ¬g j = 0  ⊢ min 0 (c j * Real.exp (-g j * a ^ 2)) ≤ c j * Real.exp (-g j * r ^ 2)
  rcases le_total 0 (c j) with s | s
  --> s : 0 ≤ c j
  · exact min_le_of_left_le (by positivity)
  --> s : c j ≤ 0
  · exact min_le_of_right_le (mul_le_mul_of_nonpos_left (Real.exp_le_exp.2 (by nlinarith)) s)

theorem minorant_gsum {J : ℕ} (c) {g : ℕ → ℝ} (h : ∀ j < J, 0 ≤ g j) (r₀ n) :
    Minorant r₀ n (gsum J c g) fun r R k => ∑ j ∈ range J, qm_below_gaussian (c j) (g j) n r R k :=
  Minorant.sum fun j hj => minorant_gaussian (c j) (h j hj)

theorem mean_odd {W : ℝ → ℝ} {f g a b} (hf : Par a f) (hg : Par b g) (o : (a + b) % 2 ≠ 0) (x y : ℝ) :
    ∫ z, W ‖z - flat x y‖ * (f z * g z) = 0 := by
  have c : refl (flat x y) = flat x y := by ext k; /-> k : Fin 3  ⊢ (refl (flat x y)).ofLp k = (flat x y).ofLp k -/ fin_cases k <;> simp [refl_apply, flat]
  have e := integral_comp refl fun z => W ‖z - flat x y‖ * (f z * g z)
  --> e : ∫ (x_1 : Space), W ‖refl x_1 - flat x y‖ * (f (refl x_1) * g (refl x_1)) = ∫ (y_1 : Space), W ‖y_1 - flat x y‖ * (f y_1 * g y_1)
  conv_lhs at e => arg 2; ext z; rw [← c, ← map_sub, LinearIsometryEquiv.norm_map, hf, hg, mul_mul_mul_comm, ← pow_add,
    Odd.neg_one_pow (Nat.odd_iff.2 (show (a + b) % 2 = 1 by omega)), mul_left_comm]
  --> e : ∫ (z : Space), -1 * (W ‖z - flat x y‖ * (f z * g z)) = ∫ (y_1 : Space), W ‖y_1 - flat x y‖ * (f y_1 * g y_1)
  rw [integral_const_mul] at e; /-> e : -1 * ∫ (a : Space), W ‖a - flat x y‖ * (f a * g a) = ∫ (y_1 : Space), W ‖y_1 - flat x y‖ * (f y_1 * g y_1) -/ linarith

theorem green_gto {a : ℝ} (ha : 0 < a) (A : Space) (l) {V g : Space → ℝ} (hV : Slow V) (hg : Trial g) :
    form₁ V (gto a A l) g = ∫ x, (-lap (gto a A l) x / 2 + V x * gto a A l x) * g x :=
  green₁ [] hV.weight (by fun_prop (disch := assumption)) hg (by fun_prop (disch := assumption))
    (fun x _ => ContDiff.contDiffAt (by fun_prop)) fun _ _ => rfl

theorem lap_gto' (a : ℝ) (A : Space) (i j k : ℕ) (x) : lap (gto a A ![i, j, k]) x =
    i * (i - 1) * gto a A ![i - 2, j, k] x + j * (j - 1) * gto a A ![i, j - 2, k] x + k * (k - 1) * gto a A ![i, j, k - 2] x -
    2 * a * (2 * (i + j + k) + 3) * gto a A ![i, j, k] x +
    4 * a * a * (gto a A ![i + 2, j, k] x + gto a A ![i, j + 2, k] x + gto a A ![i, j, k + 2] x) := by
  have u (t) : Function.update ![i, j, k] 0 t = ![t, j, k] ∧ Function.update ![i, j, k] 1 t = ![i, t, k] ∧ Function.update ![i, j, k] 2 t = ![i, j, t] := by
    refine ⟨?_, ?_, ?_⟩ <;> ext c <;> fin_cases c <;> rfl
  have l : ![i, j, k] 0 = i ∧ ![i, j, k] 1 = j ∧ ![i, j, k] 2 = k := ⟨rfl, rfl, rfl⟩
  simp only [lap_gto, Fin.sum_univ_three, u, l]; /-> ⊢ … - 2 * a * (2 * ↑i + 1) * gto a A ![i, j, k] x + 4 * a ^ 2 * gto a A ![i + 2, j, k] x + (… - 2 * a * (2 * ↑j + 1) * gto a A ![i, j, k] x + 4 * a ^ 2 * gto a A ![i, j + 2, k] x) + (… - 2 * a * (2 * ↑k + 1) * gto a A ![i, j, k] x + 4 * a ^ 2 * gto a A ![i, j, k + 2] x) = ↑i * (↑i - 1) * gto a A ![i - 2, j, k] x + ↑j * (↑j - 1) * gto a A ![i, j - 2, k] x + ↑k * (↑k - 1) * gto a A ![i, j, k - 2] x - … + … -/ ring

/-- Onsager's inequality for one Gaussian, with Gaussian clouds of charge. -/
theorem onsager_band {N J : ℕ} {b : ℝ} (hb : 0 < b) (q s : ℕ → ℝ) (p : ℕ → Space) (x : Config N) :
    ∑ i, (∑ a ∈ range J, q a / √(b + s a ^ 2) ^ 3 * Real.exp (-(1 / (b + s a ^ 2)) * ‖x i - p a‖ ^ 2) - 1 / √b ^ 3 / 2) -
      (∑ a ∈ range J, ∑ c ∈ range J, q a * (Real.exp (-‖p a - p c‖ ^ 2 / (b + s a ^ 2 + s c ^ 2)) / √(b + s a ^ 2 + s c ^ 2) ^ 3) * q c) / 2 ≤
    ∑ i, ∑ j ∈ Iio i, 1 / √b ^ 3 * Real.exp (-(1 / b) * ‖x i - x j‖ ^ 2) := by
  have h := (posKernel_cloud_overlap (X := Space × ℝ) Prod.fst (s := fun z => b / 2 + z.2 ^ 2) fun z => by positivity).onsager
    (fun i => (x i, 0)) (range J) q fun a => (p a, s a)
  have e (u v : ℝ) : b / 2 + u + (b / 2 + v) = b + u + v := by ring
  have k (r t : ℝ) : -r / t = -(1 / t) * r := by ring
  simp only [e] at h
  simp only [ne_eq, OfNat.ofNat_ne_zero, not_false_eq_true, zero_pow, add_zero, sub_self, norm_zero, neg_zero, zero_div, Real.exp_zero] at h
  --> h : ∑ x_1, (∑ x_2 ∈ range J, q x_2 * (Real.exp (-‖x x_1 - p x_2‖ ^ 2 / (b + s x_2 ^ 2)) / √(b + s x_2 ^ 2) ^ 3) - 1 / √b ^ 3 / 2) - (∑ x ∈ range J, ∑ x_1 ∈ range J, q x * (Real.exp (-‖p x - p x_1‖ ^ 2 / (b + s x ^ 2 + s x_1 ^ 2)) / √(b + s x ^ 2 + s x_1 ^ 2) ^ 3) * q x_1) / 2 ≤ ∑ x_1, ∑ x_2 < x_1, Real.exp (-‖x x_1 - x x_2‖ ^ 2 / b) / √b ^ 3
  refine le_of_eq_of_le ?_ (h.trans_eq (sum_congr rfl fun i _ => sum_congr rfl fun j _ => by rw [k]; /-> i : Fin N;  x✝¹ : i ∈ univ;  j : Fin N;  x✝ : j ∈ Iio i  ⊢ Real.exp (-(1 / b) * ‖x i - x j‖ ^ 2) / √b ^ 3 = 1 / √b ^ 3 * Real.exp (-(1 / b) * ‖x i - x j‖ ^ 2) -/ ring))
  --> ⊢ … = ∑ x_1, (∑ x_2 ∈ range J, q x_2 * (Real.exp (-‖x x_1 - p x_2‖ ^ 2 / (b + s x_2 ^ 2)) / √(b + s x_2 ^ 2) ^ 3) - 1 / √b ^ 3 / 2) - (∑ x ∈ range J, ∑ x_1 ∈ range J, q x * (Real.exp (-‖p x - p x_1‖ ^ 2 / (b + s x ^ 2 + s x_1 ^ 2)) / √(b + s x ^ 2 + s x_1 ^ 2) ^ 3) * q x_1) / 2
  congr 2; ext i; congr 2; ext a; rw [k]; /-> i : Fin N;  a : ℕ  ⊢ … = q a * (Real.exp (-(1 / (b + s a ^ 2)) * ‖x i - p a‖ ^ 2) / √(b + s a ^ 2) ^ 3) -/ ring

end Ry
end
end

-- Module OA
def OA.Facts : Prop :=
  (∀ «f» : ℕ, «f» < (7 : ℕ) → (∀ «j» : ℕ, «j» < (Numerics.«o_fn» «f») → ((0 : ℝ) ≤ (Numerics.«o_fg» «f» «j»)))) ∧
  (∀ «A» : ℕ, «A» < (3 : ℕ) → (((0 : ℝ) < (Numerics.«o_tail» «A» (0 : ℝ))) ∧ (((0 : ℝ) ≤ ((0.001 : ℝ) + (min (0 : ℝ) (((Numerics.«o_x» (0 : ℕ)) ^ (2 : ℕ)) * … (the rest restates the numerics in Lean)
section
/-! The radial problems, and the long-range part of the repulsion. -/
noncomputable section
namespace Ry
open QM Finset Numerics

def fac (f : ℕ) : ℝ → ℝ := gsum (o_fn f) (o_fc f) (o_fg f)
def cloud (c A : ℕ) : ℝ → ℝ := gsum (o_nb * 2) (o_vc c A) (o_vg A)
def vtot (y : Space) : ℝ := ∑ A ∈ range 3, (-nu_Z A / ‖y - nuc A‖ + cloud 0 A ‖y - nuc A‖ + o_ka A)
def longRange (r : ℝ) : ℝ := ∑ k ∈ range o_nb, o_kw k * (1 / √(o_kb k) ^ 3 * Real.exp (-(1 / o_kb k) * r ^ 2))

theorem min_sq_mul {a b r m w : ℝ} (ha : 0 ≤ a) (hr : r ∈ Set.Icc a b) (h : m ≤ w) : min (a ^ 2 * m) (b ^ 2 * m) ≤ r ^ 2 * w := by
  refine le_trans ?_ (mul_le_mul_of_nonneg_left h (sq_nonneg r))
  --> ⊢ min (a ^ 2 * m) (b ^ 2 * m) ≤ r ^ 2 * m
  rcases le_total 0 m with s | s
  --> s : 0 ≤ m
  · exact min_le_of_left_le (mul_le_mul_of_nonneg_right (pow_le_pow_left₀ ha hr.1 2) s)
  --> s : m ≤ 0
  · exact min_le_of_right_le (mul_le_mul_of_nonpos_right (pow_le_pow_left₀ (ha.trans hr.1) hr.2 2) s)

variable (hO : OA.Facts)
include hO

theorem slow_fac {f} (h : f < 7) (c : Space) : Slow fun y => fac f ‖y - c‖ := (slow_gsum (hO.1 f h)).comp_real (by fun_prop)

theorem tail_le {f} (h : f < 7) {a r : ℝ} (l : a ^ 2 ≤ r ^ 2) : o_tail f a ≤ fac f r := gsum_tail (hO.1 f h) l

theorem fac_pos {A} (h : A < 3) (r) : 0 < fac A r := (hO.2.1 A h).1.trans_le (tail_le hO (by omega) (by simp [sq_nonneg]))

theorem inv_fac_le {A} (h : A < 3) {a r : ℝ} (l : a ^ 2 ≤ r ^ 2) (p : 0 < o_tail A a) : (fac A r)⁻¹ ≤ 1 / o_tail A a := by
  rw [one_div]; /-> ⊢ (fac A r)⁻¹ ≤ (o_tail A a)⁻¹ -/ exact inv_anti₀ p (tail_le hO (by omega) l)

theorem slow_inv {A} (h : A < 3) : Slow fun r => (fac A r)⁻¹ :=
  Slow.of_bounded (by unfold fac gsum; fun_prop) _ fun r => (abs_of_pos (inv_pos.2 (fac_pos hO h r))).le.trans
    (inv_fac_le hO h (by simp [sq_nonneg]) (hO.2.1 A h).1)

theorem index_le {A} (h : A < 3) :
    IndexLE Trial (fun f => form₁ (fun y => fac (4 + A) ‖y - nuc A‖ - (fac A ‖y - nuc A‖)⁻¹) f f) (o_count A) := by
  obtain ⟨t0, e0, tn, en, cells, ok⟩ := hO.2.1 A h
  --> t0 : 0 < o_tail A 0
  --> e0 : 0 ≤ 1e-3 + min 0 (o_x 0 ^ 2 * (1.008 * (o_tail (4 + A) 0 - 1 / o_tail A 0)))
  --> tn : 0 < o_tail A (o_x o_nc);  en : 0 ≤ o_tail (4 + A) (o_x o_nc) - 1 / o_tail A (o_x o_nc)
  --> cells : ∀ i < o_nc, 0 < o_tail A (o_x i) ∧ 0 ≤ o_lo A i + ↑o_L * (↑o_L + 1) / 2
  --> ok : ∀ l < o_L, 0 ≤ o_g A l o_nc ∧ ∀ i < o_nc, 0 ≤ o_A A l i ∧ o_g A l i + o_D A l i ≠ 0
  have x0 (i) : 0 < o_x i := Real.exp_pos _
  have c (f) : Continuous (fac f) := by unfold fac gsum; /-> ⊢ Continuous fun r => ∑ j ∈ range (o_fn f), o_fc f j * Real.exp (-o_fg f j * r ^ 2) -/ fun_prop
  have A7 : 4 + A < 7 := by omega
  have := radial_count (W := fun r => 1.008 * (fac (4 + A) r - (fac A r)⁻¹)) (n := o_nc) (L := o_L) (x := o_x) (lo := o_lo A)
    (A := o_A A) (piv := fun l i => o_g A l i + o_D A l i) (g := o_g A)
    (continuous_const.mul ((c _).sub ((c _).inv₀ fun r => (fac_pos hO h r).ne')))
    (((slow_gsum (hO.1 _ A7)).sub (slow_inv hO h)).const_mul _) (nuc A) x0
    (fun i _ => Real.exp_lt_exp.2 (by push_cast; linarith)) (by unfold o_nc; /-> ⊢ 0 < 22000 -/ norm_num)
    (fun i hi r hr => min_le_of_right_le <| add_le_add le_rfl (min_sq_mul (x0 i).le hr (mul_le_mul_of_nonneg_left (sub_le_sub
      (gsum_cell (hO.1 _ A7) (x0 i).le hr) (inv_fac_le hO h (pow_le_pow_left₀ (x0 i).le hr.1 2) (cells i hi).1)) (by norm_num))))
    (fun r hr e => by
      --> r : ℝ;  hr : r > 0;  e : r ≤ o_x 0 ∨ o_x o_nc ≤ r
      --> ⊢ 0 ≤ 1e-3 + r ^ 2 * (1.008 * (fac (4 + A) r - (fac A r)⁻¹))
      rcases e with e | e
      --> e : r ≤ o_x 0
      · have z : (0 : ℝ) ^ 2 ≤ r ^ 2 := by simp [sq_nonneg]
        have := min_sq_mul le_rfl ⟨hr.le, e⟩ (mul_le_mul_of_nonneg_left (a := 1.008)
          (sub_le_sub (tail_le hO A7 z) (inv_fac_le hO h z t0)) (by norm_num))
        --> this : min (0 ^ 2 * (1.008 * (o_tail (4 + A) 0 - 1 / o_tail A 0))) (o_x 0 ^ 2 * (1.008 * (o_tail (4 + A) 0 - 1 / o_tail A 0))) ≤ r ^ 2 * (1.008 * (fac (4 + A) r - (fac A r)⁻¹))
        rw [zero_pow two_ne_zero, zero_mul] at this; /-> this : min 0 (o_x 0 ^ 2 * (1.008 * (o_tail (4 + A) 0 - 1 / o_tail A 0))) ≤ r ^ 2 * (1.008 * (fac (4 + A) r - (fac A r)⁻¹)) -/ linarith
      --> e : o_x o_nc ≤ r
      · have z := pow_le_pow_left₀ (x0 _).le e 2
        --> z : o_x o_nc ^ 2 ≤ r ^ 2
        have := en.trans (sub_le_sub (tail_le hO A7 z) (inv_fac_le hO h z tn))
        --> this : 0 ≤ fac (4 + A) r - (fac A r)⁻¹
        positivity)
    (fun i hi => (cells i hi).2) (fun _ _ => rfl) (fun _ _ => rfl) (fun l => by rw [o_g, if_pos rfl])
    (fun l i => by rw [o_g, if_neg (by omega), Nat.add_sub_cancel]) ok
  --> this : IndexLE Trial (fun f => form₁ (fun y => 1.008 * (fac (4 + A) ‖y - nuc A‖ - (fac A ‖y - nuc A‖)⁻¹) / 1.008) f f) (∑ l ∈ range o_L, (2 * l + 1) * ∑ i ∈ range o_nc, if o_g A l i + o_D A l i < 0 then 1 else 0)
  simp only [mul_div_cancel_left₀ _ (show (1.008 : ℝ) ≠ 0 by norm_num)] at this
  --> this : IndexLE Trial (fun f => form₁ (fun y => fac (4 + A) ‖y - nuc A‖ - (fac A ‖y - nuc A‖)⁻¹) f f) …
  exact this

theorem vg_nonneg (A) : ∀ j < o_nb * 2, 0 ≤ o_vg A j := fun j hj => by
  --> ⊢ 0 ≤ o_vg A j
  have := (hO.2.2.1 (j / 2) (by omega)).2
  --> this : 0 < o_kb (j / 2)
  unfold o_vg; /-> ⊢ 0 ≤ 1 / (o_kb (j / 2) + o_cs (A + 3 * (j % 2)) ^ 2) -/ positivity

theorem weight_part (A) : Weight fun y : Space => -nu_Z A / ‖y - nuc A‖ + cloud 0 A ‖y - nuc A‖ + o_ka A :=
  .add (.add (by fun_prop) ((slow_gsum (vg_nonneg hO A)).comp_real (by fun_prop)).weight) (.const _)

theorem weight_vtot : Weight vtot := Weight.sum _ fun A _ => weight_part hO A

theorem parts_le {f} (hf : Test f) : ∑ A ∈ range 3, o_th A * form₁ (fun y => fac (4 + A) ‖y - nuc A‖) f f ≤ form₁ vtot f f := by
  have each (A) (h : A ∈ range 3) : o_th A * form₁ (fun y => fac (4 + A) ‖y - nuc A‖) f f ≤
      (o_th A + 8 * o_ta A) * ((∫ y, gradSq f y) / 2) + ∫ y, (-nu_Z A / ‖y - nuc A‖ + cloud 0 A ‖y - nuc A‖ + o_ka A) * f y ^ 2 := by
    rw [mem_range] at h
    --> h : A < 3
    obtain ⟨-, t0, check⟩ := hO.2.2.2.1 A h
    --> t0 : 0 < o_ta A
    --> check : ∀ i < o_np, -o_ka A ≤ o_P A (o_y i) (o_y (i + 1)) 0 + ∑ k ∈ range 5, min 0 (o_P A (o_y i) (o_y (i + 1)) (k + 1))
    have A7 : 4 + A < 7 := by omega
    have y0 : o_y 0 = 0 := if_pos (.inl rfl)
    have pt (r) (hr : 0 < r) := (((minorant_poles (r₀ := o_y 0) (n := 5) (o_ta A) (-nu_Z A) (.inl t0)).add
      (minorant_gsum (o_vc 0 A) (vg_nonneg hO A) _ _)).add (minorant_gsum (fun j => -o_th A * o_fc (4 + A) j) (hO.1 _ A7) _ _)).le
      check (by unfold o_np; norm_num) y0.ge hr (y0.le.trans hr.le) (.inl (if_pos (.inr rfl)))
    --> pt : ∀ (r : ℝ), 0 < r → -o_ka A ≤ o_ta A / r ^ 2 + -nu_Z A / r + gsum (o_nb * 2) (o_vc 0 A) (o_vg A) r + gsum (o_fn (4 + A)) (fun j => -o_th A * o_fc (4 + A) j) (o_fg (4 + A)) r
    have i1 : Integrable fun y : Space => 1 / ‖y - nuc A‖ ^ 2 * f y ^ 2 := by fun_prop
    have i2 := ((weight_part hO A).mul_rapid (hf.rapid.pow 2)).integrable
    --> i2 : Integrable (fun x => (-nu_Z A / ‖x - nuc A‖ + cloud 0 A ‖x - nuc A‖ + o_ka A) * f x ^ 2) volume
    have w := (slow_fac hO A7 (nuc A)).weight
    --> w : Weight fun y => fac (4 + A) ‖y - nuc A‖
    have le := integral_mono_ae ((w.mul_rapid (hf.rapid.pow 2)).integrable.const_mul (o_th A)) ((i1.const_mul (o_ta A)).fun_add i2)
      ((volume.ae_ne (nuc A)).mono fun y hy => by
        --> y : Space;  hy : y ≠ nuc A
        --> ⊢ (fun x => o_th A * (fac (4 + A) ‖x - nuc A‖ * f x ^ 2)) y ≤ (fun i => o_ta A * (1 / ‖i - nuc A‖ ^ 2 * f i ^ 2) + (-nu_Z A / ‖i - nuc A‖ + cloud 0 A ‖i - nuc A‖ + o_ka A) * f i ^ 2) y
        have p := pt _ (norm_sub_pos_iff.2 hy)
        --> p : -o_ka A ≤ o_ta A / ‖y - nuc A‖ ^ 2 + -nu_Z A / ‖y - nuc A‖ + gsum (o_nb * 2) (o_vc 0 A) (o_vg A) ‖y - nuc A‖ + gsum (o_fn (4 + A)) (fun j => -o_th A * o_fc (4 + A) j) (o_fg (4 + A)) ‖y - nuc A‖
        have e : gsum (o_fn (4 + A)) (fun j => -o_th A * o_fc (4 + A) j) (o_fg (4 + A)) ‖y - nuc A‖ = -o_th A * fac (4 + A) ‖y - nuc A‖ := by
          simp only [fac, gsum, mul_sum, mul_assoc]
        rw [e, div_eq_mul_one_div (o_ta A)] at p
        --> p : -o_ka A ≤ o_ta A * (1 / ‖y - nuc A‖ ^ 2) + -nu_Z A / ‖y - nuc A‖ + … + -o_th A * fac (4 + A) ‖y - nuc A‖
        simp only [cloud]
        --> ⊢ o_th A * (fac (4 + A) ‖y - nuc A‖ * f y ^ 2) ≤ o_ta A * (1 / ‖y - nuc A‖ ^ 2 * f y ^ 2) + (-nu_Z A / ‖y - nuc A‖ + gsum (o_nb * 2) (o_vc 0 A) (o_vg A) ‖y - nuc A‖ + o_ka A) * f y ^ 2
        nlinarith [mul_le_mul_of_nonneg_right p (sq_nonneg (f y))])
    --> le : ∫ (x : Space), o_th A * (fac (4 + A) ‖x - nuc A‖ * f x ^ 2) ≤ ∫ (x : Space), o_ta A * (1 / ‖x - nuc A‖ ^ 2 * f x ^ 2) + (-nu_Z A / ‖x - nuc A‖ + cloud 0 A ‖x - nuc A‖ + o_ka A) * f x ^ 2
    rw [integral_add (i1.const_mul _) i2, integral_const_mul, integral_const_mul] at le
    --> le : o_th A * ∫ (a : Space), fac (4 + A) ‖a - nuc A‖ * f a ^ 2 ≤ (o_ta A * ∫ (a : Space), 1 / ‖a - nuc A‖ ^ 2 * f a ^ 2) + ∫ (a : Space), (-nu_Z A / ‖a - nuc A‖ + cloud 0 A ‖a - nuc A‖ + o_ka A) * f a ^ 2
    rw [form₁_self w hf.trial]
    --> ⊢ o_th A * ((∫ (x : Space), gradSq f x) / 2 + ∫ (x : Space), fac (4 + A) ‖x - nuc A‖ * f x ^ 2) ≤ …
    nlinarith [mul_le_mul_of_nonneg_left (hardy hf (nuc A)) t0.le]
  refine (sum_le_sum each).trans ?_
  --> ⊢ ∑ i ∈ range 3, ((o_th i + 8 * o_ta i) * ((∫ (y : Space), gradSq f y) / 2) + ∫ (y : Space), (-nu_Z i / ‖y - nuc i‖ + cloud 0 i ‖y - nuc i‖ + o_ka i) * f y ^ 2) ≤ form₁ vtot f f
  rw [form₁_self (weight_vtot hO) hf.trial, sum_add_distrib, ← sum_mul,
    ← integral_finsetSum _ fun A _ => ((weight_part hO A).mul_rapid (hf.rapid.pow 2)).integrable]
  --> ⊢ (∑ i ∈ range 3, (o_th i + 8 * o_ta i)) * ((∫ (y : Space), gradSq f y) / 2) + ∫ (a : Space), ∑ i ∈ range 3, (-nu_Z i / ‖a - nuc i‖ + cloud 0 i ‖a - nuc i‖ + o_ka i) * f a ^ 2 ≤ (∫ (x : Space), gradSq f x) / 2 + ∫ (x : Space), vtot x * f x ^ 2
  exact add_le_add (mul_le_of_le_one_left (by unfold gradSq; positivity) hO.2.2.2.2.1) (by simp only [vtot, sum_mul, le_refl])

theorem potential_le (c N up : ℕ) (x : Config N) :
    o_const c N + ∑ i, vtot (x i) + ∑ i, ∑ j ∈ Iio i, (1 / ‖x i - x j‖ - longRange ‖x i - x j‖) ≤ (molecule N up nuclei).potential x := by
  have h := sum_le_sum fun k (hk : k ∈ range o_nb) => mul_le_mul_of_nonneg_left
    (onsager_band (J := 6) (hO.2.2.1 k (mem_range.1 hk)).2 (o_cq c k) o_cs (fun a => nuc (a % 3)) x) (hO.2.2.1 k (mem_range.1 hk)).1
  simp only [nuc_dist, mul_sub (o_kw _) (∑ i : Fin N, _), sum_sub_distrib (s := range o_nb), mul_sum univ, mul_sum (Iio _),
    sum_comm (s := range o_nb) (t := (_ : Finset (Fin N)))] at h
  have one (y : Space) : vtot y + o_each c + ∑ A ∈ range 3, nu_Z A / ‖y - nuc A‖ ≤ ∑ k ∈ range o_nb, o_kw k *
      (∑ a ∈ range 6, o_cq c k a / √(o_kb k + o_cs a ^ 2) ^ 3 * Real.exp (-(1 / (o_kb k + o_cs a ^ 2)) * ‖y - nuc (a % 3)‖ ^ 2) - 1 / √(o_kb k) ^ 3 / 2) := by
    have l (A) (_ : A ∈ range 3) : cloud 0 A ‖y - nuc A‖ + ∑ j ∈ range (o_nb * 2), min 0 (o_vc c A j - o_vc 0 A j) ≤ cloud c A ‖y - nuc A‖ := by
      simp only [cloud, gsum, ← sum_add_distrib]
      --> ⊢ ∑ x ∈ range (o_nb * 2), (o_vc 0 A x * Real.exp (-o_vg A x * ‖y - nuc A‖ ^ 2) + min 0 (o_vc c A x - o_vc 0 A x)) ≤ ∑ j ∈ range (o_nb * 2), o_vc c A j * Real.exp (-o_vg A j * ‖y - nuc A‖ ^ 2)
      refine sum_le_sum fun j hj => ?_
      --> j : ℕ;  hj : j ∈ range (o_nb * 2)
      --> ⊢ o_vc 0 A j * … + min 0 (o_vc c A j - o_vc 0 A j) ≤ o_vc c A j * Real.exp (-o_vg A j * ‖y - nuc A‖ ^ 2)
      have e1 := Real.exp_pos (-o_vg A j * ‖y - nuc A‖ ^ 2)
      --> e1 : 0 < Real.exp (-o_vg A j * ‖y - nuc A‖ ^ 2)
      have e2 : Real.exp (-o_vg A j * ‖y - nuc A‖ ^ 2) ≤ 1 := Real.exp_le_one_iff.2 (by nlinarith [vg_nonneg hO A j (mem_range.1 hj), sq_nonneg ‖y - nuc A‖])
      nlinarith [min_le_left 0 (o_vc c A j - o_vc 0 A j), min_le_right 0 (o_vc c A j - o_vc 0 A j)]
    have e : ∑ A ∈ range 3, cloud c A ‖y - nuc A‖ = ∑ k ∈ range o_nb, o_kw k *
        ∑ a ∈ range 6, o_cq c k a / √(o_kb k + o_cs a ^ 2) ^ 3 * Real.exp (-(1 / (o_kb k + o_cs a ^ 2)) * ‖y - nuc (a % 3)‖ ^ 2) := by
      have d (A) : cloud c A ‖y - nuc A‖ = _ := sum_range_div_mod o_nb 2 fun k t => o_kw k * (o_cq c k (A + 3 * t) /
        √(o_kb k + o_cs (A + 3 * t) ^ 2) ^ 3) * Real.exp (-(1 / (o_kb k + o_cs (A + 3 * t) ^ 2)) * ‖y - nuc A‖ ^ 2)
      --> d : ∀ (A : ℕ), cloud c A ‖y - nuc A‖ = ∑ i ∈ range o_nb, ∑ j ∈ range 2, o_kw i * (o_cq c i (A + 3 * j) / √(o_kb i + o_cs (A + 3 * j) ^ 2) ^ 3) * Real.exp (-(1 / (o_kb i + o_cs (A + 3 * j) ^ 2)) * ‖y - nuc A‖ ^ 2)
      simp only [d]; rw [sum_comm]
      --> ⊢ ∑ y_1 ∈ range o_nb, ∑ x ∈ range 3, ∑ j ∈ range 2, o_kw y_1 * (o_cq c y_1 (x + 3 * j) / √(o_kb y_1 + o_cs (x + 3 * j) ^ 2) ^ 3) * Real.exp (-(1 / (o_kb y_1 + o_cs (x + 3 * j) ^ 2)) * ‖y - nuc x‖ ^ 2) = …
      refine sum_lt' fun k _ => ?_
      --> k : ℕ;  x✝ : k < o_nb
      --> ⊢ ∑ x ∈ range 3, ∑ j ∈ range 2, o_kw k * (o_cq c k (x + 3 * j) / √(o_kb k + o_cs (x + 3 * j) ^ 2) ^ 3) * Real.exp (-(1 / (o_kb k + o_cs (x + 3 * j) ^ 2)) * ‖y - nuc x‖ ^ 2) = …
      simp only [sum_range_succ, sum_range_zero, Nat.reduceMul, Nat.reduceAdd, Nat.reduceMod]; ring
    have s := sum_le_sum l
    --> s : ∑ i ∈ range 3, (cloud 0 i ‖y - nuc i‖ + ∑ j ∈ range (o_nb * 2), min 0 (o_vc c i j - o_vc 0 i j)) ≤ ∑ i ∈ range 3, cloud c i ‖y - nuc i‖
    rw [e] at s
    --> s : … ≤ ∑ k ∈ range o_nb, o_kw k * ∑ a ∈ range 6, o_cq c k a / √(o_kb k + o_cs a ^ 2) ^ 3 * Real.exp (-(1 / (o_kb k + o_cs a ^ 2)) * ‖y - nuc (a % 3)‖ ^ 2)
    simp only [vtot, o_each, mul_sub, sum_add_distrib, sum_sub_distrib, neg_div, sum_neg_distrib] at s ⊢
    --> s : ∑ x ∈ range 3, cloud 0 x ‖y - nuc x‖ + ∑ x ∈ range 3, ∑ j ∈ range (o_nb * 2), min 0 (o_vc c x j - o_vc 0 x j) ≤ …
    --> ⊢ (long)
    linarith
  have s := sum_le_sum fun i (_ : i ∈ univ) => one (x i)
  --> s : ∑ i, (vtot (x i) + o_each c + ∑ A ∈ range 3, nu_Z A / ‖x i - nuc A‖) ≤ ∑ i, ∑ k ∈ range o_nb, o_kw k * (∑ a ∈ range 6, o_cq c k a / √(o_kb k + o_cs a ^ 2) ^ 3 * Real.exp (-(1 / (o_kb k + o_cs a ^ 2)) * ‖x i - nuc (a % 3)‖ ^ 2) - 1 / √(o_kb k) ^ 3 / 2)
  simp only [molecule, coulomb, repulsion_eq, attraction_eq, o_const, o_self, sum_sub_distrib (s := univ), sum_sub_distrib (s := Iio _), longRange]
  simp only [sum_add_distrib, sum_const, card_univ, Fintype.card_fin, nsmul_eq_mul] at s
  --> s : ∑ x_1, vtot (x x_1) + ↑N * o_each c + ∑ x_1, ∑ A ∈ range 3, nu_Z A / ‖x x_1 - nuc A‖ ≤ …
  --> ⊢ (long)
  linarith

end Ry
end
end

-- Module OB
def OB.Facts : Prop :=
  (((Numerics.«o_fn» (3 : ℕ)) = (1 : ℕ)) ∧ (((Numerics.«o_fc» (3 : ℕ) (0 : ℕ)) = (1 : ℝ)) ∧ (((Numerics.«o_fg» (3 : ℕ) (0 : ℕ)) = (0 : ℝ)) ∧ (((∑ «A» ∈ Finset.range (3 : ℕ), (Numerics.«o_count» «A»)) ≤ Numerics.«o_na») ∧ ((Numerics.«o_nq0» ≤ Numerics.«o_nq») ∧ … (the rest restates the numerics in Lean)
section
/-! The certificate for the one-electron Hamiltonian. -/
noncomputable section
namespace Ry
open QM Finset Numerics

def phi (p : ℕ) (x : Space) : ℝ := r_w p * R.chi p x
def mono (e i j k : ℕ) : Space → ℝ := gto (o_ex e) (flat (o_cx e) (o_cy e)) ![i, j, k]
def cart (m : ℕ) : Space → ℝ := mono (o_ce m) (o_cl m 0) (o_cl m 1) (o_cl m 2)
def sf (b : ℕ) (x : Space) : ℝ := ∑ m ∈ range (o_sn b), o_sc b m * cart (o_si b m) x
def wt (w : ℕ) (y : Space) : ℝ := gsum (o_wn w) (o_wc w) (o_wg w) ‖y - nuc (w / 4)‖

theorem Ex_eq (P k i j t) : o_Ex P k i j t = qm_product (o_ex (o_e1 P)) (o_xy (o_e1 P) k) i (o_ex (o_e2 P)) (o_xy (o_e2 P) k) j t := by
  change _ = o_par P k 3 * qm_expansion i j t (o_par P k 0) (o_par P k 1) (o_par P k 2)
  --> ⊢ o_Ex P k i j t = o_par P k 3 * qm_expansion i j t (o_par P k 0) (o_par P k 1) (o_par P k 2)
  induction i generalizing t with
  | zero =>
    --> ⊢ o_Ex P k 0 j t = o_par P k 3 * qm_expansion 0 j t (o_par P k 0) (o_par P k 1) (o_par P k 2)
    induction j generalizing t with
    --> ⊢ o_Ex P k 0 0 t = o_par P k 3 * qm_expansion 0 0 t (o_par P k 0) (o_par P k 1) (o_par P k 2)
    | zero => rw [o_Ex, qm_expansion]; simp
    | succ j ih =>
      --> ih : ∀ (t : ℕ), o_Ex P k 0 j t = o_par P k 3 * qm_expansion 0 j t (o_par P k 0) (o_par P k 1) (o_par P k 2)
      --> ⊢ o_Ex P k 0 (j + 1) t = o_par P k 3 * qm_expansion 0 (j + 1) t (o_par P k 0) (o_par P k 1) (o_par P k 2)
      rw [o_Ex, qm_expansion]
      simp only [gt_iff_lt, lt_irrefl, if_false, Nat.succ_pos, if_true, Nat.add_sub_cancel, ih]; split_ifs <;> ring
  | succ i ih =>
    --> ih : ∀ (t : ℕ), o_Ex P k i j t = o_par P k 3 * qm_expansion i j t (o_par P k 0) (o_par P k 1) (o_par P k 2)
    --> ⊢ o_Ex P k (i + 1) j t = o_par P k 3 * qm_expansion (i + 1) j t (o_par P k 0) (o_par P k 1) (o_par P k 2)
    rw [o_Ex, qm_expansion]
    simp only [gt_iff_lt, Nat.succ_pos, if_true, Nat.add_sub_cancel, ih]; split_ifs <;> ring

theorem wt_eq (w y) : wt w y = fac (o_f1 w) ‖y - nuc (w / 4)‖ * fac (o_f2 w) ‖y - nuc (w / 4)‖ * fac (o_f3 w) ‖y - nuc (w / 4)‖ := by
  simp only [fac, ← gsum_mul]
  --> ⊢ wt w y = gsum (o_fn (o_f1 w) * o_fn (o_f2 w) * o_fn (o_f3 w)) (fun j => o_fc (o_f1 w) (j / o_fn (o_f3 w) / o_fn (o_f2 w)) * o_fc (o_f2 w) (j / o_fn (o_f3 w) % o_fn (o_f2 w)) * o_fc (o_f3 w) (j % o_fn (o_f3 w))) (fun j => o_fg (o_f1 w) (j / o_fn (o_f3 w) / o_fn (o_f2 w)) + o_fg (o_f2 w) (j / o_fn (o_f3 w) % o_fn (o_f2 w)) + o_fg (o_f3 w) (j % o_fn (o_f3 w))) ‖y - nuc (w / 4)‖
  unfold wt gsum
  --> ⊢ ∑ j ∈ range (o_wn w), o_wc w j * Real.exp (-o_wg w j * ‖y - nuc (w / 4)‖ ^ 2) = ∑ j ∈ range …, … j * Real.exp (-… j * ‖y - nuc (w / 4)‖ ^ 2)
  exact sum_lt' fun j hj => by rw [o_wg, if_neg (not_le.2 hj)]; /-> j : ℕ;  hj : j < o_wn w  ⊢ (long) -/ rfl

theorem sum_window {n a b : ℕ} (hb : b ≤ n) {f : ℕ → ℝ} (h : ∀ i < n, i < a ∨ b ≤ i → f i = 0) :
    ∑ t ∈ range (b - a), f (a + t) = ∑ i ∈ range n, f i := by
  rw [← sum_Ico_eq_sum_range]
  --> ⊢ ∑ k ∈ Ico a b, f k = ∑ i ∈ range n, f i
  exact sum_subset (fun i hi => by simp at *; omega) fun i hi no => h i (mem_range.1 hi) (by simp at no; /-> i : ℕ;  hi : i ∈ range n;  no : a ≤ i → b ≤ i  ⊢ i < a ∨ b ≤ i -/ omega)

theorem trial_phi (hA : RA.Facts) (p) : Trial (phi p) := (R.trial_chi hA p).const_mul _

variable (hA : RA.Facts) (hB : RB.Facts) (hO : OA.Facts) (h : OB.Facts)

include hO in
theorem wg_nonneg {w} (hw : w < 13) : ∀ j < o_wn w, 0 ≤ o_wg w j := fun j hj => by
  --> ⊢ 0 ≤ o_wg w j
  rw [o_wg, if_neg (not_le.2 hj)]
  --> ⊢ 0 ≤ o_fg (o_f1 w) (j / o_fn (o_f3 w) / o_fn (o_f2 w)) + o_fg (o_f2 w) (j / o_fn (o_f3 w) % o_fn (o_f2 w)) + o_fg (o_f3 w) (j % o_fn (o_f3 w))
  unfold o_wn at hj
  --> hj : j < o_fn (o_f1 w) * o_fn (o_f2 w) * o_fn (o_f3 w)
  have l := Nat.div_lt_of_lt_mul (hj.trans_eq (mul_comm _ _))
  --> l : j / o_fn (o_f3 w) < o_fn (o_f1 w) * o_fn (o_f2 w)
  exact add_nonneg (add_nonneg (hO.1 _ (by unfold o_f1; split_ifs <;> omega) _ (Nat.div_lt_of_lt_mul (l.trans_eq (mul_comm _ _))))
    (hO.1 _ (by unfold o_f2; split_ifs <;> omega) _ (Nat.mod_lt _ (Nat.pos_of_lt_mul_left l))))
    (hO.1 _ (by unfold o_f3; split_ifs <;> omega) _ (Nat.mod_lt _ (Nat.pos_of_lt_mul_left hj)))

include hO in
theorem slow_wt {w} (hw : w < 13) : Slow (wt w) := (slow_gsum (wg_nonneg hO hw)).comp_real (by fun_prop)

include h

theorem trial_cart {m} (hm : m < o_nm) : Trial (cart m) := by
  have := (h.2.1 _ (h.2.2.1 m hm).1).1
  --> this : 0 < o_ex (o_ce m)
  unfold cart mono; /-> ⊢ Trial (gto (o_ex (o_ce m)) (flat (o_cx (o_ce m)) (o_cy (o_ce m))) ![o_cl m 0, o_cl m 1, o_cl m 2]) -/ fun_prop (disch := assumption)

theorem trial_sf {b} (hb : b < o_ns) : Trial (sf b) :=
  Trial.sum _ fun m hm => (trial_cart h ((h.2.2.2.1 b hb).2.2 m (mem_range.1 hm)).1).const_mul _

theorem par_sf {b} (hb : b < o_ns) : Par (o_sp b) (sf b) := Par.sum _ fun m hm => (par_gto _ _ _ _ _ _).congr (by
  --> ⊢ o_cl (o_si b m) 2 % 2 = o_sp b % 2
  have a := (h.2.2.2.1 b hb).2.2 m hm
  --> a : o_si b m < o_nm ∧ o_ce (o_si b m) = o_se b ∧ o_mc (o_si b m) = o_sp b
  have := (h.2.2.1 _ a.1).2.2.1; /-> this : o_cl (o_si b m) 2 % 2 = o_mc (o_si b m) -/ omega)

theorem fac_one (r) : fac 3 r = 1 := by simp [fac, gsum, h.1.1, h.1.2.1, h.1.2.2.1]

theorem wt_one (y) : wt 12 y = 1 := by simp [wt_eq, o_f1, o_f2, o_f3, fac_one h]

theorem sf_eq {a} (ha : a < r_n) : sf a = R.bf a := funext fun x => by
  --> ⊢ sf a x = R.bf a x
  obtain ⟨e0, e1, e2, e3, e⟩ := h.2.2.2.2.1 a ha
  --> e0 : o_sn a = r_bn a;  e1 : o_ex (o_se a) = r_ex (r_be a);  e2 : o_cx (o_se a) = r_cx (r_be a)
  --> e3 : o_cy (o_se a) = r_cy (r_be a)
  --> e : ∀ m < r_bn a, o_sc a m = r_bc a m ∧ ∀ k < 3, o_cl (o_si a m) k = r_bl a m k
  rw [sf, R.bf, e0]
  --> ⊢ ∑ m ∈ range (r_bn a), o_sc a m * cart (o_si a m) x = ∑ m ∈ range (r_bn a), r_bc a m * gto (r_ex (r_be a)) (flat (r_cx (r_be a)) (r_cy (r_be a))) ![r_bl a m 0, r_bl a m 1, r_bl a m 2] x
  refine sum_lt' fun m hm => ?_
  --> m : ℕ;  hm : m < r_bn a  ⊢ o_sc a m * cart (o_si a m) x = …
  rw [cart, mono, ((h.2.2.2.1 a (ha.trans_le h.1.2.2.2.2.2.1)).2.2 m (e0 ▸ hm)).2.1, e1, e2, e3, (e m hm).1,
    (e m hm).2 0 (by omega), (e m hm).2 1 (by omega), (e m hm).2 2 (by omega)]

theorem green_sf {q} (hq : q < o_nq) (k : o_qk q = 0) {V g : Space → ℝ} (hV : Slow V) (hg : Trial g) :
    form₁ V (sf (o_qb q)) g = ∫ x, (-sf (o_ql q) x / 2 + V x * sf (o_qb q) x) * g x := by
  obtain ⟨hb, hl, r⟩ := h.2.2.2.2.2.1 q hq
  --> hb : o_qb q < o_ns;  hl : o_ql q < o_ns
  obtain ⟨es, deg, eq⟩ := r.resolve_left (not_not.2 k)
  --> es : o_se (o_ql q) = o_se (o_qb q)
  --> deg : ∀ m < o_sn (o_qb q), o_cb (o_si (o_qb q) m) ≠ 0 ∧ o_cl (o_si (o_qb q) m) 0 + o_cl (o_si (o_qb q) m) 1 + o_cl (o_si (o_qb q) m) 2 + 2 ≤ o_eL (o_se (o_qb q))
  --> eq : ∀ i < o_eL (o_se (o_qb q)) + 1, ∀ j < o_eL (o_se (o_qb q)) + 1, ∀ k < o_eL (o_se (o_qb q)) + 1, ∑ m ∈ range (o_sn (o_ql q)), o_sc (o_ql q) m * o_is (o_cl (o_si (o_ql q) m) 0) (o_cl (o_si (o_ql q) m) 1) (o_cl (o_si (o_ql q) m) 2) i j k = ∑ m ∈ range (o_sn (o_qb q)), o_sc (o_qb q) m * o_lap (o_ex (o_se (o_qb q))) (o_cl (o_si (o_qb q) m) 0) (o_cl (o_si (o_qb q) m) 1) (o_cl (o_si (o_qb q) m) 2) i j k
  generalize o_qb q = b, o_ql q = l at *
  --> b l : ℕ;  hb : b < o_ns;  hl : l < o_ns;  es : o_se l = o_se b
  --> deg : ∀ m < o_sn b, o_cb (o_si b m) ≠ 0 ∧ o_cl (o_si b m) 0 + o_cl (o_si b m) 1 + o_cl (o_si b m) 2 + 2 ≤ o_eL (o_se b)
  --> eq : ∀ i < o_eL (o_se b) + 1, ∀ j < o_eL (o_se b) + 1, ∀ k < o_eL (o_se b) + 1, ∑ m ∈ range (o_sn l), o_sc l m * o_is (o_cl (o_si l m) 0) (o_cl (o_si l m) 1) (o_cl (o_si l m) 2) i j k = ∑ m ∈ range (o_sn b), o_sc b m * o_lap (o_ex (o_se b)) (o_cl (o_si b m) 0) (o_cl (o_si b m) 1) (o_cl (o_si b m) 2) i j k
  --> ⊢ form₁ V (sf b) g = ∫ (x : Space), (-sf l x / 2 + V x * sf b x) * g x
  have mb := (h.2.2.2.1 b hb).2.2
  --> mb : ∀ m < o_sn b, o_si b m < o_nm ∧ o_ce (o_si b m) = o_se b ∧ o_mc (o_si b m) = o_sp b
  have ml := (h.2.2.2.1 l hl).2.2
  --> ml : ∀ m < o_sn l, o_si l m < o_nm ∧ o_ce (o_si l m) = o_se l ∧ o_mc (o_si l m) = o_sp l
  have pos := fun m hm => (h.2.1 _ (h.2.2.1 _ (mb m hm).1).1).1
  --> pos : ∀ m < o_sn b, 0 < o_ex (o_ce (o_si b m))
  have L (x) : sf l x = ∑ m ∈ range (o_sn b), o_sc b m * lap (cart (o_si b m)) x := by
    let S (F : ℕ → ℕ → ℕ → ℝ) := ∑ i ∈ range (o_eL (o_se b) + 1), ∑ j ∈ range (o_eL (o_se b) + 1), ∑ k ∈ range (o_eL (o_se b) + 1),
      F i j k * mono (o_se b) i j k x
    have d (i j k) (lt : i < o_eL (o_se b) + 1 ∧ j < o_eL (o_se b) + 1 ∧ k < o_eL (o_se b) + 1) :
        gto (o_ex (o_se b)) (flat (o_cx (o_se b)) (o_cy (o_se b))) ![i, j, k] x = S (o_is i j k) := by
      simp only [S, o_is, ite_and, ite_mul, zero_mul, one_mul, sum_ite_irrel, sum_const_zero, sum_ite_eq, mem_range, lt, if_true, mono]
    have lin (n) (c : ℕ → ℝ) (F : ℕ → ℕ → ℕ → ℕ → ℝ) : ∑ m ∈ range n, c m * S (F m) = S fun i j k => ∑ m ∈ range n, c m * F m i j k := by
      simp only [S, sum_mul, mul_sum, mul_assoc]
      --> ⊢ ∑ x_1 ∈ range n, ∑ x_2 ∈ range (o_eL (o_se b) + 1), ∑ x_3 ∈ range (o_eL (o_se b) + 1), ∑ i ∈ range (o_eL (o_se b) + 1), c x_1 * (F x_1 x_2 x_3 i * mono (o_se b) x_2 x_3 i x) = ∑ x_1 ∈ range (o_eL (o_se b) + 1), ∑ x_2 ∈ range (o_eL (o_se b) + 1), ∑ x_3 ∈ range (o_eL (o_se b) + 1), ∑ x_4 ∈ range n, c x_4 * (F x_4 x_1 x_2 x_3 * mono (o_se b) x_1 x_2 x_3 x)
      rw [sum_comm]; /-> ⊢ ∑ y ∈ range (o_eL (o_se b) + 1), ∑ x_1 ∈ range n, ∑ x_2 ∈ range (o_eL (o_se b) + 1), ∑ i ∈ range (o_eL (o_se b) + 1), c x_1 * (F x_1 y x_2 i * mono (o_se b) y x_2 i x) = … -/ exact sum_lt' fun _ _ => sum_comm_cycle.symm
    trans ∑ m ∈ range (o_sn l), o_sc l m * S (o_is (o_cl (o_si l m) 0) (o_cl (o_si l m) 1) (o_cl (o_si l m) 2))
    --> ⊢ sf l x = ∑ m ∈ range (o_sn l), o_sc l m * S (o_is (o_cl (o_si l m) 0) (o_cl (o_si l m) 1) (o_cl (o_si l m) 2))
    · refine sum_lt' fun m hm => ?_
      --> m : ℕ;  hm : m < o_sn l
      --> ⊢ o_sc l m * cart (o_si l m) x = o_sc l m * S (o_is (o_cl (o_si l m) 0) (o_cl (o_si l m) 1) (o_cl (o_si l m) 2))
      have := (h.2.2.1 _ (ml m hm).1).2.1
      --> this : o_cl (o_si l m) 0 + o_cl (o_si l m) 1 + o_cl (o_si l m) 2 ≤ o_eL (o_ce (o_si l m))
      rw [(ml m hm).2.1, es] at this
      --> this : o_cl (o_si l m) 0 + o_cl (o_si l m) 1 + o_cl (o_si l m) 2 ≤ o_eL (o_se b)
      rw [← d _ _ _ (by omega), cart, (ml m hm).2.1, es]; /-> ⊢ o_sc l m * mono (o_se b) (o_cl (o_si l m) 0) (o_cl (o_si l m) 1) (o_cl (o_si l m) 2) x = o_sc l m * gto (o_ex (o_se b)) (flat (o_cx (o_se b)) (o_cy (o_se b))) ![o_cl (o_si l m) 0, o_cl (o_si l m) 1, o_cl (o_si l m) 2] x -/ rfl
    --> ⊢ ∑ m ∈ range (o_sn l), o_sc l m * S (o_is (o_cl (o_si l m) 0) (o_cl (o_si l m) 1) (o_cl (o_si l m) 2)) = …
    trans ∑ m ∈ range (o_sn b), o_sc b m * S (o_lap (o_ex (o_se b)) (o_cl (o_si b m) 0) (o_cl (o_si b m) 1) (o_cl (o_si b m) 2))
    --> ⊢ … = ∑ m ∈ range (o_sn b), o_sc b m * S (o_lap (o_ex (o_se b)) (o_cl (o_si b m) 0) (o_cl (o_si b m) 1) (o_cl (o_si b m) 2))
    · rw [lin, lin]; /-> ⊢ (S fun i j k => ∑ m ∈ range (o_sn l), o_sc l m * o_is (o_cl (o_si l m) 0) (o_cl (o_si l m) 1) (o_cl (o_si l m) 2) i j k) = S fun i j k => ∑ m ∈ range (o_sn b), o_sc b m * o_lap (o_ex (o_se b)) (o_cl (o_si b m) 0) (o_cl (o_si b m) 1) (o_cl (o_si b m) 2) i j k -/ exact sum_lt' fun i hi => sum_lt' fun j hj => sum_lt' fun k hk => congrArg (· * _) (eq i hi j hj k hk)
    --> ⊢ ∑ m ∈ range (o_sn b), o_sc b m * S (o_lap (o_ex (o_se b)) (o_cl (o_si b m) 0) (o_cl (o_si b m) 1) (o_cl (o_si b m) 2)) = …
    refine sum_lt' fun m hm => congrArg _ ?_
    --> m : ℕ;  hm : m < o_sn b  ⊢ … = lap (cart (o_si b m)) x
    have dg := (deg m hm).2
    --> dg : o_cl (o_si b m) 0 + o_cl (o_si b m) 1 + o_cl (o_si b m) 2 + 2 ≤ o_eL (o_se b)
    rw [cart, (mb m hm).2.1, mono, lap_gto']
    generalize o_cl (o_si b m) 0 = i, o_cl (o_si b m) 1 = j, o_cl (o_si b m) 2 = k at dg ⊢
    --> i j k : ℕ;  dg : i + j + k + 2 ≤ o_eL (o_se b)  ⊢ (long)
    simp (disch := omega) only [d]
    --> ⊢ S (o_lap (o_ex (o_se b)) i j k) = ↑i * (↑i - 1) * S (o_is (i - 2) j k) + ↑j * (↑j - 1) * S (o_is i (j - 2) k) + ↑k * (↑k - 1) * S (o_is i j (k - 2)) - 2 * o_ex (o_se b) * (2 * (↑i + ↑j + ↑k) + 3) * S (o_is i j k) + 4 * o_ex (o_se b) * o_ex (o_se b) * (S (o_is (i + 2) j k) + S (o_is i (j + 2) k) + S (o_is i j (k + 2)))
    simp only [S, mul_sum, ← sum_add_distrib, ← sum_sub_distrib]
    exact sum_lt' fun _ _ => sum_lt' fun _ _ => sum_lt' fun _ _ => by rw [o_lap]; /-> x✝⁴ : x✝⁵ < o_eL (o_se b) + 1;  x✝² : x✝³ < o_eL (o_se b) + 1;  x✝ : x✝¹ < o_eL (o_se b) + 1  ⊢ (long) -/ ring
  refine (form₁_sum hV.weight _ _ (fun m hm => trial_cart h (mb m (mem_range.1 hm)).1) hg).trans ?_
  --> ⊢ ∑ i ∈ range (o_sn b), o_sc b i * form₁ V (cart (o_si b i)) g = …
  rw [sum_lt' fun m hm => by rw [cart, mono, green_gto (pos m hm) _ _ hV hg, ← integral_const_mul], ← integral_finsetSum _ fun m hm => by
    --> m : ℕ;  hm : m ∈ range (o_sn b)
    --> ⊢ Integrable (fun a => o_sc b m * ((-lap (gto (o_ex (o_ce (o_si b m))) (flat (o_cx (o_ce (o_si b m))) (o_cy (o_ce (o_si b m)))) ![o_cl (o_si b m) 0, o_cl (o_si b m) 1, o_cl (o_si b m) 2]) a / 2 + V a * gto (o_ex (o_ce (o_si b m))) (flat (o_cx (o_ce (o_si b m))) (o_cy (o_ce (o_si b m)))) ![o_cl (o_si b m) 0, o_cl (o_si b m) 1, o_cl (o_si b m) 2] a) * g a)) volume
    have := pos m (mem_range.1 hm); /-> this : 0 < o_ex (o_ce (o_si b m)) -/ fun_prop (disch := assumption)]
  --> ⊢ ∫ (a : Space), ∑ i ∈ range (o_sn b), o_sc b i * ((-lap (gto (o_ex (o_ce (o_si b i))) (flat (o_cx (o_ce (o_si b i))) (o_cy (o_ce (o_si b i)))) ![o_cl (o_si b i) 0, o_cl (o_si b i) 1, o_cl (o_si b i) 2]) a / 2 + V a * gto (o_ex (o_ce (o_si b i))) (flat (o_cx (o_ce (o_si b i))) (o_cy (o_ce (o_si b i)))) ![o_cl (o_si b i) 0, o_cl (o_si b i) 1, o_cl (o_si b i) 2] a) * g a) = …
  congr 1; ext x
  --> x : Space
  --> ⊢ ∑ i ∈ range (o_sn b), o_sc b i * ((-lap … x / 2 + V x * gto (o_ex (o_ce (o_si b i))) … … x) * g x) = (-sf l x / 2 + V x * sf b x) * g x
  rw [L, sf]
  --> ⊢ … = ((-∑ m ∈ range (o_sn b), o_sc b m * lap (cart (o_si b m)) x) / 2 + V x * ∑ m ∈ range (o_sn b), o_sc b m * cart (o_si b m) x) * g x
  simp only [← sum_neg_distrib, sum_div, mul_sum, ← sum_add_distrib, sum_mul]
  --> ⊢ … = ∑ i ∈ range (o_sn b), (-(o_sc b i * lap (cart (o_si b i)) x) / 2 + V x * (o_sc b i * cart (o_si b i) x)) * g x
  exact sum_lt' fun _ _ => by rw [cart, mono]; /-> x✝ : x✝¹ < o_sn b  ⊢ (long) -/ ring

include hB hO

theorem C1_eq {w m n} (hw : w < 13) (hm : m < o_nm) (hn : n < o_nm) (le : o_ce n ≤ o_ce m) (ok : w % 4 = 3 → o_cb m ≠ 0) :
    o_C1 w m n = ∫ y, wt w y * (cart m y * cart n y) := by
  obtain ⟨em, dm, -, bm⟩ := h.2.2.1 m hm
  --> em : o_ce m < o_nE;  dm : o_cl m 0 + o_cl m 1 + o_cl m 2 ≤ o_eL (o_ce m)
  --> bm : o_cb m = 0 ∨ o_ce m < o_nEu
  obtain ⟨en, dn, -, -⟩ := h.2.2.1 n hn
  --> en : o_ce n < o_nE;  dn : o_cl n 0 + o_cl n 1 + o_cl n 2 ≤ o_eL (o_ce n)
  obtain ⟨pm, Lm, pr⟩ := h.2.1 _ em
  --> pm : 0 < o_ex (o_ce m);  Lm : o_eL (o_ce m) ≤ 10
  --> pr : ∀ f < o_ce m + 1, o_e1 (o_pi (o_ce m) f) = o_ce m ∧ o_e2 (o_pi (o_ce m) f) = f ∧ (o_nEu ≤ o_ce m ∨ o_pi (o_ce m) f < o_nPu)
  obtain ⟨pn, Ln, -⟩ := h.2.1 _ en
  --> pn : 0 < o_ex (o_ce n);  Ln : o_eL (o_ce n) ≤ 10
  obtain ⟨e1, e2, lu⟩ := pr _ (Nat.lt_succ_of_le le)
  --> e1 : o_e1 (o_pi (o_ce m) (o_ce n)) = o_ce m;  e2 : o_e2 (o_pi (o_ce m) (o_ce n)) = o_ce n
  --> lu : o_nEu ≤ o_ce m ∨ o_pi (o_ce m) (o_ce n) < o_nPu
  have c (a b x y x' y') : productCentre a (flat x y) b (flat x' y') = flat ((a * x + b * x') / (a + b)) ((a * y + b * y') / (a + b)) := by
    ext k; fin_cases k <;> simp [productCentre, flat]
  simp only [cart, mono]
  --> ⊢ o_C1 w m n = ∫ (y : Space), wt w y * (gto (o_ex (o_ce m)) (flat (o_cx (o_ce m)) (o_cy (o_ce m))) ![o_cl m 0, o_cl m 1, o_cl m 2] y * gto (o_ex (o_ce n)) (flat (o_cx (o_ce n)) (o_cy (o_ce n))) ![o_cl n 0, o_cl n 1, o_cl n 2] y)
  rw [gto_potential (add_pos pm pn) (slow_wt hO hw).weight, c]
  --> ⊢ o_C1 w m n = hermiteSum (o_ex (o_ce m)) … ![o_cl m 0, o_cl m 1, o_cl m 2] (o_ex (o_ce n)) … ![o_cl n 0, o_cl n 1, o_cl n 2] fun t => ∫ (x : Space), wt w x * hermiteGauss (o_ex (o_ce m) + o_ex (o_ce n)) t (flat ((o_ex (o_ce m) * o_cx (o_ce m) + o_ex (o_ce n) * o_cx (o_ce n)) / (o_ex (o_ce m) + o_ex (o_ce n))) ((o_ex (o_ce m) * o_cy (o_ce m) + o_ex (o_ce n) * o_cy (o_ce n)) / (o_ex (o_ce m) + o_ex (o_ce n))) - x)
  simp only [o_C1, Ex_eq, e1, e2, hermiteSum]
  generalize o_pi (o_ce m) (o_ce n) = P at *
  --> P : ℕ;  e1 : o_e1 P = o_ce m;  e2 : o_e2 P = o_ce n;  lu : o_nEu ≤ o_ce m ∨ P < o_nPu  ⊢ (long)
  refine sum_lt' fun t ht => congrArg _ <| sum_lt' fun u hu => congrArg _ ?_
  --> t : ℕ;  ht : t < o_cl m 0 + o_cl n 0 + 1;  u : ℕ;  hu : u < o_cl m 1 + o_cl n 1 + 1  ⊢ (long)
  simp only [wt, nuc, gsum_hermite (wg_nonneg hO hw) (add_pos pm pn)]
  refine sum_of_injOn (2 * ·) (fun _ _ _ _ e => by simpa using e) (fun v hv => ?_) (fun v hv no => ?_) fun v hv => congrArg _ ?_
  --> v : ℕ;  hv : v ∈ ↑(range ((o_cl m 2 + o_cl n 2) / 2 + 1))
  --> ⊢ (fun x => 2 * x) v ∈ ↑(range (![o_cl m 0, o_cl m 1, o_cl m 2] 2 + ![o_cl n 0, o_cl n 1, o_cl n 2] 2 + 1))
  · have := mem_range.1 hv
    --> this : v < (o_cl m 2 + o_cl n 2) / 2 + 1
    exact mem_range.2 (show 2 * v < o_cl m 2 + o_cl n 2 + 1 by omega)
  --> v : ℕ;  hv : v ∈ range (![o_cl m 0, o_cl m 1, o_cl m 2] 2 + ![o_cl n 0, o_cl n 1, o_cl n 2] 2 + 1)
  --> no : v ∉ (fun x => 2 * x) '' ↑(range ((o_cl m 2 + o_cl n 2) / 2 + 1))  ⊢ (long)
  · have : v < o_cl m 2 + o_cl n 2 + 1 := mem_range.1 hv
    rw [if_neg fun e => no ⟨v / 2, mem_range.2 (by omega), by simp only; omega⟩, mul_zero]
  --> v : ℕ;  hv : v ∈ range ((o_cl m 2 + o_cl n 2) / 2 + 1)  ⊢ (long)
  rw [mem_range] at hv
  --> hv : v < (o_cl m 2 + o_cl n 2) / 2 + 1  ⊢ (long)
  obtain ⟨t0, t1, t2, -⟩ := (hB.2.1 t (by omega) u (by omega) v (by omega)).resolve_left (by omega)
  --> t0 : r_tl (r_tx t u v) 0 = t;  t1 : r_tl (r_tx t u v) 1 = u;  t2 : r_tl (r_tx t u v) 2 = v  ⊢ (long)
  rw [o_Pot, t0, t1, t2, o_val, e1, e2, if_neg (by omega), if_pos (by omega), Nat.mul_div_cancel_left v two_pos]
  refine (hsum_congr (F := o_F w P) (G := fun k => ∑ j ∈ range (o_wn w), gbase (o_pp P) (o_R (w / 4) P) (o_wc w j) (o_wg w j) *
    (-2 * (o_pp P * o_wg w j / (o_pp P + o_wg w j))) ^ k) fun k hk => ?_).trans (by simp only [o_R, o_X, o_Y, o_pp, e1, e2])
  --> k : ℕ;  hk : k ≤ t + u + v
  --> ⊢ o_F w P k = ∑ j ∈ range (o_wn w), gbase (o_pp P) (o_R (w / 4) P) (o_wc w j) (o_wg w j) * (-2 * (o_pp P * o_wg w j / (o_pp P + o_wg w j))) ^ k
  rw [o_F, e1, e2, if_neg (by omega)]
  --> ⊢ ∑ j ∈ range (o_wn w), (if w % 4 = 3 then o_b2 (w / 4) P j else o_base w P j) * … = ∑ j ∈ range (o_wn w), gbase (o_pp P) (o_R (w / 4) P) (o_wc w j) (o_wg w j) * (-2 * (o_pp P * o_wg w j / (o_pp P + o_wg w j))) ^ k
  refine sum_lt' fun j hj => congrArg (· * _) ?_
  --> j : ℕ;  hj : j < o_wn w
  --> ⊢ (if w % 4 = 3 then o_b2 (w / 4) P j else o_base w P j) = gbase (o_pp P) (o_R (w / 4) P) (o_wc w j) (o_wg w j)
  split_ifs with c
  --> c : w % 4 = 3  ⊢ o_b2 (w / 4) P j = gbase (o_pp P) (o_R (w / 4) P) (o_wc w j) (o_wg w j)
  · rw [o_b2, show 4 * (w / 4) + 3 = w by omega]; /-> ⊢ o_base w P j = gbase (o_pp P) (o_R (w / 4) P) (o_wc w j) (o_wg w j) -/ exact if_neg (not_le.2 hj)
  --> c : ¬w % 4 = 3  ⊢ o_base w P j = gbase (o_pp P) (o_R (w / 4) P) (o_wc w j) (o_wg w j)
  · exact if_neg (not_le.2 hj)

theorem C4_eq {w m n} (hw : w < 13) (hm : m < o_nm) (hn : n < o_nm) (c : o_mc m = o_mc n) (ok : 2 ≤ w % 4 → o_cb m ≠ 0 ∧ o_cb n ≠ 0) :
    o_C4 w (max m n) (min m n) = ∫ y, wt w y * (cart m y * cart n y) := by
  wlog l : n ≤ m generalizing m n
  --> this : ∀ {m n : ℕ}, m < o_nm → n < o_nm → o_mc m = o_mc n → (2 ≤ w % 4 → o_cb m ≠ 0 ∧ o_cb n ≠ 0) → n ≤ m → o_C4 w (max m n) (min m n) = ∫ (y : Space), wt w y * (cart m y * cart n y)
  --> l : ¬n ≤ m
  · rw [max_comm, min_comm, this hn hm c.symm (fun a => (ok a).symm) (by omega)]; /-> ⊢ ∫ (y : Space), wt w y * (cart n y * cart m y) = ∫ (y : Space), wt w y * (cart m y * cart n y) -/ simp only [mul_comm]
  --> l : n ≤ m
  have e : o_C4 w m n = o_C2 w m n := by
    unfold o_C4 o_C3
    --> ⊢ (if m < o_nm0 then if n ≤ m then o_C2 w m n else o_C2 w (o_nm0 + n - 1) (o_nm0 + m) else if m - o_nm0 + 1 ≤ n - o_nm0 then o_C2 w (n - o_nm0) (m - o_nm0 + 1) else o_C2 w (o_nm0 + (m - o_nm0 + 1) - 1) (o_nm0 + (n - o_nm0))) = o_C2 w m n
    by_cases a : m < o_nm0
    --> a : m < o_nm0
    · rw [if_pos a, if_pos l]
    --> a : ¬m < o_nm0
    · have : ¬n < o_nm0 := fun b => by simp [o_mc, a, b] at c
      rw [if_neg a, if_neg (by omega)]; /-> ⊢ o_C2 w (o_nm0 + (m - o_nm0 + 1) - 1) (o_nm0 + (n - o_nm0)) = o_C2 w m n -/ congr 1 <;> omega
  rw [max_eq_left l, min_eq_right l, e, o_C2, if_neg (by omega)]
  --> ⊢ (if o_ce m < o_ce n then o_C1 w n m else o_C1 w m n) = ∫ (y : Space), wt w y * (cart m y * cart n y)
  split_ifs with a
  --> a : o_ce m < o_ce n  ⊢ o_C1 w n m = ∫ (y : Space), wt w y * (cart m y * cart n y)
  · rw [C1_eq hB hO h hw hn hm a.le (by omega)]; simp only [mul_comm]
  --> a : ¬o_ce m < o_ce n  ⊢ o_C1 w m n = ∫ (y : Space), wt w y * (cart m y * cart n y)
  · exact C1_eq hB hO h hw hm hn (not_lt.1 a) (by omega)

theorem S_eq {w a b} (hw : w < 13) (ha : a < o_ns) (hb : b < o_ns)
    (ok : 2 ≤ w % 4 → (∀ m < o_sn a, o_cb (o_si a m) ≠ 0) ∧ ∀ m < o_sn b, o_cb (o_si b m) ≠ 0) :
    o_S w a b = ∫ y, wt w y * (sf a y * sf b y) := by
  obtain ⟨-, pa, ma⟩ := h.2.2.2.1 a ha
  --> pa : o_sp a < 2
  --> ma : ∀ m < o_sn a, o_si a m < o_nm ∧ o_ce (o_si a m) = o_se a ∧ o_mc (o_si a m) = o_sp a
  obtain ⟨-, pb, mb⟩ := h.2.2.2.1 b hb
  --> pb : o_sp b < 2
  --> mb : ∀ m < o_sn b, o_si b m < o_nm ∧ o_ce (o_si b m) = o_se b ∧ o_mc (o_si b m) = o_sp b
  unfold o_S
  --> ⊢ (if o_sp a ≠ o_sp b then 0 else ∑ m ∈ range (o_sn a), o_sc a m * ∑ l ∈ range (o_sn b), o_sc b l * o_C4 w (max (o_si a m) (o_si b l)) (min (o_si a m) (o_si b l))) = …
  split_ifs with c
  --> c : o_sp a ≠ o_sp b  ⊢ 0 = ∫ (y : Space), wt w y * (sf a y * sf b y)
  · exact (mean_odd (par_sf h ha) (par_sf h hb) (by omega) _ _).symm
  --> c : ¬o_sp a ≠ o_sp b
  --> ⊢ ∑ m ∈ range (o_sn a), o_sc a m * ∑ l ∈ range (o_sn b), o_sc b l * o_C4 w (max (o_si a m) (o_si b l)) (min (o_si a m) (o_si b l)) = ∫ (y : Space), wt w y * (sf a y * sf b y)
  have e (a) : sf a = ∑ m ∈ range (o_sn a), o_sc a m • cart (o_si a m) := by ext; /-> x✝ : Space  ⊢ sf a x✝ = (∑ m ∈ range (o_sn a), o_sc a m • cart (o_si a m)) x✝ -/ simp [sf]
  rw [e, e, (isForm_potential (slow_wt hO hw).weight).linear _ (e a ▸ trial_sf h ha) |>.map_sum isSubspace_trial
    fun m hm => trial_cart h (mb m (mem_range.1 hm)).1]
  --> ⊢ … = ∑ a_1 ∈ range (o_sn b), o_sc b a_1 * ∫ (x : Space), wt w x * ((∑ m ∈ range (o_sn a), o_sc a m • cart (o_si a m)) x * cart (o_si b a_1) x)
  simp only [mul_sum]; rw [sum_comm]
  --> ⊢ ∑ y ∈ range (o_sn b), ∑ x ∈ range (o_sn a), o_sc a x * (o_sc b y * o_C4 w (max (o_si a x) (o_si b y)) (min (o_si a x) (o_si b y))) = …
  refine sum_lt' fun l hl => ?_
  --> l : ℕ;  hl : l < o_sn b
  --> ⊢ ∑ x ∈ range (o_sn a), o_sc a x * (o_sc b l * o_C4 w (max (o_si a x) (o_si b l)) (min (o_si a x) (o_si b l))) = o_sc b l * ∫ (x : Space), wt w x * (… * cart (o_si b l) x)
  simp only [mul_comm _ (cart (o_si b l) _)]
  --> ⊢ … = o_sc b l * ∫ (x : Space), wt w x * (cart (o_si b l) x * …)
  rw [(isForm_potential (slow_wt hO hw).weight).linear _ (trial_cart h (mb l hl).1) |>.map_sum isSubspace_trial
    fun m hm => trial_cart h (ma m (mem_range.1 hm)).1, mul_sum]
  --> ⊢ … = ∑ i ∈ range (o_sn a), o_sc b l * (o_sc a i * ∫ (x : Space), wt w x * (cart (o_si b l) x * cart (o_si a i) x))
  refine sum_lt' fun m hm => ?_
  --> m : ℕ;  hm : m < o_sn a
  --> ⊢ o_sc a m * (o_sc b l * o_C4 w (max (o_si a m) (o_si b l)) (min (o_si a m) (o_si b l))) = o_sc b l * (o_sc a m * ∫ (x : Space), wt w x * (cart (o_si b l) x * cart (o_si a m) x))
  rw [max_comm, min_comm, C4_eq hB hO h hw (mb l hl).1 (ma m hm).1 (by rw [(mb l hl).2.2, (ma m hm).2.2]; /-> ⊢ o_sp b = o_sp a -/ omega)
    fun k => ⟨(ok k).2 l hl, (ok k).1 m hm⟩]; /-> ⊢ o_sc a m * (o_sc b l * ∫ (y : Space), wt w y * (cart (o_si b l) y * cart (o_si a m) y)) = … -/ ring

include hA

theorem gram_phi : psd r_n fun p q => (if p = q then 1 else 0) - ∫ y, phi p y * phi q y := by
  refine psd_congr h.2.2.2.2.2.2.2.2.2.1 fun p _ q _ => congrArg _ ?_
  --> p : ℕ;  x✝¹ : p < r_n;  q : ℕ;  x✝ : q < r_n
  --> ⊢ r_w p * r_w q * ∑ a ∈ range r_n, r_co p a * o_S1 a q = ∫ (y : Space), phi p y * phi q y
  simp only [phi, mul_mul_mul_comm (r_w p), integral_const_mul, R.chi]
  --> ⊢ … = r_w p * r_w q * ∫ (a : Space), (∑ a_1 ∈ range r_n, r_co p a_1 * R.bf a_1 a) * ∑ a_1 ∈ range r_n, r_co q a_1 * R.bf a_1 a
  rw [integral_sum_mul_sum _ _ _ _ fun a ha b hb =>
    ((R.trial_bf hA (mem_range.1 ha)).rapid.mul_slow (R.trial_bf hA (mem_range.1 hb)).slow).integrable]
  --> ⊢ … = r_w p * r_w q * ∑ i ∈ range r_n, ∑ j ∈ range r_n, (r_co p i * ∫ (x : Space), R.bf i x * R.bf j x) * r_co q j
  refine congrArg _ (sum_lt' fun a ha => ?_)
  --> a : ℕ;  ha : a < r_n
  --> ⊢ r_co p a * o_S1 a q = ∑ j ∈ range r_n, (r_co p a * ∫ (x : Space), R.bf a x * R.bf j x) * r_co q j
  rw [o_S1, mul_sum]
  --> ⊢ ∑ i ∈ range r_n, r_co p a * (o_S0 a i * r_co q i) = …
  refine sum_lt' fun b hb => ?_
  --> b : ℕ;  hb : b < r_n
  --> ⊢ r_co p a * (o_S0 a b * r_co q b) = (r_co p a * ∫ (x : Space), R.bf a x * R.bf b x) * r_co q b
  have := h.1.2.2.2.2.2.1
  --> this : r_n ≤ o_ns
  rw [o_S0, S_eq hB hO h (by omega) (by omega) (by omega) (by omega), sf_eq h ha, sf_eq h hb]
  --> ⊢ r_co p a * ((∫ (y : Space), wt 12 y * (R.bf a y * R.bf b y)) * r_co q b) = …
  simp only [wt_one h, one_mul, mul_assoc]

theorem one_body {f} (hf : Test f) : quad r_n o_M (fun p => ∫ x, phi p x * f x) ≤ form₁ vtot f f := by
  have hq := h.2.2.2.2.2.1
  have tb := fun i hi => trial_sf h (hq i hi).1
  --> tb : ∀ i < o_nq, Trial (sf (o_qb i))
  have tl := fun i hi => trial_sf h (hq i hi).2.1
  --> tl : ∀ i < o_nq, Trial (sf (o_ql i))
  have sV (A) (lt : A < 3) := slow_fac hO (show 4 + A < 7 by omega) (nuc A)
  --> sV : ∀ A < 3, Slow fun y => fac (4 + A) ‖y - nuc A‖
  refine le_trans (goerisch (k := o_count) (ω := fun A y => fac A ‖y - nuc A‖) (nq := o_nq) (C := o_C) (Q := o_Q)
    (U := fun i => if o_qk i = 0 then sf (o_qb i) else fun _ => 0) (Y := fun i => if o_qk i = 0 then fun _ => 0 else sf (o_qb i))
    (H := fun A i => if o_qk i = 0 then fun x => -sf (o_ql i) x / 2 + fac (4 + A) ‖x - nuc A‖ * sf (o_qb i) x else fun _ => 0)
    (by norm_num) (trial_phi hA) (fun A lt => ⟨(hO.2.2.2.1 A lt).1.le, sV A lt, slow_fac hO (by omega) _,
      (slow_inv hO lt).comp_real (by fun_prop), fun _ => fac_pos hO lt _, index_le hO lt⟩) h.1.2.2.2.1
    (fun i hi => by split_ifs; exacts [tb i hi, Trial.zero]) (fun i hi => by split_ifs; /-> i : ℕ;  hi : i < o_nq;  h✝ : o_qk i = 0  ⊢ Rapid fun x => 0 -/ exacts [Rapid.zero, (tb i hi).rapid])
    (fun A lt i hi => ?_) (fun A lt i hi j hj => ?_) (fun A lt x => ?_) (fun j hj z => ?_) h.2.2.2.2.2.2.2.2.1 hf.trial) (parts_le hO hf)
  --> A : ℕ;  lt : A < 3;  i : ℕ;  hi : i < o_nq
  --> ⊢ Rapid (if o_qk i = 0 then fun x => -sf (o_ql i) x / 2 + fac (4 + A) ‖x - nuc A‖ * sf (o_qb i) x else fun x => 0) ∧ ∀ (g : Space → ℝ), Trial g → form₁ (fun y => fac (4 + A) ‖y - nuc A‖) (if o_qk i = 0 then sf (o_qb i) else fun x => 0) g = ∫ (x : Space), (if o_qk i = 0 then fun x => -sf (o_ql i) x / 2 + fac (4 + A) ‖x - nuc A‖ * sf (o_qb i) x else fun x => 0) x * g x
  · split_ifs with k
    --> k : o_qk i = 0
    --> ⊢ (Rapid …) ∧ ∀ (g : Space → ℝ), Trial g → form₁ (fun y => fac (4 + A) ‖y - nuc A‖) (sf (o_qb i)) g = ∫ (x : Space), (fun x => …) x * g x
    · exact ⟨((tl i hi).rapid.neg.div_const _).add ((tb i hi).rapid.slow_mul (sV A lt)), fun g hg => green_sf h hi k (sV A lt) hg⟩
    --> k : ¬o_qk i = 0
    --> ⊢ (Rapid fun x => 0) ∧ ∀ (g : Space → ℝ), Trial g → form₁ (fun y => fac (4 + A) ‖y - nuc A‖) (fun x => 0) g = ∫ (x : Space), (fun x => 0) x * g x
    · exact ⟨Rapid.zero, fun g _ => by simp [form₁, pd]⟩
  --> A : ℕ;  lt : A < 3;  i : ℕ;  hi : i < o_nq;  j : ℕ;  hj : j < o_nq  ⊢ (long)
  · let Is (v : ℝ) (F : Space → ℝ) := Integrable F ∧ v = ∫ y, F y
    have S {w a b} (hw : w < 13) (ha : a < o_ns) (hb : b < o_ns) (ok) : Is (o_S w a b) fun y => wt w y * (sf a y * sf b y) :=
      ⟨(((trial_sf h ha).rapid.mul_slow (trial_sf h hb).slow).slow_mul (slow_wt hO hw)).integrable, S_eq hB hO h hw ha hb ok⟩
    have add {u v F G} (a : Is u F) (b : Is v G) : Is (u + v) fun y => F y + G y := ⟨a.1.add b.1, by rw [integral_add a.1 b.1, ← a.2, ← b.2]⟩
    have sub {u v F G} (a : Is u F) (b : Is v G) : Is (u - v) fun y => F y - G y := ⟨a.1.sub b.1, by rw [integral_sub a.1 b.1, ← a.2, ← b.2]⟩
    have div {u F c} (a : Is u F) : Is (u / c) fun y => F y / c := ⟨a.1.div_const _, by rw [integral_div, ← a.2]⟩
    have mul {u F c} (a : Is u F) : Is (c * u) fun y => c * F y := ⟨a.1.const_mul _, by rw [integral_const_mul, ← a.2]⟩
    have neg {u F} (a : Is u F) : Is (-u) fun y => -F y := ⟨a.1.neg, by rw [integral_neg, ← a.2]⟩
    have fin {u F} {G : Space → ℝ} (a : Is u F) (e : ∀ y, F y = G y) : u = ∫ y, G y := a.2.trans (congrArg _ (funext e))
    have base (i) (hi : i < o_nq) (k : o_qk i = 0) := fun m hm => (((hq i hi).2.2.resolve_left (not_not.2 k)).2.1 m hm).1
    --> base : ∀ i < o_nq, o_qk i = 0 → ∀ m < o_sn (o_qb i), o_cb (o_si (o_qb i) m) ≠ 0  ⊢ (long)
    obtain ⟨bi, li, -⟩ := hq i hi
    --> bi : o_qb i < o_ns;  li : o_ql i < o_ns  ⊢ (long)
    obtain ⟨bj, lj, -⟩ := hq j hj
    --> bj : o_qb j < o_ns;  lj : o_ql j < o_ns  ⊢ (long)
    have w (y) : wt (4 * A) y = fac A ‖y - nuc A‖ ∧ wt (4 * A + 1) y = fac A ‖y - nuc A‖ * fac (4 + A) ‖y - nuc A‖ ∧
        wt (4 * A + 2) y = fac (4 + A) ‖y - nuc A‖ ∧ wt (4 * A + 3) y = fac A ‖y - nuc A‖ * fac (4 + A) ‖y - nuc A‖ * fac (4 + A) ‖y - nuc A‖ := by
      simp [wt_eq, o_f1, o_f2, o_f3, fac_one h, Nat.mul_add_div]
    have S0 {a b} (ha : a < o_ns) (hb : b < o_ns) := S (w := 4 * A) (by omega) ha hb (by omega)
    --> S0 : ∀ {a b : ℕ}, a < o_ns → b < o_ns → Is (o_S (4 * A) a b) fun y => wt (4 * A) y * (sf a y * sf b y)
    --> ⊢ (long)
    have S1 {a b} (ha : a < o_ns) (hb : b < o_ns) := S (w := 4 * A + 1) (by omega) ha hb (by omega)
    --> S1 : ∀ {a b : ℕ}, a < o_ns → b < o_ns → Is (o_S (4 * A + 1) a b) fun y => wt (4 * A + 1) y * (sf a y * sf b y)
    --> ⊢ (long)
    have S4 {a b} (ha : a < o_ns) (hb : b < o_ns) := S (w := 12) (by omega) ha hb (by omega)
    --> S4 : ∀ {a b : ℕ}, a < o_ns → b < o_ns → Is (o_S 12 a b) fun y => wt 12 y * (sf a y * sf b y)
    --> ⊢ (long)
    unfold o_Q
    split_ifs with a b b
    --> a : o_qk i = 0;  b : o_qk j = 0  ⊢ (long)
    · exact fin (sub (add (add (sub (sub (S (by omega) bi bj fun _ => ⟨base i hi a, base j hj b⟩) (div (S4 li bj))) (div (S0 li lj)))
        (div (S1 li bj))) (div (S1 bi lj))) (S (by omega) bi bj fun _ => ⟨base i hi a, base j hj b⟩)) fun y => by simp only [w, wt_one h]; /-> y : Space  ⊢ (long) -/ ring
    --> a : o_qk i = 0;  b : ¬o_qk j = 0
    --> ⊢ o_S (4 * A + 1) (o_qb i) (o_qb j) - o_S (4 * A) (o_ql i) (o_qb j) / 2 = ∫ (x : Space), ((fun x => -sf (o_ql i) x / 2 + fac (4 + A) ‖x - nuc A‖ * sf (o_qb i) x) x - 2 * (fun x => 0) x) * (fun x => 0) x - fac A ‖x - nuc A‖ * (((fun x => -sf (o_ql i) x / 2 + fac (4 + A) ‖x - nuc A‖ * sf (o_qb i) x) x - (fun x => 0) x) * ((fun x => 0) x - sf (o_qb j) x))
    · exact fin (sub (S1 bi bj) (div (S0 li bj))) fun y => by simp only [w]; /-> y : Space  ⊢ fac A ‖y - nuc A‖ * fac (4 + A) ‖y - nuc A‖ * (sf (o_qb i) y * sf (o_qb j) y) - fac A ‖y - nuc A‖ * (sf (o_ql i) y * sf (o_qb j) y) / 2 = (-sf (o_ql i) y / 2 + fac (4 + A) ‖y - nuc A‖ * sf (o_qb i) y - 2 * 0) * 0 - fac A ‖y - nuc A‖ * ((-sf (o_ql i) y / 2 + fac (4 + A) ‖y - nuc A‖ * sf (o_qb i) y - 0) * (0 - sf (o_qb j) y)) -/ ring
    --> a : ¬o_qk i = 0;  b : o_qk j = 0
    --> ⊢ o_S (4 * A + 1) (o_qb i) (o_qb j) - o_S (4 * A) (o_qb i) (o_ql j) / 2 - 2 * o_S 12 (o_qb i) (o_qb j) = ∫ (x : Space), ((fun x => 0) x - 2 * sf (o_qb i) x) * sf (o_qb j) x - fac A ‖x - nuc A‖ * (((fun x => 0) x - sf (o_qb i) x) * ((fun x => -sf (o_ql j) x / 2 + fac (4 + A) ‖x - nuc A‖ * sf (o_qb j) x) x - (fun x => 0) x))
    · exact fin (sub (sub (S1 bi bj) (div (S0 bi lj))) (mul (S4 bi bj))) fun y => by simp only [w, wt_one h]; /-> y : Space  ⊢ fac A ‖y - nuc A‖ * fac (4 + A) ‖y - nuc A‖ * (sf (o_qb i) y * sf (o_qb j) y) - fac A ‖y - nuc A‖ * (sf (o_qb i) y * sf (o_ql j) y) / 2 - 2 * (1 * (sf (o_qb i) y * sf (o_qb j) y)) = (0 - 2 * sf (o_qb i) y) * sf (o_qb j) y - fac A ‖y - nuc A‖ * ((0 - sf (o_qb i) y) * (-sf (o_ql j) y / 2 + fac (4 + A) ‖y - nuc A‖ * sf (o_qb j) y - 0)) -/ ring
    --> a : ¬o_qk i = 0;  b : ¬o_qk j = 0
    --> ⊢ -o_S (4 * A) (o_qb i) (o_qb j) = ∫ (x : Space), ((fun x => 0) x - 2 * sf (o_qb i) x) * (fun x => 0) x - fac A ‖x - nuc A‖ * (((fun x => 0) x - sf (o_qb i) x) * ((fun x => 0) x - sf (o_qb j) x))
    · exact fin (neg (S0 bi bj)) fun y => by simp only [w]; /-> y : Space  ⊢ -(fac A ‖y - nuc A‖ * (sf (o_qb i) y * sf (o_qb j) y)) = (0 - 2 * sf (o_qb i) y) * 0 - fac A ‖y - nuc A‖ * ((0 - sf (o_qb i) y) * (0 - sf (o_qb j) y)) -/ ring
  --> A : ℕ;  lt : A < 3;  x : ℕ → ℝ
  --> ⊢ quad (r_n + o_na) (o_G A) x = quad o_nq (o_Q A) fun i => ∑ j ∈ range (r_n + o_na), x j * o_C A j i
  · have z := h.2.2.2.2.2.2.2.1 A lt
    --> z : ∀ i < o_nq, (∀ j < o_nq, o_qc i = o_qc j ∨ o_Ql A i j = 0) ∧ ∀ j < r_n + o_na, o_qc i = o_xc j ∨ o_C A j i = 0
    have q0 := h.1.2.2.2.2.1
    --> q0 : o_nq0 ≤ o_nq
    have T (j) (hj : j < r_n + o_na) (i) (hi : i < o_nq) : o_T A j i = ∑ k ∈ range o_nq, o_Ql A i k * o_C A j k := by
      simp only [o_T]
      --> ⊢ (if o_qc i ≠ o_xc j then 0 else ∑ t ∈ range (i + 1 - o_qo (o_qc i)), o_Ql A i (o_qo (o_qc i) + t) * o_C A j (o_qo (o_qc i) + t)) = …
      split_ifs with c
      --> c : o_qc i ≠ o_xc j  ⊢ 0 = ∑ k ∈ range o_nq, o_Ql A i k * o_C A j k
      · refine (sum_eq_zero fun k hk => mul_eq_zero.2 ?_).symm
        --> k : ℕ;  hk : k ∈ range o_nq  ⊢ o_Ql A i k = 0 ∨ o_C A j k = 0
        rw [mem_range] at hk
        --> hk : k < o_nq
        rcases (z i hi).1 k hk with e | e
        --> e : o_qc i = o_qc k
        · exact .inr (((z k hk).2 j hj).resolve_left (by omega))
        --> e : o_Ql A i k = 0
        · exact .inl e
      --> c : ¬o_qc i ≠ o_xc j
      --> ⊢ ∑ t ∈ range (i + 1 - o_qo (o_qc i)), o_Ql A i (o_qo (o_qc i) + t) * o_C A j (o_qo (o_qc i) + t) = ∑ k ∈ range o_nq, o_Ql A i k * o_C A j k
      refine sum_window hi (f := fun k => o_Ql A i k * o_C A j k) fun k hk out => mul_eq_zero_of_left ?_ _
      --> k : ℕ;  hk : k < o_nq;  out : k < o_qo (o_qc i) ∨ i.succ ≤ k  ⊢ o_Ql A i k = 0
      rcases out with o | o
      --> o : k < o_qo (o_qc i)
      · refine ((z i hi).1 k hk).resolve_left ?_
        --> ⊢ ¬o_qc i = o_qc k
        simp only [o_qo, o_qc] at o ⊢; /-> o : k < if (if i < o_nq0 then 0 else 1) = 0 then 0 else o_nq0  ⊢ ¬(if i < o_nq0 then 0 else 1) = if k < o_nq0 then 0 else 1 -/ split_ifs at o ⊢ <;> omega
      --> o : i.succ ≤ k
      · rw [o_Ql, if_neg (by omega), if_neg (by omega), add_zero]
    have l (c) : quad o_nq (o_Q A) c = quad o_nq (o_Ql A) c := by
      unfold o_Ql
      --> ⊢ quad o_nq (o_Q A) c = quad o_nq (fun i j => (if j ≤ i then o_Q A i j else 0) + if j < i then o_Q A j i else 0) c
      rw [quad_add, ← quad_transpose (A := fun i j => if j < i then o_Q A j i else 0), ← quad_add]
      --> ⊢ quad o_nq (o_Q A) c = quad o_nq (fun i j => (if j ≤ i then o_Q A i j else 0) + if i < j then o_Q A i j else 0) c
      exact quad_congr (fun i _ j _ => by split_ifs <;> first | omega | simp) _
    rw [l, quad_conj]
    --> ⊢ quad (r_n + o_na) (o_G A) x = ∑ a ∈ range (r_n + o_na), ∑ b ∈ range (r_n + o_na), (x a * ∑ i ∈ range o_nq, ∑ j ∈ range o_nq, o_C A a i * o_Ql A i j * o_C A b j) * x b
    refine quad_congr (fun k hk j hj => ?_) _
    --> k : ℕ;  hk : k < r_n + o_na;  j : ℕ;  hj : j < r_n + o_na
    --> ⊢ o_G A k j = ∑ i ∈ range o_nq, ∑ j_1 ∈ range o_nq, o_C A k i * o_Ql A i j_1 * o_C A j j_1
    simp only [mul_assoc, ← mul_sum]
    --> ⊢ o_G A k j = ∑ x ∈ range o_nq, o_C A k x * ∑ i ∈ range o_nq, o_Ql A x i * o_C A j i
    rw [← sum_lt' fun i hi => congrArg (o_C A k i * ·) (T j hj i hi)]
    --> ⊢ o_G A k j = ∑ p ∈ range o_nq, o_C A k p * o_T A j p
    have T0 (i) (c : o_qc i ≠ o_xc j) : o_T A j i = 0 := if_pos c
    simp only [o_G]
    --> ⊢ (if o_xc k ≠ o_xc j then 0 else ∑ t ∈ range (o_qe (o_xc j) - o_qo (o_xc j)), o_C A k (o_qo (o_xc j) + t) * o_T A j (o_qo (o_xc j) + t)) = …
    split_ifs with c
    --> c : o_xc k ≠ o_xc j  ⊢ 0 = ∑ p ∈ range o_nq, o_C A k p * o_T A j p
    · refine (sum_eq_zero fun i hi => mul_eq_zero.2 ?_).symm
      --> i : ℕ;  hi : i ∈ range o_nq  ⊢ o_C A k i = 0 ∨ o_T A j i = 0
      exact ((z i (mem_range.1 hi)).2 k hk).symm.imp_right fun e => T0 i (by omega)
    --> c : ¬o_xc k ≠ o_xc j
    --> ⊢ ∑ t ∈ range (o_qe (o_xc j) - o_qo (o_xc j)), o_C A k (o_qo (o_xc j) + t) * o_T A j (o_qo (o_xc j) + t) = ∑ p ∈ range o_nq, o_C A k p * o_T A j p
    refine sum_window (by unfold o_qe; split_ifs <;> omega) (f := fun i => o_C A k i * o_T A j i) fun i hi o => mul_eq_zero_of_right _ (T0 i ?_)
    --> i : ℕ;  hi : i < o_nq;  o : i < o_qo (o_xc j) ∨ o_qe (o_xc j) ≤ i  ⊢ o_qc i ≠ o_xc j
    simp only [o_qo, o_qe, o_qc] at o ⊢; /-> o : (i < if o_xc j = 0 then 0 else o_nq0) ∨ (if o_xc j = 0 then o_nq0 else o_nq) ≤ i  ⊢ (if i < o_nq0 then 0 else 1) ≠ o_xc j -/ split_ifs at o ⊢ <;> omega
  --> j : ℕ;  hj : j < r_n + o_na;  z : Space
  --> ⊢ ∑ i ∈ range o_nq, (∑ A ∈ range 3, o_th A * o_C A j i) * (if o_qk i = 0 then fun x => 0 else sf (o_qb i)) z = ∑ p ∈ range r_n, o_W j p * phi p z
  trans ∑ a ∈ range r_n, o_WA j a * R.bf a z
  --> ⊢ … = ∑ a ∈ range r_n, o_WA j a * R.bf a z
  · trans ∑ a ∈ range r_n, ∑ i ∈ range o_nq, if o_qk i ≠ 0 ∧ o_qb i = a then o_WA j a * R.bf a z else 0
    --> ⊢ … = ∑ a ∈ range r_n, ∑ i ∈ range o_nq, if o_qk i ≠ 0 ∧ o_qb i = a then o_WA j a * R.bf a z else 0
    · rw [sum_comm (s := range r_n)]
      --> ⊢ … = ∑ y ∈ range o_nq, ∑ x ∈ range r_n, if o_qk y ≠ 0 ∧ o_qb y = x then o_WA j x * R.bf x z else 0
      refine sum_lt' fun i _ => ?_
      --> i : ℕ;  x✝ : i < o_nq
      --> ⊢ … = ∑ x ∈ range r_n, if o_qk i ≠ 0 ∧ o_qb i = x then o_WA j x * R.bf x z else 0
      have t := (hO.2.2.2.1 0 (by omega)).1.ne'
      --> t : o_th 0 ≠ 0
      by_cases k : o_qk i = 0
      --> k : o_qk i = 0
      · simp [k]
      --> k : ¬o_qk i = 0
      have e : ∑ A ∈ range 3, o_th A * o_C A j i = if o_qb i < r_n then o_WA j (o_qb i) else 0 := by
        simp only [sum_range_succ, sum_range_zero, o_C, k, ne_eq, not_false_eq_true, and_true, if_true, one_ne_zero, if_false,
          OfNat.ofNat_ne_zero, mul_div_cancel₀ _ t]; /-> ⊢ 0 + ((if o_qb i < r_n then o_WA j (o_qb i) else 0) - o_th 1 * o_Cd 1 j i - o_th 2 * o_Cd 2 j i) + o_th 1 * o_Cd 1 j i + o_th 2 * o_Cd 2 j i = … -/ ring
      by_cases b : o_qb i < r_n <;> simp [e, k, b, sf_eq h]
    --> ⊢ (∑ a ∈ range r_n, ∑ i ∈ range o_nq, if o_qk i ≠ 0 ∧ o_qb i = a then o_WA j a * R.bf a z else 0) = …
    · refine sum_lt' fun a ha => ?_
      --> a : ℕ;  ha : a < r_n
      --> ⊢ (∑ i ∈ range o_nq, if o_qk i ≠ 0 ∧ o_qb i = a then o_WA j a * R.bf a z else 0) = o_WA j a * R.bf a z
      have := h.2.2.2.2.2.2.1 a ha
      --> this : (∑ i ∈ range o_nq, if o_qk i ≠ 0 ∧ o_qb i = a then 1 else 0) = 1
      rw [← card_filter] at this; /-> this : #({i ∈ range o_nq | o_qk i ≠ 0 ∧ o_qb i = a}) = 1 -/ rw [← sum_filter, sum_const, this, one_smul]
  --> ⊢ ∑ a ∈ range r_n, o_WA j a * R.bf a z = ∑ p ∈ range r_n, o_W j p * phi p z
  simp only [o_WA, phi, R.chi, sum_mul, mul_sum, mul_assoc]; /-> ⊢ ∑ x ∈ range r_n, ∑ x_1 ∈ range r_n, o_W j x_1 * (r_w x_1 * (r_co x_1 x * R.bf x z)) = ∑ x ∈ range r_n, ∑ i ∈ range r_n, o_W j x * (r_w x * (r_co x i * R.bf i z)) -/ exact sum_comm

end Ry
end
end

-- Module En
def En.Facts : Prop :=
  (∀ «i» : ℕ, «i» < Numerics.«e_n» → (((0.000001 : ℝ) ≤ (Numerics.«e_lo» «i»)) ∧ ((((Numerics.«e_x» («i» + (1 : ℕ))) = (0 : ℝ)) ∨ ((Numerics.«e_x» «i») < (Numerics.«e_x» («i» + (1 : ℕ))))) ∧ ((1 : ℝ) ≤ ((Numerics.«e_lo» «i») * (((if ((Numerics.«e_x» («i» + (1 : ℕ))) = (0 : ℝ)) then (0 : ℝ) else ((1 : ℝ) / (Numerics.«e_x» («i» + (1 : ℕ))))) - (Numerics.«e_long» (Numerics.«e_x» «i»))) + (0.0001 : ℝ))))))) ∧
  True
section
/-! The energy lies above a function of finitely many entries of the density matrices. -/
noncomputable section
namespace Ry
open QM Finset Numerics R

variable (hA : RA.Facts) (hB : RB.Facts) (hT : TA.Facts) (hU : TB.Facts) (hO : OA.Facts) (hQ : OB.Facts) (h : En.Facts)

include hB hO h in
theorem ker_spec {r : ℝ} (hr : 0 < r) : 0.000001 ≤ ker r ∧ (ker r)⁻¹ ≤ 1 / r - longRange r + 0.0001 := by
  have x0 (i) : 0 ≤ e_x i := by simp only [e_x]; /-> ⊢ 0 ≤ if i = 0 ∨ i = e_n then 0 else Real.exp (3.3 * ((↑i - 60000) / 60000) + 10.2 * ((↑i - 60000) / 60000) ^ 9 - 0.7) -/ split_ifs <;> positivity
  obtain ⟨i, hi, lo, up⟩ : ∃ i < e_n, e_x i ≤ r ∧ (e_x (i + 1) = 0 ∨ r ≤ e_x (i + 1)) := by
    have z0 : e_x 0 = 0 := by simp [e_x]
    have z1 : e_x e_n = 0 := by simp [e_x]
    have two : 2 ≤ e_n := by unfold e_n; /-> ⊢ 2 ≤ 120000 -/ norm_num
    generalize e_n = n at *
    --> n : ℕ;  z1 : e_x n = 0;  two : 2 ≤ n  ⊢ ∃ i < n, e_x i ≤ r ∧ (e_x (i + 1) = 0 ∨ r ≤ e_x (i + 1))
    rcases le_total (e_x (n - 1)) r with l | l
    --> l : e_x (n - 1) ≤ r
    · exact ⟨n - 1, by omega, l, .inl (by rwa [show n - 1 + 1 = n by omega])⟩
    --> l : r ≤ e_x (n - 1)
    · obtain ⟨i, hi, m⟩ := exists_mesh_cell e_x (m := n - 1) (by omega) ⟨z0.le.trans hr.le, l⟩
      --> i : ℕ;  hi : i < n - 1;  m : r ∈ Set.Icc (e_x i) (e_x (i + 1))
      exact ⟨i, by omega, m.1, .inr m.2⟩
  obtain ⟨p, -, q⟩ := h.1 i hi
  --> p : 1e-6 ≤ e_lo i
  --> q : 1 ≤ e_lo i * ((if e_x (i + 1) = 0 then 0 else 1 / e_x (i + 1)) - e_long (e_x i) + 1e-4)
  have l : e_lo i ≤ ker r := by
    by_cases z : e_x (i + 1) = 0
    --> z : e_x (i + 1) = 0
    · rw [e_lo, if_pos z]
      --> ⊢ e_tail (e_x i) ≤ ker r
      simp only [e_tail, ker, gsum]
      --> ⊢ (∑ j ∈ range r_kn, if r_kg j = 0 then r_kc j else min 0 (r_kc j) * Real.exp (-r_kg j * e_x i ^ 2)) ≤ ∑ j ∈ range r_kn, r_kc j * Real.exp (-r_kg j * r ^ 2)
      refine sum_le_sum fun j hj => ?_
      --> j : ℕ;  hj : j ∈ range r_kn
      --> ⊢ (if r_kg j = 0 then r_kc j else …) ≤ r_kc j * Real.exp (-r_kg j * r ^ 2)
      have g : 0 ≤ r_kg j := by first | exact hB.2.2.2.2.2.2.2.2.1 j (mem_range.1 hj) | exact hB.2.2.2.2.2.2.2.2.1 j hj
      split_ifs with c
      --> c : r_kg j = 0  ⊢ r_kc j ≤ r_kc j * Real.exp (-r_kg j * r ^ 2)
      · simp [c]
      --> c : ¬r_kg j = 0
      --> ⊢ min 0 (r_kc j) * Real.exp (-r_kg j * e_x i ^ 2) ≤ r_kc j * Real.exp (-r_kg j * r ^ 2)
      · simp only [neg_mul]
        --> ⊢ min 0 (r_kc j) * Real.exp (-(r_kg j * e_x i ^ 2)) ≤ r_kc j * Real.exp (-(r_kg j * r ^ 2))
        exact (mul_le_mul_of_nonpos_left (Real.exp_le_exp.2 (neg_le_neg (mul_le_mul_of_nonneg_left (pow_le_pow_left₀ (x0 i) lo 2) g)))
          (min_le_left _ _)).trans (mul_le_mul_of_nonneg_right (min_le_right _ _) (Real.exp_pos _).le)
    --> z : ¬e_x (i + 1) = 0
    · rw [e_lo, if_neg z]
      --> ⊢ e_P (e_x i) (e_x (i + 1)) 0 + ∑ k ∈ range 2, min 0 (e_P (e_x i) (e_x (i + 1)) (k + 1)) ≤ ker r
      exact Minorant.le (g := fun j => e_x (i + j)) (m := 1) (minorant_gsum r_kc hB.2.2.2.2.2.2.2.2.1 _ 2)
        (fun j hj => by obtain rfl : j = 0 := by omega
                        --> ⊢ … ≤ ∑ j ∈ range r_kn, qm_below_gaussian (r_kc j) (r_kg j) 2 (e_x (i + 0)) (e_x (i + (0 + 1))) 0 + ∑ k ∈ range 2, min 0 (∑ j ∈ range r_kn, qm_below_gaussian (r_kc j) (r_kg j) 2 (e_x (i + 0)) (e_x (i + (0 + 1))) (k + 1))
                        exact le_rfl) one_pos (x0 _) hr lo up
  have p0 : 0 < e_lo i := by linarith
  refine ⟨p.trans l, (inv_anti₀ p0 l).trans (((inv_le_iff_one_le_mul₀' p0).2 q).trans (add_le_add (sub_le_sub ?_ ?_) le_rfl))⟩
  --> ⊢ (if e_x (i + 1) = 0 then 0 else 1 / e_x (i + 1)) ≤ 1 / r
  · split_ifs with c
    --> c : e_x (i + 1) = 0  ⊢ 0 ≤ 1 / r
    · positivity
    --> c : ¬e_x (i + 1) = 0  ⊢ 1 / e_x (i + 1) ≤ 1 / r
    · exact one_div_le_one_div_of_le hr (up.resolve_left c)
  --> ⊢ longRange r ≤ e_long (e_x i)
  · refine sum_le_sum fun k hk => ?_
    --> k : ℕ;  hk : k ∈ range o_nb
    --> ⊢ o_kw k * (1 / √(o_kb k) ^ 3 * Real.exp (-(1 / o_kb k) * r ^ 2)) ≤ o_kw k * (1 / √(o_kb k) ^ 3 * Real.exp (-(1 / o_kb k) * e_x i ^ 2))
    obtain ⟨a, b⟩ := hO.2.2.1 k (mem_range.1 hk)
    --> a : 0 ≤ o_kw k;  b : 0 < o_kb k
    have := x0 i
    --> this : 0 ≤ e_x i
    simp only [neg_mul]; /-> ⊢ o_kw k * (1 / √(o_kb k) ^ 3 * Real.exp (-(1 / o_kb k * r ^ 2))) ≤ o_kw k * (1 / √(o_kb k) ^ 3 * Real.exp (-(1 / o_kb k * e_x i ^ 2))) -/ gcongr

include hA hB hT hU hO hQ h in
theorem energy_ge (n6 : 6 ≤ r_n) (c : ℕ) {N up : ℕ} (hup : up ≤ N) {ψ : Config N → ℝ} (hP : Pauli up ψ) (hψ : Test ψ) (one : ∫ x, ψ x ^ 2 = 1) :
    ∃ m : Modes (spinCount N up), Full m N r_n (coef orb up ψ) ∧
      o_const c N - 0.0001 * (∑ i : Fin N, (i : ℕ) : ℕ) + S2 r_n (fun p q => (o_M p q - t_F p q) * g1 m m.Ψ m.Ψ p q) +
      ∑ c ∈ range 4, S2 (t_np c) (fun i j => t_W c i j * hatc (g2 m m.Ψ m.Ψ) c i j) ≤
        (molecule N up nuclei).energy ψ + S4 r_n fun p q r s => t_U p q r s * g2 m m.Ψ m.Ψ p q r s := by
  have tφ := trial_orb hA
  --> tφ : ∀ (p : ℕ), Trial (orb p)
  obtain ⟨m, full, l1, l2⟩ := exists_modes (φ := orb) hup hP hψ.rapid one (fun p => (tφ p).rapid) (gram_phi hA hB hO hQ)
  --> m : Modes (spinCount N up);  full : Full m N r_n (coef orb up ψ)
  --> l1 : ∀ p < r_n, ∀ q < r_n, g1 m m.Ψ m.Ψ p q = ∑ σ ∈ range 2, spinRdm₁ up ψ σ (orb p) (orb q)
  --> l2 : ∀ p < r_n, ∀ q < r_n, ∀ r < r_n, ∀ s < r_n, g2 m m.Ψ m.Ψ p q r s = ∑ σ ∈ range 2, ∑ τ ∈ range 2, spinRdm₂ up ψ σ τ (orb p) (orb q) (orb r) (orb s)
  refine ⟨m, full, ?_⟩
  --> ⊢ ((o_const c N - 1e-4 * ↑(∑ i, ↑i) + S2 r_n fun p q => (o_M p q - t_F p q) * g1 m m.Ψ m.Ψ p q) + ∑ c ∈ range 4, S2 (t_np c) fun i j => t_W c i j * hatc (g2 m m.Ψ m.Ψ) c i j) ≤ (molecule N up nuclei).energy ψ + S4 r_n fun p q r s => t_U p q r s * g2 m m.Ψ m.Ψ p q r s
  have ks := fun r => ker_spec hB hO h (r := r)
  --> ks : ∀ (r : ℝ), 0 < r → 1e-6 ≤ ker r ∧ (ker r)⁻¹ ≤ 1 / r - longRange r + 1e-4
  have hI : Slow fun r => (ker r)⁻¹ := Slow.of_bounded (slow_ker hB).measurable.inv (max |(ker 0)⁻¹| (0.000001)⁻¹) fun r => by
    --> r : ℝ  ⊢ |(ker r)⁻¹| ≤ max |(ker 0)⁻¹| 1e-6⁻¹
    by_cases z : r = 0
    --> z : r = 0
    · rw [z]; /-> ⊢ |(ker 0)⁻¹| ≤ max |(ker 0)⁻¹| 1e-6⁻¹ -/ exact le_max_left _ _
    --> z : ¬r = 0
    have e : ker r = ker |r| := by simp only [ker, gsum, sq_abs]
    have := (ks |r| (abs_pos.2 z)).1
    --> this : 1e-6 ≤ ker |r|
    rw [e, abs_of_pos (inv_pos.2 (by linarith))]
    --> ⊢ (ker |r|)⁻¹ ≤ max |(ker 0)⁻¹| 1e-6⁻¹
    exact le_max_of_le_right (inv_anti₀ (by norm_num) this)
  have two := two_body hA hB hT hU n6 hI (fun r hr => by linarith [(ks r hr).1]) hP hψ m l2
  --> two : (∑ c ∈ range 4, S2 (t_np c) fun i j => t_W c i j * hatc (g2 m m.Ψ m.Ψ) c i j) ≤ ((S2 r_n fun p q => t_F p q * g1 m m.Ψ m.Ψ p q) + S4 r_n fun p q r s => t_U p q r s * g2 m m.Ψ m.Ψ p q r s) + ∑ i, ∑ j < i, ∫ (x : Config N), (ker ‖x i - x j‖)⁻¹ * ψ x ^ 2
  have wv := weight_vtot hO
  --> wv : Weight vtot
  have first : S2 r_n (fun p q => o_M p q * g1 m m.Ψ m.Ψ p q) ≤ ∑ i, ((∫ x, gradSqOf i ψ x) / 2 + ∫ x, vtot (x i) * ψ x ^ 2) := by
    have l (s) := lift_spin (t := range r_n) (M := fun p q => -o_M p q) (e := 0) s hup hψ wv (fun p _ => (tφ p).rapid) fun u hu => by
      --> s : ℕ;  u : Space → ℝ;  hu : Test u
      --> ⊢ 0 * ∫ (y : Space), u y ^ 2 ≤ form₁ vtot u u + ∑ a ∈ range r_n, ∑ b ∈ range r_n, -o_M a b * ((∫ (y : Space), orb a y * u y) * ∫ (y : Space), orb b y * u y)
      have := one_body hA hB hO hQ hu
      --> this : (quad r_n o_M fun p => ∫ (x : Space), phi p x * u x) ≤ form₁ vtot u u
      simp only [quad, mul_comm _ (o_M _ _), mul_assoc] at this
      --> this : ∑ x ∈ range r_n, ∑ x_1 ∈ range r_n, o_M x x_1 * ((∫ (x_2 : Space), phi x x_2 * u x_2) * ∫ (x : Space), phi x_1 x * u x) ≤ form₁ vtot u u
      simp only [neg_mul, sum_neg_distrib, zero_mul]
      --> ⊢ 0 ≤ form₁ vtot u u + -∑ x ∈ range r_n, ∑ x_1 ∈ range r_n, o_M x x_1 * ((∫ (y : Space), orb x y * u y) * ∫ (y : Space), orb x_1 y * u y)
      exact sub_nonneg.2 this
    --> l : ∀ (s : ℕ), (↑(spinCount N up s) * 0 * ∫ (x : Config N), ψ x ^ 2) - ∑ a ∈ range r_n, ∑ b ∈ range r_n, -o_M a b * spinRdm₁ up ψ s (orb a) (orb b) ≤ ∑ i with spin up i = s, ((∫ (x : Config N), gradSqOf i ψ x) / 2 + ∫ (x : Config N), vtot (x i) * ψ x ^ 2)
    refine le_of_eq_of_le ?_ (add_spins (l 0) (l 1))
    --> ⊢ … = (↑(spinCount N up 0) * 0 * ∫ (x : Config N), ψ x ^ 2) - ∑ a ∈ range r_n, ∑ b ∈ range r_n, -o_M a b * spinRdm₁ up ψ 0 (orb a) (orb b) + ((↑(spinCount N up 1) * 0 * ∫ (x : Config N), ψ x ^ 2) - ∑ a ∈ range r_n, ∑ b ∈ range r_n, -o_M a b * spinRdm₁ up ψ 1 (orb a) (orb b))
    rw [S2_congr fun p hp q hq => by rw [l1 p hp q hq]]
    --> ⊢ (S2 r_n fun p q => o_M p q * ∑ σ ∈ range 2, spinRdm₁ up ψ σ (orb p) (orb q)) = …
    simp only [sum2, S2, mul_add, sum_add_distrib, neg_mul, sum_neg_distrib]; /-> ⊢ ∑ x ∈ range r_n, ∑ x_1 ∈ range r_n, o_M x x_1 * spinRdm₁ up ψ 0 (orb x) (orb x_1) + ∑ x ∈ range r_n, ∑ x_1 ∈ range r_n, o_M x x_1 * spinRdm₁ up ψ 1 (orb x) (orb x_1) = … - -∑ x ∈ range r_n, ∑ x_1 ∈ range r_n, o_M x x_1 * spinRdm₁ up ψ 0 (orb x) (orb x_1) + (… - -∑ x ∈ range r_n, ∑ x_1 ∈ range r_n, o_M x x_1 * spinRdm₁ up ψ 1 (orb x) (orb x_1)) -/ ring
  have w := (regular_molecule N up nuclei).weight
  --> w : Weight (molecule N up nuclei).potential
  have i1 (i : Fin N) : Integrable fun x : Config N => vtot (x i) * ψ x ^ 2 := by fun_prop
  have i2 (i j : Fin N) : Integrable fun x : Config N => (ker ‖x i - x j‖)⁻¹ * ψ x ^ 2 :=
    ((hψ.rapid.pow 2).slow_mul (hI.comp_real (f := fun x : Config N => ‖x i - x j‖) (by fun_prop))).integrable
  have i0 := (hψ.rapid.pow 2).integrable.const_mul (o_const c N - 0.0001 * (∑ i : Fin N, (i : ℕ) : ℕ))
  --> i0 : Integrable (fun x => (o_const c N - 1e-4 * ↑(∑ i, ↑i)) * ψ x ^ 2) volume
  have j1 := integrable_finsetSum univ fun i _ => i1 i
  --> j1 : Integrable (fun a => ∑ i, vtot (a i) * ψ a ^ 2) volume
  have j2 (i) := integrable_finsetSum (Iio i) fun j _ => i2 i j
  --> j2 : ∀ (i : Fin N), Integrable (fun a => ∑ i_1 < i, (ker ‖a i - a i_1‖)⁻¹ * ψ a ^ 2) volume
  have j3 := integrable_finsetSum univ fun i _ => j2 i
  --> j3 : Integrable (fun a => ∑ i, ∑ i_1 < i, (ker ‖a i - a i_1‖)⁻¹ * ψ a ^ 2) volume
  have le := integral_mono_ae ((i0.fun_add j1).fun_add j3) (w.mul_rapid (hψ.rapid.pow 2)).integrable (ae_distinct.mono fun x hx => by
    --> x : Config N;  hx : ∀ (i j : Fin N), i ≠ j → x i ≠ x j
    --> ⊢ (fun i => (o_const c N - 1e-4 * ↑(∑ i, ↑i)) * ψ i ^ 2 + ∑ i_1, vtot (i i_1) * ψ i ^ 2 + ∑ i_1, ∑ i_2 < i_1, (ker ‖i i_1 - i i_2‖)⁻¹ * ψ i ^ 2) x ≤ (fun x => (molecule N up nuclei).potential x * ψ x ^ 2) x
    simp only [← sum_mul, ← add_mul]
    --> ⊢ (o_const c N - 1e-4 * ↑(∑ i, ↑i) + ∑ i, vtot (x i) + ∑ i, ∑ i_1 < i, (ker ‖x i - x i_1‖)⁻¹) * ψ x ^ 2 ≤ …
    refine mul_le_mul_of_nonneg_right (le_trans ?_ (potential_le hO c N up x)) (sq_nonneg _)
    --> ⊢ … + … ≤ o_const c N + ∑ i, vtot (x i) + ∑ i, ∑ j < i, (1 / ‖x i - x j‖ - longRange ‖x i - x j‖)
    have := sum_le_sum fun i (_ : i ∈ univ) => sum_le_sum fun j (hj : j ∈ Iio i) => (ks _ (norm_sub_pos_iff.2 (hx i j (mem_Iio.1 hj).ne'))).2
    --> this : ∑ i, ∑ i_1 < i, (ker ‖x i - x i_1‖)⁻¹ ≤ ∑ i, ∑ i_1 < i, (1 / ‖x i - x i_1‖ - longRange ‖x i - x i_1‖ + 1e-4)
    simp only [sum_add_distrib, sum_const, Fin.card_Iio, nsmul_eq_mul, ← sum_mul] at this
    --> this : … ≤ ∑ x_1, ∑ x_2 < x_1, (1 / ‖x x_1 - x x_2‖ - longRange ‖x x_1 - x x_2‖) + (∑ i, ↑↑i) * 1e-4
    push_cast; /-> ⊢ o_const c N - 1e-4 * ∑ x, ↑↑x + ∑ i, vtot (x i) + … ≤ … -/ linarith)
  --> le : ∫ (x : Config N), (o_const c N - 1e-4 * ↑(∑ i, ↑i)) * ψ x ^ 2 + ∑ i, vtot (x i) * ψ x ^ 2 + ∑ i, ∑ i_1 < i, (ker ‖x i - x i_1‖)⁻¹ * ψ x ^ 2 ≤ ∫ (x : Config N), (molecule N up nuclei).potential x * ψ x ^ 2
  rw [integral_add (i0.fun_add j1) j3, integral_add i0 j1, integral_const_mul, one, integral_finsetSum _ fun i _ => i1 i,
    integral_finsetSum _ fun i _ => j2 i] at le
  --> le : ((o_const c N - 1e-4 * ↑(∑ i, ↑i)) * 1 + ∑ i, ∫ (a : Config N), vtot (a i) * ψ a ^ 2) + ∑ i, ∫ (a : Config N), ∑ i_1 < i, (ker ‖a i - a i_1‖)⁻¹ * ψ a ^ 2 ≤ …
  simp only [integral_finsetSum _ fun j _ => i2 _ j] at le
  --> le : … + ∑ x, ∑ i < x, ∫ (a : Config N), (ker ‖a x - a i‖)⁻¹ * ψ a ^ 2 ≤ …
  rw [energy_eq w hψ.trial]
  --> ⊢ … ≤ (∑ i, (∫ (x : Config N), gradSqOf i ψ x) / (2 * (molecule N up nuclei).mass i) + ∫ (x : Fin N → Space), (molecule N up nuclei).potential x * ψ x ^ 2) + …
  simp only [show ∀ i, (molecule N up nuclei).mass i = 1 from fun _ => rfl, mul_one]
  --> ⊢ … ≤ (∑ x, (∫ (x_1 : Config N), gradSqOf x ψ x_1) / 2 + …) + …
  rw [sum_add_distrib] at first
  --> first : … ≤ ∑ x, (∫ (x_1 : Config N), gradSqOf x ψ x_1) / 2 + ∑ x, ∫ (x_1 : Config N), vtot (x_1 x) * ψ x_1 ^ 2
  have : S2 r_n (fun p q => (o_M p q - t_F p q) * g1 m m.Ψ m.Ψ p q) =
      S2 r_n (fun p q => o_M p q * g1 m m.Ψ m.Ψ p q) - S2 r_n fun p q => t_F p q * g1 m m.Ψ m.Ψ p q := by simp only [S2, sub_mul, sum_sub_distrib]
  linarith

end Ry
end
end

-- Module Model
section
/-! Inequalities that hold because some determinants are absent from the state. -/
noncomputable section
namespace Ry
open QM Finset
open SpinOrbitals (δ)
open Numerics (psd)

variable {count : ℕ → ℕ} {m : Modes count} (P : Parts m) {n : ℕ}

theorem Parts.pos_of_model {f0 : ℕ → ℝ} {f1 : ℕ → ℕ → ℕ → ℝ} {f2 : ℕ → ℕ → ℕ → ℕ → ℕ → ℝ} (h1 : Per f1) (h2 : Per f2)
    (p1 : ∀ k p q, (val p + val q) % 2 ≠ 0 → f1 k p q = 0)
    (p2 : ∀ k p q r s, (val p + val q + val r + val s) % 2 ≠ 0 → f2 k p q r s = 0)
    (h : ∀ k < 2, 0 ≤ f0 k * P.ν k + S2 n (fun p q => f1 k p q * g1 m (P.ψ k) (P.ψ k) p q) +
      S4 n fun p q r s => f2 k p q r s * g2 m (P.ψ k) (P.ψ k) p q r s) :
    P.Pos n f0 (fun k p q => f1 (k + val p) p q) fun k p q r s => f2 (k + (val p + val q)) p q r s := by
  rw [Parts.Pos, P.L1_shift h1 fun p _ => val p, P.L2_shift h2 fun p q _ _ => val p + val q, Parts.L0]
  --> ⊢ 0 ≤ (∑ k ∈ range 2, f0 k * P.ν k + ∑ k ∈ range 2, S2 n fun p q => f1 k p q * P.γ (k + val p) p q) + ∑ k ∈ range 2, S4 n fun p q r s => f2 k p q r s * P.Γ (k + (val p + val q)) p q r s
  simp only [← sum_add_distrib]
  --> ⊢ 0 ≤ ∑ x ∈ range 2, ((f0 x * P.ν x + S2 n fun p q => f1 x p q * P.γ (x + val p) p q) + S4 n fun p q r s => f2 x p q r s * P.Γ (x + (val p + val q)) p q r s)
  refine sum_nonneg fun k hk => (h k (mem_range.1 hk)).trans_eq (congrArg₂ _ (congrArg _ ?_) ?_)
  --> k : ℕ;  hk : k ∈ range 2
  --> ⊢ (S2 n fun p q => f1 k p q * g1 m (P.ψ k) (P.ψ k) p q) = S2 n fun p q => f1 k p q * P.γ (k + val p) p q
  · refine S2_congr fun p _ q _ => ?_
    --> p : ℕ;  x✝¹ : p < n;  q : ℕ;  x✝ : q < n
    --> ⊢ f1 k p q * g1 m (P.ψ k) (P.ψ k) p q = f1 k p q * P.γ (k + val p) p q
    by_cases e : (val p + val q) % 2 = 0
    --> e : (val p + val q) % 2 = 0
    · rw [P.γ_eq k k]
    --> e : ¬(val p + val q) % 2 = 0
    · simp [p1 k p q e]
  --> k : ℕ;  hk : k ∈ range 2
  --> ⊢ (S4 n fun p q r s => f2 k p q r s * g2 m (P.ψ k) (P.ψ k) p q r s) = S4 n fun p q r s => f2 k p q r s * P.Γ (k + (val p + val q)) p q r s
  · refine S4_congr fun p _ q _ r _ s _ => ?_
    --> p : ℕ;  x✝³ : p < n;  q : ℕ;  x✝² : q < n;  r : ℕ;  x✝¹ : r < n;  s : ℕ;  x✝ : s < n
    --> ⊢ f2 k p q r s * g2 m (P.ψ k) (P.ψ k) p q r s = f2 k p q r s * P.Γ (k + (val p + val q)) p q r s
    by_cases e : (val p + val q + val r + val s) % 2 = 0
    --> e : (val p + val q + val r + val s) % 2 = 0
    · rw [P.Γ_eq k k]
    --> e : ¬(val p + val q + val r + val s) % 2 = 0
    · simp [p2 k p q r s e]

def poly (G : ℕ) (l0 : ℝ) (l1 : ℕ → ℝ) (l2 : ℕ → ℕ → ℝ) (x : ℕ → ℕ) : ℝ :=
  l0 + ∑ g ∈ range G, if x g = 0 then 0 else x g * (l1 g + ∑ h ∈ range G, l2 g h * x h)

def inGrp (grp : ℕ → ℕ) (g p : ℕ) : ℕ := if grp (p / 2) = g then 1 else 0

theorem diagonal_model (u : Fock) {G : ℕ} {grp : ℕ → ℕ} (hg : ∀ p < n, grp p < G) (l0 l1 l2) :
    l0 * inner ℝ u u + S2 n (fun p q => (if p = q then l1 (grp p) + l2 (grp p) (grp p) else 0) * g1 m u u p q) +
      S4 n (fun p q r s => (if p = r ∧ q = s then l2 (grp p) (grp q) else 0) * g2 m u u p q r s) =
    ∑ b ∈ range (2 ^ (2 * n)), poly G l0 l1 l2 (fun g => cnt (inGrp grp g) (2 * n) b) *
      inner ℝ (pat m b (2 * n) u) (pat m b (2 * n) u) := by
  let o (b p : ℕ) : ℝ := bit b (2 * p + 0) + bit b (2 * p + 1)
  let w (b : ℕ) := inner ℝ (pat m b (2 * n) u) (pat m b (2 * n) u)
  have e1 (p) (hp : p < n) : g1 m u u p p = ∑ b ∈ range (2 ^ (2 * n)), o b p * w b := by
    have e (R) (h : R < 2 * n) : inner ℝ (m.a R u) (m.a R u) = ∑ b ∈ range (2 ^ (2 * n)), bit b R * w b := by
      rw [← m.adjoint, complete m (2 * n)]; /-> ⊢ ∑ b ∈ range (2 ^ (2 * n)), inner ℝ ((pat m b (2 * n)) ((m.c R) ((m.a R) u))) ((pat m b (2 * n)) u) = … -/ simp only [pat_n m h, real_inner_smul_left, w]
    rw [g1, sum2, e _ (by omega), e _ (by omega)]; /-> ⊢ ∑ b ∈ range (2 ^ (2 * n)), ↑(bit b (2 * p + 0)) * w b + ∑ b ∈ range (2 ^ (2 * n)), ↑(bit b (2 * p + 1)) * w b = … -/ simp only [o, add_mul, sum_add_distrib]
  have e2 (p) (hp : p < n) (q) (hq : q < n) : g2 m u u p q p q + δ p q * g1 m u u p q =
      ∑ b ∈ range (2 ^ (2 * n)), o b p * o b q * w b := by
    have e (R) (h : R < 2 * n) (S) (h' : S < 2 * n) : inner ℝ (m.a S (m.a R u)) (m.a S (m.a R u)) =
        ∑ b ∈ range (2 ^ (2 * n)), bit b R * bit b S * w b - δ R S * inner ℝ (m.a R u) (m.a S u) := by
      have := m.inner_c R S (m.a R u) (m.a S u)
      --> this : inner ℝ ((m.c R) ((m.a R) u)) ((m.c S) ((m.a S) u)) = δ R S * inner ℝ ((m.a R) u) ((m.a S) u) - inner ℝ ((m.a S) ((m.a R) u)) ((m.a R) ((m.a S) u))
      rw [complete m (2 * n), m.aa R S, inner_neg_right] at this
      --> this : ∑ b ∈ range (2 ^ (2 * n)), inner ℝ ((pat m b (2 * n)) ((m.c R) ((m.a R) u))) ((pat m b (2 * n)) ((m.c S) ((m.a S) u))) = … - -inner ℝ ((m.a S) ((m.a R) u)) ((m.a S) ((m.a R) u))
      simp only [pat_n m h, real_inner_smul_left] at this
      --> this : ∑ x ∈ range (2 ^ (2 * n)), ↑(bit x R) * inner ℝ ((pat m x (2 * n)) u) ((pat m x (2 * n)) ((m.c S) ((m.a S) u))) = …
      simp only [pat_n m h', real_inner_smul_right, ← mul_assoc] at this
      --> this : ∑ x ∈ range (2 ^ (2 * n)), ↑(bit x R) * ↑(bit x S) * inner ℝ ((pat m x (2 * n)) u) ((pat m x (2 * n)) u) = …
      simp only [w]; /-> ⊢ … = ∑ x ∈ range (2 ^ (2 * n)), ↑(bit x R) * ↑(bit x S) * inner ℝ ((pat m x (2 * n)) u) ((pat m x (2 * n)) u) - … -/ linarith
    simp (disch := omega) only [g2, g1, sum2, e, d00, d01, d10, d11, o, add_mul, mul_add, sum_add_distrib]; ring
  have gs (b) (f : ℕ → ℝ) : ∑ g ∈ range G, f g * cnt (inGrp grp g) (2 * n) b = ∑ p ∈ range n, f (grp p) * o b p := by
    simp only [cnt, sum_modes, Nat.cast_sum, mul_sum (s := range n)]
    --> ⊢ ∑ x ∈ range G, ∑ i ∈ range n, f x * ∑ x_1 ∈ range 2, ↑(inGrp grp x (2 * i + x_1) * bit b (2 * i + x_1)) = ∑ p ∈ range n, f (grp p) * o b p
    rw [sum_comm]
    --> ⊢ ∑ y ∈ range n, ∑ x ∈ range G, f x * ∑ x_1 ∈ range 2, ↑(inGrp grp x (2 * y + x_1) * bit b (2 * y + x_1)) = ∑ p ∈ range n, f (grp p) * o b p
    refine sum_lt fun p hp => ?_
    --> p : ℕ;  hp : p < n
    --> ⊢ ∑ x ∈ range G, f x * ∑ x_1 ∈ range 2, ↑(inGrp grp x (2 * p + x_1) * bit b (2 * p + x_1)) = f (grp p) * o b p
    rw [sum_eq_single_of_mem (grp p) (mem_range.2 (hg p hp)) fun g _ h => by
      --> g : ℕ;  x✝ : g ∈ range G;  h : g ≠ grp p
      --> ⊢ f g * ∑ x ∈ range 2, ↑(inGrp grp g (2 * p + x) * bit b (2 * p + x)) = 0
      simp [sum2, inGrp, show (2 * p + 1) / 2 = p by omega, h.symm]]
    --> ⊢ f (grp p) * ∑ x ∈ range 2, ↑(inGrp grp (grp p) (2 * p + x) * bit b (2 * p + x)) = f (grp p) * o b p
    simp [sum2, inGrp, o, show (2 * p + 1) / 2 = p by omega]
  have pe (b) : poly G l0 l1 l2 (fun g => cnt (inGrp grp g) (2 * n) b) =
      l0 + ∑ p ∈ range n, (l1 (grp p) + ∑ q ∈ range n, l2 (grp p) (grp q) * o b q) * o b p := by
    rw [poly, ← gs b fun g => l1 g + ∑ q ∈ range n, l2 g (grp q) * o b q]
    --> ⊢ (l0 + ∑ g ∈ range G, if cnt (inGrp grp g) (2 * n) b = 0 then 0 else ↑(cnt (inGrp grp g) (2 * n) b) * (l1 g + ∑ h ∈ range G, l2 g h * ↑(cnt (inGrp grp h) (2 * n) b))) = l0 + ∑ g ∈ range G, (l1 g + ∑ q ∈ range n, l2 g (grp q) * o b q) * ↑(cnt (inGrp grp g) (2 * n) b)
    refine congrArg _ (sum_lt fun g _ => ?_)
    --> g : ℕ;  x✝ : g < G  ⊢ (if cnt (inGrp grp g) (2 * n) b = 0 then 0 else …) = …
    rw [gs]; split_ifs with h
    --> h : cnt (inGrp grp g) (2 * n) b = 0
    --> ⊢ 0 = (l1 g + ∑ p ∈ range n, l2 g (grp p) * o b p) * ↑(cnt (inGrp grp g) (2 * n) b)
    · simp [h]
    --> h : ¬cnt (inGrp grp g) (2 * n) b = 0
    --> ⊢ ↑(cnt (inGrp grp g) (2 * n) b) * (l1 g + ∑ p ∈ range n, l2 g (grp p) * o b p) = (l1 g + ∑ p ∈ range n, l2 g (grp p) * o b p) * ↑(cnt (inGrp grp g) (2 * n) b)
    · ring
  simp only [pe, add_mul l0, sum_add_distrib (s := range (2 ^ _)), ← mul_sum, ← complete, add_assoc]
  --> ⊢ l0 * inner ℝ u u + ((S2 n …) + …) = l0 * inner ℝ u u + ∑ x ∈ range (2 ^ (2 * n)), (∑ p ∈ range n, (l1 (grp p) + ∑ q ∈ range n, l2 (grp p) (grp q) * o x q) * o x p) * inner ℝ ((pat m x (2 * n)) u) ((pat m x (2 * n)) u)
  congr 1
  --> ⊢ ((S2 n fun p q => (if p = q then l1 (grp p) + l2 (grp p) (grp p) else 0) * g1 m u u p q) + S4 n fun p q r s => (if p = r ∧ q = s then l2 (grp p) (grp q) else 0) * g2 m u u p q r s) = ∑ x ∈ range (2 ^ (2 * n)), (∑ p ∈ range n, (l1 (grp p) + ∑ q ∈ range n, l2 (grp p) (grp q) * o x q) * o x p) * inner ℝ ((pat m x (2 * n)) u) ((pat m x (2 * n)) u)
  simp only [sum_mul]
  --> ⊢ … = ∑ x ∈ range (2 ^ (2 * n)), ∑ i ∈ range n, (l1 (grp i) + ∑ q ∈ range n, l2 (grp i) (grp q) * o x q) * o x i * …
  rw [sum_comm, S2, S4, ← sum_add_distrib]
  --> ⊢ ∑ x ∈ range n, (∑ q ∈ range n, (if x = q then l1 (grp x) + l2 (grp x) (grp x) else 0) * g1 m u u x q + ∑ q ∈ range n, ∑ r ∈ range n, ∑ s ∈ range n, (if x = r ∧ q = s then l2 (grp x) (grp q) else 0) * g2 m u u x q r s) = ∑ y ∈ range n, ∑ x ∈ range (2 ^ (2 * n)), (l1 (grp y) + ∑ q ∈ range n, l2 (grp y) (grp q) * o x q) * o x y * …
  refine sum_lt fun p hp => ?_
  --> p : ℕ;  hp : p < n
  --> ⊢ ∑ q ∈ range n, (if p = q then l1 (grp p) + l2 (grp p) (grp p) else 0) * g1 m u u p q + ∑ q ∈ range n, ∑ r ∈ range n, ∑ s ∈ range n, (if p = r ∧ q = s then l2 (grp p) (grp q) else 0) * g2 m u u p q r s = ∑ x ∈ range (2 ^ (2 * n)), (l1 (grp p) + ∑ q ∈ range n, l2 (grp p) (grp q) * o x q) * o x p * …
  trans l1 (grp p) * g1 m u u p p + ∑ q ∈ range n, l2 (grp p) (grp q) * (g2 m u u p q p q + δ p q * g1 m u u p q)
  --> ⊢ … = l1 (grp p) * g1 m u u p p + ∑ q ∈ range n, l2 (grp p) (grp q) * (g2 m u u p q p q + δ p q * g1 m u u p q)
  · rw [sum_lt (f := fun q => ∑ r ∈ range n, _) (g := fun q => l2 (grp p) (grp q) * g2 m u u p q p q) fun q hq => by
      --> q : ℕ;  hq : q < n  ⊢ … = l2 (grp p) (grp q) * g2 m u u p q p q
      simp [ite_and, hp, hq]]
    --> ⊢ … + ∑ p_1 ∈ range n, l2 (grp p) (grp p_1) * g2 m u u p p_1 p p_1 = …
    simp [δ, hp, mul_add, sum_add_distrib]; /-> ⊢ (l1 (grp p) + l2 (grp p) (grp p)) * g1 m u u p p + … = l1 (grp p) * g1 m u u p p + (∑ p_1 ∈ range n, l2 (grp p) (grp p_1) * g2 m u u p p_1 p p_1 + l2 (grp p) (grp p) * g1 m u u p p) -/ ring
  --> ⊢ l1 (grp p) * g1 m u u p p + ∑ q ∈ range n, l2 (grp p) (grp q) * (g2 m u u p q p q + δ p q * g1 m u u p q) = …
  rw [e1 p hp, sum_lt fun q hq => congrArg _ (e2 p hp q hq)]
  --> ⊢ l1 (grp p) * ∑ b ∈ range (2 ^ (2 * n)), o b p * w b + ∑ p_1 ∈ range n, l2 (grp p) (grp p_1) * ∑ b ∈ range (2 ^ (2 * n)), o b p * o b p_1 * w b = …
  simp only [mul_sum, add_mul, sum_add_distrib, sum_mul]
  --> ⊢ ∑ i ∈ range (2 ^ (2 * n)), l1 (grp p) * (o i p * w i) + ∑ x ∈ range n, ∑ i ∈ range (2 ^ (2 * n)), l2 (grp p) (grp x) * (o i p * o i x * w i) = ∑ x ∈ range (2 ^ (2 * n)), l1 (grp p) * o x p * … + ∑ x ∈ range (2 ^ (2 * n)), ∑ i ∈ range n, l2 (grp p) (grp i) * o x i * o x p * inner ℝ ((pat m x (2 * n)) u) ((pat m x (2 * n)) u)
  rw [sum_comm (s := range n)]
  --> ⊢ … + ∑ y ∈ range (2 ^ (2 * n)), ∑ x ∈ range n, l2 (grp p) (grp x) * (o y p * o y x * w y) = …
  exact congrArg₂ _ (sum_lt fun _ _ => by simp only [w]; ring) (sum_lt fun _ _ => sum_lt fun _ _ => by simp only [w]; /-> x✝² : x✝³ < 2 ^ (2 * n);  x✝ : x✝¹ < n  ⊢ l2 (grp p) (grp x✝¹) * (o x✝³ p * o x✝³ x✝¹ * inner ℝ ((pat m x✝³ (2 * n)) u) ((pat m x✝³ (2 * n)) u)) = l2 (grp p) (grp x✝¹) * o x✝³ x✝¹ * o x✝³ p * inner ℝ ((pat m x✝³ (2 * n)) u) ((pat m x✝³ (2 * n)) u) -/ ring)

theorem cnt_split (d : ℕ → ℕ) (K M b : ℕ) :
    cnt d (K + M) b = cnt d K (b % 2 ^ K) + ∑ i ∈ range M, d (K + i) * bit b (K + i) := by
  rw [cnt, sum_range_add]
  --> ⊢ ∑ x ∈ range K, d x * bit b x + ∑ x ∈ range M, d (K + x) * bit b (K + x) = …
  exact congrArg (· + _) (sum_lt fun p hp => by rw [bit_mod, if_pos hp])

theorem cnt_spins (M b : ℕ) : cnt (fun _ => 1) M b = cnt (spn 0) M b + cnt (spn 1) M b := by
  simp only [cnt, ← sum_add_distrib]
  --> ⊢ ∑ x ∈ range M, 1 * bit b x = ∑ x ∈ range M, (spn 0 x * bit b x + spn 1 x * bit b x)
  exact sum_lt fun p _ => by rcases Nat.mod_two_eq_zero_or_one p with h | h <;> simp [spn, h]

def dig (t g : ℕ) : ℕ := t / 10 ^ g % 10

theorem exists_digits (G : ℕ) (x : ℕ → ℕ) (h : ∀ g < G, x g < 10) : ∃ t < 10 ^ G, ∀ g < G, dig t g = x g := by
  induction G generalizing x with
  --> h : ∀ g < 0, x g < 10  ⊢ ∃ t < 10 ^ 0, ∀ g < 0, dig t g = x g
  | zero => exact ⟨0, by simp⟩
  | succ G ih =>
    --> ih : ∀ (x : ℕ → ℕ), (∀ g < G, x g < 10) → ∃ t < 10 ^ G, ∀ g < G, dig t g = x g
    --> h : ∀ g < G + 1, x g < 10  ⊢ ∃ t < 10 ^ (G + 1), ∀ g < G + 1, dig t g = x g
    obtain ⟨t, ht, e⟩ := ih (fun g => x (g + 1)) fun g hg => h _ (by omega)
    --> t : ℕ;  ht : t < 10 ^ G;  e : ∀ g < G, dig t g = x (g + 1)
    have := h 0 (by omega)
    --> this : x 0 < 10
    refine ⟨10 * t + x 0, by rw [pow_succ]; omega, fun g hg => ?_⟩
    --> g : ℕ;  hg : g < G + 1  ⊢ dig (10 * t + x 0) g = x g
    rcases g with _ | g
    --> hg : 0 < G + 1  ⊢ dig (10 * t + x 0) 0 = x 0
    · simp [dig]; /-> ⊢ x 0 < 10 -/ omega
    --> hg : g + 1 < G + 1  ⊢ dig (10 * t + x 0) (g + 1) = x (g + 1)
    · rw [← e g (by omega), dig, pow_succ', ← Nat.div_div_eq_div_mul, show (10 * t + x 0) / 10 = t by omega]; /-> ⊢ t / 10 ^ g % 10 = dig t g -/ rfl

/-- The finite check that covers every occupation pattern. -/
def Covers (count : ℕ → ℕ) (N n G : ℕ) (grp : ℕ → ℕ) (cf : ℕ → ℝ) (good : ℕ → (ℕ → ℕ) → Prop) : Prop :=
  ∀ t < 10 ^ G, (∀ g < G, dig t g ≤ ∑ p ∈ range (2 * n), inGrp grp (7 + g) p) → ∀ b < 2 ^ 14,
    cnt (spn 0) 14 b ≤ count 0 → cnt (spn 1) 14 b ≤ count 1 → cnt (spn 0) 14 b + cnt (spn 1) 14 b + ∑ g ∈ range G, dig t g ≤ N →
    good (vcnt b) (fun g => if g < 7 then bit b (2 * g) + bit b (2 * g + 1) else dig t (g - 7)) ∨
    (cnt (spn 0) 14 b + cnt (spn 1) 14 b + 1 = N ∧ ∑ g ∈ range G, dig t g = 1 ∧ ∀ p < 2 * n, 14 ≤ p → 0 < dig t (grp (p / 2) - 7) →
      p < 48 ∧ (count (p % 2) ≤ cnt (spn (p % 2)) 14 b ∨ cf (b + 2 ^ p) = 0))

theorem Parts.condL {N G : ℕ} {grp : ℕ → ℕ} {cf} (full : Full m N n cf) (hN : count 0 + count 1 = N) (h9 : N < 10) (hn : 7 ≤ n)
    (hg : ∀ p < n, grp p < 7 + G ∧ (p < 7 → grp p = p) ∧ (7 ≤ p → 7 ≤ grp p))
    {l0 : ℕ → ℝ} {l1 : ℕ → ℕ → ℝ} {l2 : ℕ → ℕ → ℕ → ℝ} (h0 : Per l0) (h1 : Per l1) (h2 : Per l2)
    (h : Covers count N n G grp cf fun k x => 0 ≤ poly (7 + G) (l0 k) (l1 k) (l2 k) x) :
    P.Pos n l0 (fun k p q => if p = q then l1 (k + val p) (grp p) + l2 (k + val p) (grp p) (grp p) else 0)
      fun k p q r s => if p = r ∧ q = s then l2 (k + (val p + val q)) (grp p) (grp q) else 0 := by
  refine P.pos_of_model (f1 := fun k p q => if p = q then l1 k (grp p) + l2 k (grp p) (grp p) else 0)
    (f2 := fun k p q r s => if p = r ∧ q = s then l2 k (grp p) (grp q) else 0)
    (fun k k' e => by simp only [h1 k k' e, h2 k k' e]) (fun k k' e => by simp only [h2 k k' e])
    (fun k p q e => if_neg (by rintro rfl; omega)) (fun k p q r s e => if_neg (by rintro ⟨rfl, rfl⟩; omega)) fun k _ => ?_
  --> k : ℕ;  x✝ : k < 2
  --> ⊢ 0 ≤ (l0 k * P.ν k + S2 n fun p q => (if p = q then l1 k (grp p) + l2 k (grp p) (grp p) else 0) * g1 m (P.ψ k) (P.ψ k) p q) + S4 n fun p q r s => (if p = r ∧ q = s then l2 k (grp p) (grp q) else 0) * g2 m (P.ψ k) (P.ψ k) p q r s
  rw [Parts.ν, diagonal_model _ fun p hp => (hg p hp).1]
  --> ⊢ 0 ≤ ∑ b ∈ range (2 ^ (2 * n)), (poly (7 + G) (l0 k) (l1 k) (l2 k) fun g => cnt (inGrp grp g) (2 * n) b) * inner ℝ ((pat m b (2 * n)) (P.ψ k)) ((pat m b (2 * n)) (P.ψ k))
  refine sum_nonneg fun b hb => ?_
  --> b : ℕ;  hb : b ∈ range (2 ^ (2 * n))
  --> ⊢ 0 ≤ (poly (7 + G) (l0 k) (l1 k) (l2 k) fun g => cnt (inGrp grp g) (2 * n) b) * inner ℝ ((pat m b (2 * n)) (P.ψ k)) ((pat m b (2 * n)) (P.ψ k))
  rw [mem_range] at hb
  --> hb : b < 2 ^ (2 * n)
  rw [P.patt _ _ _ (by omega)]
  --> ⊢ 0 ≤ … * inner ℝ (if vcnt b % 2 = k % 2 then (pat m b (2 * n)) m.Ψ else 0) (if vcnt b % 2 = k % 2 then (pat m b (2 * n)) m.Ψ else 0)
  split_ifs with par; swap; /-> par : ¬vcnt b % 2 = k % 2  ⊢ 0 ≤ (poly (7 + G) (l0 k) (l1 k) (l2 k) fun g => cnt (inGrp grp g) (2 * n) b) * inner ℝ 0 0 -/ simp
  --> par : vcnt b % 2 = k % 2  ⊢ 0 ≤ … * inner ℝ ((pat m b (2 * n)) m.Ψ) ((pat m b (2 * n)) m.Ψ)
  by_cases! sp : ∃ s, count s < cnt (spn s) (2 * n) b
  --> sp : ∃ s, count s < cnt (spn s) (2 * n) b
  · obtain ⟨s, hs⟩ := sp; /-> s : ℕ;  hs : count s < cnt (spn s) (2 * n) b -/ rw [pat_over m (m.total_Ψ s) hs, mul_zero]
  --> sp : ∀ (s : ℕ), cnt (spn s) (2 * n) b ≤ count s
  obtain ⟨M, hM⟩ : ∃ M, 2 * n = 14 + M := ⟨2 * n - 14, by omega⟩
  obtain ⟨b0, hb0⟩ : ∃ b0, b0 = b % 2 ^ 14 := ⟨_, rfl⟩
  let hi (d : ℕ → ℕ) := ∑ i ∈ range M, d (14 + i) * bit b (14 + i)
  have split (d) : cnt d (2 * n) b = cnt d 14 b0 + hi d := by rw [hM, cnt_split, hb0]
  have tot : ∑ g ∈ range G, hi (inGrp grp (7 + g)) = hi fun _ => 1 := by
    rw [sum_comm]
    --> ⊢ ∑ y ∈ range M, ∑ x ∈ range G, inGrp grp (7 + x) (14 + y) * bit b (14 + y) = hi fun x => 1
    refine sum_lt fun i hi => ?_
    --> split : ∀ (d : ℕ → ℕ), cnt d (2 * n) b = cnt d 14 b0 + hi✝ d;  i : ℕ;  hi : i < M
    --> ⊢ ∑ x ∈ range G, inGrp grp (7 + x) (14 + i) * bit b (14 + i) = (fun x => 1) (14 + i) * bit b (14 + i)
    have := hg ((14 + i) / 2) (by omega)
    --> this : grp ((14 + i) / 2) < 7 + G ∧ ((14 + i) / 2 < 7 → grp ((14 + i) / 2) = (14 + i) / 2) ∧ (7 ≤ (14 + i) / 2 → 7 ≤ grp ((14 + i) / 2))
    rw [sum_eq_single_of_mem (grp ((14 + i) / 2) - 7) (mem_range.2 (by omega)) fun g _ ne => by
      --> g : ℕ;  x✝ : g ∈ range G;  ne : g ≠ grp ((14 + i) / 2) - 7
      --> ⊢ inGrp grp (7 + g) (14 + i) * bit b (14 + i) = 0
      rw [inGrp, if_neg (by omega), zero_mul], inGrp, if_pos (by omega)]
  --> tot : ∑ g ∈ range G, hi (inGrp grp (7 + g)) = hi fun x => 1
  have c1 := cnt_spins (2 * n) b
  --> c1 : cnt (fun x => 1) (2 * n) b = cnt (spn 0) (2 * n) b + cnt (spn 1) (2 * n) b
  have c2 := cnt_spins 14 b0
  --> c2 : cnt (fun x => 1) 14 b0 = cnt (spn 0) 14 b0 + cnt (spn 1) 14 b0
  have c3 := split fun _ => 1
  --> c3 : cnt (fun x => 1) (2 * n) b = cnt (fun x => 1) 14 b0 + hi fun x => 1
  have s0 := sp 0
  --> s0 : cnt (spn 0) (2 * n) b ≤ count 0
  have s1 := sp 1
  --> s1 : cnt (spn 1) (2 * n) b ≤ count 1
  obtain ⟨t, ht, dt⟩ := exists_digits G (fun g => hi (inGrp grp (7 + g))) fun g hg => by
    --> g : ℕ;  hg : g < G  ⊢ hi (inGrp grp (7 + g)) < 10
    have := single_le_sum (f := fun g => hi (inGrp grp (7 + g))) (fun _ _ => Nat.zero_le _) (mem_range.2 hg)
    --> this : hi (inGrp grp (7 + g)) ≤ ∑ x ∈ range G, hi (inGrp grp (7 + x))
    omega
  --> t : ℕ;  ht : t < 10 ^ G;  dt : ∀ g < G, dig t g = hi (inGrp grp (7 + g))
  rw [← sum_lt dt] at tot
  --> tot : ∑ p ∈ range G, dig t p = hi fun x => 1
  have lt0 : b0 < 2 ^ 14 := hb0 ▸ Nat.mod_lt _ (by positivity)
  rcases h t ht (fun g hg => (dt g hg).le.trans (((Nat.le_add_left _ _).trans (split _).ge).trans
      (sum_le_sum fun p _ => by rcases bit_cases b p with h | h <;> simp [h]))) b0 lt0
    (by have := split (spn 0); omega) (by have := split (spn 1); omega) (by omega) with good | ⟨e8, e1, ex⟩
  --> good : 0 ≤ poly (7 + G) (l0 (vcnt b0)) (l1 (vcnt b0)) (l2 (vcnt b0)) fun g => if g < 7 then bit b0 (2 * g) + bit b0 (2 * g + 1) else dig t (g - 7)
  · refine mul_nonneg ?_ real_inner_self_nonneg
    --> ⊢ 0 ≤ poly (7 + G) (l0 k) (l1 k) (l2 k) fun g => cnt (inGrp grp g) (2 * n) b
    have v : vcnt b0 = vcnt b := by unfold vcnt cnt; /-> ⊢ ∑ p ∈ range 14, (fun p => val (p / 2)) p * bit b0 p = ∑ p ∈ range 14, (fun p => val (p / 2)) p * bit b p -/ exact sum_lt fun p hp => by rw [hb0, bit_mod, if_pos hp]
    have x (g) (lt : g < 7 + G) : (if g < 7 then bit b0 (2 * g) + bit b0 (2 * g + 1) else dig t (g - 7)) = cnt (inGrp grp g) (2 * n) b := by
      have lo : cnt (inGrp grp g) (2 * 7) b0 = ∑ p ∈ range 7, if p = g then bit b0 (2 * p) + bit b0 (2 * p + 1) else 0 := by
        rw [cnt, sum_modes]
        --> ⊢ ∑ p ∈ range 7, ∑ σ ∈ range 2, inGrp grp g (2 * p + σ) * bit b0 (2 * p + σ) = …
        exact sum_lt fun p hp => by
          --> p : ℕ;  hp : p < 7
          --> ⊢ ∑ σ ∈ range 2, inGrp grp g (2 * p + σ) * bit b0 (2 * p + σ) = if p = g then bit b0 (2 * p) + bit b0 (2 * p + 1) else 0
          simp only [Ry.sum2, inGrp, show (2 * p + 1) / 2 = p by omega, show (2 * p + 0) / 2 = p by omega, (hg p (by omega)).2.1 hp]
          --> ⊢ (if p = g then 1 else 0) * bit b0 (2 * p + 0) + (if p = g then 1 else 0) * bit b0 (2 * p + 1) = …
          split_ifs <;> simp
      rw [split, lo, sum_ite_eq']; simp only [mem_range]
      --> ⊢ … = (if g < 7 then bit b0 (2 * g) + bit b0 (2 * g + 1) else 0) + hi (inGrp grp g)
      split_ifs with c
      --> c : g < 7
      --> ⊢ bit b0 (2 * g) + bit b0 (2 * g + 1) = bit b0 (2 * g) + bit b0 (2 * g + 1) + hi (inGrp grp g)
      · exact (Nat.add_eq_left.2 (sum_eq_zero fun i hi => by
          --> split : ∀ (d : ℕ → ℕ), cnt d (2 * n) b = cnt d 14 b0 + hi✝ d
          --> c3 : cnt (fun x => 1) (2 * n) b = cnt (fun x => 1) 14 b0 + hi✝ fun x => 1
          --> tot : ∑ p ∈ range G, dig t p = hi✝ fun x => 1;  dt : ∀ g < G, dig t g = hi✝ (inGrp grp (7 + g))
          --> i : ℕ;  hi : i ∈ range M  ⊢ inGrp grp g (14 + i) * bit b (14 + i) = 0
          have := hg ((14 + i) / 2) (by have := mem_range.1 hi; /-> this : i < M  ⊢ (14 + i) / 2 < n -/ omega)
          --> this : grp ((14 + i) / 2) < 7 + G ∧ ((14 + i) / 2 < 7 → grp ((14 + i) / 2) = (14 + i) / 2) ∧ (7 ≤ (14 + i) / 2 → 7 ≤ grp ((14 + i) / 2))
          rw [inGrp, if_neg (by omega), zero_mul])).symm
      --> c : ¬g < 7  ⊢ dig t (g - 7) = 0 + hi (inGrp grp g)
      · rw [dt _ (by omega), zero_add, show 7 + (g - 7) = g by omega]
    simp only [v, h0 _ _ par, h1 _ _ par, h2 _ _ par] at good
    --> good : 0 ≤ poly (7 + G) (l0 k) (l1 k) (l2 k) …
    refine good.trans_eq ?_
    --> ⊢ (poly (7 + G) (l0 k) (l1 k) (l2 k) fun g => if g < 7 then bit b0 (2 * g) + bit b0 (2 * g + 1) else dig t (g - 7)) = …
    unfold poly
    refine congrArg _ (sum_lt fun g lt => ?_)
    --> g : ℕ;  lt : g < 7 + G  ⊢ (long)
    simp only [x g lt]
    --> ⊢ (if cnt (inGrp grp g) (2 * n) b = 0 then 0 else ↑(cnt (inGrp grp g) (2 * n) b) * (l1 k g + ∑ x ∈ range (7 + G), l2 k g x * ↑(if x < 7 then bit b0 (2 * x) + bit b0 (2 * x + 1) else dig t (x - 7)))) = if cnt (inGrp grp g) (2 * n) b = 0 then 0 else ↑(cnt (inGrp grp g) (2 * n) b) * (l1 k g + ∑ x ∈ range (7 + G), l2 k g x * ↑(cnt (inGrp grp x) (2 * n) b))
    rw [sum_lt fun g' lt => by rw [x g' lt]]
  --> e8 : cnt (spn 0) 14 b0 + cnt (spn 1) 14 b0 + 1 = N;  e1 : ∑ g ∈ range G, dig t g = 1
  --> ex : ∀ p < 2 * n, 14 ≤ p → 0 < dig t (grp (p / 2) - 7) → p < 48 ∧ (count (p % 2) ≤ cnt (spn (p % 2)) 14 b0 ∨ cf (b0 + 2 ^ p) = 0)
  obtain ⟨i, im, ne⟩ := exists_ne_zero_of_sum_ne_zero (show (hi fun _ => 1) ≠ 0 by omega)
  --> i : ℕ;  im : i ∈ range M;  ne : (fun x => 1) (14 + i) * bit b (14 + i) ≠ 0
  have bi : bit b (14 + i) = 1 := (bit_cases _ _).resolve_left (right_ne_zero_of_mul ne)
  have rest (j) (hj : j < M) (ne : j ≠ i) : bit b (14 + j) = 0 := by
    have : 1 * bit b (14 + j) + 1 * bit b (14 + i) ≤ hi fun _ => 1 :=
      add_le_sum (f := fun i => 1 * bit b (14 + i)) (fun _ _ => Nat.zero_le _) (mem_range.2 hj) im ne
    --> this : 1 * bit b (14 + j) + 1 * bit b (14 + i) ≤ hi fun x => 1
    omega
  have one (d) : hi d = d (14 + i) :=
    (sum_eq_single_of_mem i im fun j hj ne => by rw [rest j (mem_range.1 hj) ne, mul_zero]).trans (by rw [bi, mul_one])
  rw [mem_range] at im
  --> im : i < M
  have eb : b = b0 + 2 ^ (14 + i) := bit_ext fun p => by
    --> p : ℕ  ⊢ bit b p = bit (b0 + 2 ^ (14 + i)) p
    rw [bit_add (bit_of_lt lt0 (by omega)), hb0, bit_mod]
    --> ⊢ bit b p = if p = 14 + i then 1 else if p < 14 then bit b p else 0
    split_ifs with a c
    --> a : p = 14 + i  ⊢ bit b p = 1
    · rw [a, bi]
    --> a : ¬p = 14 + i;  c : p < 14  ⊢ bit b p = bit b p
    · rfl
    --> a : ¬p = 14 + i;  c : ¬p < 14  ⊢ bit b p = 0
    · by_cases l : p < 2 * n
      --> l : p < 2 * n
      · rw [← rest (p - 14) (by omega) (by omega)]; congr 1; /-> ⊢ p = 14 + (p - 14) -/ omega
      --> l : ¬p < 2 * n
      · exact bit_of_lt hb (by omega)
  have gi := hg ((14 + i) / 2) (by omega)
  --> gi : grp ((14 + i) / 2) < 7 + G ∧ ((14 + i) / 2 < 7 → grp ((14 + i) / 2) = (14 + i) / 2) ∧ (7 ≤ (14 + i) / 2 → 7 ≤ grp ((14 + i) / 2))
  obtain ⟨l48, z | z⟩ := ex (14 + i) (by omega) (by omega) (by rw [dt _ (by omega), one, inGrp, if_pos (by omega)]; /-> ⊢ 0 < 1 -/ omega)
  --> l48 : 14 + i < 48;  z : count ((14 + i) % 2) ≤ cnt (spn ((14 + i) % 2)) 14 b0
  · have := sp ((14 + i) % 2)
    --> this : cnt (spn ((14 + i) % 2)) (2 * n) b ≤ count ((14 + i) % 2)
    rw [split, one, spn, if_pos rfl] at this; /-> this : cnt (spn ((14 + i) % 2)) 14 b0 + 1 ≤ count ((14 + i) % 2) -/ omega
  --> l48 : 14 + i < 48;  z : cf (b0 + 2 ^ (14 + i)) = 0
  have b48 : b < 2 ^ 48 := lt_of_bit fun p hp => by
    --> p : ℕ;  hp : 48 ≤ p  ⊢ bit b p = 0
    rw [eb, bit_add (bit_of_lt lt0 (by omega)), if_neg (by omega), bit_of_lt lt0 (by omega)]
  rw [full _ b b le_rfl hb b48 hb b48 (by omega), show cf b = 0 from eb ▸ z]; /-> ⊢ 0 ≤ (poly (7 + G) (l0 k) (l1 k) (l2 k) fun g => cnt (inGrp grp g) (2 * n) b) * (0 * 0) -/ simp

def sg (M b p : ℕ) : ℝ := bit b p * sgn M b p

theorem pat_a_sum {M p k : ℕ} (hp : p < M) (hk : k < 2 ^ M) (u) :
    pat m k M (m.a p u) = ∑ b ∈ range (2 ^ M), (if b - 2 ^ p = k then sg M b p else 0) • pat m b M u := by
  rw [pat_a m hp]
  --> ⊢ (if bit k p = 1 then 0 else sgn M (k + 2 ^ p) p • (pat m (k + 2 ^ p) M) u) = …
  have z (b) (h : bit k p = 1 ∨ b ≠ k + 2 ^ p) : (if b - 2 ^ p = k then sg M b p else 0) = 0 := by
    rcases bit_cases b p with c | c
    --> c : bit b p = 0
    · simp [sg, c]
    --> c : bit b p = 1
    · obtain ⟨a, c⟩ := bit_sub c
      --> a : 2 ^ p ≤ b;  c : bit (b - 2 ^ p) p = 0
      exact if_neg fun e => by rw [e] at c; /-> c : bit k p = 0;  e : b - 2 ^ p = k  ⊢ False -/ omega
  rcases bit_cases k p with c | c
  --> c : bit k p = 0
  · rw [if_neg (by omega), sum_eq_single_of_mem (k + 2 ^ p) (mem_range.2 (lt_of_bit fun q hq => by
      --> q : ℕ;  hq : M ≤ q  ⊢ bit (k + 2 ^ p) q = 0
      rw [bit_add c, if_neg (by omega), bit_of_lt hk hq])) fun b _ h => by rw [z b (.inr h), zero_smul]]
    --> ⊢ … = (if k + 2 ^ p - 2 ^ p = k then sg M (k + 2 ^ p) p else 0) • (pat m (k + 2 ^ p) M) u
    simp [sg, bit_add c]
  --> c : bit k p = 1
  · simp only [if_pos c, z _ (.inl c), zero_smul, sum_const_zero]

def hmat (K : ℕ) (f0 : ℝ) (f1 : ℕ → ℕ → ℝ) (f2 : ℕ → ℕ → ℕ → ℕ → ℝ) (b c : ℕ) : ℝ :=
  (if b = c then f0 else 0) +
  (∑ P ∈ range (2 * K), ∑ q ∈ range K, if b - 2 ^ P = c - 2 ^ (2 * q + P % 2) then
    f1 (P / 2) q * (sg (2 * K) b P * sg (2 * K) c (2 * q + P % 2)) else 0) +
  ∑ P ∈ range (2 * K), ∑ Q ∈ range (2 * K), ∑ r ∈ range K, ∑ s ∈ range K,
    if b - 2 ^ P - 2 ^ Q = c - 2 ^ (2 * r + P % 2) - 2 ^ (2 * s + Q % 2) then f2 (P / 2) (Q / 2) r s *
      (sg (2 * K) b P * sg (2 * K) (b - 2 ^ P) Q *
        (sg (2 * K) c (2 * r + P % 2) * sg (2 * K) (c - 2 ^ (2 * r + P % 2)) (2 * s + Q % 2))) else 0

theorem local_model (u : Fock) (K f0 f1 f2) :
    f0 * inner ℝ u u + S2 K (fun p q => f1 p q * g1 m u u p q) + S4 K (fun p q r s => f2 p q r s * g2 m u u p q r s) =
    S2 (2 ^ (2 * K)) fun b c => hmat K f0 f1 f2 b c * inner ℝ (pat m b (2 * K) u) (pat m c (2 * K) u) := by
  let Ex (x : Fock) (lo : ℕ → ℕ) (s : ℕ → ℝ) := (∀ b, lo b ≤ b) ∧ ∀ k < 2 ^ (2 * K),
    pat m k (2 * K) x = ∑ b ∈ range (2 ^ (2 * K)), (if lo b = k then s b else 0) • pat m b (2 * K) u
  have x1 {p} (h : p < 2 * K) : Ex (m.a p u) (· - 2 ^ p) (sg (2 * K) · p) := ⟨fun _ => Nat.sub_le _ _, fun k hk => pat_a_sum h hk u⟩
  have x2 {p q} (h : p < 2 * K) (h' : q < 2 * K) : Ex (m.a q (m.a p u)) (· - 2 ^ p - 2 ^ q) fun b => sg (2 * K) b p * sg (2 * K) (b - 2 ^ p) q := by
    refine ⟨fun _ => (Nat.sub_le _ _).trans (Nat.sub_le _ _), fun k hk => ?_⟩
    --> k : ℕ;  hk : k < 2 ^ (2 * K)
    --> ⊢ (pat m k (2 * K)) ((m.a q) ((m.a p) u)) = ∑ b ∈ range (2 ^ (2 * K)), (if (fun x => x - 2 ^ p - 2 ^ q) b = k then (fun b => …) b else 0) • (pat m b (2 * K)) u
    rw [pat_a_sum h' hk, sum_lt fun c hc => congrArg _ (pat_a_sum h hc u)]
    --> ⊢ ∑ p_1 ∈ range (2 ^ (2 * K)), (if p_1 - 2 ^ q = k then sg (2 * K) p_1 q else 0) • ∑ b ∈ range (2 ^ (2 * K)), (if b - 2 ^ p = p_1 then sg (2 * K) b p else 0) • (pat m b (2 * K)) u = …
    simp only [smul_sum, smul_smul]; rw [sum_comm]
    --> ⊢ ∑ y ∈ range (2 ^ (2 * K)), ∑ x ∈ range (2 ^ (2 * K)), ((if x - 2 ^ q = k then sg (2 * K) x q else 0) * if y - 2 ^ p = x then sg (2 * K) y p else 0) • (pat m y (2 * K)) u = ∑ x ∈ range (2 ^ (2 * K)), (if x - 2 ^ p - 2 ^ q = k then sg (2 * K) x p * sg (2 * K) (x - 2 ^ p) q else 0) • (pat m x (2 * K)) u
    refine sum_lt fun b hb => ?_
    --> b : ℕ;  hb : b < 2 ^ (2 * K)
    --> ⊢ ∑ x ∈ range (2 ^ (2 * K)), (… * if b - 2 ^ p = x then sg (2 * K) b p else 0) • (pat m b (2 * K)) u = (if b - 2 ^ p - 2 ^ q = k then sg (2 * K) b p * sg (2 * K) (b - 2 ^ p) q else 0) • (pat m b (2 * K)) u
    rw [sum_eq_single_of_mem (b - 2 ^ p) (mem_range.2 ((Nat.sub_le _ _).trans_lt hb)) fun c _ ne => by simp [ne.symm]]
    --> ⊢ ((if b - 2 ^ p - 2 ^ q = k then sg (2 * K) (b - 2 ^ p) q else 0) * if b - 2 ^ p = b - 2 ^ p then sg (2 * K) b p else 0) • (pat m b (2 * K)) u = …
    simp [mul_comm]
  have gram {x y lo s lo' s'} (h : Ex x lo s) (h' : Ex y lo' s') (f : ℝ) : (S2 (2 ^ (2 * K)) fun b c =>
      (if lo b = lo' c then f * (s b * s' c) else 0) * inner ℝ (pat m b (2 * K) u) (pat m c (2 * K) u)) = f * inner ℝ x y := by
    rw [complete m (2 * K) x y, sum_lt fun k hk => by rw [h.2 k hk, h'.2 k hk, sum_inner]]
    --> ⊢ … = f * ∑ p ∈ range (2 ^ (2 * K)), ∑ i ∈ range (2 ^ (2 * K)), inner ℝ ((if lo i = p then s i else 0) • (pat m i (2 * K)) u) (∑ b ∈ range (2 ^ (2 * K)), (if lo' b = p then s' b else 0) • (pat m b (2 * K)) u)
    simp only [inner_sum, real_inner_smul_left, real_inner_smul_right, mul_sum]
    --> ⊢ … = ∑ x ∈ range (2 ^ (2 * K)), ∑ x_1 ∈ range (2 ^ (2 * K)), ∑ i ∈ range (2 ^ (2 * K)), f * ((if lo' i = x then s' i else 0) * ((if lo x_1 = x then s x_1 else 0) * inner ℝ ((pat m x_1 (2 * K)) u) ((pat m i (2 * K)) u)))
    rw [← sum_comm_cycle]
    --> ⊢ … = ∑ x ∈ range (2 ^ (2 * K)), ∑ y ∈ range (2 ^ (2 * K)), ∑ z ∈ range (2 ^ (2 * K)), f * ((if lo' y = z then s' y else 0) * ((if lo x = z then s x else 0) * inner ℝ ((pat m x (2 * K)) u) ((pat m y (2 * K)) u)))
    refine S2_congr fun b hb c _ => ?_
    --> b : ℕ;  hb : b < 2 ^ (2 * K);  c : ℕ;  x✝ : c < 2 ^ (2 * K)
    --> ⊢ … = ∑ z ∈ range (2 ^ (2 * K)), f * ((if lo' c = z then s' c else 0) * ((if lo b = z then s b else 0) * inner ℝ ((pat m b (2 * K)) u) ((pat m c (2 * K)) u)))
    rw [sum_eq_single_of_mem (lo b) (mem_range.2 ((h.1 b).trans_lt hb)) fun c _ ne => by simp [ne.symm]]
    --> ⊢ … = f * ((if lo' c = lo b then s' c else 0) * ((if lo b = lo b then s b else 0) * …))
    by_cases e : lo b = lo' c
    --> e : lo b = lo' c
    · simp only [e, if_true]; /-> ⊢ f * (s b * s' c) * … = f * (s' c * (s b * …)) -/ ring
    --> e : ¬lo b = lo' c
    · simp [e, Ne.symm e]
  have sw (A B) (f : ℕ → ℕ → ℕ → ℝ) : S2 A (fun b c => ∑ i ∈ range B, f i b c) = ∑ i ∈ range B, S2 A (f i) := sum_comm_cycle
  have r {σ} (h : σ < 2) (p : ℕ) : (2 * p + σ) / 2 = p ∧ (2 * p + σ) % 2 = σ := by omega
  simp only [hmat, add_mul, S2_add, sum_mul, sw, sum_modes]
  refine congrArg₂ _ (congrArg₂ _ ?_ ?_) ?_
  --> ⊢ f0 * inner ℝ u u = S2 (2 ^ (2 * K)) fun p q => (if p = q then f0 else 0) * inner ℝ ((pat m p (2 * K)) u) ((pat m q (2 * K)) u)
  · rw [complete m (2 * K) u u, mul_sum]; /-> ⊢ ∑ i ∈ range (2 ^ (2 * K)), f0 * inner ℝ ((pat m i (2 * K)) u) ((pat m i (2 * K)) u) = … -/ exact sum_lt fun b hb => by simp [hb]
  --> ⊢ (S2 K fun p q => f1 p q * g1 m u u p q) = ∑ x ∈ range K, ∑ x_1 ∈ range 2, ∑ i ∈ range K, S2 (2 ^ (2 * K)) fun b c => (if b - 2 ^ (2 * x + x_1) = c - 2 ^ (2 * i + (2 * x + x_1) % 2) then f1 ((2 * x + x_1) / 2) i * (sg (2 * K) b (2 * x + x_1) * sg (2 * K) c (2 * i + (2 * x + x_1) % 2)) else 0) * …
  · refine sum_lt fun p hp => ?_
    --> p : ℕ;  hp : p < K
    --> ⊢ ∑ q ∈ range K, (fun p q => f1 p q * g1 m u u p q) p q = ∑ x ∈ range 2, ∑ i ∈ range K, S2 (2 ^ (2 * K)) fun b c => (if b - 2 ^ (2 * p + x) = c - 2 ^ (2 * i + (2 * p + x) % 2) then f1 ((2 * p + x) / 2) i * (sg (2 * K) b (2 * p + x) * sg (2 * K) c (2 * i + (2 * p + x) % 2)) else 0) * …
    rw [sum_comm]
    --> ⊢ … = ∑ y ∈ range K, ∑ x ∈ range 2, S2 (2 ^ (2 * K)) fun b c => (if b - 2 ^ (2 * p + x) = c - 2 ^ (2 * y + (2 * p + x) % 2) then f1 ((2 * p + x) / 2) y * (sg (2 * K) b (2 * p + x) * sg (2 * K) c (2 * y + (2 * p + x) % 2)) else 0) * …
    refine sum_lt fun q hq => ?_
    --> q : ℕ;  hq : q < K
    --> ⊢ … = ∑ x ∈ range 2, S2 (2 ^ (2 * K)) fun b c => (if b - 2 ^ (2 * p + x) = c - 2 ^ (2 * q + (2 * p + x) % 2) then f1 ((2 * p + x) / 2) q * (sg (2 * K) b (2 * p + x) * sg (2 * K) c (2 * q + (2 * p + x) % 2)) else 0) * …
    simp only [g1, mul_sum]
    --> ⊢ ∑ i ∈ range 2, f1 p q * inner ℝ ((m.a (2 * p + i)) u) ((m.a (2 * q + i)) u) = …
    exact sum_lt fun σ hσ => by simp only [r hσ]; /-> σ : ℕ;  hσ : σ < 2  ⊢ f1 p q * inner ℝ ((m.a (2 * p + σ)) u) ((m.a (2 * q + σ)) u) = S2 (2 ^ (2 * K)) fun b c => (if b - 2 ^ (2 * p + σ) = c - 2 ^ (2 * q + σ) then f1 p q * (sg (2 * K) b (2 * p + σ) * sg (2 * K) c (2 * q + σ)) else 0) * … -/ exact (gram (x1 (by omega)) (x1 (by omega)) _).symm
  · refine sum_lt fun p hp => ?_
    --> p : ℕ;  hp : p < K  ⊢ (long)
    rw [sum_comm (s := range 2)]
    refine sum_lt fun q hq => ?_
    --> q : ℕ;  hq : q < K  ⊢ (long)
    rw [sum_comm_cycle (s := range 2)]
    refine sum_lt fun t ht => ?_
    --> t : ℕ;  ht : t < K  ⊢ (long)
    rw [sum_comm_cycle (s := range 2)]
    refine sum_lt fun s hs => ?_
    --> s : ℕ;  hs : s < K  ⊢ (long)
    simp only [g2, mul_sum]
    exact sum_lt fun σ hσ => sum_lt fun τ hτ => by
      --> σ : ℕ;  hσ : σ < 2;  τ : ℕ;  hτ : τ < 2  ⊢ (long)
      simp only [r hσ, r hτ]; /-> ⊢ f2 p q t s * inner ℝ ((m.a (2 * q + τ)) ((m.a (2 * p + σ)) u)) ((m.a (2 * s + τ)) ((m.a (2 * t + σ)) u)) = S2 (2 ^ (2 * K)) fun b c => (if b - 2 ^ (2 * p + σ) - 2 ^ (2 * q + τ) = c - 2 ^ (2 * t + σ) - 2 ^ (2 * s + τ) then f2 p q t s * (sg (2 * K) b (2 * p + σ) * sg (2 * K) (b - 2 ^ (2 * p + σ)) (2 * q + τ) * (sg (2 * K) c (2 * t + σ) * sg (2 * K) (c - 2 ^ (2 * t + σ)) (2 * s + τ))) else 0) * … -/ exact (gram (x2 (by omega) (by omega)) (x2 (by omega) (by omega)) _).symm

theorem Parts.blocks {N : ℕ} {cf} (full : Full m N n cf) (hn : 7 ≤ n) {k J : ℕ} (H Y : ℕ → ℕ → ℝ) (sz : ℕ → ℕ → ℕ) (ls : ℕ → ℕ → ℕ → ℕ) (pos : ℕ → ℕ)
    (hp : ∀ b < 2 ^ 14, vcnt b % 2 = k % 2 → pos b < sz (cnt (spn 0) 14 b) (cnt (spn 1) 14 b) ∧ ls (cnt (spn 0) 14 b) (cnt (spn 1) 14 b) (pos b) = b)
    (hY : ∀ e < J, (∀ b < 2 ^ 14, Y e b = 0 ∨ cnt (spn 0) 14 b + cnt (spn 1) 14 b = N ∧ vcnt b % 2 = k % 2) ∧ ∑ b ∈ range (2 ^ 14), Y e b * cf b = 0)
    (h : ∀ i ≤ count 0, ∀ j ≤ count 1, psd (sz i j) fun x y => H (ls i j x) (ls i j y) + ∑ e ∈ range J, Y e (ls i j x) * Y e (ls i j y)) :
    0 ≤ S2 (2 ^ 14) fun b c => H b c * inner ℝ (pat m b 14 (P.ψ k)) (pat m c 14 (P.ψ k)) := by
  have fl := fun b c => full 14 b c (by omega)
  --> fl : ∀ (b c : ℕ), b < 2 ^ 14 → b < 2 ^ 48 → c < 2 ^ 14 → c < 2 ^ 48 → cnt (fun x => 1) 14 b = N → inner ℝ ((pat m b 14) m.Ψ) ((pat m c 14) m.Ψ) = cf b * cf c
  have l48 : 2 ^ 14 ≤ 2 ^ 48 := by norm_num
  generalize 2 ^ 14 = T at *
  --> T : ℕ
  --> hp : ∀ b < T, vcnt b % 2 = k % 2 → pos b < sz (cnt (spn 0) 14 b) (cnt (spn 1) 14 b) ∧ ls (cnt (spn 0) 14 b) (cnt (spn 1) 14 b) (pos b) = b
  --> hY : ∀ e < J, (∀ b < T, …) ∧ ∑ b ∈ range T, Y e b * cf b = 0
  --> fl : ∀ (b c : ℕ), b < T → b < 2 ^ 48 → c < T → …;  l48 : T ≤ 2 ^ 48
  --> ⊢ 0 ≤ S2 T fun b c => H b c * inner ℝ ((pat m b 14) (P.ψ k)) ((pat m c 14) (P.ψ k))
  let v (b) := pat m b 14 (P.ψ k)
  have z : S2 T (fun b c => (∑ e ∈ range J, Y e b * Y e c) * inner ℝ (v b) (v c)) = 0 := by
    simp only [S2, sum_mul]; rw [sum_comm_cycle]
    --> ⊢ ∑ z ∈ range J, ∑ x ∈ range T, ∑ y ∈ range T, Y z x * Y z y * inner ℝ (v x) (v y) = 0
    refine sum_eq_zero fun e he => ?_
    --> e : ℕ;  he : e ∈ range J  ⊢ ∑ x ∈ range T, ∑ y ∈ range T, Y e x * Y e y * inner ℝ (v x) (v y) = 0
    obtain ⟨a, z⟩ := hY e (mem_range.1 he)
    --> a : ∀ b < T, Y e b = 0 ∨ cnt (spn 0) 14 b + cnt (spn 1) 14 b = N ∧ vcnt b % 2 = k % 2
    --> z : ∑ b ∈ range T, Y e b * cf b = 0
    refine Eq.trans ?_ (mul_eq_zero_of_left z (∑ b ∈ range T, Y e b * cf b))
    --> ⊢ … = (∑ b ∈ range T, Y e b * cf b) * ∑ b ∈ range T, Y e b * cf b
    rw [sum_mul_sum]
    --> ⊢ … = ∑ i ∈ range T, ∑ j ∈ range T, Y e i * cf i * (Y e j * cf j)
    refine S2_congr fun b hb c hc => ?_
    --> b : ℕ;  hb : b < T;  c : ℕ;  hc : c < T
    --> ⊢ Y e b * Y e c * inner ℝ (v b) (v c) = Y e b * cf b * (Y e c * cf c)
    rcases a b hb with x | x; /-> x : Y e b = 0 -/ simp [x]
    --> x : cnt (spn 0) 14 b + cnt (spn 1) 14 b = N ∧ vcnt b % 2 = k % 2
    rcases a c hc with y | y; /-> y : Y e c = 0 -/ simp [y]
    --> y : cnt (spn 0) 14 c + cnt (spn 1) 14 c = N ∧ vcnt c % 2 = k % 2
    simp only [v, P.patt 14 _ _ le_rfl, if_pos x.2, if_pos y.2]
    --> ⊢ Y e b * Y e c * inner ℝ ((pat m b 14) m.Ψ) ((pat m c 14) m.Ψ) = Y e b * cf b * (Y e c * cf c)
    rw [fl b c hb (by omega) hc (by omega) ((cnt_spins _ _).trans x.1)]; /-> ⊢ Y e b * Y e c * (cf b * cf c) = Y e b * cf b * (Y e c * cf c) -/ ring
  let A (b c) := H b c + ∑ e ∈ range J, Y e b * Y e c
  let In (i j b : ℕ) := cnt (spn 0) 14 b = i ∧ cnt (spn 1) 14 b = j ∧ vcnt b % 2 = k % 2
  have each (i) (hi : i ∈ range (count 0 + 1)) (j) (hj : j ∈ range (count 1 + 1)) :
      0 ≤ ∑ b ∈ range T, if In i j b then ∑ c ∈ range T, A b c * inner ℝ (v b) (v c) else 0 := by
    have m' (b) (hb : b ∈ (range T).filter (In i j)) : pos b < sz i j ∧ ls i j (pos b) = b := by
      obtain ⟨a, rfl, rfl, c⟩ := mem_filter.1 hb; /-> a : b ∈ range T;  hi : cnt (spn 0) 14 b ∈ range (count 0 + 1);  c : vcnt b % 2 = k % 2;  hj : cnt (spn 1) 14 b ∈ range (count 1 + 1);  hb : b ∈ filter (In (cnt (spn 0) 14 b) (cnt (spn 1) 14 b)) (range T)  ⊢ pos b < sz (cnt (spn 0) 14 b) (cnt (spn 1) 14 b) ∧ ls (cnt (spn 0) 14 b) (cnt (spn 1) 14 b) (pos b) = b -/ exact hp b (mem_range.1 a) c
    refine (psd_fock (h i (mem_range_succ_iff.1 hi) j (mem_range_succ_iff.1 hj)) _ pos (fun b hb => (m' b hb).1) v).trans_eq ?_
    --> ⊢ ∑ a ∈ range T with (In i j) a, ∑ b ∈ range T with (In i j) b, (H (ls i j (pos a)) (ls i j (pos b)) + ∑ e ∈ range J, Y e (ls i j (pos a)) * Y e (ls i j (pos b))) * inner ℝ (v a) (v b) = …
    rw [← sum_filter]
    --> ⊢ … = ∑ a ∈ range T with In i j a, ∑ c ∈ range T, A a c * inner ℝ (v a) (v c)
    refine sum_congr rfl fun b hb => ?_
    --> b : ℕ;  hb : b ∈ {a ∈ range T | In i j a}
    --> ⊢ ∑ b_1 ∈ range T with (In i j) b_1, (H (ls i j (pos b)) (ls i j (pos b_1)) + ∑ e ∈ range J, Y e (ls i j (pos b)) * Y e (ls i j (pos b_1))) * inner ℝ (v b) (v b_1) = ∑ c ∈ range T, A b c * inner ℝ (v b) (v c)
    rw [sum_congr rfl fun c hc => by rw [(m' b hb).2, (m' c hc).2]]
    --> ⊢ ∑ c ∈ range T with (In i j) c, (H b c + ∑ e ∈ range J, Y e b * Y e c) * inner ℝ (v b) (v c) = …
    refine sum_filter_of_ne fun c _ ne => ?_
    --> c : ℕ;  x✝ : c ∈ range T;  ne : (H b c + ∑ e ∈ range J, Y e b * Y e c) * inner ℝ (v b) (v c) ≠ 0
    --> ⊢ cnt (spn 0) 14 c = i ∧ cnt (spn 1) 14 c = j ∧ vcnt c % 2 = k % 2
    obtain ⟨-, rfl, rfl, -⟩ := mem_filter.1 hb
    --> hi : cnt (spn 0) 14 b ∈ range (count 0 + 1);  hj : cnt (spn 1) 14 b ∈ range (count 1 + 1)
    --> m' : ∀ b_1 ∈ filter (In (cnt (spn 0) 14 b) (cnt (spn 1) 14 b)) (range T), pos b_1 < sz (cnt (spn 0) 14 b) (cnt (spn 1) 14 b) ∧ ls (cnt (spn 0) 14 b) (cnt (spn 1) 14 b) (pos b_1) = b_1
    --> hb : b ∈ {a ∈ range T | In (cnt (spn 0) 14 b) (cnt (spn 1) 14 b) a}
    --> ⊢ cnt (spn 0) 14 c = cnt (spn 0) 14 b ∧ cnt (spn 1) 14 c = cnt (spn 1) 14 b ∧ vcnt c % 2 = k % 2
    have ne := right_ne_zero_of_mul ne
    --> ne : inner ℝ (v b) (v c) ≠ 0
    refine ⟨?_, ?_, ?_⟩ <;> by_contra c <;> apply ne
    --> x✝ : c✝ ∈ range T;  ne✝ : (H b c✝ + ∑ e ∈ range J, Y e b * Y e c✝) * inner ℝ (v b) (v c✝) ≠ 0
    --> ne : inner ℝ (v b) (v c✝) ≠ 0;  c : ¬cnt (spn 0) 14 c✝ = cnt (spn 0) 14 b  ⊢ inner ℝ (v b) (v c✝) = 0
    · exact pat_orth m (P.total 0 k) (Ne.symm c)
    --> x✝ : c✝ ∈ range T;  ne✝ : (H b c✝ + ∑ e ∈ range J, Y e b * Y e c✝) * inner ℝ (v b) (v c✝) ≠ 0
    --> ne : inner ℝ (v b) (v c✝) ≠ 0;  c : ¬cnt (spn 1) 14 c✝ = cnt (spn 1) 14 b  ⊢ inner ℝ (v b) (v c✝) = 0
    · exact pat_orth m (P.total 1 k) (Ne.symm c)
    --> x✝ : c✝ ∈ range T;  ne✝ : (H b c✝ + ∑ e ∈ range J, Y e b * Y e c✝) * inner ℝ (v b) (v c✝) ≠ 0
    --> ne : inner ℝ (v b) (v c✝) ≠ 0;  c : ¬vcnt c✝ % 2 = k % 2  ⊢ inner ℝ (v b) (v c✝) = 0
    · simp only [v, P.patt 14 _ _ le_rfl, if_neg c, inner_zero_right]
  refine (sum_nonneg fun i hi => sum_nonneg (each i hi)).trans_eq ?_
  --> ⊢ (∑ i ∈ range (count 0 + 1), ∑ i_1 ∈ range (count 1 + 1), ∑ b ∈ range T, if In i i_1 b then ∑ c ∈ range T, A b c * inner ℝ (v b) (v c) else 0) = …
  rw [← add_zero (S2 _ _)]
  --> ⊢ … = (S2 T …) + 0
  conv_rhs => rw [← z, ← S2_add]
  --> ⊢ … = S2 T fun p q => H p q * inner ℝ ((pat m p 14) (P.ψ k)) ((pat m q 14) (P.ψ k)) + (∑ e ∈ range J, Y e p * Y e q) * inner ℝ (v p) (v q)
  rw [sum_comm_cycle]
  --> ⊢ (∑ z ∈ range T, ∑ x ∈ range (count 0 + 1), ∑ y ∈ range (count 1 + 1), if In x y z then ∑ c ∈ range T, A z c * inner ℝ (v z) (v c) else 0) = …
  refine sum_lt fun b hb => ?_
  --> b : ℕ;  hb : b < T
  --> ⊢ (∑ x ∈ range (count 0 + 1), ∑ y ∈ range (count 1 + 1), if In x y b then ∑ c ∈ range T, A b c * inner ℝ (v b) (v c) else 0) = ∑ q ∈ range T, (fun p q => …) b q
  simp only [In, ite_and, sum_ite_irrel, sum_const_zero, sum_ite_eq, mem_range_succ_iff, v, A, ← add_mul]
  --> ⊢ (if cnt (spn 0) 14 b ≤ count 0 then if cnt (spn 1) 14 b ≤ count 1 then if vcnt b % 2 = k % 2 then ∑ x ∈ range T, (H b x + ∑ e ∈ range J, Y e b * Y e x) * inner ℝ ((pat m b 14) (P.ψ k)) ((pat m x 14) (P.ψ k)) else 0 else 0 else 0) = ∑ x ∈ range T, (H b x + ∑ e ∈ range J, Y e b * Y e x) * inner ℝ ((pat m b 14) (P.ψ k)) ((pat m x 14) (P.ψ k))
  split_ifs with a b c
  --> hb : b✝ < T;  a : cnt (spn 0) 14 b✝ ≤ count 0;  b : cnt (spn 1) 14 b✝ ≤ count 1
  --> c : vcnt b✝ % 2 = k % 2
  --> ⊢ ∑ x ∈ range T, (H b✝ x + ∑ e ∈ range J, Y e b✝ * Y e x) * inner ℝ ((pat m b✝ 14) (P.ψ k)) ((pat m x 14) (P.ψ k)) = ∑ x ∈ range T, (H b✝ x + ∑ e ∈ range J, Y e b✝ * Y e x) * inner ℝ ((pat m b✝ 14) (P.ψ k)) ((pat m x 14) (P.ψ k))
  · rfl
  --> hb : b✝ < T;  a : cnt (spn 0) 14 b✝ ≤ count 0;  b : cnt (spn 1) 14 b✝ ≤ count 1
  --> c : ¬vcnt b✝ % 2 = k % 2
  --> ⊢ 0 = ∑ x ∈ range T, (H b✝ x + ∑ e ∈ range J, Y e b✝ * Y e x) * inner ℝ ((pat m b✝ 14) (P.ψ k)) ((pat m x 14) (P.ψ k))
  · simp [P.patt 14 _ _ le_rfl, c]
  --> hb : b✝ < T;  a : cnt (spn 0) 14 b✝ ≤ count 0;  b : ¬cnt (spn 1) 14 b✝ ≤ count 1
  --> ⊢ 0 = ∑ x ∈ range T, (H b✝ x + ∑ e ∈ range J, Y e b✝ * Y e x) * inner ℝ ((pat m b✝ 14) (P.ψ k)) ((pat m x 14) (P.ψ k))
  · simp [pat_over m (P.total 1 k) (not_le.1 b)]
  --> a : ¬cnt (spn 0) 14 b ≤ count 0
  --> ⊢ 0 = ∑ x ∈ range T, (H b x + ∑ e ∈ range J, Y e b * Y e x) * inner ℝ ((pat m b 14) (P.ψ k)) ((pat m x 14) (P.ψ k))
  · simp [pat_over m (P.total 0 k) (not_le.1 a)]

end Ry
end
end

-- Module Cert
def Cert.Facts : Prop :=
  (((7 : ℕ) ≤ Numerics.«r_nI») ∧ (Numerics.«r_nI» ≤ Numerics.«r_n»)) ∧
  (∀ «j» : ℕ, «j» < (4 : ℕ) → (∀ «t» : ℕ, «t» < (5 : ℕ) → ((Numerics.psd (((Numerics.«z_a» «t») * (Numerics.«z_b» «t»)) + (1 : ℕ)) fun «x» «y» : ℕ => (Numerics.«z_A» «j» «t» «x» «y»)) ∧ (∀ «p» : ℕ, «p» < … (the rest restates the numerics in Lean)
section
/-! The two certificates: for the hundredth doublet level, and for the quintet of the ion. -/
noncomputable section
namespace Ry
open QM Finset Numerics

theorem per_j {α : Type} (c : ℕ) (f : ℕ → α) : Per fun k => f (z_j c k) := fun k k' e => by simp only [z_j, e]

theorem H_eq (j b c) : z_H j b c = hmat 7 (z_F0 j) (z_f1 j) (z_f2 j) b c := by
  unfold z_H hmat
  refine congrArg₂ _ rfl (sum_lt fun P hP => sum_lt fun Q hQ => ?_)
  --> P : ℕ;  hP : P < 14;  Q : ℕ;  hQ : Q < 14  ⊢ (long)
  split_ifs with skip; swap; /-> skip : ¬(z_bt b P = 0 ∨ z_bt (b - z_pw P) Q = 0 ∨ z_two (c - (b - z_pw P - z_pw Q)) = 0)  ⊢ (long) -/ rfl
  --> skip : z_bt b P = 0 ∨ z_bt (b - z_pw P) Q = 0 ∨ z_two (c - (b - z_pw P - z_pw Q)) = 0
  --> ⊢ 0 = ∑ r ∈ range 7, ∑ s ∈ range 7, if b - 2 ^ P - 2 ^ Q = c - 2 ^ (2 * r + P % 2) - 2 ^ (2 * s + Q % 2) then z_f2 j (P / 2) (Q / 2) r s * (sg (2 * 7) b P * sg (2 * 7) (b - 2 ^ P) Q * (sg (2 * 7) c (2 * r + P % 2) * sg (2 * 7) (c - 2 ^ (2 * r + P % 2)) (2 * s + Q % 2))) else 0
  refine (sum_eq_zero fun r hr => sum_eq_zero fun s hs => ite_eq_right_iff.2 fun e => ?_).symm
  --> r : ℕ;  hr : r ∈ range 7;  s : ℕ;  hs : s ∈ range 7
  --> e : b - 2 ^ P - 2 ^ Q = c - 2 ^ (2 * r + P % 2) - 2 ^ (2 * s + Q % 2)
  --> ⊢ z_f2 j (P / 2) (Q / 2) r s * (sg (2 * 7) b P * sg (2 * 7) (b - 2 ^ P) Q * (sg (2 * 7) c (2 * r + P % 2) * sg (2 * 7) (c - 2 ^ (2 * r + P % 2)) (2 * s + Q % 2))) = 0
  have z {b p} (h : bit b p = 0) : sg (2 * 7) b p = 0 := by rw [sg, h, Nat.cast_zero, zero_mul]
  rcases skip with h | h | h
  --> h : z_bt b P = 0
  · rw [z h]; /-> ⊢ z_f2 j (P / 2) (Q / 2) r s * (0 * sg (2 * 7) (b - 2 ^ P) Q * …) = 0 -/ ring
  --> h : z_bt (b - z_pw P) Q = 0
  · rw [z (b := b - 2 ^ P) h]; /-> ⊢ z_f2 j (P / 2) (Q / 2) r s * (sg (2 * 7) b P * 0 * …) = 0 -/ ring
  --> h : z_two (c - (b - z_pw P - z_pw Q)) = 0
  rcases bit_cases c (2 * r + P % 2) with x | x
  --> x : bit c (2 * r + P % 2) = 0
  · rw [z x]; /-> ⊢ z_f2 j (P / 2) (Q / 2) r s * (… * (0 * …)) = 0 -/ ring
  --> x : bit c (2 * r + P % 2) = 1
  rcases bit_cases (c - 2 ^ (2 * r + P % 2)) (2 * s + Q % 2) with y | y
  --> y : bit (c - 2 ^ (2 * r + P % 2)) (2 * s + Q % 2) = 0
  · rw [z y]; /-> ⊢ z_f2 j (P / 2) (Q / 2) r s * (… * (sg (2 * 7) c (2 * r + P % 2) * 0)) = 0 -/ ring
  --> y : bit (c - 2 ^ (2 * r + P % 2)) (2 * s + Q % 2) = 1
  rw [mem_range] at hr hs
  --> hr : r < 7;  hs : s < 7
  have := sum_eq_zero_iff.1 (sum_eq_zero_iff.1 h (2 * r + P % 2) (mem_range.2 (by omega))) (2 * s + Q % 2) (mem_range.2 (by omega))
  --> this : (if c - (b - z_pw P - z_pw Q) = z_pw (2 * r + P % 2) + z_pw (2 * s + Q % 2) then 1 else 0) = 0
  have x := (bit_sub x).1; have y := (bit_sub y).1
  --> x : 2 ^ (2 * r + P % 2) ≤ c;  y : 2 ^ (2 * s + Q % 2) ≤ c - 2 ^ (2 * r + P % 2)
  rw [if_pos (by simp only [z_pw]; rw [e, Nat.sub_sub, Nat.sub_sub_self (Nat.add_le_of_le_sub' x y)])] at this
  --> this : 1 = 0
  exact absurd this one_ne_zero

def Conds (cf : ℕ → ℝ) : Prop :=
  (∀ i < z_nk 0, cf (z_kl i) = 0) ∧ (∀ e < z_nk 2, ∑ b ∈ range (2 ^ 14), z_Y e b * cf b = 0) ∧
    ∀ B, ∑ p ∈ range 24, (if bit B (2 * p) = 1 ∧ bit B (2 * p + 1) = 0 then cf (B + 2 ^ (2 * p)) else 0) = 0

theorem listed {n b : ℕ} (h : (∑ j ∈ range n, if z_kl j = b then 1 else 0) ≠ 0) : ∃ j < n, z_kl j = b := by
  obtain ⟨j, hj, e⟩ := exists_ne_zero_of_sum_ne_zero h
  --> j : ℕ;  hj : j ∈ range n;  e : (if z_kl j = b then 1 else 0) ≠ 0
  exact ⟨j, mem_range.1 hj, by by_contra c; /-> c : ¬z_kl j = b  ⊢ False -/ exact e (if_neg c)⟩

variable (hA : RA.Facts) (hB : RB.Facts) (hT : TA.Facts) (hU : TB.Facts) (hO : OA.Facts) (hQ : OB.Facts) (hE : En.Facts) (h : Cert.Facts)
include h

theorem known {cf} (hc : Conds cf) (i) (hi : i < z_nk 1) : cf (z_kl i) = 0 := by
  induction i using Nat.strong_induction_on with | _ i ih
  --> ih : ∀ m < i, m < z_nk 1 → cf (z_kl m) = 0
  rcases h.2.2.2.2.2.2.2.1 i hi with l | ⟨p, b0, b1, e, rest⟩
  --> l : i < z_nk 0
  · exact hc.1 i l
  --> p : z_kp i < 24;  b0 : z_bit (z_kB i) (2 * z_kp i) = 1;  b1 : z_bit (z_kB i) (2 * z_kp i + 1) = 0
  --> e : z_kB i + 2 ^ (2 * z_kp i) = z_kl i
  --> rest : ∀ p < 24, ¬(z_bit (z_kB i) (2 * p) = 1 ∧ z_bit (z_kB i) (2 * p + 1) = 0) ∨ p = z_kp i ∨ (∑ j ∈ range i, if z_kl j = z_kB i + 2 ^ (2 * p) then 1 else 0) ≠ 0
  have := hc.2.2 (z_kB i)
  --> this : (∑ p ∈ range 24, if bit (z_kB i) (2 * p) = 1 ∧ bit (z_kB i) (2 * p + 1) = 0 then cf (z_kB i + 2 ^ (2 * p)) else 0) = 0
  rwa [sum_eq_single_of_mem _ (mem_range.2 p) fun q hq ne => ite_eq_right_iff.2 fun c => ?_, if_pos ⟨b0, b1⟩, e] at this
  --> q : ℕ;  hq : q ∈ range 24;  ne : q ≠ z_kp i
  --> c : bit (z_kB i) (2 * q) = 1 ∧ bit (z_kB i) (2 * q + 1) = 0  ⊢ cf (z_kB i + 2 ^ (2 * q)) = 0
  obtain ⟨j, hj, e⟩ := listed (((rest q (mem_range.1 hq)).resolve_left (not_not.2 c)).resolve_left ne)
  --> j : ℕ;  hj : j < i;  e : z_kl j = z_kB i + 2 ^ (2 * q)
  exact e ▸ ih j hj (hj.trans hi)

theorem rows {cf} (hc : Conds cf) (e) (he : e < z_nk 3) : ∑ b ∈ range (2 ^ 14), z_Y e b * cf b = 0 := by
  by_cases l : e < z_nk 2
  --> l : e < z_nk 2
  · exact hc.2.1 e l
  --> l : ¬e < z_nk 2
  have lt := (h.2.2.2.2.2.2.2.2.1 e he).1
  --> lt : ∀ p < 24, ¬(z_bit (z_YB e) (2 * p) = 1 ∧ z_bit (z_YB e) (2 * p + 1) = 0) ∨ z_YB e + 2 ^ (2 * p) < 2 ^ 14
  generalize 2 ^ 14 = T at *
  --> T : ℕ
  --> lt : ∀ p < 24, ¬(z_bit (z_YB e) (2 * p) = 1 ∧ z_bit (z_YB e) (2 * p + 1) = 0) ∨ z_YB e + 2 ^ (2 * p) < T
  --> ⊢ ∑ b ∈ range T, z_Y e b * cf b = 0
  simp only [z_Y, if_neg l, sum_mul]
  --> ⊢ ∑ x ∈ range T, ∑ i ∈ range 24, (if z_bit (z_YB e) (2 * i) = 1 ∧ z_bit (z_YB e) (2 * i + 1) = 0 ∧ z_YB e + 2 ^ (2 * i) = x then 1 else 0) * cf x = 0
  rw [sum_comm]
  --> ⊢ ∑ y ∈ range 24, ∑ x ∈ range T, (if z_bit (z_YB e) (2 * y) = 1 ∧ z_bit (z_YB e) (2 * y + 1) = 0 ∧ z_YB e + 2 ^ (2 * y) = x then 1 else 0) * cf x = 0
  refine Eq.trans (sum_lt fun p hp => ?_) (hc.2.2 (z_YB e))
  --> p : ℕ;  hp : p < 24
  --> ⊢ ∑ x ∈ range T, (if z_bit (z_YB e) (2 * p) = 1 ∧ z_bit (z_YB e) (2 * p + 1) = 0 ∧ z_YB e + 2 ^ (2 * p) = x then 1 else 0) * cf x = if bit (z_YB e) (2 * p) = 1 ∧ bit (z_YB e) (2 * p + 1) = 0 then cf (z_YB e + 2 ^ (2 * p)) else 0
  simp only [← and_assoc, show z_bit = bit from rfl]
  --> ⊢ ∑ x ∈ range T, (if (bit (z_YB e) (2 * p) = 1 ∧ bit (z_YB e) (2 * p + 1) = 0) ∧ z_YB e + 2 ^ (2 * p) = x then 1 else 0) * cf x = …
  by_cases c : bit (z_YB e) (2 * p) = 1 ∧ bit (z_YB e) (2 * p + 1) = 0
  --> c : bit (z_YB e) (2 * p) = 1 ∧ bit (z_YB e) (2 * p + 1) = 0
  · simp [c, (lt p hp).resolve_left (not_not.2 c)]
  --> c : ¬(bit (z_YB e) (2 * p) = 1 ∧ bit (z_YB e) (2 * p + 1) = 0)
  · simp only [c, false_and, if_false, zero_mul, sum_const_zero]

theorem c2_support {c} (hc : c < 2) (k) : ∀ p < r_n, ∀ q < r_n, ∀ r < r_n, ∀ s < r_n,
    ¬((p < r_nI ∧ q < r_nI ∨ p < 6 ∨ q < 6) ∧ (r < r_nI ∧ s < r_nI ∨ r < 6 ∨ s < 6) ∧ (r_oc p + r_oc q + r_oc r + r_oc s) % 2 = 0) → z_c2 c k p q r s = 0 := by
  intro p hp q hq r hr s hs no
  --> p : ℕ;  hp : p < r_n;  q : ℕ;  hq : q < r_n;  r : ℕ;  hr : r < r_n;  s : ℕ;  hs : s < r_n
  --> no : ¬((p < r_nI ∧ q < r_nI ∨ p < 6 ∨ q < 6) ∧ (r < r_nI ∧ s < r_nI ∨ r < 6 ∨ s < 6) ∧ (r_oc p + r_oc q + r_oc r + r_oc s) % 2 = 0)
  have j4 (k) : z_j c k < 4 := by unfold z_j; /-> ⊢ 2 * c + k % 2 < 4 -/ omega
  have n7 := h.1.1
  --> n7 : 7 ≤ r_nI
  have ab (t) : z_a t = r_nI ∧ z_b t = r_nI ∨ z_a t = 6 ∨ z_b t = 6 := by unfold z_a z_b; /-> ⊢ (if t = 2 ∨ t = 3 ∨ t = 7 then r_n else if t = 5 ∨ t = 8 then 6 else r_nI) = r_nI ∧ (if t = 2 ∨ t = 3 ∨ t = 7 then 6 else if t = 5 ∨ t = 8 then r_n else r_nI) = r_nI ∨ (if t = 2 ∨ t = 3 ∨ t = 7 then r_n else if t = 5 ∨ t = 8 then 6 else r_nI) = 6 ∨ (if t = 2 ∨ t = 3 ∨ t = 7 then 6 else if t = 5 ∨ t = 8 then r_n else r_nI) = 6 -/ split_ifs <;> simp
  have Z (k t) (ht : t < 5) (p q u v) (no : ¬(p < z_a t ∧ q < z_b t ∧ u < z_a t ∧ v < z_b t ∧ (r_oc p + r_oc q) % 2 = (r_oc u + r_oc v) % 2)) :
      z_Z (z_j c k) t p q u v = 0 := by
    have e := (h.2.1 _ (j4 k) t ht).2
    --> e : ∀ p < z_a t, ∀ q < z_b t, z_c (10 * z_j c k + t) (p * z_b t + q) = (r_oc p + r_oc q) % 2
    refine ite_eq_right_iff.2 fun ⟨a, b, c, d⟩ => if_pos ?_
    --> hc : c✝ < 2;  j4 : ∀ (k : ℕ), z_j c✝ k < 4
    --> e : ∀ p < z_a t, ∀ q < z_b t, z_c (10 * z_j c✝ k + t) (p * z_b t + q) = (r_oc p + r_oc q) % 2
    --> x✝ : p < z_a t ∧ q < z_b t ∧ u < z_a t ∧ v < z_b t;  a : p < z_a t;  b : q < z_b t;  c : u < z_a t
    --> d : v < z_b t  ⊢ z_c (10 * z_j c✝ k + t) (p * z_b t + q) ≠ z_c (10 * z_j c✝ k + t) (u * z_b t + v)
    rw [e p a q b, e u c v d]; /-> ⊢ (r_oc p + r_oc q) % 2 ≠ (r_oc u + r_oc v) % 2 -/ exact fun x => no ⟨a, b, c, d, x⟩
  have A (k t) (ht : 5 ≤ t ∧ t < 10) (cnd : q = s ∧ p < z_a t ∧ r < z_a t ∧ q < z_b t) : z_A (z_j c k) t p r = 0 ∧ z_A (z_j c k) t r p = 0 := by
    have e := ((h.2.2.1 _ (j4 k) t ht.2).resolve_left (by omega)).2
    --> e : ∀ p < z_a t, z_c (10 * z_j c k + t) p = r_oc p
    obtain ⟨rfl, a, b, d⟩ := cnd
    --> hs : q < r_n
    --> no : ¬(… ∧ (r < r_nI ∧ q < r_nI ∨ r < 6 ∨ q < 6) ∧ (r_oc p + r_oc q + r_oc r + r_oc q) % 2 = 0)
    --> a : p < z_a t;  b : r < z_a t;  d : q < z_b t
    have ne : z_c (10 * z_j c k + t) p ≠ z_c (10 * z_j c k + t) r := by rw [e p a, e r b]; have := ab t; /-> this : z_a t = r_nI ∧ z_b t = r_nI ∨ z_a t = 6 ∨ z_b t = 6  ⊢ r_oc p ≠ r_oc r -/ omega
    exact ⟨if_pos ne, if_pos ne.symm⟩
  have C (t) (ht : 5 ≤ t ∧ t < 10) : z_C2 c t k p q r s = 0 := ite_eq_right_iff.2 fun cnd => by rw [(A _ t ht cnd).1, neg_zero]
  have H (t) (ht : 5 ≤ t ∧ t < 10) : z_H2 c t k p q r s = 0 := ite_eq_right_iff.2 fun cnd => (A _ t ht cnd).2
  have G1 (k t) (ht : t < 5) := Z k t ht p r s q (by have := ab t; /-> C : ∀ (t : ℕ), 5 ≤ t ∧ t < 10 → z_C2 c t k✝ p q r s = 0;  H : ∀ (t : ℕ), 5 ≤ t ∧ t < 10 → z_H2 c t k✝ p q r s = 0;  t : ℕ;  ht : t < 5;  this : z_a t = r_nI ∧ z_b t = r_nI ∨ z_a t = 6 ∨ z_b t = 6  ⊢ ¬(p < z_a t ∧ r < z_b t ∧ s < z_a t ∧ q < z_b t ∧ (r_oc p + r_oc r) % 2 = (r_oc s + r_oc q) % 2) -/ omega)
  --> G1 : ∀ (k t : ℕ), t < 5 → z_Z (z_j c k) t p r s q = 0
  have G2 (k t) (ht : t < 5) := Z k t ht p s r q (by have := ab t; /-> C : ∀ (t : ℕ), 5 ≤ t ∧ t < 10 → z_C2 c t k✝ p q r s = 0;  H : ∀ (t : ℕ), 5 ≤ t ∧ t < 10 → z_H2 c t k✝ p q r s = 0;  t : ℕ;  ht : t < 5;  this : z_a t = r_nI ∧ z_b t = r_nI ∨ z_a t = 6 ∨ z_b t = 6  ⊢ ¬(p < z_a t ∧ s < z_b t ∧ r < z_a t ∧ q < z_b t ∧ (r_oc p + r_oc s) % 2 = (r_oc r + r_oc q) % 2) -/ omega)
  --> G2 : ∀ (k t : ℕ), t < 5 → z_Z (z_j c k) t p s r q = 0
  have G3 (k) := Z k 4 (by omega) r s p q (by have := ab 4; /-> C : ∀ (t : ℕ), 5 ≤ t ∧ t < 10 → z_C2 c t k✝ p q r s = 0;  H : ∀ (t : ℕ), 5 ≤ t ∧ t < 10 → z_H2 c t k✝ p q r s = 0;  this : z_a 4 = r_nI ∧ z_b 4 = r_nI ∨ z_a 4 = 6 ∨ z_b 4 = 6  ⊢ ¬(r < z_a 4 ∧ s < z_b 4 ∧ p < z_a 4 ∧ q < z_b 4 ∧ (r_oc r + r_oc s) % 2 = (r_oc p + r_oc q) % 2) -/ omega)
  --> G3 : ∀ (k : ℕ), z_Z (z_j c k) 4 r s p q = 0
  have F (j) : z_f2 j p q r s = 0 := if_neg (by omega)
  have L (k) : (if p = r ∧ q = s then z_L2 (z_j c k) (z_grp p) (z_grp q) else 0) = 0 := ite_eq_right_iff.2 fun e => by
    --> C : ∀ (t : ℕ), 5 ≤ t ∧ t < 10 → z_C2 c t k✝ p q r s = 0
    --> H : ∀ (t : ℕ), 5 ≤ t ∧ t < 10 → z_H2 c t k✝ p q r s = 0;  e : p = r ∧ q = s
    --> ⊢ z_L2 (z_j c k) (z_grp p) (z_grp q) = 0
    obtain ⟨rfl, rfl⟩ := e
    --> hr : p < r_n;  hs : q < r_n
    --> no : ¬(… ∧ (p < r_nI ∧ q < r_nI ∨ p < 6 ∨ q < 6) ∧ (r_oc p + r_oc q + r_oc p + r_oc q) % 2 = 0)
    --> A : ∀ (k t : ℕ), 5 ≤ t ∧ t < 10 → q = q ∧ p < z_a t ∧ p < z_a t ∧ q < z_b t → z_A (z_j c k) t p p = 0 ∧ z_A (z_j c k) t p p = 0
    --> C : ∀ (t : ℕ), 5 ≤ t ∧ t < 10 → z_C2 c t k✝ p q p q = 0
    --> H : ∀ (t : ℕ), 5 ≤ t ∧ t < 10 → z_H2 c t k✝ p q p q = 0
    --> G1 : ∀ (k t : ℕ), t < 5 → z_Z (z_j c k) t p p q q = 0
    --> G2 : ∀ (k t : ℕ), t < 5 → z_Z (z_j c k) t p q p q = 0;  G3 : ∀ (k : ℕ), z_Z (z_j c k) 4 p q p q = 0
    --> F : ∀ (j : ℕ), z_f2 j p q p q = 0
    have := h.2.2.2.2.1 p hp q hq
    --> this : if p < r_nI ∧ q < r_nI ∨ p < 6 ∨ q < 6 then ∀ e < 2, ∑ c ∈ range 4, ∑ i ∈ range (t_np c), z_w c i * t_s c ^ e * ((if t_a c i = p ∧ t_b c i = q then 1 else 0) + 1 * if t_b c i = p ∧ t_a c i = q then 1 else 0) = if p = q then 0.5 else if e = 0 then 1 else 0 else ∀ j < 4, z_L2 j (z_grp p) (z_grp q) = 0
    rw [if_neg (by omega)] at this; /-> this : ∀ j < 4, z_L2 j (z_grp p) (z_grp q) = 0 -/ exact this _ (j4 k)
  simp (disch := norm_num) only [z_c2, z_ZZ, C, H, G1, G2, G3, F, L]; /-> ⊢ 0 + 0 + (-(0 + 0) + -2 * (0 + 0)) + 0 + 0 + 0 + 0 + 0 + 0 + 0 + 0 = 0 -/ ring

include hU in
theorem c3_support {c} (hc : c < 2) (k) : ∀ p < r_n, ∀ q < r_n, ∀ r < r_n, ∀ s < r_n,
    ¬((p < r_nI ∧ q < r_nI ∨ p < 6 ∨ q < 6) ∧ (r < r_nI ∧ s < r_nI ∨ r < 6 ∨ s < 6) ∧ (r_oc p + r_oc q + r_oc r + r_oc s) % 2 = 0) → z_c3 c k p q r s = 0 := by
  intro p hp q hq r hr s hs no
  --> p : ℕ;  hp : p < r_n;  q : ℕ;  hq : q < r_n;  r : ℕ;  hr : r < r_n;  s : ℕ;  hs : s < r_n
  --> no : ¬((p < r_nI ∧ q < r_nI ∨ p < 6 ∨ q < 6) ∧ (r < r_nI ∧ s < r_nI ∨ r < 6 ∨ s < 6) ∧ (r_oc p + r_oc q + r_oc r + r_oc s) % 2 = 0)
  rw [z_c3, c2_support h hc k p hp q hq r hr s hs no, t_U, ite_eq_right_iff.2 fun a => ?_, ite_eq_right_iff.2 fun a => ?_]; /-> ⊢ 0 + (0 + 0) = 0 -/ ring
  --> a : q < 6 ∧ r < 6  ⊢ 2 * t_g p s 1 r 1 q - t_g p s 1 r 0 q - t_g p s 0 r 1 q = 0
  · have z := (hU.2.2.2.1 p hp s hs q a.1 r a.2).resolve_left (by omega)
    --> z : ∀ s_1 < 2, ∀ u < 2, t_g p s s_1 r u q = 0
    simp (disch := omega) only [z]; /-> ⊢ 2 * 0 - 0 - 0 = 0 -/ ring
  --> a : q < 6 ∧ s < 6  ⊢ -t_g p r 0 s 0 q = 0
  · have z := (hU.2.2.2.1 p hp r hr q a.1 s a.2).resolve_left (by omega)
    --> z : ∀ s_1 < 2, ∀ u < 2, t_g p r s_1 s u q = 0
    simp (disch := omega) only [z]; /-> ⊢ -0 = 0 -/ ring

theorem all_pos {c} (hc : c < 2) {m : Modes (z_count c)} (P : Parts m) {cf} (full : Full m (z_N c) r_n cf) (conds : c = 0 → Conds cf) :
    P.Pos r_n (z_c0 c) (z_c1 c) (z_c2 c) := by
  have j4 (k) : z_j c k < 4 := by unfold z_j; omega
  obtain ⟨n7, nI⟩ := h.1
  --> n7 : 7 ≤ r_nI;  nI : r_nI ≤ r_n
  have za (t) : z_a t ≤ r_n := by unfold z_a; /-> ⊢ (if t = 2 ∨ t = 3 ∨ t = 7 then r_n else if t = 5 ∨ t = 8 then 6 else r_nI) ≤ r_n -/ split_ifs <;> omega
  have zb (t) : z_b t ≤ r_n := by unfold z_b; /-> ⊢ (if t = 2 ∨ t = 3 ∨ t = 7 then 6 else if t = 5 ∨ t = 8 then r_n else r_nI) ≤ r_n -/ split_ifs <;> omega
  have N : z_count c 0 + z_count c 1 = z_N c := by interval_cases c <;> rfl
  have N' : (z_count c 0 : ℝ) + z_count c 1 = z_N c := by exact_mod_cast N
  have B (t) (ht : t < 5) (k) : PosF r_n (z_Z (z_j c k) t) (z_z (z_j c k) t) (z_A (z_j c k) t (z_a t * z_b t) (z_a t * z_b t)) :=
    posF_of_psd (za t) (zb t) (h.2.1 _ (j4 k) t ht).1
  have S (t) (ht : 5 ≤ t ∧ t < 10) (k) : psd (z_a t) (z_A (z_j c k) t) := ((h.2.2.1 _ (j4 k) t ht.2).resolve_left (by omega)).1
  have g0 := P.condG0 (per_j c (z_ZZ · 0)) (per_j c fun j p q => z_z j 0 p q + z_z j 2 p q) fun k => (B 0 (by omega) k).add (B 2 (by omega) k)
  --> g0 : P.Pos r_n (fun k => z_A (z_j c k) 0 (z_a 0 * z_b 0) (z_a 0 * z_b 0) + z_A (z_j c k) 2 (z_a 2 * z_b 2) (z_a 2 * z_b 2)) (fun k p u => ∑ q ∈ range r_n, z_ZZ (z_j c (k + val q)) 0 p q u q + (z_z (z_j c (k + val u)) 0 p u + z_z (z_j c (k + val u)) 2 p u)) fun k p v q u => z_ZZ (z_j c (k + (val q + val v))) 0 p q u v
  have g1 := P.condG1 (per_j c (z_ZZ · 1)) fun k => (B 1 (by omega) k).add (B 3 (by omega) k)
  --> g1 : P.Pos r_n (fun x => 0) (fun k p u => ∑ q ∈ range r_n, 3 * z_ZZ (z_j c (k + val q)) 1 p q u q) fun k p v x y => -z_ZZ (z_j c (k + (val x + val v))) 1 p x y v + -2 * z_ZZ (z_j c (k + (val y + val v))) 1 p y x v
  have q := P.condQ (per_j c (z_Z · 4)) (B 4 (by omega))
  have C (t ht) := P.condC N' (za t) (zb t) (per_j c (z_A · t)) (S t ht)
  --> C : ∀ (t : ℕ), 5 ≤ t ∧ t < 10 → P.Pos r_n (fun x => 0) (fun k p q => if p < z_a t ∧ q < z_a t then (↑(z_N c) - 1) * z_A (z_j c k) t p q else 0) fun k p r q s => if r = s ∧ p < z_a t ∧ q < z_a t ∧ r < z_b t then -z_A (z_j c (k + val r)) t p q else 0
  have H (t ht) (ab : z_a t ≤ z_b t) := P.condH N' ab (zb t) (per_j c (z_A · t)) (S t ht)
  have L := P.condL (G := 5) (grp := z_grp) full N (by unfold z_N; split_ifs <;> omega) (n7.trans nI) (fun p hp => by have := h.2.2.2.1 p hp; /-> p : ℕ;  hp : p < r_n;  this : z_grp p < 12 ∧ (7 ≤ p ∨ z_grp p = p) ∧ (p < 7 ∨ 7 ≤ z_grp p)  ⊢ z_grp p < 7 + 5 ∧ (p < 7 → z_grp p = p) ∧ (7 ≤ p → 7 ≤ z_grp p) -/ omega)
    (per_j c z_L0) (per_j c z_L1) (per_j c z_L2) fun t ht cap b hb c0 c1 tot => by
    --> t : ℕ;  ht : t < 10 ^ 5;  cap : ∀ g < 5, dig t g ≤ ∑ p ∈ range (2 * r_n), inGrp z_grp (7 + g) p
    --> b : ℕ;  hb : b < 2 ^ 14;  c0 : cnt (spn 0) 14 b ≤ z_count c 0;  c1 : cnt (spn 1) 14 b ≤ z_count c 1
    --> tot : cnt (spn 0) 14 b + cnt (spn 1) 14 b + ∑ g ∈ range 5, dig t g ≤ z_N c
    --> ⊢ ((fun k x => 0 ≤ poly (7 + 5) (z_L0 (z_j c k)) (z_L1 (z_j c k)) (z_L2 (z_j c k)) x) (vcnt b) fun g => if g < 7 then bit b (2 * g) + bit b (2 * g + 1) else dig t (g - 7)) ∨ cnt (spn 0) 14 b + cnt (spn 1) 14 b + 1 = z_N c ∧ ∑ g ∈ range 5, dig t g = 1 ∧ ∀ p < 2 * r_n, 14 ≤ p → 0 < dig t (z_grp (p / 2) - 7) → p < 48 ∧ (z_count c (p % 2) ≤ cnt (spn (p % 2)) 14 b ∨ cf (b + 2 ^ p) = 0)
    have e0 (s) : cnt (spn s) 14 b = z_cnt s b := rfl
    have e1 : ∑ g ∈ range 5, dig t g = z_ds t := rfl
    simp only [e0, e1] at c0 c1 tot ⊢
    --> c0 : z_cnt 0 b ≤ z_count c 0;  c1 : z_cnt 1 b ≤ z_count c 1
    --> tot : z_cnt 0 b + z_cnt 1 b + z_ds t ≤ z_N c
    --> ⊢ (0 ≤ poly (7 + 5) (z_L0 (z_j c (vcnt b))) (z_L1 (z_j c (vcnt b))) (z_L2 (z_j c (vcnt b))) …) ∨ z_cnt 0 b + z_cnt 1 b + 1 = z_N c ∧ z_ds t = 1 ∧ ∀ p < 2 * r_n, 14 ≤ p → 0 < dig t (z_grp (p / 2) - 7) → p < 48 ∧ (z_count c (p % 2) ≤ z_cnt (p % 2) b ∨ cf (b + 2 ^ p) = 0)
    rcases h.2.2.2.2.2.2.2.2.2.1 c hc t ht with x | x | x
    --> x : z_N c < z_ds t
    · omega
    --> x : ∑ g ∈ range 5, (z_dig t g - z_cap g) ≠ 0
    · exact absurd (sum_eq_zero fun g hg => Nat.sub_eq_zero_of_le (cap g (mem_range.1 hg))) x
    --> x : ∀ b < 2 ^ 14, z_count c 0 < z_cnt 0 b ∨ z_count c 1 < z_cnt 1 b ∨ z_N c < z_cnt 0 b + z_cnt 1 b + z_ds t ∨ 0 ≤ z_poly (z_j c (z_vcnt b)) t b ∨ c = 0 ∧ z_cnt 0 b + z_cnt 1 b + 1 = z_N c ∧ z_ds t = 1 ∧ ∀ p < 2 * r_n, p < 14 ∨ z_dig t (z_grp (p / 2) - 7) = 0 ∨ p < 48 ∧ (z_count c (p % 2) ≤ z_cnt (p % 2) b ∨ (∑ j ∈ range (z_nk 1), if z_kl j = b + 2 ^ p then 1 else 0) ≠ 0)
    rcases x b hb with x | x | x | x | ⟨z, x, y, all⟩
    --> x : z_count c 0 < z_cnt 0 b
    · omega
    --> x : z_count c 1 < z_cnt 1 b
    · omega
    --> x : z_N c < z_cnt 0 b + z_cnt 1 b + z_ds t
    · omega
    --> x : 0 ≤ z_poly (z_j c (z_vcnt b)) t b
    · exact .inl x
    --> z : c = 0;  x : z_cnt 0 b + z_cnt 1 b + 1 = z_N c;  y : z_ds t = 1
    --> all : ∀ p < 2 * r_n, p < 14 ∨ z_dig t (z_grp (p / 2) - 7) = 0 ∨ p < 48 ∧ (z_count c (p % 2) ≤ z_cnt (p % 2) b ∨ (∑ j ∈ range (z_nk 1), if z_kl j = b + 2 ^ p then 1 else 0) ≠ 0)
    refine .inr ⟨x, y, fun p hp l pos => (((all p hp).resolve_left (by omega)).resolve_left pos.ne').imp_right (.imp_right fun e => ?_)⟩
    --> p : ℕ;  hp : p < 2 * r_n;  l : 14 ≤ p;  pos : 0 < dig t (z_grp (p / 2) - 7)
    --> e : (∑ j ∈ range (z_nk 1), if z_kl j = b + 2 ^ p then 1 else 0) ≠ 0  ⊢ cf (b + 2 ^ p) = 0
    obtain ⟨j, hj, e⟩ := listed e
    --> j : ℕ;  hj : j < z_nk 1;  e : z_kl j = b + 2 ^ p
    exact e ▸ known h (conds z) j hj
  --> L : P.Pos r_n (fun k => z_L0 (z_j c k)) (fun k p q => if p = q then z_L1 (z_j c (k + val p)) (z_grp p) + z_L2 (z_j c (k + val p)) (z_grp p) (z_grp p) else 0) fun k p q r s => if p = r ∧ q = s then z_L2 (z_j c (k + (val p + val q))) (z_grp p) (z_grp q) else 0
  have F := P.pos_of_model (n := r_n) (f0 := fun k => z_F0 (z_j c k)) (per_j c z_f1) (per_j c z_f2) (fun k p q e => if_neg fun x => e x.2.2)
    (fun k p q r s e => if_neg fun x => e x.2.2.2.2.1) fun k hk => by
    --> k : ℕ;  hk : k < 2
    --> ⊢ 0 ≤ (z_F0 (z_j c k) * P.ν k + S2 r_n fun p q => z_f1 (z_j c k) p q * Ry.g1 m (P.ψ k) (P.ψ k) p q) + S4 r_n fun p q r s => z_f2 (z_j c k) p q r s * g2 m (P.ψ k) (P.ψ k) p q r s
    have cut (f : ℕ → ℝ) (z : ∀ p, ¬p < 7 → f p = 0) : ∑ p ∈ range r_n, f p = ∑ p ∈ range 7, f p :=
      (sum_subset (range_subset_range.2 (n7.trans nI)) fun p _ no => z p (by simpa using no)).symm
    have cut2 (f : ℕ → ℕ → ℝ) (z : ∀ p q, ¬(p < 7 ∧ q < 7) → f p q = 0) : S2 r_n f = S2 7 f :=
      (cut _ fun p no => sum_eq_zero fun q _ => z p q (by omega)).trans (sum_lt fun p _ => cut _ fun q no => z p q (by omega))
    have cut4 (X : ℕ → ℕ → ℕ → ℕ → ℝ) : S4 r_n (fun p q r s => z_f2 (z_j c k) p q r s * X p q r s) = S4 7 fun p q r s => z_f2 (z_j c k) p q r s * X p q r s :=
      (cut2 _ fun p q no => sum_eq_zero fun r _ => sum_eq_zero fun s _ => mul_eq_zero_of_left (if_neg (by omega)) _).trans
        (S2_congr fun p _ q _ => cut2 _ fun r s no => mul_eq_zero_of_left (if_neg (by omega)) _)
    rw [cut4, cut2 (fun p q => z_f1 (z_j c k) p q * _) fun p q no => mul_eq_zero_of_left (if_neg (by omega)) _, Parts.ν, local_model]
    --> ⊢ 0 ≤ S2 (2 ^ (2 * 7)) fun b c_1 => hmat 7 (z_F0 (z_j c k)) (z_f1 (z_j c k)) (z_f2 (z_j c k)) b c_1 * inner ℝ ((pat m b (2 * 7)) (P.ψ k)) ((pat m c_1 (2 * 7)) (P.ψ k))
    simp only [← H_eq]
    --> ⊢ 0 ≤ S2 (2 ^ (2 * 7)) fun b c_1 => z_H (z_j c k) b c_1 * …
    refine P.blocks full (n7.trans nI) (J := if c = 0 ∧ k = 1 then z_nk 3 else 0) (z_H (z_j c k)) z_Y (z_sz k) (z_ls k) z_pos (fun b hb e => ?_) (fun e he => ?_)
      fun i hi j hj => h.2.2.2.2.2.2.2.2.2.2.2.1 c hc k hk i (by omega) j (by omega)
    --> b : ℕ;  hb : b < 2 ^ 14;  e : vcnt b % 2 = k % 2
    --> ⊢ z_pos b < z_sz k (cnt (spn 0) 14 b) (cnt (spn 1) 14 b) ∧ z_ls k (cnt (spn 0) 14 b) (cnt (spn 1) 14 b) (z_pos b) = b
    · have := h.2.2.2.2.2.2.2.2.2.2.1 b hb
      --> this : z_pos b < z_sz (z_vcnt b % 2) (z_cnt 0 b) (z_cnt 1 b) ∧ z_ls (z_vcnt b % 2) (z_cnt 0 b) (z_cnt 1 b) (z_pos b) = b
      rwa [show z_vcnt b % 2 = k from e.trans (by omega)] at this
    --> e : ℕ;  he : e < if c = 0 ∧ k = 1 then z_nk 3 else 0
    --> ⊢ (∀ b < 2 ^ 14, z_Y e b = 0 ∨ cnt (spn 0) 14 b + cnt (spn 1) 14 b = z_N c ∧ vcnt b % 2 = k % 2) ∧ ∑ b ∈ range (2 ^ 14), z_Y e b * cf b = 0
    · split_ifs at he with x; swap; /-> x : ¬(c = 0 ∧ k = 1);  he : e < 0 -/ omega
      --> x : c = 0 ∧ k = 1;  he : e < z_nk 3
      obtain ⟨rfl, rfl⟩ := x
      --> hc : 0 < 2;  m : Modes (z_count 0);  full : Full m (z_N 0) r_n cf;  conds : 0 = 0 → Conds cf
      --> j4 : ∀ (k : ℕ), z_j 0 k < 4;  N : z_count 0 0 + z_count 0 1 = z_N 0
      --> N' : ↑(z_count 0 0) + ↑(z_count 0 1) = ↑(z_N 0)
      --> B : ∀ t < 5, ∀ (k : ℕ), PosF r_n (z_Z (z_j 0 k) t) (z_z (z_j 0 k) t) (z_A (z_j 0 k) t (z_a t * z_b t) (z_a t * z_b t))
      --> S : ∀ (t : ℕ), 5 ≤ t ∧ t < 10 → ∀ (k : ℕ), psd (z_a t) (z_A (z_j 0 k) t)
      --> g0 : P.Pos r_n (fun k => z_A (z_j 0 k) 0 (z_a 0 * z_b 0) (z_a 0 * z_b 0) + z_A (z_j 0 k) 2 (z_a 2 * z_b 2) (z_a 2 * z_b 2)) (fun k p u => ∑ q ∈ range r_n, z_ZZ (z_j 0 (k + val q)) 0 p q u q + (z_z (z_j 0 (k + val u)) 0 p u + z_z (z_j 0 (k + val u)) 2 p u)) fun k p v q u => z_ZZ (z_j 0 (k + (val q + val v))) 0 p q u v
      --> g1 : P.Pos r_n (fun x => 0) (fun k p u => ∑ q ∈ range r_n, 3 * z_ZZ (z_j 0 (k + val q)) 1 p q u q) fun k p v x y => -z_ZZ (z_j 0 (k + (val x + val v))) 1 p x y v + -2 * z_ZZ (z_j 0 (k + (val y + val v))) 1 p y x v
      --> C : ∀ (t : ℕ), 5 ≤ t ∧ t < 10 → P.Pos r_n (fun x => 0) (fun k p q => if p < z_a t ∧ q < z_a t then (↑(z_N 0) - 1) * z_A (z_j 0 k) t p q else 0) fun k p r q s => if … then -z_A (z_j 0 (k + val r)) t p q else 0
      --> L : P.Pos r_n (fun k => z_L0 (z_j 0 k)) (fun k p q => if p = q then z_L1 (z_j 0 (k + val p)) (z_grp p) + z_L2 (z_j 0 (k + val p)) (z_grp p) (z_grp p) else 0) fun k p q r s => if p = r ∧ q = s then z_L2 (z_j 0 (k + (val p + val q))) (z_grp p) (z_grp q) else 0
      --> hk : 1 < 2
      --> cut4 : ∀ (X : ℕ → ℕ → ℕ → ℕ → ℝ), (S4 r_n fun p q r s => z_f2 (z_j 0 1) p q r s * X p q r s) = S4 7 fun p q r s => z_f2 (z_j 0 1) p q r s * X p q r s
      --> ⊢ (∀ b < 2 ^ 14, z_Y e b = 0 ∨ cnt (spn 0) 14 b + cnt (spn 1) 14 b = z_N 0 ∧ vcnt b % 2 = 1 % 2) ∧ …
      exact ⟨(h.2.2.2.2.2.2.2.2.1 e he).2, rows h (conds rfl) e he⟩
  --> F : P.Pos r_n (fun k => z_F0 (z_j c k)) (fun k p q => z_f1 (z_j c (k + val p)) p q) fun k p q r s => z_f2 (z_j c (k + (val p + val q))) p q r s
  exact ((((((((g0.add g1).add q).add (C 5 (by omega))).add (C 6 (by omega))).add (C 7 (by omega))).add
    (H 8 (by omega) (za 8))).add (H 9 (by omega) le_rfl)).add L).add F

include hA hB hT hU hO hQ hE

theorem certified {c N up : ℕ} (hc : c < 2) (eN : N = z_N c) (ec : spinCount N up = z_count c) (hup : up ≤ N)
    (ep : ∑ i : Fin N, (i : ℕ) = if c = 0 then 36 else 28) {ψ : Config N → ℝ} (hP : Pauli up ψ) (hψ : Test ψ) (one : ∫ x, ψ x ^ 2 = 1)
    (conds : c = 0 → Conds (coef orb up ψ)) : z_E c ≤ (molecule N up nuclei).energy ψ := by
  have en := energy_ge hA hB hT hU hO hQ hE (by have := h.1; omega) c hup hP hψ one
  --> en : ∃ m, Full m N r_n (coef orb up ψ) ∧ ((o_const c N - 1e-4 * ↑(∑ i, ↑i) + S2 r_n fun p q => (o_M p q - t_F p q) * g1 m m.Ψ m.Ψ p q) + ∑ c ∈ range 4, S2 (t_np c) fun i j => t_W c i j * hatc (g2 m m.Ψ m.Ψ) c i j) ≤ (molecule N up nuclei).energy ψ + S4 r_n fun p q r s => t_U p q r s * g2 m m.Ψ m.Ψ p q r s
  rw [ec, ep] at en
  --> en : ∃ m, Full m N r_n (coef orb up ψ) ∧ ((o_const c N - 1e-4 * ↑(if c = 0 then 36 else 28) + …) + ∑ c_1 ∈ range 4, S2 (t_np c_1) fun i j => t_W c_1 i j * hatc (g2 m m.Ψ m.Ψ) c_1 i j) ≤ …
  generalize coef orb up ψ = cf, (molecule N up nuclei).energy ψ = E at *
  --> cf : ℕ → ℝ;  E : ℝ;  conds : c = 0 → Conds cf;  en : ∃ m, Full m N r_n cf ∧ … ≤ E + …  ⊢ z_E c ≤ E
  rw [eN] at en
  --> en : ∃ m, Full m (z_N c) r_n cf ∧ ((o_const c (z_N c) - 1e-4 * ↑(if c = 0 then 36 else 28) + …) + …) ≤ …
  obtain ⟨m, full, le⟩ := en
  --> m : Modes (z_count c);  full : Full m (z_N c) r_n cf
  --> le : ((o_const c (z_N c) - 1e-4 * ↑(if c = 0 then 36 else 28) + S2 r_n fun p q => (o_M p q - t_F p q) * g1 m m.Ψ m.Ψ p q) + ∑ c_1 ∈ range 4, S2 (t_np c_1) fun i j => t_W c_1 i j * hatc (g2 m m.Ψ m.Ψ) c_1 i j) ≤ E + S4 r_n fun p q r s => t_U p q r s * g2 m m.Ψ m.Ψ p q r s
  obtain ⟨P⟩ := exists_parts m
  --> P : Parts m
  have pos := all_pos h hc P full conds
  --> pos : P.Pos r_n (z_c0 c) (z_c1 c) (z_c2 c)
  unfold Parts.Pos at pos
  --> pos : 0 ≤ P.L0 (z_c0 c) + P.L1 r_n (z_c1 c) + P.L2 r_n (z_c2 c)
  have fin := h.2.2.2.2.2.1 c hc
  --> fin : ∀ k < 2, z_c0 c k ≤ o_const c (z_N c) - 1e-4 * ↑(if c = 0 then 36 else 28) - z_E c ∧ (psd r_n fun p q => o_M p q - t_F p q - z_c1 c k p q) ∧ ∀ d < 4, psd (t_np d) fun i j => t_W d i j - z_w d i * z_w d j * z_hat c k (t_s d) (t_a d i) (t_b d i) (t_a d j) (t_b d j)
  have l0 := P.L0_ge fun k hk => (fin k hk).1
  --> l0 : P.L0 (z_c0 c) ≤ o_const c (z_N c) - 1e-4 * ↑(if c = 0 then 36 else 28) - z_E c
  have l1 := P.L1_psd fun k hk => (fin k hk).2.1
  --> l1 : 0 ≤ P.L1 r_n fun k p q => o_M p q - t_F p q - z_c1 c k p q
  have e1 := P.L1_add (n := r_n) (fun k p q => o_M p q - t_F p q - z_c1 c k p q) (z_c1 c)
  --> e1 : (P.L1 r_n fun k p q => o_M p q - t_F p q - z_c1 c k p q + z_c1 c k p q) = (P.L1 r_n fun k p q => o_M p q - t_F p q - z_c1 c k p q) + P.L1 r_n (z_c1 c)
  simp only [sub_add_cancel] at e1
  --> e1 : (P.L1 r_n fun k p q => o_M p q - t_F p q) = …
  rw [P.L1_const] at e1
  --> e1 : (S2 r_n fun p q => (o_M p q - t_F p q) * g1 m m.Ψ m.Ψ p q) = …
  have e2 : P.L2 r_n (z_c3 c) = P.L2 r_n (z_c2 c) + S4 r_n fun p q r s => t_U p q r s * g2 m m.Ψ m.Ψ p q r s :=
    (P.L2_add (z_c2 c) fun _ => t_U).trans (congrArg _ (by simp only [Parts.L2, ← P.sum2, sum2, mul_add, S4_add, Parts.Γ]))
  have l2 : P.L2 r_n (z_c3 c) ≤ ∑ d ∈ range 4, S2 (t_np d) fun i j => t_W d i j * hatc (g2 m m.Ψ m.Ψ) d i j := by
    refine (sum_le_sum (g := fun k => ∑ d ∈ range 4, S2 (t_np d) fun i j => t_W d i j * hatc (P.Γ k) d i j) fun k hk => ?_).trans_eq ?_
    --> k : ℕ;  hk : k ∈ range 2
    --> ⊢ (S4 r_n fun p q r s => z_c3 c k p q r s * P.Γ k p q r s) ≤ ∑ d ∈ range 4, S2 (t_np d) fun i j => t_W d i j * hatc (P.Γ k) d i j
    · rw [fold (P.Γ_swap k) (w := z_w) (c3_support hU h hc k) (fun d hd i hi => pair_lt hA hB hT hd hi) fun p hp q hq x => by
        --> p : ℕ;  hp : p < r_n;  q : ℕ;  hq : q < r_n;  x : p < r_nI ∧ q < r_nI ∨ p < 6 ∨ q < 6
        --> ⊢ ∀ e < 2, ∑ c ∈ range 4, ∑ i ∈ range (t_np c), z_w c i * sn c ^ e * em 1 (t_a c i) (t_b c i) p q = if p = q then 0.5 else if e = 0 then 1 else 0
        have := h.2.2.2.2.1 p hp q hq; /-> this : if p < r_nI ∧ q < r_nI ∨ p < 6 ∨ q < 6 then ∀ e < 2, ∑ c ∈ range 4, ∑ i ∈ range (t_np c), z_w c i * t_s c ^ e * ((if t_a c i = p ∧ t_b c i = q then 1 else 0) + 1 * if t_b c i = p ∧ t_a c i = q then 1 else 0) = if p = q then 0.5 else if e = 0 then 1 else 0 else ∀ j < 4, z_L2 j (z_grp p) (z_grp q) = 0 -/ rwa [if_pos x] at this]
      --> ⊢ (∑ c_1 ∈ range 4, S2 (t_np c_1) fun i j => z_w c_1 i * z_w c_1 j * hat (z_c3 c k) (sn c_1) (t_a c_1 i) (t_b c_1 i) (sn c_1) (t_a c_1 j) (t_b c_1 j) * hat (P.Γ k) (sn c_1) (t_a c_1 i) (t_b c_1 i) (sn c_1) (t_a c_1 j) (t_b c_1 j)) ≤ …
      refine sum_le_sum fun d hd => ?_
      --> d : ℕ;  hd : d ∈ range 4
      --> ⊢ (S2 (t_np d) fun i j => z_w d i * z_w d j * hat (z_c3 c k) (sn d) (t_a d i) (t_b d i) (sn d) (t_a d j) (t_b d j) * hat (P.Γ k) (sn d) (t_a d i) (t_b d i) (sn d) (t_a d j) (t_b d j)) ≤ …
      have := psd_hat P k ((fin k (mem_range.1 hk)).2.2 d (mem_range.1 hd)) (sn d) (t_a d) (t_b d)
      --> this : 0 ≤ S2 (t_np d) fun i j => (t_W d i j - z_w d i * z_w d j * z_hat c k (t_s d) (t_a d i) (t_b d i) (t_a d j) (t_b d j)) * hat (P.Γ k) (sn d) (t_a d i) (t_b d i) (sn d) (t_a d j) (t_b d j)
      simp only [S2, sub_mul, sum_sub_distrib, sub_nonneg] at this
      --> this : ∑ x ∈ range (t_np d), ∑ x_1 ∈ range (t_np d), z_w d x * z_w d x_1 * z_hat c k (t_s d) (t_a d x) (t_b d x) (t_a d x_1) (t_b d x_1) * hat (P.Γ k) (sn d) (t_a d x) (t_b d x) (sn d) (t_a d x_1) (t_b d x_1) ≤ ∑ x ∈ range (t_np d), ∑ x_1 ∈ range (t_np d), t_W d x x_1 * hat (P.Γ k) (sn d) (t_a d x) (t_b d x) (sn d) (t_a d x_1) (t_b d x_1)
      exact this
    --> ⊢ (∑ i ∈ range 2, ∑ d ∈ range 4, S2 (t_np d) fun i_1 j => t_W d i_1 j * hatc (P.Γ i) d i_1 j) = …
    · rw [sum_comm]
      --> ⊢ (∑ y ∈ range 4, ∑ x ∈ range 2, S2 (t_np y) fun i j => t_W y i j * hatc (P.Γ x) y i j) = …
      refine sum_lt fun d _ => ?_
      --> d : ℕ;  x✝ : d < 4  ⊢ (∑ x ∈ range 2, S2 (t_np d) fun i j => t_W d i j * hatc (P.Γ x) d i j) = …
      simp only [sum2, ← S2_add, hatc, hat, ← P.sum2, Parts.Γ]
      exact S2_congr fun _ _ _ _ => by ring
  linarith

theorem quintet_ge : AtLeast (molecule 8 6 nuclei) (z_E 1) :=
  (regular_molecule 8 6 nuclei).le_groundEnergy_iff.1 <| (regular_molecule 8 6 nuclei).le_groundEnergy_iff_states.2 fun ψ s =>
    certified hA hB hT hU hO hQ hE h (c := 1) (N := 8) (up := 6) (by omega) rfl rfl (by omega) (by decide) s.2.2.1 ⟨s.1, s.2.1⟩ s.2.2.2 (by omega)

theorem level_ge (neg : z_E 0 ≤ 0) : z_E 0 ≤ states.level 99 := by
  have sub : IsSubspace (Test (E := Config 9)) := (isL2Form_form (regular_molecule 9 5 nuclei).weight).test.1.1
  have few : IndexLE Test (fun ψ : Config 9 → ℝ => open Classical in if states.IsState ψ then states.energy ψ - z_E 0 else 0) 99 := by
    refine IndexLE.of_conditions sub ((range (z_nk 0)).disjSum (range (z_nk 2)))
      (Sum.elim (fun i ψ => coef orb 5 ψ (z_kl i)) fun e ψ => ∑ b ∈ range (2 ^ 14), z_Y e b * coef orb 5 ψ b) ?_
      (by simpa using h.2.2.2.2.2.2.1) fun ψ t z => ?_
    --> ⊢ ∀ a ∈ (range (z_nk 0)).disjSum (range (z_nk 2)), LinearOn Test (Sum.elim (fun i ψ => coef orb 5 ψ (z_kl i)) (fun e ψ => ∑ b ∈ range (2 ^ 14), z_Y e b * coef orb 5 ψ b) a)
    · generalize 2 ^ 14 = T
      --> T : ℕ
      --> ⊢ ∀ a ∈ …, LinearOn Test (Sum.elim (fun i ψ => coef orb 5 ψ (z_kl i)) (fun e ψ => ∑ b ∈ range T, z_Y e b * coef orb 5 ψ b) a)
      rintro (i | e) -
      --> i : ℕ  ⊢ LinearOn Test (Sum.elim (fun i ψ => coef orb 5 ψ (z_kl i)) … (Sum.inl i))
      · exact linear_coef _ _ _
      --> e : ℕ  ⊢ LinearOn Test (Sum.elim (fun i ψ => coef orb 5 ψ (z_kl i)) … (Sum.inr e))
      · intro t f g hf hg
        --> t : ℝ;  f g : Config 9 → ℝ;  hf : Test f;  hg : Test g
        --> ⊢ Sum.elim (fun i ψ => coef orb 5 ψ (z_kl i)) … (Sum.inr e) (t • f + g) = t * Sum.elim (fun i ψ => coef orb 5 ψ (z_kl i)) (fun e ψ => ∑ b ∈ range T, z_Y e b * coef orb 5 ψ b) (Sum.inr e) f + Sum.elim (fun i ψ => coef orb 5 ψ (z_kl i)) (fun e ψ => ∑ b ∈ range T, z_Y e b * coef orb 5 ψ b) (Sum.inr e) g
        simp only [Sum.elim_inr, linear_coef orb 5 _ t f g hf hg, mul_add, sum_add_distrib, mul_sum, mul_left_comm]
    --> ψ : Config 9 → ℝ;  t : Test ψ
    --> z : ∀ a ∈ (range (z_nk 0)).disjSum (range (z_nk 2)), Sum.elim (fun i ψ => coef orb 5 ψ (z_kl i)) (fun e ψ => ∑ b ∈ range (2 ^ 14), z_Y e b * coef orb 5 ψ b) a ψ = 0
    --> ⊢ 0 ≤ if states.IsState ψ then states.energy ψ - z_E 0 else 0
    split_ifs with s; swap; /-> s : ¬states.IsState ψ  ⊢ 0 ≤ 0 -/ rfl
    --> s : states.IsState ψ  ⊢ 0 ≤ states.energy ψ - z_E 0
    exact sub_nonneg.2 (certified hA hB hT hU hO hQ hE h (c := 0) (N := 9) (up := 5) (by omega) rfl rfl (by omega) (by decide) s.2.2.1.1 t s.2.2.2 fun _ =>
      ⟨fun i hi => z (.inl i) (by simpa using hi), fun e he => (by have := z (.inr e) (by simpa using he); /-> x✝ : 0 = 0;  e : ℕ;  he : e < z_nk 2;  this : Sum.elim (fun i ψ => coef orb 5 ψ (z_kl i)) (fun e ψ => ∑ b ∈ range (2 ^ 14), z_Y e b * coef orb 5 ψ b) (Sum.inr e) ψ = 0  ⊢ ∑ b ∈ range (2 ^ 14), z_Y e b * coef orb 5 ψ b = 0 -/ rwa [Sum.elim_inr] at this),
        coef_spin (fun p => (trial_orb hA p).rapid) t s.2.2.1.1 s.2.2.1.2 (by omega)⟩)
  obtain ⟨ℓ, hℓ⟩ := few
  --> ℓ : (Config 9 → ℝ) →ₗ[ℝ] Fin 99 → ℝ
  --> hℓ : ∀ (f : Config 9 → ℝ), Test f → ℓ f = 0 → 0 ≤ (fun ψ => if states.IsState ψ then states.energy ψ - z_E 0 else 0) f
  refine Real.le_sInf (fun E ⟨ψ, hψ⟩ => ?_) neg
  --> E : ℝ
  --> x✝ : E ∈ {E | ∃ ψ, ∀ (c : Fin (99 + 1) → ℝ), ∑ a, c a ^ 2 = 1 → states.IsState (∑ a, c a • ψ a) ∧ states.energy (∑ a, c a • ψ a) ≤ E}
  --> ψ : Fin (99 + 1) → (Fin 9 → Space) → ℝ
  --> hψ : ∀ (c : Fin (99 + 1) → ℝ), ∑ a, c a ^ 2 = 1 → states.IsState (∑ a, c a • ψ a) ∧ states.energy (∑ a, c a • ψ a) ≤ E
  --> ⊢ z_E 0 ≤ E
  let T := ℓ ∘ₗ Fintype.linearCombination ℝ ψ ∘ₗ (WithLp.linearEquiv 2 ℝ (Fin (99 + 1) → ℝ)).toLinearMap
  have := Submodule.nontrivial_iff_ne_bot.2 (T.ker_ne_bot_of_finrank_lt (by simp))
  --> this : Nontrivial ↥T.ker
  obtain ⟨⟨c, zero⟩, one⟩ := exists_norm_eq T.ker zero_le_one
  --> c : WithLp 2 (Fin (99 + 1) → ℝ);  zero : c ∈ T.ker;  one : ‖⟨c, zero⟩‖ = 1
  obtain ⟨s, le⟩ := hψ c (by simpa [EuclideanSpace.norm_eq] using one)
  --> s : states.IsState (∑ a, c.ofLp a • ψ a);  le : states.energy (∑ a, c.ofLp a • ψ a) ≤ E
  have := hℓ (∑ a, c a • ψ a) ⟨s.1, s.2.1⟩ zero
  --> this : 0 ≤ (fun ψ => if states.IsState ψ then states.energy ψ - z_E 0 else 0) (∑ a, c.ofLp a • ψ a)
  simp only [if_pos s] at this
  --> this : 0 ≤ states.energy (∑ x, c.ofLp x • ψ x) - z_E 0
  linarith

end Ry
end
end

-- Module Main
theorem Facts.VA (h : _root_.Facts) : VA.Facts :=
  ⟨h.1, h.2.1, h.2.2.1, h.2.2.2.1, trivial⟩
theorem Facts.VOne (h : _root_.Facts) : VOne.Facts :=
  ⟨h.2.2.2.2.1, trivial⟩
theorem Facts.VB (h : _root_.Facts) : VB.Facts := …  -- left out, as it's much like another proof
theorem Facts.Upper (h : _root_.Facts) : Upper.Facts :=
  ⟨h.2.2.2.2.2.2.2.2.2.2.2.2.2.1, h.2.2.2.2.2.2.2.2.2.2.2.2.2.2.1, h.2.2.2.2.2.2.2.2.2.2.2.2.2.2.2.1, trivial⟩
theorem Facts.Low (h : _root_.Facts) : Low.Facts :=
  ⟨h.2.2.2.2.2.2.2.2.2.2.2.2.2.2.2.2.1, h.2.2.2.2.2.2.2.2.2.2.2.2.2.2.2.2.2.1, trivial⟩
theorem Facts.RA (h : _root_.Facts) : RA.Facts := …  -- left out, as it's much like another proof
theorem Facts.RB (h : _root_.Facts) : RB.Facts :=
  ⟨h.2.2.2.2.2.2.2.2.2.2.2.2.2.2.2.2.2.2.2.2.2.2.1, h.2.2.2.2.2.2.2.2.2.2.2.2.2.2.2.2.2.2.2.2.2.2.2.1, h.2.2.2.2.2.2.2.2.2.2.2.2.2.2.2.2.2.2.2.2.2.2.2.2.1, h.2.2.2.2.2.2.2.2.2.2.2.2.2.2.2.2.2.2.2.2.2.2.2.2.2.1, h.2.2.2.2.2.2.2.2.2.2.2.2.2.2.2.2.2.2.2.2.2.2.2.2.2.2.1, h.2.2.2.2.2.2.2.2.2.2.2.2.2.2.2.2.2.2.2.2.2.2.2.2.2.2.2.1, h.2.2.2.2.2.2.2.2.2.2.2.2.2.2.2.2.2.2.2.2.2.2.2.2.2.2.2.2.1, h.2.2.2.2.2.2.2.2.2.2.2.2.2.2.2.2.2.2.2.2.2.2.2.2.2.2.2.2.2.1, h.2.2.2.2.2.2.2.2.2.2.2.2.2.2.2.2.2.2.2.2.2.2.2.2.2.2.2.2.2.2.1, trivial⟩
theorem Facts.TA (h : _root_.Facts) : TA.Facts :=
  ⟨h.2.2.2.2.2.2.2.2.2.2.2.2.2.2.2.2.2.2.2.2.2.2.2.2.2.2.2.2.2.2.2.1, h.2.2.2.2.2.2.2.2.2.2.2.2.2.2.2.2.2.2.2.2.2.2.2.2.2.2.2.2.2.2.2.2.1, h.2.2.2.2.2.2.2.2.2.2.2.2.2.2.2.2.2.2.2.2.2.2.2.2.2.2.2.2.2.2.2.2.2.1, trivial⟩
theorem Facts.TB (h : _root_.Facts) : TB.Facts := …  -- left out, as it's much like another proof
theorem Facts.OA (h : _root_.Facts) : OA.Facts := …  -- left out, as it's much like another proof
theorem Facts.OB (h : _root_.Facts) : OB.Facts := …  -- left out, as it's much like another proof
theorem Facts.En (h : _root_.Facts) : En.Facts :=
  ⟨h.2.2.2.2.2.2.2.2.2.2.2.2.2.2.2.2.2.2.2.2.2.2.2.2.2.2.2.2.2.2.2.2.2.2.2.2.2.2.2.2.2.2.2.2.2.2.2.2.2.2.2.2.2.1, trivial⟩
theorem Facts.Cert (h : _root_.Facts) : Cert.Facts := …  -- left out, as it's much like another proof
section
theorem main : Facts → Claim (-0.05321) ∧ ¬Claim (0.6863) := fun h => by
  --> ⊢ Claim (-5321e-5) ∧ ¬Claim 0.6863
  have up := Ry.V.ground_lt h.VA h.VOne h.VB h.Upper
  --> up : (molecule 8 4 nuclei).groundEnergy < Numerics.u_E
  have low := Ry.level_ge h.RA h.RB h.TA h.TB h.OA h.OB h.En h.Cert (by norm_num [Numerics.z_E])
  --> low : Numerics.z_E 0 ≤ states.level 99
  refine ⟨le_trans (by norm_num [Numerics.z_E, Numerics.u_E, Numerics.l_k])
    (Ry.V.quantity_ge h.VA h.VOne h.VB h.Upper h.Low (by norm_num [Numerics.z_E, Numerics.u_E])
      (Ry.quintet_ge h.RA h.RB h.TA h.TB h.OA h.OB h.En h.Cert)), fun c => ?_⟩
  --> c : Claim 0.6863  ⊢ False
  rw [Claim, quantity] at c
  --> c : 0.6863 ≤ (molecule 8 4 nuclei).groundEnergy - states.level 99
  rw [Numerics.z_E, if_pos rfl] at low
  --> low : -57.3637 ≤ states.level 99
  rw [Numerics.u_E] at up
  --> up : (molecule 8 4 nuclei).groundEnergy < -56.6774
  linarith
end
```
